# Be₁₀ in a neutron star's magnetic field: bounds proved in Lean

## Problem

I want rigorous lower and upper bounds on the lowest energy of Be₁₀ in a neutron star's magnetic field, in hartree. The field is uniform, along z, and of strength 1500 in atomic units (one unit is 235,052 tesla). All 40 electrons have spin against it, and the energy includes that of their spins, with g = 2, so a free electron's lowest energy is 0. The nuclei lie along the field, 0.28 bohr apart. Otherwise the Hamiltonian is the nonrelativistic Coulomb one, with fixed point nuclei, and the energy includes their repulsion. The Lean file below gives their positions in bohr.

## Result

The exact value is between -1267.896347 and -1178.675537. The bounds differ by 7% of the size of the lower one.

## The claim in Lean 4

```lean
import Mathlib

open MeasureTheory

abbrev Space := EuclideanSpace ℝ (Fin 3)

/-- `N` quantum particles: their masses, their potential energy, and a condition on their wave function. -/
structure Particles (N : ℕ) where
  mass : Fin N → ℝ
  potential : (Fin N → Space) → ℝ
  Allowed : ((Fin N → Space) → ℝ) → Prop

def Particles.IsState {N : ℕ} (S : Particles N) (ψ : (Fin N → Space) → ℝ) : Prop :=
  ContDiff ℝ (⊤ : ℕ∞) ψ ∧ HasCompactSupport ψ ∧ S.Allowed ψ ∧ ∫ x, ψ x ^ 2 = 1

noncomputable def kinetic {N : ℕ} (mass : Fin N → ℝ) (ψ : (Fin N → Space) → ℝ)
    (x : Fin N → Space) : ℝ :=
  ∑ i, ∑ k, fderiv ℝ ψ x (Pi.single i (EuclideanSpace.single k 1)) ^ 2 / (2 * mass i)

noncomputable def Particles.energy {N : ℕ} (S : Particles N) (ψ : (Fin N → Space) → ℝ) : ℝ :=
  ∫ x, (kinetic S.mass ψ x + S.potential x * ψ x ^ 2)

noncomputable def Particles.groundEnergy {N : ℕ} (S : Particles N) : ℝ :=
  sInf (S.energy '' {ψ | S.IsState ψ})

/-- The Pauli principle for electrons, of which the first `up` have spin up and the rest spin down. -/
def Pauli {N : ℕ} (up : ℕ) (ψ : (Fin N → Space) → ℝ) : Prop :=
  ∀ i j : Fin N, i ≠ j → (i.val < up ↔ j.val < up) → ∀ x, ψ (x ∘ Equiv.swap i j) = -ψ x

/-- The Coulomb energy of electrons at `x`, among nuclei given as (charge, position). -/
noncomputable def coulomb {N : ℕ} (nuclei : List (ℝ × Space)) (x : Fin N → Space) : ℝ :=
  ∑ i, ((∑ j ∈ Finset.Iio i, 1 / ‖x i - x j‖) - (nuclei.map fun n => n.1 / ‖x i - n.2‖).sum)

/-- The Coulomb repulsion of the nuclei, with each pair counted once. -/
noncomputable def nuclearRepulsion : List (ℝ × Space) → ℝ
  | [] => 0
  | n :: rest => (rest.map fun m => n.1 * m.1 / ‖n.2 - m.2‖).sum + nuclearRepulsion rest

/-- `N` electrons, `up` of them with spin up, among fixed nuclei. -/
noncomputable def molecule (N up : ℕ) (nuclei : List (ℝ × Space)) : Particles N where
  mass _ := 1
  potential x := coulomb nuclei x + nuclearRepulsion nuclei
  Allowed := Pauli up

/-- The same particles, with a further condition on their wave function. -/
def Particles.restrict {N : ℕ} (S : Particles N) (P : ((Fin N → Space) → ℝ) → Prop) : Particles N :=
  { S with Allowed := fun ψ => S.Allowed ψ ∧ P ψ }

/-- The same particles, with `V` added to their potential energy. -/
def Particles.perturb {N : ℕ} (S : Particles N) (V : (Fin N → Space) → ℝ) : Particles N :=
  { S with potential := fun x => S.potential x + V x }

/-- The energy levels, by the min-max principle. They are counted from 0, with multiplicity. -/
noncomputable def Particles.level {N : ℕ} (S : Particles N) (k : ℕ) : ℝ :=
  sInf {E | ∃ ψ : Fin (k + 1) → (Fin N → Space) → ℝ, ∀ c : Fin (k + 1) → ℝ, ∑ a, c a ^ 2 = 1 →
    S.IsState (∑ a, c a • ψ a) ∧ S.energy (∑ a, c a • ψ a) ≤ E}

noncomputable def mean {N : ℕ} (f ψ : (Fin N → Space) → ℝ) : ℝ :=
  ∫ x, f x * ψ x ^ 2

/-- The value of `A` in the ground state, or its least value if there are several: the lower limit of
`A ψ` as the energy of `ψ` tends to the lowest. -/
noncomputable def Particles.groundValue {N : ℕ} (S : Particles N) (A : ((Fin N → Space) → ℝ) → ℝ) : ℝ :=
  sSup {a | ∃ ε > 0, ∀ ψ, S.IsState ψ → S.energy ψ ≤ S.groundEnergy + ε → a ≤ A ψ}

/-- The lowest energy of particles of charge -1 in a magnetic field with vector potential `A`, without
their spins' energy. The wave function is complex. -/
noncomputable def Particles.magneticEnergy {N : ℕ} (S : Particles N) (A : Space → Space) : ℝ :=
  sInf {E | ∃ ψ : (Fin N → Space) → ℂ, ContDiff ℝ (⊤ : ℕ∞) ψ ∧ HasCompactSupport ψ ∧
    S.Allowed (fun x => (ψ x).re) ∧ S.Allowed (fun x => (ψ x).im) ∧ (∫ x, ‖ψ x‖ ^ 2) = 1 ∧
    E = ∫ x, ((∑ i, ∑ k, ‖fderiv ℝ ψ x (Pi.single i (EuclideanSpace.single k 1)) +
      Complex.I * (A (x i) k : ℝ) * ψ x‖ ^ 2 / (2 * S.mass i)) + S.potential x * ‖ψ x‖ ^ 2)}

/-- The lowest energy in a uniform field `B` along z, if `up` of the `N` electrons have spin along it. -/
noncomputable def energyInField (B : ℝ) (N up : ℕ) (nuclei : List (ℝ × Space)) : ℝ :=
  (molecule N up nuclei).magneticEnergy (fun r => !₂[-B * r 1 / 2, B * r 0 / 2, 0]) +
    B * ((up : ℝ) - (N : ℝ) / 2)

noncomputable def nuclei : List (ℝ × Space) :=
  [(4, !₂[0, 0, -1.26]), (4, !₂[0, 0, -0.98]), (4, !₂[0, 0, -0.7]),
   (4, !₂[0, 0, -0.42]), (4, !₂[0, 0, -0.14]), (4, !₂[0, 0, 0.14]),
   (4, !₂[0, 0, 0.42]), (4, !₂[0, 0, 0.7]), (4, !₂[0, 0, 0.98]),
   (4, !₂[0, 0, 1.26])]

noncomputable def quantity : ℝ :=
  energyInField 1500 40 0 nuclei

def Claim (bound : ℝ) : Prop :=
  bound ≤ quantity
```

## Numerical facts

These assertions were checked in ball arithmetic. The proof assumes them, as the proposition `Facts` about exact real numbers, with their definitions in the namespace `Numerics`. A body of `...` stands for an array in the certificate.

```python
# Coefficient k of a polynomial of degree n that lies below a function on the cell from r to R.
# d is the function's kth derivative in x^2 at x = r, and low bounds that derivative for all x >= r.
def qm_cell(n: Nat, r: Real, R: Real, k: Nat, d: Real, low: Real) -> Real:
    return (d if k < n else low) * (R**2 - r**2)**k / factorial(k) if r < R else (low if k == 0 else 0)

def qm_below_gaussian(c: Real, a: Real, n: Nat, r: Real, R: Real, k: Nat) -> Real:
    d = c * (-a)**k * exp(-a * r**2)
    return qm_cell(n, r, R, k, d, min(0, d))

def qm_below_shell(c: Real, a: Real, n: Nat, r: Real, R: Real, k: Nat) -> Real:
    d = c / a * (-a)**k * exp(-a * r**2)
    return qm_cell(n, r, R, k, d * (a * r**2 - k), -abs(d) * (a * r**2 + k + 1))

def qm_below_soft(c: Real, mu: Real, n: Nat, r: Real, R: Real, k: Nat) -> Real:
    d = c * (2 * mu / sqrt(pi)) * (-mu**2)**k * boys(k, mu**2 * r**2)
    return qm_cell(n, r, R, k, d, min(0, d))

def qm_below_power(c: Real, p: Nat, n: Nat, r: Real, R: Real, k: Nat) -> Real:
    d = c * prod(-(p / 2) - i for i in range(k)) / r**(p + 2 * k)
    return qm_cell(n, r, R, k, d, min(0, d))

def qm_below_poles(y: Real, z: Real, n: Nat, r: Real, R: Real, k: Nat) -> Real:
    return (qm_below_power(y, 2, n, r, R, k) + qm_below_power(z, 1, n, r, R, k) if 0 < r
        else 0 if k != 0 else y / R**2 + z / R if 0 < R and 0 <= 2 * y + z * R else -z**2 / (4 * y))

bits = 64
def cof(n: Nat, k: Nat, j: Nat) -> Real:
    return (-1) ** j * choose(n, j) * (factorial(j) * choose(k, j))
@table(24, 200, 24)
def coT(n: Nat, k: Nat, j: Nat) -> Real:
    return cof(n, k, j)
@table(24, 200)
def nrT(n: Nat, k: Nat) -> Real:
    return 1 / sqrt(factorial(n) * factorial(k))
@table(400)
def faT(n: Nat) -> Real:
    return factorial(n)
def momN(a: Nat, b: Nat, s: Real) -> Real:
    return faT(a) / s ** (a + 1) if a == b else 0
def t1N(n: Nat, k: Nat, n2: Nat, k2: Nat, a: Nat, b: Nat, s: Real) -> Real:
    return nrT(n, k) * nrT(n2, k2) * sum(coT(n, k, x) * coT(n2, k2, y) * momN(n - x + (k2 - y) + a, k - x + (n2 - y) + b, 1 + s) for x in range(n + 1) for y in range(n2 + 1))
def cwN(c: Nat, d: Nat, j: Nat, s: Real) -> Real:
    return choose(c, j) * choose(d, j) * momN(j, j, 1 + s) * (s / (1 + s)) ** (c - j + (d - j))
def t2N(n: Nat, k: Nat, n2: Nat, k2: Nat, n3: Nat, k3: Nat, n4: Nat, k4: Nat, s: Real) -> Real:
    def F(c: Nat, d: Nat) -> Real:
        return sum(cwN(c, d, x, s) * t1N(n, k, n2, k2, c - x, d - x, s / (1 + s)) for x in range(c + 1))
    return nrT(n3, k3) * nrT(n4, k4) * sum(coT(n3, k3, x) * coT(n4, k4, y) * F(n3 - x + (k4 - y), k3 - x + (n4 - y)) for x in range(n3 + 1) for y in range(n4 + 1))
def adN(a: Nat, b: Nat) -> Nat:
    return a - b + (b - a)
def zzN(a: Nat) -> Real:
    return (2 * real(a) - 9) * 7 / 80

# The certificate for one flux tube.
def lsz(i: Nat) -> Nat: ...
def lpar(i: Nat) -> Real: ...
def tauD(t: Nat) -> Real: ...
def aVD(t: Nat) -> Real: ...
def cD(t: Nat, q: Nat) -> Real: ...
def rhoD(m: Nat, q: Nat) -> Real: ...
def prD(p: Nat) -> Real: ...
def skD(k: Nat, t: Nat) -> Real: ...
def CD(k: Nat, p: Nat) -> Real: ...
def ggD(k: Nat, p: Nat) -> Real: ...
def ND(k: Nat, p: Nat, r: Nat) -> Real: ...
def thD(m: Nat, k: Nat, a: Nat) -> Real: ...
def ResD(k: Nat, t: Nat, u: Nat) -> Real: ...
def meshK(i: Nat) -> Real: ...
nt1 = lsz(0)
nt = nt1 + 1
nP = lsz(1)
nQ = lsz(2)
nA = nP + lsz(3)
MT = lsz(4)
nD = lsz(5) + 1
nK = nQ + nP
nZ = nQ + nA
Phi = lpar(0)
@table(nt)
def tauV(t: Nat) -> Real:
    return 0.4 + abs(tauD(t))
@table(nt)
def sV(t: Nat) -> Real:
    return tauV(t) / 750
def aV(t: Nat) -> Real:
    return abs(aVD(t))
def cN(t: Nat, q: Nat) -> Real:
    return cD(t, q) if q <= nQ else 0
def gqN(b: Real, x: Real) -> Real:
    return exp(-x ** 2 / (4 * b)) / sqrt(4 * pi * b)
@table(nt, nQ + 1)
def VN(t: Nat, q: Nat) -> Real:
    return aV(t) * gqN(64 / 25 * tauV(t), q)
def NN(j: Nat, p: Nat, r: Nat) -> Real:
    return CD(j - 2 * nP, p) * CD(j - 2 * nP, r) + ND(j - 2 * nP, max(p, r), min(p, r)) if 2 * nP <= j and j <= 2 * nP + 2 * nK else 0
def thN(m: Nat, k: Nat, a: Nat) -> Real:
    return thD(m, k + nA - nK, a) if adN(k, nK) <= nA else 0
def prkN(k: Nat) -> Real:
    return prD(k - nQ) if adN(k, nK) <= nP else 0
@table(2 * nK + 1, 2 * nP + 1, nt + 2)
def HN(k: Nat, p: Nat, t: Nat) -> Real:
    return prD(p) if t == 0 else (ggD(k - nQ, p) - ggD(p, k - nQ) if adN(k, nK) <= nP else 0) - prkN(k) * prD(p) / 2 if t == 1 else sum(NN(r + p + 2 * nK - k, r, p) * cN(t - 2, adN(r + nQ, k)) for r in range(2 * nP + 1))
def FFN(k: Nat, t: Nat, u: Nat) -> Real:
    return (ResD(k, t, u) - skD(k, t) * skD(k, u)
        + (sum(cN(t - 2, adN(p + nQ, k)) * HN(k, p, u) for p in range(2 * nP + 1)) if 2 <= t and 2 <= u else 0)
        + ((2 * Phi * prkN(k) if t == 0 else -(Phi * prkN(k) ** 2) if t == 1 else 0) if u == 1 else 0))
def SLN(k: Nat, i: Nat, j: Nat) -> Real:
    return ((ND(k, max(i, j), min(i, j)) if j < 2 * nP + 1 else 2 * (HN(k, i, j - (2 * nP + 1)) - CD(k, i) * skD(k, j - (2 * nP + 1)))) if i < 2 * nP + 1
        else 0 if j < 2 * nP + 1 else FFN(k, i - (2 * nP + 1), j - (2 * nP + 1)))
assert all(psd(2 * nP + 1 + (nt + 2), lambda i, j: SLN(k, i, j)) for k in range(2 * nK + 1))
@table(2 * nQ + 1)
def chiN(q: Nat) -> Real:
    return sum(NN(p + q + 2 * nP, p, p) for p in range(2 * nP + 1))
def AKN(q: Nat, t: Nat) -> Real:
    return (VN(t, q) / 2 - cN(t, q)) / sV(t)
def chiM(q: Nat) -> Real:
    return max(chiN(nQ + q), chiN(nQ - q))
def PKN(q: Nat, r: Real, R: Real, k: Nat) -> Real:
    return sum(qm_below_gaussian(AKN(q, t), 1 / sV(t) - 1 / sV(nt1), 4, r, R, k) for t in range(nt1)) + sum(
        qm_below_gaussian(-(chiM(q) * (cN(t, q) / sV(t)) * (cN(u, q) / sV(u))), 1 / sV(t) + 1 / sV(u) - 1 / sV(nt1), 4, r, R, k) for t in range(nt) for u in range(nt))
assert meshK(0) == 0 and meshK(lsz(6) + 1) == 0 and all(sV(t) <= sV(nt1) for t in range(nt1))
assert all(-AKN(q, nt1) <= PKN(q, meshK(i), meshK(i + 1), 0) + sum(min(0, PKN(q, meshK(i), meshK(i + 1), k + 1)) for k in range(4))
    for q in range(nQ + 1) for i in range(lsz(6) + 1))
@table(nt, MT, 2 * nQ + 1)
def ucN(t: Nat, m: Nat, q: Nat) -> Real:
    return (VN(t, adN(q, nQ)) - cN(t, adN(q, nQ))) * rhoD(m, adN(q, nQ)) + cN(t, adN(q, nQ)) * sum(2 * CD(p + q, p) * thN(m, p + q, p + lsz(3)) for p in range(2 * nP + 1))
@table(nt, MT, MT)
def tdN(t: Nat, m: Nat, k: Nat) -> Real:
    return t2N(0, m, 0, m, 0, k, 0, k, sV(t))
C0N = sum((ucN(t, m, q) - VN(t, adN(q, nQ)) / 2 * rhoD(m, adN(q, nQ))) * sum(rhoD(k, adN(q, nQ)) * tdN(t, m, k) for k in range(MT))
    for q in range(2 * nQ + 1) for t in range(nt) for m in range(MT)) + sum(thN(m, k, a) ** 2 for k in range(2 * nK + 1) for m in range(MT) for a in range(2 * nA + 1))

# The potential: screened nuclei, the mean field and the cost of localising.
def tauSD(t: Nat) -> Real: ...
def aSD(t: Nat) -> Real: ...
def tauBD(t: Nat) -> Real: ...
def aBD(t: Nat) -> Real: ...
def imsD(d: Nat) -> Real: ...
nS = lsz(7)
nB = lsz(8)
nH = nt * MT
nU = nH + (nS + 1)
def tauS(t: Nat) -> Real:
    return 0.4 + abs(tauSD(t))
def tauB(t: Nat) -> Real:
    return 28 + abs(tauBD(t))
def aS(t: Nat) -> Real:
    return abs(aSD(t))
def aB(t: Nat) -> Real:
    return abs(aBD(t))
def bB(t: Nat) -> Real:
    return 64 / 25 * tauB(t)
def clsN(x: Nat) -> Nat:
    return x // MT if x < nH else nt + (x - nH)
def powN(x: Nat) -> Nat:
    return x % MT if x < nH else 0
@table(nt + nS + 1 + nB)
def sigC(c: Nat) -> Real:
    return sV(c) / (1 + sV(c)) if c < nt else tauS(c - nt) / 750 if c < nt + nS else 0 if c == nt + nS else tauB(c - (nt + nS + 1)) / 750
def sigN(x: Nat) -> Real:
    return sigC(clsN(x))
def hcN(s: Real, m: Nat, n: Nat, j: Nat) -> Real:
    return nrT(0, m) * nrT(0, n) * cwN(n, m, j, s)
def ufN(w: Nat, t: Nat, m: Nat, d: Nat) -> Real:
    return (ucN(t, m, nQ) if d == 0 else ucN(t, m, nQ + d) + ucN(t, m, nQ - d)) if w == 0 else (real(1) if d == 0 else 2) * (cN(t, d) * rhoD(m, d))
assert nD <= nQ + 1 and all(ufN(w, t, m, nD + d) == 0 for w in range(2) for t in range(nt) for m in range(MT) for d in range(nQ + 1 - nD))
def coH(w: Nat, t: Nat, j: Nat, d: Nat) -> Real:
    return sum((hcN(sV(t), m, m, m - j) if j <= m else 0) * ufN(w, t, m, d) for m in range(MT))
def gtN(b: Real, d: Nat) -> Real:
    return (real(1) if d == 0 else 2) * gqN(b, d)
def coS(b: Real, d: Nat) -> Real:
    return gtN(b, d) * sum(cos(d * zzN(a)) for a in range(10)) + (10 * (1 + 4 * exp(-b * 9) - sum(gtN(b, e) for e in range(nD))) if d == 0 else 0)
@table(nU, nD)
def coA(x: Nat, d: Nat) -> Real:
    return coH(0, x // MT, x % MT, d) if x < nH else -4 * aS(x - nH) * coS(64 / 25 * tauS(x - nH), d) if x < nH + nS else -imsD(d)

# Pointwise bounds on grids: 0 and 1 for the far potential, 2 for the mean of the field, 3 for the kernel.
def gsz(w: Nat, i: Nat) -> Nat: ...
def gmesh(w: Nat, i: Nat) -> Real: ...
def gB(w: Nat) -> Real: ...
def gn(w: Nat) -> Nat:
    return nt if w == 3 else nH if w == 2 else nU
def gd(w: Nat) -> Nat:
    return nQ + 1 if w == 3 else nD
def ga(w: Nat, x: Nat) -> Nat:
    return 0 if w == 3 else powN(x)
def gs(w: Nat, x: Nat) -> Real:
    return sV(x) if w == 3 else sigN(x)
@table(nH, nD)
def coP(x: Nat, d: Nat) -> Real:
    return coH(1, x // MT, x % MT, d)
def gA(w: Nat, x: Nat, d: Nat) -> Real:
    return (real(1) if d == 0 else 2) * cN(x, d) if w == 3 else coP(x, d) if w == 2 else coA(x, d)
def peN(a: Nat, s: Real, r: Real) -> Real:
    return r ** a * exp(-s * r)
def ploN(a: Nat, s: Real, r: Real, R: Real) -> Real:
    return min(peN(a, s, r), peN(a, s, R)) if r < R else 0
def phiN(a: Nat, s: Real, r: Real, R: Real) -> Real:
    return peN(a, s, r) if a == 0 else peN(a, s, min(R, max(r, a / s)) if r < R else max(r, a / s))
def gridN(w: Nat) -> Real:
    @table(gsz(w, 0) + 1, gn(w))
    def lo(i: Nat, t: Nat) -> Real:
        return ploN(ga(w, t), gs(w, t), abs(gmesh(w, i)), abs(gmesh(w, i + 1)))
    @table(gsz(w, 0) + 1, gn(w))
    def hi(i: Nat, t: Nat) -> Real:
        return phiN(ga(w, t), gs(w, t), abs(gmesh(w, i)), abs(gmesh(w, i + 1)))
    @table(gn(w))
    def lip(t: Nat) -> Real:
        return sum(abs(gA(w, t, d)) * d for d in range(gd(w))) * (pi / (real(gsz(w, 1)) + 1))
    @table(gsz(w, 1) + 2, gd(w))
    def cs(j: Nat, d: Nat) -> Real:
        return cos(d * (j * pi / (real(gsz(w, 1)) + 1)))
    @table(gsz(w, 1) + 2, gn(w))
    def c(j: Nat, t: Nat) -> Real:
        return (-1) ** w * sum(gA(w, t, d) * cs(j, d) for d in range(gd(w))) + lip(t)
    return sum((real(0) if sum(max(lo(i, t) * c(j, t), hi(i, t) * c(j, t)) for t in range(gn(w))) <= gB(w) else 1) for j in range(gsz(w, 1) + 2) for i in range(gsz(w, 0) + 1))
assert gridN(0) <= 0 and gridN(1) <= 0 and gridN(2) <= 0 and gridN(3) <= 0
assert 0 <= gB(3) and 39 * gB(3) + gB(2) <= Phi
imsL = sum(abs(imsD(d)) * d for d in range(nD))
assert all((0.6 if 5999 <= j else 0) + imsL * (1 / 5000) <= sum(imsD(d) * cos(d * (j / 5000)) for d in range(nD)) for j in range(10501))
assert all(gmesh(w, gsz(w, 0) + 1) == 0 for w in range(4)) and gmesh(2, 0) == 0 and gmesh(3, 0) == 0

# The one-particle estimate.
def alD(t: Nat, m: Nat, l: Nat) -> Real: ...
def nfD(m: Nat) -> Nat: ...
def fD(m: Nat, j: Nat, i: Nat) -> Real: ...
def meshB(i: Nat) -> Real: ...
nM = MT + lsz(9)
nL = lsz(10) + 1
KB = nA + lsz(11)
nb = 2 * KB + 1
Mv = lsz(12)
nN = lsz(13)
nT = nU + nB
nE = nD + nB
nC = nt + nS + 1 + nB
muN = lpar(1)
Gam = 1 + abs(lpar(2))
nuN = lpar(3)
yH = abs(lpar(4))
etaN = 1 - 320 * yH
def lamN(s: Real, n: Nat) -> Real:
    return (s / (1 + s)) ** n / (1 + s)
@table(nN + nL + 1, nt + 2)
def lmN(n: Nat, t: Nat) -> Real:
    return 1 if t == 0 else lamN(0, n) if t == 1 else lamN(sV(t - 2), n)
def alN(t: Nat, m: Nat, l: Nat) -> Real:
    return exp(alD(t, m, l))
@table(2 * nZ + 1, 2 * nP + 1, nt, MT)
def FKN(b: Nat, p: Nat, t: Nat, m: Nat) -> Real:
    return sum((cN(t, adN(a + nQ, b)) * (CD(p + a + 2 * nQ - b, p) * thN(m, p + a + 2 * nQ - b, a)) if adN(a + nQ, b) <= nQ and adN(p + a + 2 * nQ - b, nK) <= nA else 0) for a in range(2 * nA + 1))
@table(nt, MT, nM, nL)
def xkN(t: Nat, m: Nat, n: Nat, l: Nat) -> Real:
    return t2N(l, l + n, 0, m, 0, m, 0, n, sV(t))
@table(nt, MT, nM)
def xnN(t: Nat, m: Nat, n: Nat) -> Real:
    u = sV(t) / (1 + sV(t)) + sV(t) / (1 + sV(t))
    @table(n + 1)
    def h(j: Nat) -> Real:
        return hcN(sV(t), m, n, j)
    return sum(h(j) * sum(h(k) * t1N(0, m, 0, m, m - j + (n - k), n - j + (m - k), u) for k in range(n + 1)) for j in range(n + 1))
@table(nt, MT, nL + 1)
def xrN(t: Nat, m: Nat, k: Nat) -> Real:
    return sum(xnN(t, m, n) - sum(xkN(t, m, n, l) ** 2 for l in range(k)) for n in range(nM))
@table(MT)
def xeN(m: Nat) -> Real:
    return real(2) ** (m + 2) * (4 / 5) ** nM
def nlN(b: Nat) -> Nat:
    return nL if adN(b, nZ) <= KB else 0
@table(2 * nZ + 1)
def FAN(b: Nat) -> Real:
    return sum(abs(FKN(b, p, t, m)) * alN(t, m, nlN(b)) for p in range(2 * nP + 1) for t in range(nt) for m in range(MT))
@table(2 * nZ + 1)
def FEN(b: Nat) -> Real:
    return sum(abs(FKN(b, p, t, m)) * xeN(m) for p in range(2 * nP + 1) for t in range(nt) for m in range(MT))
@table(2 * nP + 1)
def FBN(p: Nat) -> Real:
    return sum(abs(FKN(b, p, t, m)) * (xrN(t, m, nlN(b)) / alN(t, m, nlN(b)) + xeN(m)) for b in range(2 * nZ + 1) for t in range(nt) for m in range(MT))
kap0 = sum(cN(t, adN(q, nQ)) for q in range(2 * nQ + 1) for t in range(nt)) - Phi - sum(aV(t) for t in range(nt)) / 2
def dRN(n: Nat, k: Nat) -> Real:
    return sum(ResD(k, t, u) * (lmN(n, t) * lmN(n, u)) for t in range(nt + 2) for u in range(nt + 2))
def dAN(k: Nat) -> Real:
    return sum(abs(ResD(k, t, u)) * (lmN(nN, t) * lmN(nN, u)) for t in range(nt + 2) for u in range(nt + 2))
def baseN(n: Nat, b: Nat) -> Real:
    return (etaN * (1500 * real(n) + 25 / 128 * (real(b) - nZ) ** 2) + kap0 - muN - ((FAN(b) if nlN(b) <= n else 0) + FEN(b))
        - (FBN(b + nP - nZ) if adN(b, nZ) <= nP else 0))
@table(nN + nL, 2 * nZ + 1)
def levN(n: Nat, b: Nat) -> Real:
    return baseN(n, b) - (dRN(n, b - lsz(3)) if adN(b, nZ) <= nK else 0)
supA = sum(phiN(powN(x), sigN(x), 0, 0) * sum(abs(coA(x, d)) for d in range(nD)) for x in range(nU))
supB = sum(4 * aB(t) * (10 * exp(-bB(t) * (49 / 6400))) for t in range(nB))
cB = 1 + abs(lpar(5))
tB = lpar(6)
def PBN(r: Real, R: Real, k: Nat) -> Real:
    return qm_below_poles(0, cB, 3, r, R, k) + sum(qm_below_gaussian(-(4 * aB(t)), tauB(t) / 750, 3, r, R, k) for t in range(nB))
assert meshB(0) == 0 and meshB(lsz(14) + 1) == 0 and 0 < tB and all(
    -1 <= PBN(meshB(i), meshB(i + 1), 0) + sum(min(0, PBN(meshB(i), meshB(i + 1), k + 1)) for k in range(3)) for i in range(lsz(14) + 1))
def wN(n: Nat) -> Real:
    return supA + supB + 1 + (cB + 1) * (tB * (2 * real(n) + 1) + 2 / tB)
sgF = lpar(7)
R0 = max(abs(gmesh(0, 0)), abs(gmesh(1, 0)))
assert 0 < sgF and 0 < nuN and show(1.1 * max(gB(0), gB(1)) ** 2 + 1.1 * supA ** 2 * exp(sgF * R0) * (1 / (1 + sgF) ** nM)
    + sum(17600 * aB(t) * aB(u) * (1 / (1 + (tauB(t) / 750 + tauB(u) / 750)) ** nM) for t in range(nB) for u in range(nB))) <= nuN ** 2
nL2 = lsz(17)
Mw = lsz(18)
Gam2 = 1 + abs(lpar(11))
def omD(n: Nat, b: Nat) -> Real: ...
def omN(n: Nat, b: Nat) -> Real:
    return abs(omD(n, b)) if n < nL2 else 0
def needN(n: Nat, b: Nat) -> Real:
    return wN(n) + 50 + 1 / (1 / Gam2 + omN(n, b)) if nlN(b) <= n else nuN + nuN ** 2 / 50 if n == 0 else wN(n) + 50
assert KB <= nK and nL <= nN and 0 <= etaN and nuN + nuN ** 2 / 50 <= show(wN(0)) and 2 * (cB + 1) * tB <= 1500 * etaN and (
    wN(0) + 50 + Gam2 <= etaN * (25 / 128 * real(nZ) ** 2) + kap0 - muN)
assert all(needN(n, b) <= levN(n, b) for b in range(2 * nZ + 1) for n in range(nN))
assert all(wN(nN) + 50 + Gam2 <= baseN(nN, b) - (dAN(b - lsz(3)) if adN(b, nZ) <= nK else 0) for b in range(2 * nZ + 1))
@table(nE, nZ + KB + 1 + nD)
def J1N(d: Nat, n: Nat) -> Real:
    return ((real(1) if n == 0 else 1 / 2) if n == d else 0) if d < nD else sum(gqN(bB(d - nD), n) * cos(n * zzN(a)) for a in range(10))
def JJN(b: Real, c: Real, n: Nat) -> Real:
    return gqN(b + c, n) * sum(exp(-(b * c / (b + c)) * (zzN(i) - zzN(j)) ** 2) * cos(n * ((b * zzN(i) + c * zzN(j)) / (b + c))) for i in range(10) for j in range(10))
@table(nb, nE, nE)
def J2N(n: Nat, d: Nat, e: Nat) -> Real:
    return (J1N(e, n + d) + J1N(e, adN(n, d))) / 2 if d < nD else (J1N(d, n + e) + J1N(d, adN(n, e))) / 2 if e < nD else JJN(bB(d - nD), bB(e - nD), n)
@table(nC, nC, nM + 2 * nL + 2 * MT)
def moT(c: Nat, e: Nat, a: Nat) -> Real:
    return faT(a) / (1 + (sigC(c) + sigC(e))) ** (a + 1)
def mo2(x: Nat, y: Nat, a: Nat, b: Nat) -> Real:
    return moT(clsN(x), clsN(y), a) if a == b else 0
@table(nM, nL, nL, nT)
def G1N(m: Nat, l: Nat, k: Nat, x: Nat) -> Real:
    return t1N(l, l + m, k, k + m, powN(x), powN(x), sigN(x))
@table(nM, nL, nL, nE)
def g1N(m: Nat, l: Nat, k: Nat, d: Nat) -> Real:
    return sum(coA(x, d) * G1N(m, l, k, x) for x in range(nU)) if d < nD else -4 * aB(d - nD) * G1N(m, l, k, nU + (d - nD))
@table(nM, nL, nL, nT, nT)
def G2N(m: Nat, l: Nat, k: Nat, y: Nat, x: Nat) -> Real:
    return nrT(l, l + m) * nrT(k, k + m) * sum(coT(l, l + m, i) * coT(k, k + m, j) * mo2(x, y, l - i + (k + m - j) + (powN(x) + powN(y)), l + m - i + (k - j) + (powN(x) + powN(y)))
        for i in range(l + 1) for j in range(k + 1)) if k <= l else 0
@table(nM, nL, nL, nE, nT)
def h2N(m: Nat, l: Nat, k: Nat, d: Nat, y: Nat) -> Real:
    return (sum(coA(x, d) * G2N(m, l, k, y, x) for x in range(nU)) if d < nD else -4 * aB(d - nD) * G2N(m, l, k, y, nU + (d - nD))) if k <= l else 0
@table(nM, nL, nL, nE, nE)
def g2N(m: Nat, l: Nat, k: Nat, d: Nat, e: Nat) -> Real:
    return (sum(coA(y, e) * h2N(m, l, k, d, y) for y in range(nU)) if e < nD else -4 * aB(e - nD) * h2N(m, l, k, d, nU + (e - nD))) if k <= l else 0
@table(nM, nL, nL, nb)
def V1N(m: Nat, l: Nat, k: Nat, n: Nat) -> Real:
    return sum(g1N(m, l, k, d) * J1N(d, n) for d in range(nE))
@table(nM, nL, nL, nb)
def V2N(m: Nat, l: Nat, k: Nat, n: Nat) -> Real:
    return sum(g2N(m, l, k, d, e) * J2N(n, d, e) for d in range(nE) for e in range(nE)) if k <= l else 0
assert nL * nb <= 10000 and all(sum(abs(g1N(m, l, k, d)) for d in range(nE)) <= real(10) ** 38
    and sum(abs(g2N(m, l, k, d, e)) for d in range(nE) for e in range(nE)) <= real(10) ** 38
    and all(abs(V1N(m, l, k, n)) <= 10000 for n in range(nb)) for m in range(nM) for l in range(nL) for k in range(nL))
@table(nM, nL * nb, nL * nb)
def M1N(m: Nat, i: Nat, j: Nat) -> Real:
    return V1N(m, i // nb, j // nb, adN(j % nb, i % nb))
@table(Mv, nL * nb, nL * nb)
def SQN(m: Nat, i: Nat, j: Nat) -> Real:
    return sum(M1N(m, k, i) * M1N(m, k, j) for k in range(nL * nb)) if j <= i else 0
@table(Mw, nL2, nL, nT)
def G3N(m: Nat, l: Nat, k: Nat, x: Nat) -> Real:
    return t1N(l, l + m, k, k + m, powN(x), powN(x), sigN(x))
@table(Mw, nL2, nL, nE)
def g3N(m: Nat, l: Nat, k: Nat, d: Nat) -> Real:
    return sum(coA(x, d) * G3N(m, l, k, x) for x in range(nU)) if d < nD else -4 * aB(d - nD) * G3N(m, l, k, nU + (d - nD))
@table(Mw, nL2, nL, nZ + KB + 1)
def V3N(m: Nat, l: Nat, k: Nat, n: Nat) -> Real:
    return sum(g3N(m, l, k, d) * J1N(d, n) for d in range(nE))
@table(Mw, nL * nb, nL2, 2 * nZ + 1)
def M3N(m: Nat, i: Nat, l: Nat, b: Nat) -> Real:
    return sqrt(omN(l, b)) * V3N(m, l, i // nb, adN(i % nb + nZ, b + KB))
@table(Mw, nL * nb, nL * nb)
def STN(m: Nat, i: Nat, j: Nat) -> Real:
    return sum(M3N(m, i, l, b) * M3N(m, j, l, b) for l in range(nL2) for b in range(2 * nZ + 1)) if j <= i else 0
def MMN(m: Nat, i: Nat, j: Nat) -> Real:
    return M1N(m, i, j) - (V2N(m, i // nb, j // nb, adN(j % nb, i % nb)) - (SQN(m, i, j) if m < Mv else 0)) / (Gam2 if m < Mw else Gam) - (STN(m, i, j) if m < Mw else 0)
@table(nM, nL, nb, 2 * nP + 1)
def FXN(n: Nat, l: Nat, b: Nat, p: Nat) -> Real:
    return sum(FKN(b + nZ - KB, p, t, m) * xkN(t, m, n, l) for t in range(nt) for m in range(MT))
def HON(m: Nat, i: Nat, j: Nat) -> Real:
    return sum(skD(i % nb + nK - KB, t) * lmN(0, t) for t in range(nt + 2)) * thN(m, i % nb + nK - KB, j % nb + nA - KB) if i // nb == 0 and j // nb == 0 and adN(j % nb, KB) <= nA else 0
def FON(m: Nat, i: Nat, j: Nat) -> Real:
    return FXN(m, i // nb, i % nb, j % nb + nP - KB) if j // nb == 0 and adN(j % nb, KB) <= nP else 0
assert all(psd(nL * nb, lambda i, j: (levN(i // nb, i % nb + nZ - KB) - 0.000001 if i == j else 0) + MMN(m, max(i, j), min(i, j))
    + 2 * (HON(m, i, j) if m < MT else 0) - 2 * FON(m, i, j) + sum(fD(m, k, i) * fD(m, k, j) for k in range(nfD(m)))) for m in range(nM))
assert nL2 * (2 * nZ + 1) <= 50000 and all(1 / Gam2 + omN(l, b) <= 1 / Gam and (nlN(b) <= l or omN(l, b) == 0) for l in range(nL2) for b in range(2 * nZ + 1)) and Gam <= Gam2 and all(
    sum(abs(g3N(m, l, k, d)) for d in range(nE)) <= real(10) ** 38 for m in range(Mw) for l in range(nL2) for k in range(nL)) and all(
    abs(M3N(m, i, l, b)) <= 10000 for m in range(Mw) for i in range(nL * nb) for l in range(nL2) for b in range(2 * nZ + 1))

# Gaussian bounds on the Coulomb potential, and the lower bound.
def meshV(i: Nat) -> Real: ...
def meshN(i: Nat) -> Real: ...
t0N = abs(lpar(8))
def PVN(r: Real, R: Real, k: Nat) -> Real:
    return qm_below_poles(0, 1, 8, r, R, k) + qm_below_soft(-1, t0N, 8, r, R, k) + sum(qm_below_gaussian(-aV(t), tauV(t), 8, r, R, k) for t in range(nt))
assert meshV(0) == 0 and meshV(lsz(15) + 1) == 0 and all(
    -lpar(9) <= PVN(meshV(i), meshV(i + 1), 0) + sum(min(0, PVN(meshV(i), meshV(i + 1), k + 1)) for k in range(8)) for i in range(lsz(15) + 1))
def PNN(r: Real, R: Real, k: Nat) -> Real:
    return (qm_below_poles(yH, -1, 8, r, R, k) + qm_below_soft(1, t0N, 8, r, R, k) + sum(qm_below_gaussian(aS(t), tauS(t), 8, r, R, k) for t in range(nS))
        + sum(qm_below_gaussian(aB(t), tauB(t), 8, r, R, k) for t in range(nB)))
assert meshN(0) == 0 and meshN(lsz(16) + 1) == 0 and 0 < yH and all(
    -lpar(10) <= PNN(meshN(i), meshN(i + 1), 0) + sum(min(0, PNN(meshN(i), meshN(i + 1), k + 1)) for k in range(8)) for i in range(lsz(16) + 1))
def cbN(b: Real) -> Real:
    return sum(exp(-b * (1.2 - zzN(a)) ** 2) for a in range(10))
assert show(muN + 0.6 + sum(4 * aS(t) * cbN(64 / 25 * tauS(t)) for t in range(nS)) + sum(4 * aB(t) * cbN(64 / 25 * tauB(t)) for t in range(nB))) <= 0
wrapN = sum(aV(t) * (4 * exp(-(64 / 25 * tauV(t)) * 2.08 ** 2)) for t in range(nt))
def softN(r: Real) -> Real:
    return 2 * t0N / sqrt(pi) * boys(0, t0N ** 2 * r ** 2)
CLN = 486100 / 441 - 20 * softN(0) - 8 * sum(softN(0.28 * abs(real(a) - b)) for a in range(10) for b in range(10)) - 780 * lpar(9) - 1600 * lpar(10)
filN = sum(fD(m, k, i) ** 2 for m in range(nM) for k in range(nfD(m)) for i in range(nL * nb))
lowerN = CLN + 40 * muN - filN - C0N - 800 * wrapN - 9600000 * yH
assert -1400 <= show(lowerN)

# The trial state: a determinant with double excitations.
def usz(i: Nat) -> Nat: ...
def upar(i: Nat) -> Real: ...
def flD(p: Nat) -> Nat: ...
def ixD(p: Nat) -> Nat: ...
def cntD(m: Nat) -> Nat: ...
def nlD(m: Nat) -> Nat: ...
def orbD(m: Nat, k: Nat) -> Nat: ...
def UD(m: Nat, k: Nat, x: Nat) -> Real: ...
def idD(a: Nat, i: Nat) -> Nat: ...
def MD(u: Nat, v: Nat) -> Real: ...
def ltD(t: Nat) -> Real: ...
def aUD(t: Nat) -> Real: ...
def aLD(t: Nat) -> Real: ...
def meshU(i: Nat) -> Real: ...
no = usz(0)
nf = usz(1)
ng = usz(2)
nuu = usz(3)
nx = 2 * ng - 1
alU = exp(upar(0))
hU = upar(1)
yU = upar(3)
etaU = 1 + 312 * yU
@table(nuu)
def tauU(t: Nat) -> Real:
    return exp(ltD(t))
def xU(i: Nat) -> Real:
    return upar(2) + i * hU
def PUN(r: Real, R: Real, k: Nat) -> Real:
    return qm_below_poles(yU, -1, 8, r, R, k) + sum(qm_below_gaussian(aUD(t), tauU(t), 8, r, R, k) for t in range(nuu))
def PLN(r: Real, R: Real, k: Nat) -> Real:
    return qm_below_poles(0, 1, 8, r, R, k) + sum(qm_below_gaussian(-aLD(t), tauU(t), 8, r, R, k) for t in range(nuu))
assert meshU(0) == 0 and meshU(usz(4) + 1) == 0 and 0 < yU and all(
    -upar(4) <= PUN(meshU(i), meshU(i + 1), 0) + sum(min(0, PUN(meshU(i), meshU(i + 1), k + 1)) for k in range(8)) for i in range(usz(4) + 1)) and all(
    -upar(5) <= PLN(meshU(i), meshU(i + 1), 0) + sum(min(0, PLN(meshU(i), meshU(i + 1), k + 1)) for k in range(8)) for i in range(usz(4) + 1))
def giN(a: Real, b: Real, d: Real) -> Real:
    return sqrt(pi / (a + b)) * exp(-(a * b / (a + b)) * d ** 2)
@table(ng, ng)
def ovU(i: Nat, j: Nat) -> Real:
    return exp(-(alU / 2) * (xU(2 * i) - xU(2 * j)) ** 2)
@table(ng, ng)
def S1U(i: Nat, j: Nat) -> Real:
    return ovU(i, j) * sqrt(pi / (2 * alU))
def SU(x: Nat, y: Nat) -> Real:
    return S1U(x % ng, y % ng) if x // ng == y // ng else 0
@table(nf, usz(5), usz(5))
def GrU(m: Nat, i: Nat, j: Nat) -> Real:
    return sum(UD(m, j, x) * sum(SU(x, y) * UD(m, i, y) for y in range(nlD(m) * ng)) for x in range(nlD(m) * ng))
@table(nf, usz(5), usz(5))
def WU(m: Nat, i: Nat, j: Nat) -> Real:
    return GrU(m, i, j) - sum(WU(m, k, j) * WU(m, k, i) / WU(m, k, k) for k in range(i))
@table(nf, usz(5), usz(6) * ng)
def UN(m: Nat, i: Nat, x: Nat) -> Real:
    return (UD(m, i, x) - sum(WU(m, k, i) / sqrt(WU(m, k, k)) * UN(m, k, x) for k in range(i))) / sqrt(WU(m, i, i))
assert 40 <= no and all(flD(p) < nf and ixD(p) < cntD(flD(p)) and orbD(flD(p), ixD(p)) == p for p in range(no)) and all(
    orbD(m, k) < no and flD(orbD(m, k)) == m and ixD(orbD(m, k)) == k and 0 < WU(m, k, k) for m in range(nf) for k in range(cntD(m)))
@table(nf, usz(6), usz(6), nuu)
def t1U(m: Nat, l: Nat, k: Nat, t: Nat) -> Real:
    return t1N(l, l + m, k, k + m, 0, 0, tauU(t) / 750)
@table(nx, 10, nuu)
def giU(x: Nat, a: Nat, t: Nat) -> Real:
    return giN(2 * alU, 64 / 25 * tauU(t), xU(x) - zzN(a))
@table(nf, usz(6), usz(6), nx)
def VnU(m: Nat, l: Nat, k: Nat, x: Nat) -> Real:
    return sum(-4 * aLD(t) * (t1U(m, l, k, t) * giU(x, a, t)) for a in range(10) for t in range(nuu))
def HBU(w: Nat, m: Nat, x: Nat, y: Nat) -> Real:
    return (real(x // ng) * SU(x, y) if w == 0 else alU * (1 - alU * (xU(2 * (x % ng)) - xU(2 * (y % ng))) ** 2) * SU(x, y) if w == 1
        else ovU(x % ng, y % ng) * VnU(m, x // ng, y // ng, x % ng + y % ng))
def HOU(w: Nat, p: Nat, q: Nat) -> Real:
    return sum(UN(flD(p), ixD(p), x) * sum(HBU(w, flD(p), x, y) * UN(flD(p), ixD(q), y) for y in range(nlD(flD(p)) * ng)) for x in range(nlD(flD(p)) * ng)) if flD(p) == flD(q) else 0
@table(no, no)
def phU(p: Nat, q: Nat) -> Nat:
    return 1 if min(p, q) < 40 and 40 <= max(p, q) and flD(p) == flD(q) else 0
def sgU(p: Nat) -> Real:
    return -1 if p < 40 else 1
def idU(p: Nat, q: Nat) -> Nat:
    return idD(max(p, q), min(p, q))
def BU(p: Nat, q: Nat, r: Nat, s: Nat) -> Real:
    return 0 if phU(p, q) == 0 or phU(r, s) == 0 else sgU(p) * sgU(r) * MD(max(idU(p, q), idU(r, s)), min(idU(p, q), idU(r, s)))
def TU(p: Nat, q: Nat, r: Nat, s: Nat) -> Real:
    return BU(p, q, r, s) - BU(p, r, q, s) + BU(p, s, q, r)
def g2U(p: Nat, q: Nat, r: Nat, s: Nat) -> Real:
    return (0 if phU(p, q) == 0 else sum((0 if phU(x, orbD(flD(x), k)) == 0 else BU(p, q, x, orbD(flD(x), k)) * TU(r, s, x, orbD(flD(x), k))) for x in range(no) for k in range(cntD(flD(x))))) / 2 - sum(
        (0 if phU(p, orbD(flD(p), j)) == 0 else sum((0 if phU(q, orbD(flD(q), k)) == 0 else BU(p, orbD(flD(p), j), q, orbD(flD(q), k)) * TU(r, s, orbD(flD(p), j), orbD(flD(q), k))) for k in range(cntD(flD(q)))))
        for j in range(cntD(flD(p))))
@table(no, no)
def g1U(p: Nat, r: Nat) -> Real:
    return sum(g2U(p, q, r, q) for q in range(no)) / 3 if flD(p) == flD(r) else 0
NU = 1 + sum(g1U(p, p) for p in range(no)) / 4
def dlU(p: Nat, q: Nat) -> Real:
    return real(1) if p == q else 0
def gam1U(p: Nat, q: Nat) -> Real:
    return (dlU(p, q) * NU - g1U(q, p) if q < 40 else 0) if p < 40 else 0 if q < 40 else g1U(p, q)
def gamxU(i: Nat, a: Nat, j: Nat, b: Nat) -> Real:
    return dlU(i, j) * g1U(a, b) - g2U(a, j, b, i)
def gam2U(p: Nat, q: Nat, r: Nat, s: Nat) -> Real:
    return (((dlU(p, r) * dlU(q, s) - dlU(p, s) * dlU(q, r)) * NU - dlU(p, r) * g1U(s, q) - dlU(q, s) * g1U(r, p) + dlU(p, s) * g1U(r, q) + dlU(q, r) * g1U(s, p) + g2U(r, s, p, q)
            if r < 40 and s < 40 else 0 if r < 40 or s < 40 else TU(r, s, q, p)) if p < 40 and q < 40
        else (0 if p < 40 or q < 40 else TU(p, q, s, r)) if r < 40 and s < 40
        else (gamxU(p, q, r, s) if r < 40 else -gamxU(p, q, s, r) if s < 40 else 0) if p < 40
        else (-gamxU(q, p, r, s) if r < 40 else gamxU(q, p, s, r) if s < 40 else 0) if q < 40
        else 0 if r < 40 or s < 40 else g2U(p, q, r, s))
@table(nuu, nx)
def ZU(t: Nat, d: Nat) -> Real:
    return sqrt(pi / (2 * alU + 64 / 25 * tauU(t))) * giN(2 * alU, 2 * alU * (64 / 25 * tauU(t)) / (2 * alU + 64 / 25 * tauU(t)), d * hU)
def DU(m: Nat, n: Nat, p: Nat, r: Nat, l: Nat, k: Nat, x: Nat) -> Real:
    return sum((UN(m, p, l * ng + i) * UN(n, r, k * ng + (x - i)) * ovU(i, x - i) if i <= x and x - i < ng else 0) for i in range(ng))
def EQU(a: Nat, b: Nat, c: Nat, d: Nat) -> Real:
    @table(cntD(a), cntD(c), nlD(a), nlD(c), nx)
    def D1(p: Nat, r: Nat, l: Nat, k: Nat, x: Nat) -> Real:
        return DU(a, c, p, r, l, k, x)
    @table(cntD(b), cntD(d), nlD(b), nlD(d), nx)
    def D2(p: Nat, r: Nat, l: Nat, k: Nat, x: Nat) -> Real:
        return DU(b, d, p, r, l, k, x)
    @table(nlD(a), nlD(c), nlD(b), nlD(d), nuu)
    def tt(l: Nat, k: Nat, u: Nat, v: Nat, t: Nat) -> Real:
        return aUD(t) * t2N(l, l + a, k, k + c, u, u + b, v, v + d, tauU(t) / 750)
    @table(nlD(a), nlD(c), nlD(b), nlD(d), nx)
    def KK(l: Nat, k: Nat, u: Nat, v: Nat, x: Nat) -> Real:
        return sum(tt(l, k, u, v, t) * ZU(t, x) for t in range(nuu))
    @table(cntD(b), cntD(d), nlD(a), nlD(c), nx)
    def PP(q: Nat, s: Nat, l: Nat, k: Nat, x: Nat) -> Real:
        return sum(D2(q, s, u, v, y) * KK(l, k, u, v, adN(x, y)) for u in range(nlD(b)) for v in range(nlD(d)) for y in range(nx))
    @table(cntD(a), cntD(b))
    def FF(p: Nat, q: Nat) -> Real:
        return sum(sum(D1(p, r, l, k, x) * PP(q, s, l, k, x) for l in range(nlD(a)) for k in range(nlD(c)) for x in range(nx)) * gam2U(orbD(a, p), orbD(b, q), orbD(c, r), orbD(d, s))
            for r in range(cntD(c)) for s in range(cntD(d)))
    return sum(FF(p, q) for p in range(cntD(a)) for q in range(cntD(b)))
def EQT(a: Nat, b: Nat, c: Nat, d: Nat) -> Real:
    return EQU(a, b, c, d) if a == c and b == d or a == d and b == c else 0
@table(nf, nf, nf, nf)
def EQS(a: Nat, b: Nat, c: Nat, d: Nat) -> Real:
    return 2 * EQT(a, b, c, d) if b < a else EQT(a, b, c, d) if a == b else 0
ETU = sum((etaU * (1500 * HOU(0, p, q) + 25 / 128 * HOU(1, p, q)) + HOU(2, p, q)) * gam1U(p, q) for p in range(no) for q in range(no)) + sum(
    EQS(a, b, c, d) for a in range(nf) for b in range(nf) for c in range(nf) for d in range(nf)) / 2
upperN = ETU / NU + 486100 / 441 + 780 * upar(4) + 1600 * upar(5) + 9360000 * yU
assert 0 < show(NU) and show(upperN) < -1100

assert -1267.896347 <= show(lowerN) and show(upperN) < -1178.675537
```

The certificate's arrays, by value or by size: lsz = [10, 48, 170, 18, 16, 54, 68, 8, 26, 84, 2, 42, 16, 40, 110, 179, 448, 8, 2]; lpar: 12; tauD: 11; aVD: 11; cD: 11 × 171; rhoD: 16 × 171; prD: 97; skD: 437 × 13; CD: 437 × 97; ggD: 97 × 97; ND: 437 × 97 × 97; thD: 16 × 133 × 133; ResD: 437 × 13 × 13; meshK: 70; tauSD: 8; aSD: 8; tauBD: 26; aBD: 26; imsD: 55; gsz = [[899, 1200], [899, 2500], [479, 2500], [69, 80000]]; gmesh: 4 × 1000; gB = [0.9994681521507552, 0.9683013529727472, 7.128924056857902, 0.19334584046109796]; alD: 11 × 16 × 4; omD: 8 × 473; nfD: 100; fD: 100 × 10 × 651; meshB: 112; meshV: 181; meshN: 450; usz = [134, 11, 78, 89, 1141, 15, 4]; upar = [6.8871359917794015, 0.0175, -1.3475000000000001, 3e-09, 4e-06, 1e-07]; flD: 134; ixD: 134; cntD = [15, 14, 13, 13, 13, 12, 12, 11, 11, 10, 10]; nlD = [4, 2, 2, 2, 1, 1, 1, 1, 1, 1, 1]; orbD: 11 × 15; UD: 11 × 15 × 312; idD: 134 × 134; MD: 322 × 322; ltD: 89; aUD: 89; aLD: 89; meshU: 1143.

The calls to `show` printed:

```text
[1.461074195579022285892967 +/- 6.41e-18]
[741.6125860210083248214019 +/- 3.25e-15]
[-0.1686808029923271349788741 +/- 1.02e-17]
[-1267.876943075067216026852 +/- 2.33e-14]
[1.148448766334617634934760 +/- 1.94e-18]
[-1178.675537454569591133691 +/- 6.02e-13]
[-1267.876943075067216026852 +/- 2.33e-14]
[-1178.675537454569591133691 +/- 6.02e-13]
```

## Proof

Comments that start with `-->` or `/->` are Lean's own output: what is new in the first goal and its hypotheses before the next tactic, apart from very long entries. In them, … is a subterm that hasn't changed since that goal or hypothesis was last shown.

```lean
-- Left out here: 672 repetitive declarations (Config, unit, unitOf, …, orbitals_of_gramSchmidt).
section
noncomputable section
namespace NS
open Finset ComplexConjugate
open scoped RealInnerProductSpace
variable {X Y : Type} [MeasureSpace X] [MeasureSpace Y] {ι κ : Type*}

structure Bdd (f : X → ℂ) : Prop where
  measurable : Measurable f
  bound : ∃ C, ∀ x, ‖f x‖ ≤ C

structure Tame (f : X → ℂ) : Prop where
  bdd : Bdd f
  integrable : Integrable f

variable {f g h : X → ℂ}

theorem Bdd.const (c : ℂ) : Bdd fun _ : X => c := ⟨measurable_const, ‖c‖, fun _ => le_rfl⟩
theorem Bdd.comp (hf : Bdd f) {e : Y → X} (he : Measurable e) : Bdd fun y => f (e y) :=
  ⟨hf.1.comp he, hf.2.imp fun _ h _ => h _⟩
theorem Bdd.add : Bdd f → Bdd g → Bdd fun x => f x + g x
  | ⟨hf, C, hC⟩, ⟨hg, D, hD⟩ => ⟨hf.add hg, C + D, fun x => norm_add_le_of_le (hC x) (hD x)⟩
theorem Bdd.mul : Bdd f → Bdd g → Bdd fun x => f x * g x
  | ⟨hf, C, hC⟩, ⟨hg, D, hD⟩ => ⟨hf.mul hg, C * D, fun x => norm_mul_le_of_le (hC x) (hD x)⟩
theorem Bdd.cj (hf : Bdd f) : Bdd fun x => conj (f x) :=
  ⟨Complex.continuous_conj.measurable.comp hf.1, by simpa using hf.2⟩
theorem Bdd.sum {s : Finset ι} {f : ι → X → ℂ} (h : ∀ i ∈ s, Bdd (f i)) :
    Bdd fun x => ∑ i ∈ s, f i x := by
  rw [← Finset.sum_fn]
  --> ⊢ Bdd (∑ c ∈ s, f c)
  exact Finset.sum_induction _ Bdd (fun _ _ => Bdd.add) (Bdd.const 0) h
/-- A bounded real function. -/
abbrev BddR (v : X → ℝ) : Prop := Bdd fun x => (v x : ℂ)
theorem BddR.of {v : X → ℝ} (hv : Measurable v) (C : ℝ) (h : ∀ x, |v x| ≤ C) : BddR v :=
  ⟨by fun_prop, C, by simpa using h⟩
theorem BddR.mulR {v w : X → ℝ} (hv : BddR v) (hw : BddR w) : BddR fun x => v x * w x := by
  simpa [BddR] using Bdd.mul hv hw
theorem BddR.addR {v w : X → ℝ} (hv : BddR v) (hw : BddR w) : BddR fun x => v x + w x := by
  simpa [BddR] using Bdd.add hv hw
theorem BddR.constR (c : ℝ) : BddR fun _ : X => c := Bdd.const _
theorem BddR.sumR {s : Finset ι} {f : ι → X → ℝ} (h : ∀ i ∈ s, BddR (f i)) :
    BddR fun x => ∑ i ∈ s, f i x := by simpa [BddR] using Bdd.sum h
theorem Bdd.mul_tame (hf : Bdd f) (hg : Tame g) : Tame fun x => f x * g x :=
  ⟨hf.mul hg.1, hg.2.bdd_mul hf.1.aestronglyMeasurable (.of_forall hf.2.choose_spec)⟩
theorem Tame.mul (hf : Tame f) (hg : Bdd g) : Tame fun x => f x * g x := by
  simpa only [mul_comm] using hg.mul_tame hf
theorem Tame.zero : Tame (0 : X → ℂ) := ⟨.const 0, integrable_zero _ _ _⟩
theorem Tame.add (hf : Tame f) (hg : Tame g) : Tame fun x => f x + g x := ⟨hf.1.add hg.1, hf.2.add hg.2⟩
theorem Tame.const_mul (hf : Tame f) (c : ℂ) : Tame fun x => c * f x := (Bdd.const c).mul_tame hf
theorem Tame.sub (hf : Tame f) (hg : Tame g) : Tame fun x => f x - g x := by
  simpa [sub_eq_add_neg] using hf.add (hg.const_mul (-1))
theorem Tame.cj (hf : Tame f) : Tame fun x => conj (f x) :=
  ⟨hf.1.cj, hf.2.mono hf.1.cj.1.aestronglyMeasurable (by simp)⟩
theorem Tame.sum {s : Finset ι} {f : ι → X → ℂ} (h : ∀ i ∈ s, Tame (f i)) :
    Tame fun x => ∑ i ∈ s, f i x :=
  ⟨.sum fun i hi => (h i hi).1, integrable_finsetSum _ fun i hi => (h i hi).2⟩
theorem Tame.comp (hf : Tame f) {e : Y → X} (he : MeasurePreserving e) : Tame fun y => f (e y) :=
  ⟨hf.1.comp he.measurable, he.integrable_comp_of_integrable hf.2⟩
theorem Tame.prod (hf : Tame f) {g : Y → ℂ} (hg : Tame g) : Tame fun p : X × Y => f p.1 * g p.2 :=
  ⟨(hf.1.comp measurable_fst).mul (hg.1.comp measurable_snd), hf.2.mul_prod hg.2⟩
theorem Tame.congr (hf : Tame f) (e : ∀ x, g x = f x) : Tame g := by rwa [funext e]
theorem Tame.of_compact [TopologicalSpace X] [OpensMeasurableSpace X]
    [IsFiniteMeasureOnCompacts (volume : Measure X)] (hc : Continuous f) (hs : HasCompactSupport f) : Tame f :=
  ⟨⟨hc.measurable, hc.bounded_above_of_compact_support hs⟩, hc.integrable_of_hasCompactSupport hs⟩

theorem int_comp {E : Type*} [NormedAddCommGroup E] [NormedSpace ℝ E] {f : X → E} {e : Y → X}
    (he : MeasurePreserving e) (hf : Integrable f) : ∫ y, f (e y) = ∫ x, f x := by
  rw [← integral_map he.aemeasurable (by rw [he.map_eq]; exact hf.1), he.map_eq]

def ip (f g : X → ℂ) : ℂ := ∫ x, conj (f x) * g x
def nsq (f : X → ℂ) : ℝ := ∫ x, ‖f x‖ ^ 2

theorem cin (a b : ℂ) : ⟪a, b⟫ = (conj a * b).re := by simp [mul_comm]
theorem cin' (a b : ℂ) : ⟪a, b⟫ = a.re * b.re + a.im * b.im := by rw [cin]; simp
theorem cnorm (a : ℂ) : ‖a‖ ^ 2 = a.re ^ 2 + a.im ^ 2 := by rw [← real_inner_self_eq_norm_sq, cin']; ring
theorem Tame.ipi (hf : Tame f) (hg : Bdd g) : Integrable fun x => conj (f x) * g x := (hf.cj.mul hg).2
theorem Tame.inn (hf : Tame f) (hg : Bdd g) : Integrable fun x => ⟪f x, g x⟫ := by
  simp only [cin]; /-> ⊢ Integrable (fun x => ((starRingEnd ℂ) (f x) * g x).re) volume -/ exact (hf.ipi hg).re
theorem Tame.sqi (hf : Tame f) : Integrable fun x => ‖f x‖ ^ 2 := by
  simpa only [real_inner_self_eq_norm_sq] using hf.inn hf.1
theorem cin_mul (v : ℝ) (a b : ℂ) : ⟪a, v * b⟫ = v * ⟪a, b⟫ := by
  rw [← Complex.real_smul, real_inner_smul_right]
theorem Tame.vsq (hf : Tame f) {v : X → ℝ} (hv : BddR v) : Integrable fun x => v x * ‖f x‖ ^ 2 := by
  simpa only [cin_mul, real_inner_self_eq_norm_sq] using hf.inn (Bdd.mul hv hf.1)
theorem ip_re (hf : Tame f) (hg : Bdd g) : (ip f g).re = ∫ x, ⟪f x, g x⟫ := by
  simp only [cin]; /-> ⊢ (ip f g).re = ∫ (x : X), ((starRingEnd ℂ) (f x) * g x).re -/ exact (integral_re (hf.ipi hg)).symm
theorem nsq_eq (hf : Tame f) : nsq f = (ip f f).re := by
  simp only [ip_re hf hf.1, real_inner_self_eq_norm_sq, nsq]
theorem vsq_eq (hf : Tame f) {v : X → ℝ} (hv : BddR v) :
    ∫ x, v x * ‖f x‖ ^ 2 = (ip f fun x => v x * f x).re := by
  simp only [ip_re hf (Bdd.mul hv hf.1), cin_mul, real_inner_self_eq_norm_sq]
theorem nsq_nonneg (f : X → ℂ) : 0 ≤ nsq f := integral_nonneg fun _ => by positivity
theorem ip_cj (f g : X → ℂ) : conj (ip f g) = ip g f := by simp [ip, ← integral_conj, mul_comm]
theorem ip_add (hf : Tame f) (hg : Bdd g) (hh : Bdd h) : ip f (fun x => g x + h x) = ip f g + ip f h := by
  simp only [ip, mul_add]; /-> ⊢ ∫ (x : X), (starRingEnd ℂ) (f x) * g x + (starRingEnd ℂ) (f x) * h x = (∫ (x : X), (starRingEnd ℂ) (f x) * g x) + ∫ (x : X), (starRingEnd ℂ) (f x) * h x -/ exact integral_add (hf.ipi hg) (hf.ipi hh)
theorem ip_mul (c : ℂ) (f g : X → ℂ) : ip f (fun x => c * g x) = c * ip f g := by
  simp only [ip, mul_left_comm _ c, integral_const_mul]
theorem mul_ip (c : ℂ) (f g : X → ℂ) : ip (fun x => c * f x) g = conj c * ip f g := by
  rw [← ip_cj, ip_mul, map_mul, ip_cj]
theorem ip_sum' {s : Finset ι} {g : ι → X → ℂ} (hf : Tame f) (hg : ∀ i ∈ s, Bdd (g i)) :
    ip f (fun x => ∑ i ∈ s, g i x) = ∑ i ∈ s, ip f (g i) := by
  simp only [ip, mul_sum]; /-> ⊢ ∫ (x : X), ∑ i ∈ s, (starRingEnd ℂ) (f x) * g i x = ∑ i ∈ s, ∫ (x : X), (starRingEnd ℂ) (f x) * g i x -/ exact integral_finsetSum _ fun i hi => hf.ipi (hg i hi)
def comb (s : Finset ι) (c : ι → ℂ) (e : ι → X → ℂ) (x : X) : ℂ := ∑ i ∈ s, c i * e i x
variable {s : Finset ι} {e : ι → X → ℂ} {c : ι → ℂ}
theorem tame_comb (he : ∀ i, Tame (e i)) : Tame (comb s c e) := .sum fun i _ => (he i).const_mul _
theorem ip_comb (hf : Tame f) (he : ∀ i, Tame (e i)) : ip f (comb s c e) = ∑ i ∈ s, c i * ip f (e i) := by
  unfold comb; rw [ip_sum' hf fun i _ => ((he i).const_mul _).1]; /-> ⊢ (∑ i ∈ s, ip f fun x => c i * e i x) = ∑ i ∈ s, c i * ip f (e i) -/ simp only [ip_mul]
theorem comb_ip (hf : Tame f) (he : ∀ i, Tame (e i)) :
    ip (comb s c e) f = ∑ i ∈ s, conj (c i) * ip (e i) f := by
  rw [← ip_cj, ip_comb hf he]; /-> ⊢ (starRingEnd ℂ) (∑ i ∈ s, c i * ip f (e i)) = ∑ i ∈ s, (starRingEnd ℂ) (c i) * ip (e i) f -/ simp only [map_sum, map_mul, ip_cj]
theorem comb_ip_re (hf : Tame f) (he : ∀ i, Tame (e i)) :
    (ip (comb s c e) f).re = ∑ i ∈ s, ⟪c i, ip (e i) f⟫ := by
  simp only [comb_ip hf he, cin, Complex.re_sum]
theorem ip_mul_comb (hf : Tame f) (hg : Bdd g) (he : ∀ i, Tame (e i)) :
    ip f (fun x => g x * comb s c e x) = ∑ i ∈ s, c i * ip f fun x => g x * e i x := by
  rw [← ip_comb hf fun i => hg.mul_tame (he i)]; congr 1; ext x
  --> x : X  ⊢ g x * comb s c e x = comb s c (fun i x => g x * e i x) x
  simp only [comb, mul_sum, mul_left_comm]
theorem ip_re_comm (f g : X → ℂ) : (ip f g).re = (ip g f).re := by rw [← ip_cj]; simp
theorem nsq_add (hf : Tame f) (hg : Tame g) (t : ℝ) :
    nsq (fun x => t * f x + g x) = t ^ 2 * nsq f + 2 * t * (ip f g).re + nsq g := by
  simp only [nsq, ip_re hf hg.1, ← integral_const_mul]
  --> ⊢ ∫ (x : X), ‖↑t * f x + g x‖ ^ 2 = ((∫ (a : X), t ^ 2 * ‖f a‖ ^ 2) + ∫ (a : X), 2 * t * ⟪f a, g a⟫) + ∫ (x : X), ‖g x‖ ^ 2
  rw [← integral_add (hf.sqi.const_mul _) ((hf.inn hg.1).const_mul _), ← integral_add _ hg.sqi]
  --> ⊢ ∫ (x : X), ‖↑t * f x + g x‖ ^ 2 = ∫ (a : X), t ^ 2 * ‖f a‖ ^ 2 + 2 * t * ⟪f a, g a⟫ + ‖g a‖ ^ 2
  · congr 1; ext x; simp only [cnorm, cin']; simp; /-> x : X  ⊢ (t * (f x).re + (g x).re) ^ 2 + (t * (f x).im + (g x).im) ^ 2 = t ^ 2 * ((f x).re ^ 2 + (f x).im ^ 2) + 2 * t * ((f x).re * (g x).re + (f x).im * (g x).im) + ((g x).re ^ 2 + (g x).im ^ 2) -/ ring
  --> ⊢ Integrable (fun a => t ^ 2 * ‖f a‖ ^ 2 + 2 * t * ⟪f a, g a⟫) volume
  · exact (hf.sqi.const_mul _).add ((hf.inn hg.1).const_mul _)

def Orth [DecidableEq ι] (s : Finset ι) (e : ι → X → ℂ) : Prop :=
  ∀ i ∈ s, ∀ j ∈ s, ip (e i) (e j) = if i = j then 1 else 0
def rem (s : Finset ι) (e : ι → X → ℂ) (f : X → ℂ) : ℝ := nsq f - ∑ i ∈ s, ‖ip (e i) f‖ ^ 2

variable [DecidableEq ι]
theorem Orth.ip_comb (ho : Orth s e) (he : ∀ i, Tame (e i)) {i} (hi : i ∈ s) : ip (e i) (comb s c e) = c i := by
  rw [NS.ip_comb (he i) he, sum_congr rfl fun j hj => by rw [ho i hi j hj]]; /-> ⊢ (∑ j ∈ s, c j * if i = j then 1 else 0) = c i -/ simp [hi]
theorem Orth.nsq_comb (ho : Orth s e) (he : ∀ i, Tame (e i)) : nsq (comb s c e) = ∑ i ∈ s, ‖c i‖ ^ 2 := by
  rw [nsq_eq (tame_comb he), comb_ip_re (tame_comb he) he]
  --> ⊢ ∑ i ∈ s, ⟪c i, ip (e i) (comb s c e)⟫ = ∑ i ∈ s, ‖c i‖ ^ 2
  exact sum_congr rfl fun i hi => by rw [ho.ip_comb he hi, real_inner_self_eq_norm_sq]
theorem Orth.rem_eq (ho : Orth s e) (he : ∀ i, Tame (e i)) (hf : Tame f) :
    rem s e f = nsq fun x => (-1 : ℝ) * comb s (fun i => ip (e i) f) e x + f x := by
  rw [nsq_add (tame_comb he) hf, ho.nsq_comb he, comb_ip_re hf he]
  --> ⊢ rem s e f = (-1) ^ 2 * ∑ i ∈ s, ‖ip (e i) f‖ ^ 2 + 2 * -1 * ∑ i ∈ s, ⟪ip (e i) f, ip (e i) f⟫ + nsq f
  simp only [real_inner_self_eq_norm_sq, rem]; /-> ⊢ nsq f - ∑ i ∈ s, ‖ip (e i) f‖ ^ 2 = … + 2 * -1 * ∑ x ∈ s, ‖ip (e x) f‖ ^ 2 + nsq f -/ ring
theorem Orth.bessel (ho : Orth s e) (he : ∀ i, Tame (e i)) (hf : Tame f) :
    ∑ i ∈ s, ‖ip (e i) f‖ ^ 2 ≤ nsq f := sub_nonneg.1 ((nsq_nonneg _).trans (ho.rem_eq he hf).ge)
theorem Orth.cross (ho : Orth s e) (he : ∀ i, Tame (e i)) (hf : Tame f) (hg : Tame g) {t : ℝ} (ht : 0 < t) :
    2 * ∑ i ∈ s, ⟪ip (e i) f, ip (e i) g⟫ - t * rem s e f - rem s e g / t ≤ 2 * (ip f g).re := by
  have := ho.bessel he ((hf.const_mul t).add hg)
  --> this : ∑ i ∈ s, ‖ip (e i) fun x => ↑t * f x + g x‖ ^ 2 ≤ nsq fun x => ↑t * f x + g x
  have k (a b : ℂ) : ‖t * a + b‖ ^ 2 = t ^ 2 * ‖a‖ ^ 2 + 2 * t * ⟪a, b⟫ + ‖b‖ ^ 2 := by
    simp only [cnorm, cin']; simp; /-> ⊢ (t * a.re + b.re) ^ 2 + (t * a.im + b.im) ^ 2 = t ^ 2 * (a.re ^ 2 + a.im ^ 2) + 2 * t * (a.re * b.re + a.im * b.im) + (b.re ^ 2 + b.im ^ 2) -/ ring
  simp only [nsq_add hf hg, ip_add (he _) (hf.const_mul t).1 hg.1, ip_mul, k, sum_add_distrib, ← mul_sum] at this
  --> this : t ^ 2 * ∑ i ∈ s, ‖ip (e i) f‖ ^ 2 + 2 * t * ∑ i ∈ s, ⟪ip (e i) f, ip (e i) g⟫ + ∑ x ∈ s, ‖ip (e x) g‖ ^ 2 ≤ t ^ 2 * nsq f + 2 * t * (ip f g).re + nsq g
  apply le_of_mul_le_mul_left _ ht
  --> ⊢ t * (2 * ∑ i ∈ s, ⟪ip (e i) f, ip (e i) g⟫ - t * rem s e f - rem s e g / t) ≤ t * (2 * (ip f g).re)
  rw [mul_sub, mul_div_cancel₀ _ ht.ne']; unfold rem; /-> ⊢ t * (… - t * (nsq f - ∑ i ∈ s, ‖ip (e i) f‖ ^ 2)) - (nsq g - ∑ i ∈ s, ‖ip (e i) g‖ ^ 2) ≤ t * (2 * (ip f g).re) -/ linarith

/-- `F` is integrable, with integral `c * Q`. -/
def HasI (c : ℝ) (F : X → ℝ) (Q : ℝ) : Prop := Integrable F ∧ ∫ x, F x = c * Q
section
variable {c Q R : ℝ} {F G : X → ℝ}
theorem HasI.add (h : HasI c F Q) (k : HasI c G R) : HasI c (fun x => F x + G x) (Q + R) :=
  ⟨h.1.add k.1, by rw [integral_add h.1 k.1, h.2, k.2, mul_add]⟩
theorem HasI.sub (h : HasI c F Q) (k : HasI c G R) : HasI c (fun x => F x - G x) (Q - R) :=
  ⟨h.1.sub k.1, by rw [integral_sub h.1 k.1, h.2, k.2, mul_sub]⟩
theorem HasI.mul (h : HasI c F Q) (t : ℝ) : HasI c (fun x => t * F x) (t * Q) :=
  ⟨h.1.const_mul _, by rw [integral_const_mul, h.2, mul_left_comm]⟩
theorem HasI.sum (s : Finset κ) {F : κ → X → ℝ} {Q : κ → ℝ} (h : ∀ i, HasI c (F i) (Q i)) :
    HasI c (fun x => ∑ i ∈ s, F i x) (∑ i ∈ s, Q i) :=
  ⟨integrable_finsetSum _ fun i _ => (h i).1, by
    --> ⊢ ∫ (x : X), (fun x => ∑ i ∈ s, F i x) x = c * ∑ i ∈ s, Q i
    rw [integral_finsetSum _ fun i _ => (h i).1, mul_sum]; /-> ⊢ ∑ i ∈ s, ∫ (a : X), F i a = ∑ i ∈ s, c * Q i -/ exact sum_congr rfl fun i _ => (h i).2⟩
theorem HasI.le (h : HasI c F Q) (k : HasI c G R) (hc : 0 < c) (l : ∀ᵐ x, F x ≤ G x) : Q ≤ R := by
  have := integral_mono_ae h.1 k.1 l
  --> this : ∫ (x : X), F x ≤ ∫ (x : X), G x
  rw [h.2, k.2] at this; /-> this : c * Q ≤ c * R -/ exact le_of_mul_le_mul_left this hc
theorem hasSum_int [Countable κ] {g : κ → X → ℝ} (hi : ∀ i, Integrable (g i)) (h0 : ∀ i x, 0 ≤ g i x)
    (hF : Integrable F) (hb : ∀ x s, ∑ i ∈ s, g i x ≤ F x) :
    Integrable (fun x => ∑' i, g i x) ∧ HasSum (fun i => ∫ x, g i x) (∫ x, ∑' i, g i x) := by
  have sm (x) : Summable fun i => g i x := summable_of_sum_le (fun i => h0 i x) (hb x)
  have it : Integrable fun x => ∑' i, g i x := by
    refine hF.mono' (aestronglyMeasurable_of_tendsto_ae Filter.atTop (f := fun s x => ∑ i ∈ s, g i x)
      (fun s => (integrable_finsetSum s fun i _ => hi i).1) (.of_forall fun x => (sm x).hasSum)) (.of_forall fun x => ?_)
    --> x : X  ⊢ ‖∑' (i : κ), g i x‖ ≤ F x
    rw [Real.norm_of_nonneg (tsum_nonneg fun i => h0 i x)]; /-> ⊢ ∑' (i : κ), g i x ≤ F x -/ exact (sm x).tsum_le_of_sum_le (hb x)
  exact ⟨it, hasSum_integral_of_dominated_convergence g (fun i => (hi i).1)
    (fun i => .of_forall fun x => (Real.norm_of_nonneg (h0 i x)).le) (.of_forall sm) it (.of_forall fun x => (sm x).hasSum)⟩
end

/-! Quadratic forms of families of vectors. -/
section
variable {V α β : Type*} [SeminormedAddCommGroup V] [InnerProductSpace ℝ V]
def QF (s : Finset α) (M : α → α → ℝ) (v : α → V) : ℝ := ∑ x ∈ s, ∑ y ∈ s, M x y * ⟪v x, v y⟫
variable {s : Finset α} {M N : α → α → ℝ} {v : α → V}
theorem QF_add : QF s (fun x y => M x y + N x y) v = QF s M v + QF s N v := by simp [QF, add_mul, sum_add_distrib]
theorem QF_sub : QF s (fun x y => M x y - N x y) v = QF s M v - QF s N v := by simp [QF, sub_mul]
theorem QF_mul (t : ℝ) : QF s (fun x y => t * M x y) v = t * QF s M v := by simp [QF, mul_sum, mul_assoc]
theorem QF_zero : QF s (fun _ _ => 0) v = 0 := by simp [QF]
theorem QF_sum (t : Finset β) (M : β → α → α → ℝ) : QF s (fun x y => ∑ b ∈ t, M b x y) v = ∑ b ∈ t, QF s (M b) v := by
  induction t using Finset.cons_induction <;> simp [QF_zero, QF_add, *]
theorem QF_congr (h : ∀ x ∈ s, ∀ y ∈ s, M x y = N x y) : QF s M v = QF s N v :=
  sum_congr rfl fun x hx => sum_congr rfl fun y hy => by rw [h x hx y hy]
theorem QF_flip : QF s (fun x y => M y x) v = QF s M v := by
  rw [QF, sum_comm]; /-> ⊢ ∑ y ∈ s, ∑ x ∈ s, M y x * ⟪v x, v y⟫ = QF s M v -/ simp only [QF, real_inner_comm]
theorem QF_outer (f g : α → ℝ) : QF s (fun x y => f x * g y) v = ⟪∑ x ∈ s, f x • v x, ∑ y ∈ s, g y • v y⟫ := by
  rw [sum_inner]; simp only [QF, inner_sum, real_inner_smul_left, real_inner_smul_right]
  --> ⊢ ∑ x ∈ s, ∑ x_1 ∈ s, f x * g x_1 * ⟪v x, v x_1⟫ = ∑ x ∈ s, ∑ x_1 ∈ s, g x_1 * (f x * ⟪v x, v x_1⟫)
  exact sum_congr rfl fun x _ => sum_congr rfl fun y _ => by ring
theorem QF_row : QF s M v = ∑ x ∈ s, ⟪v x, ∑ y ∈ s, M x y • v y⟫ := by
  simp only [QF, inner_sum, real_inner_smul_right]
theorem QF_diag [DecidableEq α] (d : α → ℝ) : QF s (fun x y => if x = y then d x else 0) v = ∑ x ∈ s, d x * ‖v x‖ ^ 2 :=
  sum_congr rfl fun x hx => by simp [hx]
theorem amgm (x y : V) {t : ℝ} (ht : 0 < t) : -(t * ‖x‖ ^ 2) - ‖y‖ ^ 2 / t ≤ 2 * ⟪x, y⟫ := by
  have := sq_nonneg ‖t • x + y‖
  rw [norm_add_sq_real, norm_smul, real_inner_smul_left, Real.norm_of_nonneg ht.le] at this
  apply le_of_mul_le_mul_left _ ht
  rw [mul_sub, mul_div_cancel₀ _ ht.ne']; linarith
theorem QF_near (E : α → α → ℝ) (w : α → ℝ) (hw : ∀ x ∈ s, 0 < w x) (hE : ∀ x y, E x y = E y x)
    (h : ∀ x ∈ s, ∀ y ∈ s, |M x y - N x y| ≤ E x y) :
    QF s N v - ∑ x ∈ s, (∑ y ∈ s, E x y * w y) / w x * ‖v x‖ ^ 2 ≤ QF s M v := by
  have : ∑ x ∈ s, ∑ y ∈ s, (2 * (N x y * ⟪v x, v y⟫) - E x y * w y / w x * ‖v x‖ ^ 2 - E y x * w x / w y * ‖v y‖ ^ 2)
      ≤ ∑ x ∈ s, ∑ y ∈ s, 2 * (M x y * ⟪v x, v y⟫) := by
    refine sum_le_sum fun x hx => sum_le_sum fun y hy => ?_
    --> x : α;  hx : x ∈ s;  y : α;  hy : y ∈ s
    --> ⊢ … - E y x * w x / w y * ‖v y‖ ^ 2 ≤ 2 * (M x y * ⟪v x, v y⟫)
    have a := amgm (v x) (v y) (div_pos (hw y hy) (hw x hx))
    --> a : -(w y / w x * ‖v x‖ ^ 2) - ‖v y‖ ^ 2 / (w y / w x) ≤ 2 * ⟪v x, v y⟫
    have b := amgm (-v x) (v y) (div_pos (hw y hy) (hw x hx))
    --> b : -(w y / w x * ‖-v x‖ ^ 2) - ‖v y‖ ^ 2 / (w y / w x) ≤ 2 * ⟪-v x, v y⟫
    rw [norm_neg, inner_neg_left] at b
    --> b : -(w y / w x * ‖v x‖ ^ 2) - ‖v y‖ ^ 2 / (w y / w x) ≤ 2 * -⟪v x, v y⟫
    obtain ⟨c, d⟩ := abs_le.1 (h x hx y hy)
    --> c : -E x y ≤ M x y - N x y;  d : M x y - N x y ≤ E x y
    have e := mul_le_mul_of_nonneg_left a (by linarith : 0 ≤ E x y + (M x y - N x y))
    --> e : (E x y + (M x y - N x y)) * (-(w y / w x * ‖v x‖ ^ 2) - ‖v y‖ ^ 2 / (w y / w x)) ≤ (E x y + (M x y - N x y)) * (2 * ⟪v x, v y⟫)
    have f := mul_le_mul_of_nonneg_left b (by linarith : 0 ≤ E x y - (M x y - N x y))
    --> f : (E x y - (M x y - N x y)) * (-(w y / w x * ‖v x‖ ^ 2) - ‖v y‖ ^ 2 / (w y / w x)) ≤ (E x y - (M x y - N x y)) * (2 * -⟪v x, v y⟫)
    rw [hE y x]; rw [div_div_eq_mul_div] at e f
    --> e : (E x y + (M x y - N x y)) * (-(w y / w x * ‖v x‖ ^ 2) - ‖v y‖ ^ 2 * w x / w y) ≤ …
    --> f : (E x y - (M x y - N x y)) * (-(w y / w x * ‖v x‖ ^ 2) - ‖v y‖ ^ 2 * w x / w y) ≤ …
    --> ⊢ … - E x y * w x / w y * ‖v y‖ ^ 2 ≤ 2 * (M x y * ⟪v x, v y⟫)
    linear_combination (e + f) / 2
  simp only [sum_sub_distrib, ← mul_sum] at this
  --> this : 2 * ∑ i ∈ s, ∑ i_1 ∈ s, N i i_1 * ⟪v i, v i_1⟫ - ∑ x ∈ s, ∑ x_1 ∈ s, E x x_1 * w x_1 / w x * ‖v x‖ ^ 2 - ∑ x ∈ s, ∑ x_1 ∈ s, E x_1 x * w x / w x_1 * ‖v x_1‖ ^ 2 ≤ 2 * ∑ i ∈ s, ∑ i_1 ∈ s, M i i_1 * ⟪v i, v i_1⟫
  rw [sum_comm (f := fun x y => E y x * w x / w y * ‖v y‖ ^ 2)] at this
  --> this : … - ∑ y ∈ s, ∑ x ∈ s, E y x * w x / w y * ‖v y‖ ^ 2 ≤ …
  simp only [QF, sum_div, sum_mul]; /-> ⊢ ∑ x ∈ s, ∑ y ∈ s, N x y * ⟪v x, v y⟫ - ∑ x ∈ s, ∑ i ∈ s, E x i * w i / w x * ‖v x‖ ^ 2 ≤ ∑ x ∈ s, ∑ y ∈ s, M x y * ⟪v x, v y⟫ -/ linarith
theorem QF_psd (h : ∀ c : α → ℝ, 0 ≤ ∑ x ∈ s, ∑ y ∈ s, c x * M x y * c y) : 0 ≤ QF s M v := by
  classical
  open MatrixOrder in
  obtain ⟨R, hR⟩ := CStarAlgebra.nonneg_iff_eq_star_mul_self.1 (Matrix.posSemidef_gram ℝ fun x : s => v x).nonneg
  --> R : Matrix ↥s ↥s ℝ;  hR : (Matrix.gram ℝ fun x => v ↑x) = star R * R
  let c (k : s) (x : α) : ℝ := if hx : x ∈ s then R k ⟨x, hx⟩ else 0
  refine (sum_nonneg fun k (_ : k ∈ univ) => h (c k)).trans_eq ?_
  --> ⊢ ∑ i, ∑ x ∈ s, ∑ y ∈ s, c i x * M x y * c i y = QF s M v
  rw [sum_comm]; refine sum_congr rfl fun x hx => ?_
  --> x : α;  hx : x ∈ s  ⊢ ∑ x_1, ∑ y ∈ s, c x_1 x * M x y * c x_1 y = ∑ y ∈ s, M x y * ⟪v x, v y⟫
  rw [sum_comm]; refine sum_congr rfl fun y hy => ?_
  --> y : α;  hy : y ∈ s  ⊢ ∑ x_1, c x_1 x * M x y * c x_1 y = M x y * ⟪v x, v y⟫
  have := congrFun₂ hR ⟨x, hx⟩ ⟨y, hy⟩
  --> this : Matrix.gram ℝ (fun x => v ↑x) ⟨x, hx⟩ ⟨y, hy⟩ = (star R * R) ⟨x, hx⟩ ⟨y, hy⟩
  simp only [Matrix.gram_apply, Matrix.mul_apply] at this
  --> this : ⟪v x, v y⟫ = ∑ j, star R ⟨x, hx⟩ j * R j ⟨y, hy⟩
  rw [this, mul_sum]; refine sum_congr rfl fun k _ => ?_
  --> k : ↥s;  x✝ : k ∈ univ  ⊢ c k x * M x y * c k y = M x y * (star R ⟨x, hx⟩ k * R k ⟨y, hy⟩)
  simp [c, hx, hy]; /-> ⊢ R k ⟨x, ⋯⟩ * M x y * R k ⟨y, ⋯⟩ = M x y * (R k ⟨x, hx⟩ * R k ⟨y, hy⟩) -/ ring
theorem QF_fiber [DecidableEq β] (key : α → β) (t : Finset β) (hk : ∀ x ∈ s, key x ∈ t)
    (h : ∀ x ∈ s, ∀ y ∈ s, key x ≠ key y → M x y = 0) : QF s M v = ∑ k ∈ t, QF {x ∈ s | key x = k} M v := by
  rw [QF, ← sum_fiberwise_of_maps_to hk]
  --> ⊢ ∑ j ∈ t, ∑ i ∈ s with key i = j, ∑ y ∈ s, M i y * ⟪v i, v y⟫ = ∑ k ∈ t, QF ({x ∈ s | key x = k}) M v
  refine sum_congr rfl fun k _ => sum_congr rfl fun x hx => ?_
  --> k : β;  x✝ : k ∈ t;  x : α;  hx : x ∈ {x ∈ s | key x = k}
  --> ⊢ ∑ y ∈ s, M x y * ⟪v x, v y⟫ = ∑ y ∈ s with key y = k, M x y * ⟪v x, v y⟫
  rw [mem_filter] at hx
  --> hx : x ∈ s ∧ key x = k
  refine (sum_filter_of_ne fun y hy ne => ?_).symm
  --> y : α;  hy : y ∈ s;  ne : M x y * ⟪v x, v y⟫ ≠ 0  ⊢ key y = k
  by_contra c; /-> c : ¬key y = k  ⊢ False -/ exact ne (by rw [h x hx.1 y hy (by rw [hx.2]; exact Ne.symm c), zero_mul])
end
end NS
end
end

-- Module Plane
section
set_option maxHeartbeats 200000
noncomputable section
namespace NS
open Finset ComplexConjugate Real
open scoped RealInnerProductSpace Nat

/-- A monomial times a Gaussian. -/
def mg (a b : ℕ) (s : ℝ) (z : ℂ) : ℂ := z ^ a * conj z ^ b * (rexp (-s * ‖z‖ ^ 2) : ℝ)
variable {s t : ℝ} {a b : ℕ}
theorem mg_mul (a b c d : ℕ) (s t : ℝ) (z : ℂ) : mg a b s z * mg c d t z = mg (a + c) (b + d) (s + t) z := by
  simp only [mg, neg_add, add_mul, exp_add, Complex.ofReal_mul]; ring
theorem mg_cj (a b : ℕ) (s : ℝ) (z : ℂ) : conj (mg a b s z) = mg b a s z := by
  simp only [mg, map_mul, map_pow, Complex.conj_conj, Complex.conj_ofReal]; ring
theorem norm_mg (z : ℂ) : ‖mg a b s z‖ = ‖z‖ ^ (a + b) * rexp (-s * ‖z‖ ^ 2) := by
  simp only [mg, norm_mul, norm_pow, Complex.norm_conj, Complex.norm_real, pow_add, norm_of_nonneg (exp_pos _).le]
theorem bdd_mg (hs : 0 < s) : Bdd (mg a b s) := by
  refine ⟨by unfold mg; fun_prop, (a + b)! * rexp (1 / (4 * s)), fun z => ?_⟩
  --> z : ℂ  ⊢ ‖mg a b s z‖ ≤ ↑(a + b)! * rexp (1 / (4 * s))
  have h := pow_div_factorial_le_exp _ (norm_nonneg z) (a + b)
  --> h : ‖z‖ ^ (a + b) / ↑(a + b)! ≤ rexp ‖z‖
  rw [div_le_iff₀' (by positivity)] at h
  --> h : ‖z‖ ^ (a + b) ≤ ↑(a + b)! * rexp ‖z‖
  grw [norm_mg, h, mul_assoc, ← exp_add]
  --> ⊢ ↑(a + b)! * rexp (‖z‖ + -s * ‖z‖ ^ 2) ≤ ↑(a + b)! * rexp (1 / (4 * s))
  gcongr
  --> ⊢ ‖z‖ + -s * ‖z‖ ^ 2 ≤ 1 / (4 * s)
  rw [le_div_iff₀ (by positivity)]; /-> ⊢ (‖z‖ + -s * ‖z‖ ^ 2) * (4 * s) ≤ 1 -/ nlinarith [sq_nonneg (2 * s * ‖z‖ - 1)]
theorem int_norm_pow (a : ℕ) (hs : 0 < s) : ∫ z : ℂ, ‖z‖ ^ (2 * a) * rexp (-s * ‖z‖ ^ 2) = π * (a ! / s ^ (a + 1)) := by
  have := Complex.integral_rpow_mul_exp_neg_mul_rpow (p := 2) (q := (2 * a : ℕ)) (b := s) (by norm_num)
    (by linarith [Nat.cast_nonneg (α := ℝ) (2 * a)]) hs
  --> this : ∫ (x : ℂ), ‖x‖ ^ ↑(2 * a) * rexp (-s * ‖x‖ ^ 2) = 2 * π / 2 * s ^ (-(↑(2 * a) + 2) / 2) * Gamma ((↑(2 * a) + 2) / 2)
  simp only [rpow_natCast, rpow_two] at this
  --> this : ∫ (x : ℂ), ‖x‖ ^ (2 * a) * rexp (-s * ‖x‖ ^ 2) = …
  rw [this, neg_div, show (((2 * a : ℕ) : ℝ) + 2) / 2 = a + 1 by push_cast; ring, Gamma_nat_eq_factorial, rpow_neg hs.le]
  --> ⊢ 2 * π / 2 * (s ^ (↑a + 1))⁻¹ * ↑a ! = π * (↑a ! / s ^ (a + 1))
  norm_cast; push_cast; /-> ⊢ 2 * π / 2 * (s ^ (a + 1))⁻¹ * ↑a ! = π * (↑a ! / s ^ (a + 1)) -/ ring
theorem tame_mg (hs : 0 < s) : Tame (mg a b s) := by
  have h := half_pos hs
  --> h : 0 < s / 2
  have : Tame (mg 0 0 (s / 2)) := ⟨bdd_mg h, by
    --> ⊢ Integrable (mg 0 0 (s / 2)) volume
    rw [← integrable_norm_iff (bdd_mg h).1.aestronglyMeasurable]; simp only [norm_mg]
    --> ⊢ Integrable (fun a => ‖a‖ ^ (0 + 0) * rexp (-(s / 2) * ‖a‖ ^ 2)) volume
    exact .of_integral_ne_zero ((int_norm_pow 0 h).trans_ne (by positivity))⟩
  exact ((bdd_mg (a := a) (b := b) h).mul_tame this).congr fun z => by simp [mg_mul]
def mom (a b : ℕ) (s : ℝ) : ℝ := if a = b then a ! / s ^ (a + 1) else 0
theorem int_mg (hs : 0 < s) : ∫ z, mg a b s z = (π * mom a b s : ℝ) := by
  unfold mom; split_ifs with h
  --> h : a = b  ⊢ ∫ (z : ℂ), mg a b s z = ↑(π * (↑a ! / s ^ (a + 1)))
  · subst h; rw [← int_norm_pow a hs, ← integral_complex_ofReal]; congr 1; ext z
    --> z : ℂ  ⊢ mg a a s z = ↑(‖z‖ ^ (2 * a) * rexp (-s * ‖z‖ ^ 2))
    rw [mg, ← mul_pow, Complex.mul_conj', pow_mul]; push_cast; /-> ⊢ (↑‖z‖ ^ 2) ^ a * Complex.exp (-↑s * ↑‖z‖ ^ 2) = (↑‖z‖ ^ 2) ^ a * Complex.exp (-↑s * ↑‖z‖ ^ 2) -/ rfl
  --> h : ¬a = b  ⊢ ∫ (z : ℂ), mg a b s z = ↑(π * 0)
  · let c := Circle.exp (π / (a - b))
    have hc : (c : ℂ) ^ a * conj (c : ℂ) ^ b = -1 := by
      simp only [c, Circle.coe_exp, ← Complex.exp_conj, ← Complex.exp_nat_mul, ← Complex.exp_add, map_mul, Complex.conj_ofReal, Complex.conj_I]
      --> ⊢ Complex.exp (↑a * (↑(π / (↑a - ↑b)) * Complex.I) + ↑b * (↑(π / (↑a - ↑b)) * -Complex.I)) = -1
      rw [← Complex.exp_pi_mul_I]; congr 1
      --> ⊢ ↑a * (↑(π / (↑a - ↑b)) * Complex.I) + ↑b * (↑(π / (↑a - ↑b)) * -Complex.I) = ↑π * Complex.I
      have : (a - b : ℂ) ≠ 0 := sub_ne_zero.2 (by exact_mod_cast h)
      push_cast; field_simp; /-> ⊢ ↑a + -↑b = ↑a - ↑b -/ ring
    have e := (rotation c).measurePreserving.integral_comp (rotation c).toHomeomorph.measurableEmbedding (mg a b s)
    --> e : ∫ (x : ℂ), mg a b s ((rotation c) x) ∂volume = ∫ (y : ℂ), mg a b s y ∂volume
    have k (z) : mg a b s (rotation c z) = -mg a b s z := by
      simp only [mg, LinearIsometryEquiv.norm_map]
      --> ⊢ (rotation c) z ^ a * (starRingEnd ℂ) ((rotation c) z) ^ b * ↑(rexp (-s * ‖z‖ ^ 2)) = -(z ^ a * (starRingEnd ℂ) z ^ b * ↑(rexp (-s * ‖z‖ ^ 2)))
      simp only [rotation_apply, map_mul, mul_pow]
      --> ⊢ ↑c ^ a * z ^ a * ((starRingEnd ℂ) ↑c ^ b * (starRingEnd ℂ) z ^ b) * ↑(rexp (-s * ‖z‖ ^ 2)) = …
      linear_combination z ^ a * conj z ^ b * (rexp (-s * ‖z‖ ^ 2) : ℝ) * hc
    simp only [k, integral_neg] at e
    --> e : -∫ (a_1 : ℂ), mg a b s a_1 ∂volume = ∫ (a_1 : ℂ), mg a b s a_1 ∂volume
    simp only [mul_zero, Complex.ofReal_zero]; /-> ⊢ ∫ (z : ℂ), mg a b s z = 0 -/ linear_combination -e / 2

/-- Wirtinger derivatives. -/
def HasW (f p q : ℂ → ℂ) : Prop := ∀ z v : ℂ, HasDerivAt (fun t : ℝ => f (z + t • v)) (p z * v + q z * conj v) 0
section
variable {f p q f' p' q' : ℂ → ℂ}
theorem HasW.congr (h : HasW f p q) (e : ∀ z, f' z = f z) (e1 : ∀ z, p' z = p z) (e2 : ∀ z, q' z = q z) :
    HasW f' p' q' := by rwa [funext e, funext e1, funext e2]
theorem HasW.const (c : ℂ) : HasW (fun _ => c) (fun _ => 0) fun _ => 0 := fun z v =>
  (hasDerivAt_const _ c).congr_deriv (by simp)
theorem HasW.id : HasW (fun z => z) (fun _ => 1) fun _ => 0 := fun z v =>
  (((hasDerivAt_id (0 : ℝ)).smul_const v).const_add z).congr_deriv (by simp)
theorem HasW.cj (h : HasW f p q) : HasW (fun z => conj (f z)) (fun z => conj (q z)) fun z => conj (p z) :=
  fun z v => (h z v).star.congr_deriv (by simp; /-> ⊢ (starRingEnd ℂ) (p z) * (starRingEnd ℂ) v + (starRingEnd ℂ) (q z) * v = (starRingEnd ℂ) (q z) * v + (starRingEnd ℂ) (p z) * (starRingEnd ℂ) v -/ ring)
theorem HasW.add (h : HasW f p q) (k : HasW f' p' q') :
    HasW (fun z => f z + f' z) (fun z => p z + p' z) fun z => q z + q' z :=
  fun z v => ((h z v).add (k z v)).congr_deriv (by ring)
theorem HasW.mul (h : HasW f p q) (k : HasW f' p' q') :
    HasW (fun z => f z * f' z) (fun z => p z * f' z + f z * p' z) fun z => q z * f' z + f z * q' z :=
  fun z v => ((h z v).mul (k z v)).congr_deriv (by simp; /-> ⊢ (p z * v + q z * (starRingEnd ℂ) v) * f' z + f z * (p' z * v + q' z * (starRingEnd ℂ) v) = (p z * f' z + f z * p' z) * v + (q z * f' z + f z * q' z) * (starRingEnd ℂ) v -/ ring)
theorem HasW.radial {g g' : ℝ → ℝ} (h : ∀ r ≥ 0, HasDerivAt g (g' r) r) :
    HasW (fun z => g (‖z‖ ^ 2)) (fun z => g' (‖z‖ ^ 2) * conj z) fun z => g' (‖z‖ ^ 2) * z := fun z v => by
  --> ⊢ HasDerivAt (fun t => (fun z => ↑(g (‖z‖ ^ 2))) (z + t • v)) ((fun z => ↑(g' (‖z‖ ^ 2)) * (starRingEnd ℂ) z) z * v + (fun z => ↑(g' (‖z‖ ^ 2)) * z) z * (starRingEnd ℂ) v) 0
  refine (HasDerivAt.comp (h := fun t : ℝ => ‖z + t • v‖ ^ 2) (0 : ℝ) (h _ (sq_nonneg _)) (HasW.id z v).norm_sq).ofReal_comp.congr_deriv ?_
  --> ⊢ ↑(g' (‖z + 0 • v‖ ^ 2) * (2 * ⟪(fun z => z) (z + 0 • v), (fun x => 1) z * v + (fun x => 0) z * (starRingEnd ℂ) v⟫)) = … + …
  simp only [zero_smul, add_zero, one_mul, zero_mul, cin']
  --> ⊢ ↑(g' (‖z‖ ^ 2) * (2 * (z.re * v.re + z.im * v.im))) = ↑(g' (‖z‖ ^ 2)) * (starRingEnd ℂ) z * v + ↑(g' (‖z‖ ^ 2)) * z * (starRingEnd ℂ) v
  generalize g' _ = r
  --> r : ℝ
  --> ⊢ ↑(r * (2 * (z.re * v.re + z.im * v.im))) = ↑r * (starRingEnd ℂ) z * v + ↑r * z * (starRingEnd ℂ) v
  apply Complex.ext <;> simp <;> ring
theorem HasW.integral (h : HasW f p q) (hf : Tame f) (hp : Tame p) (hq : Tame q) : ∫ z, p z = 0 := by
  have k (v : ℂ) : (∫ z, p z) * v + (∫ z, q z) * conj v = 0 := by
    have := integral_bilinear_hasLineDerivAt_right_eq_neg_left_of_integrable (μ := volume) (v := v)
      (B := ContinuousLinearMap.mul ℝ ℂ) (f := fun _ : ℂ => 1) (f' := fun _ => 0) (g := f)
      (g' := fun z => p z * v + q z * conj v) (by simp)
      (by simpa using (hp.2.mul_const v).fun_add (hq.2.mul_const (conj v))) (by simpa using hf.2)
      (fun z _ => hasDerivAt_const (0 : ℝ) (1 : ℂ)) (fun z _ => h z v)
    --> this : ∫ (x : ℂ), ((ContinuousLinearMap.mul ℝ ℂ) 1) (p x * v + q x * (starRingEnd ℂ) v) = -∫ (x : ℂ), ((ContinuousLinearMap.mul ℝ ℂ) 0) (f x)
    simpa [integral_add (hp.2.mul_const v) (hq.2.mul_const (conj v)), integral_mul_const] using this
  have a := k 1; have b := k Complex.I
  --> a : (∫ (z : ℂ), p z) * 1 + (∫ (z : ℂ), q z) * (starRingEnd ℂ) 1 = 0
  --> b : (∫ (z : ℂ), p z) * Complex.I + (∫ (z : ℂ), q z) * (starRingEnd ℂ) Complex.I = 0
  simp only [map_one, Complex.conj_I] at a b
  --> a : (∫ (z : ℂ), p z) * 1 + (∫ (z : ℂ), q z) * 1 = 0
  --> b : (∫ (z : ℂ), p z) * Complex.I + (∫ (z : ℂ), q z) * -Complex.I = 0
  linear_combination a / 2 - Complex.I * b / 2 + ((∫ z, p z) - ∫ z, q z) / 2 * Complex.I_sq

/-- `p` and `q` are `f` lowered and raised by one Landau level. -/
structure Lad (f p q : ℂ → ℂ) : Prop where
  d : HasW f (fun z => conj z / 2 * f z - q z) fun z => p z - z / 2 * f z
  tf : Tame f
  tp : Tame p
  tq : Tame q
theorem Lad.prod (h : Lad f p q) (k : Lad f' p' q') : HasW (fun z => conj (f z) * f' z)
    (fun z => conj (p z) * f' z - conj (f z) * q' z) fun z => conj (f z) * p' z - conj (q z) * f' z :=
  (h.d.cj.mul k.d).congr (fun _ => rfl) (fun z => by simp [map_ofNat]; ring) fun z => by simp [map_ofNat]; /-> ⊢ (starRingEnd ℂ) (f z) * p' z - (starRingEnd ℂ) (q z) * f' z = (z / 2 * (starRingEnd ℂ) (f z) - (starRingEnd ℂ) (q z)) * f' z + (starRingEnd ℂ) (f z) * (p' z - z / 2 * f' z) -/ ring
theorem Lad.adj (h : Lad f p q) (k : Lad f' p' q') : ip p f' = ip f q' := by
  have := (h.prod k).integral (h.tf.cj.mul k.tf.1) ((h.tp.cj.mul k.tf.1).sub (h.tf.cj.mul k.tq.1))
    ((h.tf.cj.mul k.tp.1).sub (h.tq.cj.mul k.tf.1))
  --> this : ∫ (z : ℂ), (starRingEnd ℂ) (p z) * f' z - (starRingEnd ℂ) (f z) * q' z = 0
  rwa [integral_sub (h.tp.ipi k.tf.1) (h.tf.ipi k.tq.1), sub_eq_zero] at this
theorem Lad.mul (h : Lad f p q) (c : ℂ) : Lad (fun z => c * f z) (fun z => c * p z) fun z => c * q z :=
  ⟨((HasW.const c).mul h.d).congr (fun _ => rfl) (fun _ => by ring) fun _ => by ring,
    h.tf.const_mul c, h.tp.const_mul c, h.tq.const_mul c⟩
theorem Lad.comb {ι : Type*} {f p q : ι → ℂ → ℂ} (h : ∀ i, Lad (f i) (p i) (q i)) (s : Finset ι) (c : ι → ℂ) :
    Lad (comb s c f) (comb s c p) (comb s c q) := by
  refine ⟨?_, tame_comb fun i => (h i).tf, tame_comb fun i => (h i).tp, tame_comb fun i => (h i).tq⟩
  --> ⊢ HasW (NS.comb s c f) (fun z => (starRingEnd ℂ) z / 2 * NS.comb s c f z - NS.comb s c q z) fun z => NS.comb s c p z - z / 2 * NS.comb s c f z
  induction s using Finset.cons_induction with
  --> ⊢ HasW (NS.comb ∅ c f) (fun z => (starRingEnd ℂ) z / 2 * NS.comb ∅ c f z - NS.comb ∅ c q z) fun z => NS.comb ∅ c p z - z / 2 * NS.comb ∅ c f z
  | empty => apply (HasW.const 0).congr <;> simp [NS.comb]
  --> i : ι;  hi : i ∉ s
  --> ih : HasW (NS.comb s c f) (fun z => (starRingEnd ℂ) z / 2 * NS.comb s c f z - NS.comb s c q z) fun z => NS.comb s c p z - z / 2 * NS.comb s c f z
  --> ⊢ HasW (NS.comb (cons i s hi) c f) (fun z => (starRingEnd ℂ) z / 2 * NS.comb (cons i s hi) c f z - NS.comb (cons i s hi) c q z) fun z => NS.comb (cons i s hi) c p z - z / 2 * NS.comb (cons i s hi) c f z
  | cons i s hi ih => apply (((h i).mul (c i)).d.add ih).congr <;> intro z <;> simp only [NS.comb, sum_cons] <;> ring

theorem Lad.coulomb (h : Lad f p q) {ε t : ℝ} (hε : 0 < ε) (ht : 0 < t) {g : ℂ → ℝ} (hg : BddR g)
    (hb : ∀ z, g z ≤ 1 / (‖z‖ + ε)) : ∫ z, g z * ‖f z‖ ^ 2 ≤ t * (nsq p + nsq q) + 2 / t * nsq f := by
  set R : ℂ → ℝ := fun z => √(‖z‖ ^ 2 + ε ^ 2) with hR
  have R1 (z) : ε ≤ R z := le_sqrt_of_sq_le (by nlinarith [sq_nonneg ‖z‖])
  have R2 (z) : ‖z‖ ≤ R z := le_sqrt_of_sq_le (by nlinarith)
  have R0 (z) : 0 < R z := hε.trans_le (R1 z)
  have R3 (z) : R z ≤ ‖z‖ + ε := sqrt_le_iff.2 ⟨by positivity, by nlinarith [norm_nonneg z]⟩
  have Rc : Continuous R := by fun_prop
  have d0 := HasW.id.mul (HasW.radial (g := fun r => (√(r + ε ^ 2))⁻¹) fun r hr =>
    (((hasDerivAt_id' r).add_const (ε ^ 2)).sqrt (by positivity)).inv (by positivity))
  --> d0 : HasW (fun z => z * ↑(√(‖z‖ ^ 2 + ε ^ 2))⁻¹) (fun z => 1 * ↑(√(‖z‖ ^ 2 + ε ^ 2))⁻¹ + z * (↑(-(1 / (2 * √(‖z‖ ^ 2 + ε ^ 2))) / √(‖z‖ ^ 2 + ε ^ 2) ^ 2) * (starRingEnd ℂ) z)) fun z => 0 * ↑(√(‖z‖ ^ 2 + ε ^ 2))⁻¹ + z * (↑(-(1 / (2 * √(‖z‖ ^ 2 + ε ^ 2))) / √(‖z‖ ^ 2 + ε ^ 2) ^ 2) * z)
  let F (z : ℂ) : ℂ := z * ((R z)⁻¹ : ℝ)
  have F1 (z) : ‖F z‖ ≤ 1 := by
    simp only [F, norm_mul, Complex.norm_real, norm_inv, norm_of_nonneg (R0 z).le]; /-> ⊢ ‖z‖ * (R z)⁻¹ ≤ 1 -/ exact (div_le_one (R0 z)).2 (R2 z)
  have bF : Bdd F := ⟨by fun_prop, 1, F1⟩
  have bR : BddR fun z => (R z)⁻¹ := .of (by fun_prop) ε⁻¹ fun z => by
    --> z : ℂ  ⊢ |(R z)⁻¹| ≤ ε⁻¹
    rw [abs_of_pos (inv_pos.2 (R0 z))]; /-> ⊢ (R z)⁻¹ ≤ ε⁻¹ -/ exact inv_anti₀ hε (R1 z)
  have d : HasW F (fun z => ((R z)⁻¹ : ℝ) * (1 + -1 / 2 * (F z * conj (F z)))) fun z => ((R z)⁻¹ : ℝ) * (-1 / 2 * (F z * F z)) := by
    apply d0.congr <;> intro z <;> simp only [F, R, map_mul, Complex.conj_ofReal] <;> push_cast <;> ring
  have ff := h.tf.cj.mul h.tf.1
  --> ff : Tame fun x => (starRingEnd ℂ) (f x) * f x
  have tp := ((Bdd.mul bR ((Bdd.const 1).add ((Bdd.const (-1 / 2)).mul (bF.mul bF.cj)))).mul_tame ff).add
    (bF.mul_tame ((h.tp.cj.mul h.tf.1).sub (h.tf.cj.mul h.tq.1)))
  --> tp : Tame fun x => ↑((fun z => (R z)⁻¹) x) * (1 + -1 / 2 * (F x * (starRingEnd ℂ) (F x))) * ((starRingEnd ℂ) (f x) * f x) + F x * ((starRingEnd ℂ) (p x) * f x - (starRingEnd ℂ) (f x) * q x)
  have z0 := (d.mul (h.prod h)).integral (bF.mul_tame ff) tp
    (((Bdd.mul bR ((Bdd.const (-1 / 2)).mul (bF.mul bF))).mul_tame ff).add
    (bF.mul_tame ((h.tf.cj.mul h.tp.1).sub (h.tq.cj.mul h.tf.1))))
  --> z0 : ∫ (z : ℂ), ↑(R z)⁻¹ * (1 + -1 / 2 * (F z * (starRingEnd ℂ) (F z))) * ((starRingEnd ℂ) (f z) * f z) + F z * ((starRingEnd ℂ) (p z) * f z - (starRingEnd ℂ) (f z) * q z) = 0
  have I0 : HasI 1 _ 0 := ⟨tp.2.re, by rw [integral_re tp.2, z0]; /-> ⊢ RCLike.re 0 = 1 * 0 -/ simp⟩
  --> I0 : HasI 1 (fun x => RCLike.re (↑((fun z => (R z)⁻¹) x) * (1 + -1 / 2 * (F x * (starRingEnd ℂ) (F x))) * ((starRingEnd ℂ) (f x) * f x) + F x * ((starRingEnd ℂ) (p x) * f x - (starRingEnd ℂ) (f x) * q x))) 0
  have I {f : ℂ → ℂ} (hf : Tame f) : HasI 1 (fun z => ‖f z‖ ^ 2) (nsq f) := ⟨hf.sqi, (one_mul _).symm⟩
  have Ig : HasI 1 _ (∫ z, g z * ‖f z‖ ^ 2) := ⟨h.tf.vsq hg, (one_mul _).symm⟩
  --> Ig : HasI 1 (fun x => g x * ‖f x‖ ^ 2) (∫ (z : ℂ), g z * ‖f z‖ ^ 2)
  refine (Ig.le (((((I h.tp).add (I h.tq)).mul t).add ((I h.tf).mul (2 / t))).add (I0.mul 2)) one_pos
    (.of_forall fun z => ?_)).trans (by simp)
  --> z : ℂ
  --> ⊢ g z * ‖f z‖ ^ 2 ≤ t * (‖p z‖ ^ 2 + ‖q z‖ ^ 2) + 2 / t * ‖f z‖ ^ 2 + 2 * RCLike.re (↑((fun z => (R z)⁻¹) z) * (1 + -1 / 2 * (F z * (starRingEnd ℂ) (F z))) * ((starRingEnd ℂ) (f z) * f z) + F z * ((starRingEnd ℂ) (p z) * f z - (starRingEnd ℂ) (f z) * q z))
  have a := amgm (p z) (F z * f z) ht
  --> a : -(t * ‖p z‖ ^ 2) - ‖F z * f z‖ ^ 2 / t ≤ 2 * ⟪p z, F z * f z⟫
  have b := amgm (q z) (-(conj (F z) * f z)) ht
  --> b : -(t * ‖q z‖ ^ 2) - ‖-((starRingEnd ℂ) (F z) * f z)‖ ^ 2 / t ≤ 2 * ⟪q z, -((starRingEnd ℂ) (F z) * f z)⟫
  simp only [norm_neg, norm_mul, Complex.norm_conj, mul_pow] at a b
  --> a : -(t * ‖p z‖ ^ 2) - ‖F z‖ ^ 2 * ‖f z‖ ^ 2 / t ≤ 2 * ⟪p z, F z * f z⟫
  --> b : -(t * ‖q z‖ ^ 2) - ‖F z‖ ^ 2 * ‖f z‖ ^ 2 / t ≤ 2 * ⟪q z, -((starRingEnd ℂ) (F z) * f z)⟫
  have F2 : ‖F z‖ ^ 2 ≤ 1 := pow_le_one₀ (norm_nonneg _) (F1 z)
  have c := mul_le_mul_of_nonneg_right F2 (show 0 ≤ ‖f z‖ ^ 2 * (2 / t + (R z)⁻¹) by have := R0 z; /-> this : 0 < R z -/ positivity)
  --> c : ‖F z‖ ^ 2 * (‖f z‖ ^ 2 * (2 / t + (R z)⁻¹)) ≤ 1 * (‖f z‖ ^ 2 * (2 / t + (R z)⁻¹))
  have e := mul_le_mul_of_nonneg_right ((hb z).trans (one_div_le_one_div_of_le (R0 z) (R3 z))) (sq_nonneg ‖f z‖)
  --> e : g z * ‖f z‖ ^ 2 ≤ 1 / R z * ‖f z‖ ^ 2
  rw [one_div] at e
  --> e : g z * ‖f z‖ ^ 2 ≤ (R z)⁻¹ * ‖f z‖ ^ 2
  beta_reduce
  --> ⊢ g z * ‖f z‖ ^ 2 ≤ … + 2 * RCLike.re (↑(R z)⁻¹ * … * ((starRingEnd ℂ) (f z) * f z) + …)
  generalize (R z)⁻¹ = r at *; generalize F z = w at *
  --> r : ℝ;  e : g z * ‖f z‖ ^ 2 ≤ r * ‖f z‖ ^ 2;  w : ℂ
  --> a : -(t * ‖p z‖ ^ 2) - ‖w‖ ^ 2 * ‖f z‖ ^ 2 / t ≤ 2 * ⟪p z, w * f z⟫
  --> b : -(t * ‖q z‖ ^ 2) - ‖w‖ ^ 2 * ‖f z‖ ^ 2 / t ≤ 2 * ⟪q z, -((starRingEnd ℂ) w * f z)⟫
  --> F2 : ‖w‖ ^ 2 ≤ 1;  c : ‖w‖ ^ 2 * (‖f z‖ ^ 2 * (2 / t + r)) ≤ 1 * (‖f z‖ ^ 2 * (2 / t + r))
  --> ⊢ g z * ‖f z‖ ^ 2 ≤ … + 2 * RCLike.re (↑r * (1 + -1 / 2 * (w * (starRingEnd ℂ) w)) * ((starRingEnd ℂ) (f z) * f z) + w * …)
  simp only [cnorm, cin'] at a b c e ⊢
  --> a : -(t * ((p z).re ^ 2 + (p z).im ^ 2)) - (w.re ^ 2 + w.im ^ 2) * ((f z).re ^ 2 + (f z).im ^ 2) / t ≤ 2 * ((p z).re * (w * f z).re + (p z).im * (w * f z).im)
  --> b : -(t * ((q z).re ^ 2 + (q z).im ^ 2)) - (w.re ^ 2 + w.im ^ 2) * ((f z).re ^ 2 + (f z).im ^ 2) / t ≤ 2 * ((q z).re * (-((starRingEnd ℂ) w * f z)).re + (q z).im * (-((starRingEnd ℂ) w * f z)).im)
  --> c : (w.re ^ 2 + w.im ^ 2) * (((f z).re ^ 2 + (f z).im ^ 2) * (2 / t + r)) ≤ 1 * (((f z).re ^ 2 + (f z).im ^ 2) * (2 / t + r))
  --> e : g z * ((f z).re ^ 2 + (f z).im ^ 2) ≤ r * ((f z).re ^ 2 + (f z).im ^ 2)
  --> ⊢ g z * ((f z).re ^ 2 + (f z).im ^ 2) ≤ t * ((p z).re ^ 2 + (p z).im ^ 2 + ((q z).re ^ 2 + (q z).im ^ 2)) + 2 / t * ((f z).re ^ 2 + (f z).im ^ 2) + …
  simp at a b ⊢
  --> a : … ≤ 2 * ((p z).re * (w.re * (f z).re - w.im * (f z).im) + (p z).im * (w.re * (f z).im + w.im * (f z).re)) + …
  --> b : … ≤ 2 * ((q z).re * (-(w.im * (f z).im) + -(w.re * (f z).re)) + (q z).im * (w.im * (f z).re + -(w.re * (f z).im))) + …
  --> ⊢ (long)
  linear_combination a + b + c + e
end

/-! Landau states. -/
def Pl : ℕ → ℕ → ℂ → ℂ
  | 0, k, z => z ^ k
  | n + 1, k, z => conj z * Pl n k z - k * Pl n (k - 1) z
theorem hasW_Pl (n k : ℕ) : HasW (Pl n k) (fun z => k * Pl n (k - 1) z) fun z => n * Pl (n - 1) k z := by
  induction n generalizing k with
  --> ⊢ HasW (Pl 0 k) (fun z => ↑k * Pl 0 (k - 1) z) fun z => ↑0 * Pl (0 - 1) k z
  | zero => induction k with
    --> ⊢ HasW (Pl 0 0) (fun z => ↑0 * Pl 0 (0 - 1) z) fun z => ↑0 * Pl (0 - 1) 0 z
    | zero => apply (HasW.const 1).congr <;> simp [Pl]
    --> ih : HasW (Pl 0 k) (fun z => ↑k * Pl 0 (k - 1) z) fun z => ↑0 * Pl (0 - 1) k z
    --> ⊢ HasW (Pl 0 (k + 1)) (fun z => ↑(k + 1) * Pl 0 (k + 1 - 1) z) fun z => ↑0 * Pl (0 - 1) (k + 1) z
    | succ k ih => apply (ih.mul .id).congr <;> intro z <;> cases k <;> simp [Pl] <;> ring
  | succ n ih =>
    --> ih : ∀ (k : ℕ), HasW (Pl n k) (fun z => ↑k * Pl n (k - 1) z) fun z => ↑n * Pl (n - 1) k z
    --> ⊢ HasW (Pl (n + 1) k) (fun z => ↑k * Pl (n + 1) (k - 1) z) fun z => ↑(n + 1) * Pl (n + 1 - 1) k z
    apply ((HasW.id.cj.mul (ih k)).add ((HasW.const (-k)).mul (ih (k - 1)))).congr <;> intro z
    --> z : ℂ  ⊢ Pl (n + 1) k z = (starRingEnd ℂ) z * Pl n k z + -↑k * Pl n (k - 1) z
    · simp [Pl]; /-> ⊢ (starRingEnd ℂ) z * Pl n k z - ↑k * Pl n (k - 1) z = (starRingEnd ℂ) z * Pl n k z + -(↑k * Pl n (k - 1) z) -/ ring
    --> z : ℂ
    --> ⊢ ↑k * Pl (n + 1) (k - 1) z = (starRingEnd ℂ) 0 * Pl n k z + (starRingEnd ℂ) z * (↑k * Pl n (k - 1) z) + (0 * Pl n (k - 1) z + -↑k * (↑(k - 1) * Pl n (k - 1 - 1) z))
    · simp [Pl]; /-> ⊢ ↑k * ((starRingEnd ℂ) z * Pl n (k - 1) z - ↑(k - 1) * Pl n (k - 1 - 1) z) = … + -(↑k * (↑(k - 1) * Pl n (k - 1 - 1) z)) -/ ring
    --> z : ℂ
    --> ⊢ ↑(n + 1) * Pl (n + 1 - 1) k z = (starRingEnd ℂ) 1 * Pl n k z + (starRingEnd ℂ) z * (↑n * Pl (n - 1) k z) + (0 * Pl n (k - 1) z + -↑k * (↑n * Pl (n - 1) (k - 1) z))
    · cases n <;> simp [Pl]; /-> ih : ∀ (k : ℕ), HasW (Pl (n✝ + 1) k) (fun z => ↑k * Pl (n✝ + 1) (k - 1) z) fun z => ↑(n✝ + 1) * Pl (n✝ + 1 - 1) k z  ⊢ (↑n✝ + 1 + 1) * ((starRingEnd ℂ) z * Pl n✝ k z - ↑k * Pl n✝ (k - 1) z) = (starRingEnd ℂ) z * Pl n✝ k z - ↑k * Pl n✝ (k - 1) z + (starRingEnd ℂ) z * ((↑n✝ + 1) * Pl n✝ k z) + -(↑k * ((↑n✝ + 1) * Pl n✝ (k - 1) z)) -/ ring
def co (n k j : ℕ) : ℝ := (-1) ^ j * n.choose j * (j ! * k.choose j)
theorem Pl_eq (n k : ℕ) (z : ℂ) : Pl n k z = ∑ j ∈ range (n + 1), co n k j * (z ^ (k - j) * conj z ^ (n - j)) := by
  suffices Pl n k z = ∑ j ∈ range (n + 1), n.choose j * ((-1) ^ j * k.descFactorial j * (z ^ (k - j) * conj z ^ (n - j))) by
    --> this : Pl n k z = ∑ j ∈ range (n + 1), ↑(n.choose j) * ((-1) ^ j * ↑(k.descFactorial j) * (z ^ (k - j) * (starRingEnd ℂ) z ^ (n - j)))
    rw [this]; refine sum_congr rfl fun j _ => ?_
    --> j : ℕ;  x✝ : j ∈ range (n + 1)
    --> ⊢ ↑(n.choose j) * ((-1) ^ j * ↑(k.descFactorial j) * …) = ↑(co n k j) * (z ^ (k - j) * (starRingEnd ℂ) z ^ (n - j))
    simp [co, Nat.descFactorial_eq_factorial_mul_choose]; /-> ⊢ ↑(n.choose j) * ((-1) ^ j * (↑j ! * ↑(k.choose j)) * …) = (-1) ^ j * ↑(n.choose j) * (↑j ! * ↑(k.choose j)) * … -/ ring
  induction n generalizing k with
  --> ⊢ Pl 0 k z = ∑ j ∈ range (0 + 1), ↑(Nat.choose 0 j) * ((-1) ^ j * ↑(k.descFactorial j) * (z ^ (k - j) * (starRingEnd ℂ) z ^ (0 - j)))
  | zero => simp [Pl]
  | succ n ih =>
    --> ih : ∀ (k : ℕ), Pl n k z = ∑ j ∈ range (n + 1), ↑(n.choose j) * ((-1) ^ j * ↑(k.descFactorial j) * (z ^ (k - j) * (starRingEnd ℂ) z ^ (n - j)))
    --> ⊢ Pl (n + 1) k z = ∑ j ∈ range (n + 1 + 1), ↑((n + 1).choose j) * ((-1) ^ j * ↑(k.descFactorial j) * (z ^ (k - j) * (starRingEnd ℂ) z ^ (n + 1 - j)))
    rw [sum_choose_succ_mul (fun j i => (-1) ^ j * k.descFactorial j * (z ^ (k - j) * conj z ^ i)), Pl, ih, ih, mul_sum, mul_sum,
      ← sum_sub_distrib, ← sum_add_distrib]
    refine sum_congr rfl fun j hj => ?_
    --> j : ℕ;  hj : j ∈ range (n + 1)
    --> ⊢ (starRingEnd ℂ) z * (↑(n.choose j) * ((-1) ^ j * ↑(k.descFactorial j) * (z ^ (k - j) * (starRingEnd ℂ) z ^ (n - j)))) - ↑k * (↑(n.choose j) * ((-1) ^ j * ↑((k - 1).descFactorial j) * (z ^ (k - 1 - j) * (starRingEnd ℂ) z ^ (n - j)))) = ↑(n.choose j) * … + ↑(n.choose j) * ((-1) ^ (j + 1) * ↑(k.descFactorial (j + 1)) * (z ^ (k - (j + 1)) * (starRingEnd ℂ) z ^ (n - j)))
    rw [show n + 1 - j = n - j + 1 by grind]
    --> ⊢ … = ↑(n.choose j) * ((-1) ^ j * ↑(k.descFactorial j) * (z ^ (k - j) * (starRingEnd ℂ) z ^ (n - j + 1))) + …
    cases k with
    | zero => simp; /-> ⊢ (starRingEnd ℂ) z * (↑(n.choose j) * ((-1) ^ j * ↑(Nat.descFactorial 0 j) * (starRingEnd ℂ) z ^ (n - j))) = ↑(n.choose j) * ((-1) ^ j * ↑(Nat.descFactorial 0 j) * (starRingEnd ℂ) z ^ (n - j + 1)) -/ ring
    | succ k => rw [Nat.succ_descFactorial_succ]; simp; /-> ⊢ (starRingEnd ℂ) z * (↑(n.choose j) * ((-1) ^ j * ↑((k + 1).descFactorial j) * (z ^ (k + 1 - j) * (starRingEnd ℂ) z ^ (n - j)))) - (↑k + 1) * … = ↑(n.choose j) * ((-1) ^ j * ↑((k + 1).descFactorial j) * (z ^ (k + 1 - j) * (starRingEnd ℂ) z ^ (n - j + 1))) + ↑(n.choose j) * ((-1) ^ (j + 1) * ((↑k + 1) * ↑(k.descFactorial j)) * (z ^ (k - j) * (starRingEnd ℂ) z ^ (n - j))) -/ ring
def wl (n k : ℕ) (z : ℂ) : ℂ := Pl n k z * mg 0 0 (1 / 2) z
theorem wl_eq (n k : ℕ) : wl n k = comb (range (n + 1)) (fun j => co n k j) fun j => mg (k - j) (n - j) (1 / 2) := by
  ext z; /-> z : ℂ  ⊢ wl n k z = comb (range (n + 1)) (fun j => ↑(co n k j)) (fun j => mg (k - j) (n - j) (1 / 2)) z -/ simp only [wl, Pl_eq, sum_mul, comb, mg, pow_zero, one_mul, mul_assoc]
theorem tame_wl (n k : ℕ) : Tame (wl n k) := wl_eq n k ▸ tame_comb fun _ => tame_mg (by norm_num)
theorem lad_wl (n k : ℕ) : Lad (wl n k) (fun z => n * wl (n - 1) k z) (wl (n + 1) k) := by
  refine ⟨?_, tame_wl _ _, (tame_wl _ _).const_mul _, tame_wl _ _⟩
  --> ⊢ HasW (wl n k) (fun z => (starRingEnd ℂ) z / 2 * wl n k z - wl (n + 1) k z) fun z => ↑n * wl (n - 1) k z - z / 2 * wl n k z
  apply ((hasW_Pl n k).mul (HasW.radial fun r _ => ((hasDerivAt_id' r).const_mul (-(1 / 2))).exp)).congr <;>
    intro z <;> simp only [wl, mg, Pl] <;> push_cast <;> ring
theorem ip_wl (n k n' k' : ℕ) : ip (wl n k) (wl n' k') = if n = n' ∧ k = k' then (π * n ! * k ! : ℂ) else 0 := by
  have up (n k n' k') : ip (wl n k) (wl (n' + 1) k') = n * ip (wl (n - 1) k) (wl n' k') := by
    rw [← (lad_wl n k).adj (lad_wl n' k'), mul_ip]; /-> ⊢ (starRingEnd ℂ) ↑n * ip (wl (n - 1) k) (wl n' k') = ↑n * ip (wl (n - 1) k) (wl n' k') -/ simp
  induction n' generalizing n with
  --> ⊢ ip (wl n k) (wl 0 k') = if n = 0 ∧ k = k' then ↑π * ↑n ! * ↑k ! else 0
  | zero => cases n with
    | zero =>
      --> ⊢ ip (wl 0 k) (wl 0 k') = if 0 = 0 ∧ k = k' then ↑π * ↑0! * ↑k ! else 0
      have e (k) : wl 0 k = mg k 0 (1 / 2) := by ext z; /-> z : ℂ  ⊢ wl 0 k z = mg k 0 (1 / 2) z -/ simp [wl, Pl, mg]
      simp only [ip, e, mg_cj, mg_mul]; rw [int_mg (by norm_num)]
      --> ⊢ ↑(π * mom (0 + k') (k + 0) (1 / 2 + 1 / 2)) = if True ∧ k = k' then ↑π * ↑0! * ↑k ! else 0
      by_cases h : k = k' <;> norm_num [mom, h, eq_comm]
    --> ⊢ ip (wl (n + 1) k) (wl 0 k') = if n + 1 = 0 ∧ k = k' then ↑π * ↑(n + 1)! * ↑k ! else 0
    | succ n => rw [← ip_cj, up]; /-> ⊢ (starRingEnd ℂ) (↑0 * ip (wl (0 - 1) k') (wl n k)) = if n + 1 = 0 ∧ k = k' then ↑π * ↑(n + 1)! * ↑k ! else 0 -/ simp
  | succ m ih =>
    --> m : ℕ;  ih : ∀ (n : ℕ), ip (wl n k) (wl m k') = if n = m ∧ k = k' then ↑π * ↑n ! * ↑k ! else 0
    --> ⊢ ip (wl n k) (wl (m + 1) k') = if n = m + 1 ∧ k = k' then ↑π * ↑n ! * ↑k ! else 0
    rw [up, ih]; cases n with
    --> ⊢ (↑0 * if 0 - 1 = m ∧ k = k' then ↑π * ↑(0 - 1)! * ↑k ! else 0) = if 0 = m + 1 ∧ k = k' then ↑π * ↑0! * ↑k ! else 0
    | zero => simp
    --> ⊢ (↑(n + 1) * if n + 1 - 1 = m ∧ k = k' then ↑π * ↑(n + 1 - 1)! * ↑k ! else 0) = if n + 1 = m + 1 ∧ k = k' then ↑π * ↑(n + 1)! * ↑k ! else 0
    | succ n => simp [Nat.factorial_succ]; /-> ⊢ (if n = m ∧ k = k' then (↑n + 1) * (↑π * ↑n ! * ↑k !) else 0) = if n = m ∧ k = k' then ↑π * ((↑n + 1) * ↑n !) * ↑k ! else 0 -/ split_ifs <;> ring
def nrm (n k : ℕ) : ℝ := 1 / √(n ! * k !)
def W (i : ℕ × ℕ) (z : ℂ) : ℂ := (nrm i.1 i.2 / √π : ℝ) * wl i.1 i.2 z
theorem tame_W (i) : Tame (W i) := (tame_wl _ _).const_mul _
theorem ip_W (i j) : ip (W i) (W j) = if i = j then 1 else 0 := by
  unfold W; rw [mul_ip, ip_mul, ip_wl]; simp only [← Prod.ext_iff]
  --> ⊢ (starRingEnd ℂ) ↑(nrm i.1 i.2 / √π) * (↑(nrm j.1 j.2 / √π) * if i = j then ↑π * ↑i.1! * ↑i.2! else 0) = if i = j then 1 else 0
  split_ifs with h; swap; /-> h : ¬i = j  ⊢ (starRingEnd ℂ) ↑(nrm i.1 i.2 / √π) * (↑(nrm j.1 j.2 / √π) * 0) = 0 -/ simp
  --> h : i = j  ⊢ (starRingEnd ℂ) ↑(nrm i.1 i.2 / √π) * (↑(nrm j.1 j.2 / √π) * (↑π * ↑i.1! * ↑i.2!)) = 1
  subst h; rw [Complex.conj_ofReal]
  --> ⊢ ↑(nrm i.1 i.2 / √π) * (↑(nrm i.1 i.2 / √π) * (↑π * ↑i.1! * ↑i.2!)) = 1
  have : nrm i.1 i.2 / √π * (nrm i.1 i.2 / √π * (π * i.1 ! * i.2 !)) = 1 := by
    rw [← mul_assoc, ← sq, nrm, div_pow, div_pow, sq_sqrt (by positivity), sq_sqrt pi_pos.le]; /-> ⊢ 1 ^ 2 / (↑i.1! * ↑i.2!) / π * (π * ↑i.1! * ↑i.2!) = 1 -/ field_simp
  exact_mod_cast this
theorem orth_W (s) : Orth s W := fun i _ j _ => ip_W i j
theorem lad_W (i : ℕ × ℕ) : Lad (W i) (fun z => (√i.1 : ℝ) * W (i.1 - 1, i.2) z) fun z => (√(i.1 + 1) : ℝ) * W (i.1 + 1, i.2) z := by
  obtain ⟨n, k⟩ := i
  --> n k : ℕ
  --> ⊢ Lad (W (n, k)) (fun z => ↑√↑(n, k).1 * W ((n, k).1 - 1, (n, k).2) z) fun z => ↑√(↑(n, k).1 + 1) * W ((n, k).1 + 1, (n, k).2) z
  have e (n : ℕ) : nrm n k = √(n + 1) * nrm (n + 1) k := by
    simp only [nrm, Nat.factorial_succ]; push_cast
    --> ⊢ 1 / √(↑n ! * ↑k !) = √(↑n + 1) * (1 / √((↑n + 1) * ↑n ! * ↑k !))
    rw [mul_assoc, sqrt_mul (x := n + 1) (by positivity)]; /-> ⊢ 1 / √(↑n ! * ↑k !) = √(↑n + 1) * (1 / (√(↑n + 1) * √(↑n ! * ↑k !))) -/ field_simp
  convert (lad_wl n k).mul (nrm n k / √π : ℝ) using 2 with z z z
  --> z : ℂ  ⊢ W (n, k) z = ↑(nrm n k / √π) * wl n k z
  · rfl
  --> z : ℂ  ⊢ ↑√↑(n, k).1 * W ((n, k).1 - 1, (n, k).2) z = ↑(nrm n k / √π) * (↑n * wl (n - 1) k z)
  · cases n with
    --> ⊢ ↑√↑(0, k).1 * W ((0, k).1 - 1, (0, k).2) z = ↑(nrm 0 k / √π) * (↑0 * wl (0 - 1) k z)
    | zero => simp
    | succ n =>
      --> ⊢ ↑√↑(n + 1, k).1 * W ((n + 1, k).1 - 1, (n + 1, k).2) z = ↑(nrm (n + 1) k / √π) * (↑(n + 1) * wl (n + 1 - 1) k z)
      have : ((√(n + 1) : ℝ) : ℂ) ^ 2 = n + 1 := by norm_cast; /-> ⊢ √↑(n + 1) ^ 2 = ↑(n + 1) -/ exact sq_sqrt (by positivity)
      simp only [W, Nat.add_sub_cancel, e n]; push_cast; rw [← this]; /-> ⊢ ↑√(↑n + 1) * (↑√(↑n + 1) * ↑(nrm (n + 1) k) / ↑√π * wl n k z) = ↑(nrm (n + 1) k) / ↑√π * (↑√(↑n + 1) ^ 2 * wl n k z) -/ ring
  --> z : ℂ  ⊢ ↑√(↑(n, k).1 + 1) * W ((n, k).1 + 1, (n, k).2) z = ↑(nrm n k / √π) * wl (n + 1) k z
  · simp only [W, e n]; push_cast; /-> ⊢ ↑√(↑n + 1) * (↑(nrm (n + 1) k) / ↑√π * wl (n + 1) k z) = ↑√(↑n + 1) * ↑(nrm (n + 1) k) / ↑√π * wl (n + 1) k z -/ ring
theorem Lad.kinetic {f p q} (h : Lad f p q) (s : Finset (ℕ × ℕ)) : ∑ i ∈ s, i.1 * ‖ip (W i) f‖ ^ 2 ≤ nsq p := by
  have e (i : ℕ × ℕ) : i.1 ≠ 0 → ‖ip (W (i.1 - 1, i.2)) p‖ ^ 2 = i.1 * ‖ip (W i) f‖ ^ 2 := by
    obtain ⟨_ | n, k⟩ := i; /-> k : ℕ  ⊢ (0, k).1 ≠ 0 → ‖ip (W ((0, k).1 - 1, (0, k).2)) p‖ ^ 2 = ↑(0, k).1 * ‖ip (W (0, k)) f‖ ^ 2 -/ simp
    --> k n : ℕ
    --> ⊢ (n + 1, k).1 ≠ 0 → ‖ip (W ((n + 1, k).1 - 1, (n + 1, k).2)) p‖ ^ 2 = ↑(n + 1, k).1 * ‖ip (W (n + 1, k)) f‖ ^ 2
    intro _
    --> a✝ : (n + 1, k).1 ≠ 0
    rw [← ip_cj, h.adj (lad_W _), ip_mul, map_mul, ip_cj]; simp [mul_pow]; left; /-> ⊢ √(↑n + 1) ^ 2 = ↑n + 1 -/ exact sq_sqrt (by positivity)
  have o : Orth {i ∈ s | i.1 ≠ 0} fun i => W (i.1 - 1, i.2) := fun i hi j hj => by
    --> i : ℕ × ℕ;  hi : i ∈ {i ∈ s | i.1 ≠ 0};  j : ℕ × ℕ;  hj : j ∈ {i ∈ s | i.1 ≠ 0}
    --> ⊢ ip ((fun i => W (i.1 - 1, i.2)) i) ((fun i => W (i.1 - 1, i.2)) j) = if i = j then 1 else 0
    rw [ip_W]; congr 1; simp at hi hj; simp [Prod.ext_iff]; /-> hi : i ∈ s ∧ ¬i.1 = 0;  hj : j ∈ s ∧ ¬j.1 = 0  ⊢ i.2 = j.2 → (i.1 - 1 = j.1 - 1 ↔ i.1 = j.1) -/ omega
  refine le_trans (le_of_eq ?_) (o.bessel (fun _ => tame_W _) h.tp)
  --> ⊢ ∑ i ∈ s, ↑i.1 * ‖ip (W i) f‖ ^ 2 = ∑ i ∈ s with i.1 ≠ 0, ‖ip (W (i.1 - 1, i.2)) p‖ ^ 2
  rw [sum_filter]; refine sum_congr rfl fun i _ => ?_
  --> i : ℕ × ℕ;  x✝ : i ∈ s
  --> ⊢ ↑i.1 * ‖ip (W i) f‖ ^ 2 = if i.1 ≠ 0 then ‖ip (W (i.1 - 1, i.2)) p‖ ^ 2 else 0
  split_ifs with c; exact (e i c).symm; /-> c : ¬i.1 ≠ 0  ⊢ ↑i.1 * ‖ip (W i) f‖ ^ 2 = 0 -/ simp_all
theorem coulomb_comb {ε t : ℝ} (hε : 0 < ε) (ht : 0 < t) {g : ℂ → ℝ} (hg : BddR g)
    (hb : ∀ z, g z ≤ 1 / (‖z‖ + ε)) (s : Finset (ℕ × ℕ)) (c : ℕ × ℕ → ℂ) :
    ∫ z, g z * ‖comb s c W z‖ ^ 2 ≤ ∑ i ∈ s, (t * (2 * i.1 + 1) + 2 / t) * ‖c i‖ ^ 2 := by
  have k (r : ℕ × ℕ → ℝ) (σ : ℕ × ℕ → ℕ × ℕ) (h0 : ∀ i, 0 ≤ r i) (h : ∀ i j, σ i = σ j → j ≠ i → r i = 0 ∨ r j = 0) :
      nsq (comb s c fun i z => (√(r i) : ℝ) * W (σ i) z) = ∑ i ∈ s, r i * ‖c i‖ ^ 2 := by
    have t (i) := (tame_W (σ i)).const_mul (√(r i) : ℝ)
    --> ht : 0 < t✝;  t : ∀ (i : ℕ × ℕ), Tame fun x => ↑√(r i) * W (σ i) x
    rw [nsq_eq (tame_comb t), comb_ip_re (tame_comb t) t]
    --> ⊢ ∑ i ∈ s, ⟪c i, ip (fun x => ↑√(r i) * W (σ i) x) (comb s c fun i x => ↑√(r i) * W (σ i) x)⟫ = ∑ i ∈ s, r i * ‖c i‖ ^ 2
    refine sum_congr rfl fun i hi => ?_
    --> i : ℕ × ℕ;  hi : i ∈ s
    --> ⊢ ⟪c i, ip (fun x => ↑√(r i) * W (σ i) x) (comb s c fun i x => ↑√(r i) * W (σ i) x)⟫ = r i * ‖c i‖ ^ 2
    rw [ip_comb (t i) t, sum_eq_single_of_mem i hi]
    --> ⊢ ⟪c i, c i * ip (fun x => ↑√(r i) * W (σ i) x) fun x => ↑√(r i) * W (σ i) x⟫ = r i * ‖c i‖ ^ 2
    · rw [mul_ip, ip_mul, ip_W, if_pos rfl, mul_one, Complex.conj_ofReal, ← Complex.ofReal_mul, mul_self_sqrt (h0 i),
        mul_comm, cin_mul, real_inner_self_eq_norm_sq]
    --> ⊢ ∀ b ∈ s, b ≠ i → (c b * ip (fun x => ↑√(r i) * W (σ i) x) fun x => ↑√(r b) * W (σ b) x) = 0
    · intro j _ ne; rw [mul_ip, ip_mul, ip_W]; split_ifs with e
      --> j : ℕ × ℕ;  a✝ : j ∈ s;  ne : j ≠ i;  e : σ i = σ j
      --> ⊢ c j * ((starRingEnd ℂ) ↑√(r i) * (↑√(r j) * 1)) = 0
      · rcases h i j e ne with h | h <;> simp [h]
      --> j : ℕ × ℕ;  a✝ : j ∈ s;  ne : j ≠ i;  e : ¬σ i = σ j
      --> ⊢ c j * ((starRingEnd ℂ) ↑√(r i) * (↑√(r j) * 0)) = 0
      · simp
  refine ((Lad.comb lad_W s c).coulomb hε ht hg hb).trans_eq ?_
  --> ⊢ t * (nsq (comb s c fun i z => ↑√↑i.1 * W (i.1 - 1, i.2) z) + nsq (comb s c fun i z => ↑√(↑i.1 + 1) * W (i.1 + 1, i.2) z)) + 2 / t * nsq (comb s c W) = …
  rw [k (fun i => i.1) (fun i => (i.1 - 1, i.2)) (fun _ => by positivity) (by simp; /-> ⊢ ∀ (a a_1 : ℕ), a - 1 = a_1 - 1 → ¬a_1 = a → a = 0 ∨ a_1 = 0 -/ omega),
    k (fun i => i.1 + 1) (fun i => (i.1 + 1, i.2)) (fun _ => by positivity) (by simp +contextual), (orth_W s).nsq_comb tame_W]
  --> ⊢ t * (∑ i ∈ s, ↑i.1 * ‖c i‖ ^ 2 + ∑ i ∈ s, (↑i.1 + 1) * ‖c i‖ ^ 2) + 2 / t * ∑ i ∈ s, ‖c i‖ ^ 2 = …
  simp only [mul_sum, ← sum_add_distrib]; /-> ⊢ ∑ x ∈ s, (t * (↑x.1 * ‖c x‖ ^ 2 + (↑x.1 + 1) * ‖c x‖ ^ 2) + 2 / t * ‖c x‖ ^ 2) = … -/ exact sum_congr rfl fun i _ => by ring

theorem Tame.memLp {X : Type} [MeasureSpace X] {f : X → ℂ} (hf : Tame f) : MemLp f 2 :=
  (memLp_two_iff_integrable_sq_norm hf.2.1).2 hf.sqi
theorem complete_wl {f : ℂ → ℂ} (hf : MemLp f 2) (h : ∀ n k, ∫ z, wl n k z * f z = 0) : f =ᵐ[volume] 0 := by
  let Z (g : ℂ → ℂ) := Integrable (fun z => g z * f z) ∧ ∫ z, g z * f z = 0
  have lin {g g' k : ℂ → ℂ} (a b : ℂ) (h : Z g) (h' : Z g') (e : ∀ z, k z = a * g z + b * g' z) : Z k := by
    simp only [Z, e, add_mul, mul_assoc]
    --> ⊢ Integrable (fun z => a * (g z * f z) + b * (g' z * f z)) volume ∧ ∫ (z : ℂ), a * (g z * f z) + b * (g' z * f z) = 0
    exact ⟨(h.1.const_mul a).add (h'.1.const_mul b), by
      --> ⊢ ∫ (z : ℂ), a * (g z * f z) + b * (g' z * f z) = 0
      simp [integral_add (h.1.const_mul a) (h'.1.const_mul b), integral_const_mul, h.2, h'.2]⟩
  have A (b : ℕ) : ∀ n k, Z fun z => conj z ^ b * wl n k z := by
    induction b with
    --> ⊢ ∀ (n k : ℕ), Z fun z => (starRingEnd ℂ) z ^ 0 * wl n k z
    | zero => intro n k; simp only [pow_zero, one_mul]; /-> n k : ℕ  ⊢ Z fun z => wl n k z -/ exact ⟨(tame_wl n k).memLp.integrable_mul hf, h n k⟩
    --> ih : ∀ (n k : ℕ), Z fun z => (starRingEnd ℂ) z ^ b * wl n k z
    --> ⊢ ∀ (n k : ℕ), Z fun z => (starRingEnd ℂ) z ^ (b + 1) * wl n k z
    | succ b ih => exact fun n k => lin 1 k (ih (n + 1) k) (ih n (k - 1)) fun z => by simp only [wl, Pl]; /-> n k : ℕ;  z : ℂ  ⊢ (starRingEnd ℂ) z ^ (b + 1) * (Pl n k z * mg 0 0 (1 / 2) z) = 1 * ((starRingEnd ℂ) z ^ b * (((starRingEnd ℂ) z * Pl n k z - ↑k * Pl n (k - 1) z) * mg 0 0 (1 / 2) z)) + ↑k * ((starRingEnd ℂ) z ^ b * (Pl n (k - 1) z * mg 0 0 (1 / 2) z)) -/ ring
  have B (v : ℂ) (j : ℕ) : ∀ a b, Z fun z => (⟪z, v⟫ : ℝ) ^ j * mg a b (1 / 2) z := by
    induction j with
    --> ⊢ ∀ (a b : ℕ), Z fun z => ↑⟪z, v⟫ ^ 0 * mg a b (1 / 2) z
    | zero => exact fun a b => lin 1 0 (A b 0 a) (A b 0 a) fun z => by simp only [wl, Pl, mg]; /-> a b : ℕ;  z : ℂ  ⊢ ↑⟪z, v⟫ ^ 0 * (z ^ a * (starRingEnd ℂ) z ^ b * ↑(rexp (-(1 / 2) * ‖z‖ ^ 2))) = 1 * ((starRingEnd ℂ) z ^ b * (z ^ a * (z ^ 0 * (starRingEnd ℂ) z ^ 0 * ↑(rexp (-(1 / 2) * ‖z‖ ^ 2))))) + 0 * ((starRingEnd ℂ) z ^ b * (z ^ a * (z ^ 0 * (starRingEnd ℂ) z ^ 0 * ↑(rexp (-(1 / 2) * ‖z‖ ^ 2))))) -/ ring
    | succ j ih =>
      --> ih : ∀ (a b : ℕ), Z fun z => ↑⟪z, v⟫ ^ j * mg a b (1 / 2) z
      --> ⊢ ∀ (a b : ℕ), Z fun z => ↑⟪z, v⟫ ^ (j + 1) * mg a b (1 / 2) z
      refine fun a b => lin (conj v / 2) (v / 2) (ih (a + 1) b) (ih a (b + 1)) fun z => ?_
      --> a b : ℕ;  z : ℂ
      --> ⊢ … = (starRingEnd ℂ) v / 2 * (↑⟪z, v⟫ ^ j * mg (a + 1) b (1 / 2) z) + v / 2 * (↑⟪z, v⟫ ^ j * mg a (b + 1) (1 / 2) z)
      have : ((⟪z, v⟫ : ℝ) : ℂ) = (z * conj v + conj z * v) / 2 := by rw [cin']; /-> ⊢ ↑(z.re * v.re + z.im * v.im) = (z * (starRingEnd ℂ) v + (starRingEnd ℂ) z * v) / 2 -/ apply Complex.ext <;> simp <;> ring
      simp only [mg, this]; ring
  let g (z) := mg 0 0 (1 / 2) z * f z
  have I : Integrable fun z => (rexp (1 * ‖z‖) : ℝ) * g z := by
    have b : BddR fun z : ℂ => rexp (‖z‖ - 1 / 4 * ‖z‖ ^ 2) := .of (by fun_prop) (rexp 1) fun z => by
      --> z : ℂ  ⊢ |rexp (‖z‖ - 1 / 4 * ‖z‖ ^ 2)| ≤ rexp 1
      rw [abs_exp, exp_le_exp]; /-> ⊢ ‖z‖ - 1 / 4 * ‖z‖ ^ 2 ≤ 1 -/ nlinarith [sq_nonneg (‖z‖ - 2)]
    refine ((Bdd.mul_tame b (tame_mg (a := 0) (b := 0) (s := 1 / 4) (by norm_num))).memLp.integrable_mul hf).congr (.of_forall fun z => ?_)
    --> z : ℂ
    --> ⊢ ((fun x => ↑((fun z => rexp (‖z‖ - 1 / 4 * ‖z‖ ^ 2)) x) * mg 0 0 (1 / 4) x) * f) z = (fun z => ↑(rexp (1 * ‖z‖)) * g z) z
    simp only [g, mg, Pi.mul_apply, pow_zero, one_mul, ← mul_assoc, ← Complex.ofReal_mul, ← exp_add]; /-> ⊢ ↑(rexp (‖z‖ - 1 / 4 * ‖z‖ ^ 2 + -(1 / 4) * ‖z‖ ^ 2)) * f z = ↑(rexp (‖z‖ + -(1 / 2) * ‖z‖ ^ 2)) * f z -/ ring_nf
  have C (L : ℂ →L[ℝ] ℝ) : (fun z => L (g z)) =ᵐ[volume] 0 := by
    have e (r : ℝ) (w) : r * L w = L (r * w) := by rw [← Complex.real_smul, L.map_smul]; /-> ⊢ r * L w = r • L w -/ rfl
    refine QM.ae_eq_zero_of_moments one_pos (by simp only [e]; exact L.integrable_comp I) fun v j => ?_
    --> v : ℂ;  j : ℕ  ⊢ ∫ (x : ℂ), ⟪x, v⟫ ^ j * L (g x) = 0
    have := B v j 0 0
    --> this : Z fun z => ↑⟪z, v⟫ ^ j * mg 0 0 (1 / 2) z
    simp only [Z, mul_assoc, ← Complex.ofReal_pow] at this
    --> this : Integrable (fun z => ↑(⟪z, v⟫ ^ j) * (mg 0 0 (1 / 2) z * f z)) volume ∧ ∫ (z : ℂ), ↑(⟪z, v⟫ ^ j) * (mg 0 0 (1 / 2) z * f z) = 0
    simp only [e]; /-> ⊢ ∫ (x : ℂ), L (↑(⟪x, v⟫ ^ j) * g x) = 0 -/ rw [L.integral_comp_comm this.1, this.2, map_zero]
  filter_upwards [C Complex.reCLM, C Complex.imCLM] with z a b
  --> z : ℂ;  a : Complex.reCLM (g z) = 0 z;  b : Complex.imCLM (g z) = 0 z  ⊢ f z = 0 z
  have : g z = 0 := Complex.ext a b
  simpa [g, mg] using this
theorem parseval_W {f : ℂ → ℂ} (hf : Tame f) : HasSum (fun i => ‖ip (W i) f‖ ^ 2) (nsq f) := by
  have e1 {f : ℂ → ℂ} (hf : Tame f) (g : Lp ℂ 2 (volume : Measure ℂ)) : inner ℂ (hf.memLp.toLp f) g = ip f g :=
    integral_congr_ae (by filter_upwards [hf.memLp.coeFn_toLp] with z h; /-> hf✝ : Tame f✝;  g : ↥(Lp ℂ 2 volume);  z : ℂ;  h : ↑↑(MemLp.toLp f ⋯) z = f z  ⊢ inner ℂ (↑↑(MemLp.toLp f ⋯) z) (↑↑g z) = (starRingEnd ℂ) (f z) * ↑↑g z -/ simp [h, mul_comm])
  have e2 {f g : ℂ → ℂ} (hf : Tame f) (hg : Tame g) : inner ℂ (hf.memLp.toLp f) (hg.memLp.toLp g) = ip f g :=
    (e1 hf _).trans (integral_congr_ae (by filter_upwards [hg.memLp.coeFn_toLp] with z h; /-> hf✝ : Tame f✝;  g : ℂ → ℂ;  hg : Tame g;  z : ℂ;  h : ↑↑(MemLp.toLp g ⋯) z = g z  ⊢ (starRingEnd ℂ) (f z) * ↑↑(MemLp.toLp g ⋯) z = (starRingEnd ℂ) (f z) * g z -/ rw [h]))
  have o : Orthonormal ℂ fun i => (tame_W i).memLp.toLp (W i) :=
    orthonormal_iff_ite.2 fun i j => by rw [e2 (tame_W i) (tame_W j), ip_W]
  have b := (HilbertBasis.mkOfOrthogonalEqBot o (by
    --> ⊢ (Submodule.span ℂ (Set.range fun i => MemLp.toLp (W i) ⋯))ᗮ = ⊥
    refine (Submodule.eq_bot_iff _).2 fun g hg => Lp.eq_zero_iff_ae_eq_zero.2 ?_
    --> g : ↥(Lp ℂ 2 volume);  hg : g ∈ (Submodule.span ℂ (Set.range fun i => MemLp.toLp (W i) ⋯))ᗮ
    --> ⊢ ↑↑g =ᵐ[volume] 0
    have := complete_wl (f := fun z => conj (g z)) (Lp.memLp g).star fun n k => by
      --> n k : ℕ  ⊢ ∫ (z : ℂ), wl n k z * (starRingEnd ℂ) (↑↑g z) = 0
      have h := hg _ (Submodule.subset_span ⟨(n, k), rfl⟩)
      --> h : inner ℂ ((fun i => MemLp.toLp (W i) ⋯) (n, k)) g = 0
      rw [e1 (tame_W _)] at h; unfold W at h
      --> h : ip (fun z => ↑(nrm (n, k).1 (n, k).2 / √π) * wl (n, k).1 (n, k).2 z) ↑↑g = 0
      rw [mul_ip, Complex.conj_ofReal] at h
      --> h : ↑(nrm (n, k).1 (n, k).2 / √π) * ip (wl (n, k).1 (n, k).2) ↑↑g = 0
      have h := congrArg conj ((mul_eq_zero.1 h).resolve_left (Complex.ofReal_ne_zero.2 (by unfold nrm; /-> ⊢ 1 / √(↑(n, k).1! * ↑(n, k).2!) / √π ≠ 0 -/ positivity)))
      --> h : (starRingEnd ℂ) (ip (wl (n, k).1 (n, k).2) ↑↑g) = (starRingEnd ℂ) 0
      rw [ip_cj] at h; /-> h : ip (↑↑g) (wl (n, k).1 (n, k).2) = (starRingEnd ℂ) 0 -/ simpa [ip, mul_comm] using h
    --> this : (fun z => (starRingEnd ℂ) (↑↑g z)) =ᵐ[volume] 0
    filter_upwards [this] with z h; simpa using h)).hasSum_inner_mul_inner (hf.memLp.toLp f) (hf.memLp.toLp f)
  --> b : HasSum (fun i => inner ℂ (MemLp.toLp f ⋯) ((HilbertBasis.mkOfOrthogonalEqBot o ⋯) i) * inner ℂ ((HilbertBasis.mkOfOrthogonalEqBot o ⋯) i) (MemLp.toLp f ⋯)) (inner ℂ (MemLp.toLp f ⋯) (MemLp.toLp f ⋯))
  simp only [HilbertBasis.coe_mkOfOrthogonalEqBot, e2 hf hf, e2 hf (tame_W _), e2 (tame_W _) hf] at b
  --> b : HasSum (fun i => ip f (W i) * ip (W i) f) (ip f f)
  rw [nsq_eq hf]; convert Complex.hasSum_re b using 2 with i
  --> i : ℕ × ℕ  ⊢ ‖ip (W i) f‖ ^ 2 = (ip f (W i) * ip (W i) f).re
  rw [← real_inner_self_eq_norm_sq, cin, ip_cj]

/-! Transverse matrix elements. -/
def lsum (i j : ℕ × ℕ) (F : ℕ → ℕ → ℝ) : ℝ := nrm i.1 i.2 * nrm j.1 j.2 *
  ∑ x ∈ range (i.1 + 1), ∑ y ∈ range (j.1 + 1), co i.1 i.2 x * co j.1 j.2 y * F (i.1 - x + (j.2 - y)) (i.2 - x + (j.1 - y))
theorem ip_W_mul {g : ℂ → ℂ} (hg : Bdd g) {F : ℕ → ℕ → ℝ} (h : ∀ a b, ∫ z, mg a b 1 z * g z = (π * F a b : ℝ)) (i j) :
    ip (W i) (fun z => g z * W j z) = lsum i j F := by
  have t (a b) : Tame (mg a b (1 / 2)) := tame_mg (by norm_num)
  have e (a b c d) : ip (mg a b (1 / 2)) (fun z => g z * mg c d (1 / 2) z) = (√π * √π * F (b + c) (a + d) : ℝ) := by
    rw [mul_self_sqrt pi_pos.le, ← h, ip]; congr 1; ext z; rw [mg_cj, mul_comm (g z), ← mul_assoc, mg_mul]; /-> z : ℂ  ⊢ mg (b + c) (a + d) (1 / 2 + 1 / 2) z * g z = mg (b + c) (a + d) 1 z * g z -/ norm_num
  unfold W; simp only [mul_left_comm (g _), mul_ip, ip_mul]
  --> ⊢ ↑(nrm j.1 j.2 / √π) * ((starRingEnd ℂ) ↑(nrm i.1 i.2 / √π) * ip (wl i.1 i.2) fun x => g x * wl j.1 j.2 x) = ↑(lsum i j F)
  rw [wl_eq i.1, comb_ip (hg.mul_tame (tame_wl _ _)) fun _ => t _ _, wl_eq]
  --> ⊢ ↑(nrm j.1 j.2 / √π) * ((starRingEnd ℂ) ↑(nrm i.1 i.2 / √π) * ∑ i_1 ∈ range (i.1 + 1), (starRingEnd ℂ) ↑(co i.1 i.2 i_1) * ip (mg (i.2 - i_1) (i.1 - i_1) (1 / 2)) fun x => g x * comb (range (j.1 + 1)) (fun j_1 => ↑(co j.1 j.2 j_1)) (fun j_1 => mg (j.2 - j_1) (j.1 - j_1) (1 / 2)) x) = ↑(lsum i j F)
  simp only [ip_mul_comb (t _ _) hg fun _ => t _ _, e, lsum, Complex.conj_ofReal]; push_cast
  --> ⊢ ↑(nrm j.1 j.2) / ↑√π * (↑(nrm i.1 i.2) / ↑√π * ∑ x ∈ range (i.1 + 1), ↑(co i.1 i.2 x) * ∑ x_1 ∈ range (j.1 + 1), ↑(co j.1 j.2 x_1) * (↑√π * ↑√π * ↑(F (i.1 - x + (j.2 - x_1)) (i.2 - x + (j.1 - x_1))))) = ↑(nrm i.1 i.2) * ↑(nrm j.1 j.2) * ∑ x ∈ range (i.1 + 1), ∑ x_1 ∈ range (j.1 + 1), ↑(co i.1 i.2 x) * ↑(co j.1 j.2 x_1) * ↑(F (i.1 - x + (j.2 - x_1)) (i.2 - x + (j.1 - x_1)))
  simp only [mul_sum]
  --> ⊢ ∑ x ∈ range (i.1 + 1), ∑ i_1 ∈ range (j.1 + 1), ↑(nrm j.1 j.2) / ↑√π * (↑(nrm i.1 i.2) / ↑√π * (↑(co i.1 i.2 x) * (↑(co j.1 j.2 i_1) * (↑√π * ↑√π * ↑(F (i.1 - x + (j.2 - i_1)) (i.2 - x + (j.1 - i_1))))))) = ∑ x ∈ range (i.1 + 1), ∑ i_1 ∈ range (j.1 + 1), ↑(nrm i.1 i.2) * ↑(nrm j.1 j.2) * (↑(co i.1 i.2 x) * ↑(co j.1 j.2 i_1) * ↑(F (i.1 - x + (j.2 - i_1)) (i.2 - x + (j.1 - i_1))))
  have : ((√π : ℝ) : ℂ) ≠ 0 := Complex.ofReal_ne_zero.2 (by positivity)
  exact sum_congr rfl fun x _ => sum_congr rfl fun y _ => by field_simp
theorem lsum_zero {i j : ℕ × ℕ} {F : ℕ → ℕ → ℝ} (h : ∀ a b, a + i.2 + j.1 = b + i.1 + j.2 → F a b = 0) : lsum i j F = 0 := by
  refine mul_eq_zero_of_right _ (sum_eq_zero fun x hx => sum_eq_zero fun y hy => ?_)
  --> x : ℕ;  hx : x ∈ range (i.1 + 1);  y : ℕ;  hy : y ∈ range (j.1 + 1)
  --> ⊢ co i.1 i.2 x * co j.1 j.2 y * F (i.1 - x + (j.2 - y)) (i.2 - x + (j.1 - y)) = 0
  by_cases a : i.2 < x; /-> a : i.2 < x -/ simp [co, Nat.choose_eq_zero_of_lt a]
  --> a : ¬i.2 < x
  by_cases b : j.2 < y; /-> b : j.2 < y -/ simp [co, Nat.choose_eq_zero_of_lt b]
  --> b : ¬j.2 < y
  rw [h _ _ (by simp at hx hy; omega), mul_zero]
def t1 (i j : ℕ × ℕ) (a b : ℕ) (s : ℝ) : ℝ := lsum i j fun x y => mom (x + a) (y + b) (1 + s)
theorem ip_W_mg (hs : 0 < s) (i j) : ip (W i) (fun z => mg a b s z * W j z) = t1 i j a b s :=
  ip_W_mul (bdd_mg hs) (fun x y => by simp only [mg_mul]; exact int_mg (by positivity)) i j
theorem t1_zero {i j : ℕ × ℕ} (h : b + i.2 + j.1 ≠ a + i.1 + j.2) : t1 i j a b s = 0 :=
  lsum_zero fun x y e => if_neg (by omega)

def gk (s : ℝ) (z w : ℂ) : ℝ := rexp (-s * ‖z - w‖ ^ 2)
theorem bdd_gk (hs : 0 < s) : BddR fun p : ℂ × ℂ => gk s p.1 p.2 := .of (by unfold gk; fun_prop) 1 fun p => by
  --> ⊢ |gk s p.1 p.2| ≤ 1
  rw [gk, abs_exp, exp_le_one_iff]; /-> ⊢ -s * ‖p.1 - p.2‖ ^ 2 ≤ 0 -/ nlinarith [sq_nonneg ‖p.1 - p.2‖]
def cw (c d j : ℕ) (s : ℝ) : ℝ := c.choose j * d.choose j * mom j j (1 + s) * (s / (1 + s)) ^ (c - j + (d - j))
theorem conv_mg (hs : 0 < s) (c d : ℕ) (z : ℂ) : ∫ w, mg c d 1 w * gk s z w =
    ∑ j ∈ range (c + 1), (π * cw c d j s : ℝ) * mg (c - j) (d - j) (s / (1 + s)) z := by
  set u := s / (1 + s) with hu
  --> ⊢ ∫ (w : ℂ), mg c d 1 w * ↑(gk s z w) = ∑ j ∈ range (c + 1), ↑(π * cw c d j s) * mg (c - j) (d - j) u z
  have p : 0 < 1 + s := by positivity
  rw [← integral_add_right_eq_self _ (u * z)]
  --> ⊢ ∫ (x : ℂ), mg c d 1 (x + ↑u * z) * ↑(gk s z (x + ↑u * z)) ∂volume = …
  have e (w) : mg c d 1 (w + u * z) * gk s z (w + u * z) = ∑ j ∈ range (c + 1), ∑ k ∈ range (d + 1),
      c.choose j * d.choose k * u ^ (c - j + (d - k)) * mg (c - j) (d - k) u z * mg j k (1 + s) w := by
    have : rexp (-1 * ‖w + u * z‖ ^ 2) * gk s z (w + u * z) = rexp (-u * ‖z‖ ^ 2) * rexp (-(1 + s) * ‖w‖ ^ 2) := by
      simp only [gk, ← exp_add, cnorm, Complex.add_re, Complex.add_im, Complex.sub_re, Complex.sub_im, Complex.re_ofReal_mul, Complex.im_ofReal_mul]
      --> ⊢ rexp (-1 * ((w.re + u * z.re) ^ 2 + (w.im + u * z.im) ^ 2) + -s * ((z.re - (w.re + u * z.re)) ^ 2 + (z.im - (w.im + u * z.im)) ^ 2)) = rexp (-u * (z.re ^ 2 + z.im ^ 2) + -(1 + s) * (w.re ^ 2 + w.im ^ 2))
      congr 1; rw [hu]; field_simp; /-> ⊢ -((w.re * (1 + s) + s * z.re) ^ 2 + ((1 + s) * w.im + s * z.im) ^ 2) + -(s * (((1 + s) * z.re - (w.re * (1 + s) + s * z.re)) ^ 2 + ((1 + s) * z.im - ((1 + s) * w.im + s * z.im)) ^ 2)) = (1 + s) * (-(s * (z.re ^ 2 + z.im ^ 2)) + -((1 + s) ^ 2 * (w.re ^ 2 + w.im ^ 2))) -/ ring
    rw [mg, mul_assoc, ← Complex.ofReal_mul, this, map_add, add_pow, add_pow, sum_mul_sum]
    --> ⊢ (∑ i ∈ range (c + 1), ∑ j ∈ range (d + 1), w ^ i * (↑u * z) ^ (c - i) * ↑(c.choose i) * ((starRingEnd ℂ) w ^ j * (starRingEnd ℂ) (↑u * z) ^ (d - j) * ↑(d.choose j))) * ↑(rexp (-u * ‖z‖ ^ 2) * rexp (-(1 + s) * ‖w‖ ^ 2)) = …
    simp only [sum_mul, mg, map_mul, Complex.conj_ofReal, Complex.ofReal_mul]
    --> ⊢ ∑ x ∈ range (c + 1), ∑ i ∈ range (d + 1), w ^ x * (↑u * z) ^ (c - x) * ↑(c.choose x) * ((starRingEnd ℂ) w ^ i * (↑u * (starRingEnd ℂ) z) ^ (d - i) * ↑(d.choose i)) * (↑(rexp (-u * ‖z‖ ^ 2)) * ↑(rexp (-(1 + s) * ‖w‖ ^ 2))) = ∑ j ∈ range (c + 1), ∑ k ∈ range (d + 1), … * (z ^ (c - j) * (starRingEnd ℂ) z ^ (d - k) * ↑(rexp (-u * ‖z‖ ^ 2))) * (w ^ j * (starRingEnd ℂ) w ^ k * ↑(rexp (-(1 + s) * ‖w‖ ^ 2)))
    exact sum_congr rfl fun j _ => sum_congr rfl fun k _ => by ring
  simp only [e]
  --> ⊢ ∫ (x : ℂ), ∑ j ∈ range (c + 1), ∑ k ∈ range (d + 1), ↑(c.choose j) * ↑(d.choose k) * ↑u ^ (c - j + (d - k)) * mg (c - j) (d - k) u z * mg j k (1 + s) x ∂volume = …
  rw [integral_finsetSum _ fun j _ => (Tame.sum fun k _ => (tame_mg p).const_mul _).2]
  --> ⊢ ∑ i ∈ range (c + 1), ∫ (a : ℂ), ∑ i_1 ∈ range (d + 1), ↑(c.choose i) * ↑(d.choose i_1) * ↑u ^ (c - i + (d - i_1)) * mg (c - i) (d - i_1) u z * mg i i_1 (1 + s) a = …
  refine sum_congr rfl fun j _ => ?_
  --> j : ℕ;  x✝ : j ∈ range (c + 1)
  --> ⊢ ∫ (a : ℂ), ∑ i ∈ range (d + 1), ↑(c.choose j) * ↑(d.choose i) * ↑u ^ (c - j + (d - i)) * mg (c - j) (d - i) u z * mg j i (1 + s) a = …
  rw [integral_finsetSum _ fun j _ => ((tame_mg p).const_mul _).2]
  --> ⊢ ∑ i ∈ range (d + 1), ∫ (a : ℂ), … = …
  simp only [integral_const_mul, int_mg p]
  --> ⊢ ∑ x ∈ range (d + 1), ↑(c.choose j) * ↑(d.choose x) * ↑u ^ (c - j + (d - x)) * mg (c - j) (d - x) u z * ↑(π * mom j x (1 + s)) = …
  rw [sum_eq_single j (fun k _ h => by simp [mom, h.symm]) (fun h => by simp [Nat.choose_eq_zero_of_lt (by simpa using h : d < j)])]
  --> ⊢ ↑(c.choose j) * ↑(d.choose j) * ↑u ^ (c - j + (d - j)) * mg (c - j) (d - j) u z * ↑(π * mom j j (1 + s)) = …
  simp only [cw, ← hu]; push_cast; /-> ⊢ … * (↑π * ↑(mom j j (1 + s))) = ↑π * (↑(c.choose j) * ↑(d.choose j) * ↑(mom j j (1 + s)) * ↑u ^ (c - j + (d - j))) * mg (c - j) (d - j) u z -/ ring
def t2 (i j k l : ℕ × ℕ) (s : ℝ) : ℝ :=
  lsum k l fun c d => ∑ x ∈ range (c + 1), cw c d x s * t1 i j (c - x) (d - x) (s / (1 + s))
theorem int_t2 (hs : 0 < s) (i j k l) :
    ip (W i) (fun z => ip (W k) (fun w => gk s z w * W l w) * W j z) = t2 i j k l s := by
  have tz := (tame_W i).cj.mul (tame_W j).1
  --> tz : Tame fun x => (starRingEnd ℂ) (W i x) * W j x
  have sw {f : ℂ → ℂ} (hf : Tame f) : ∫ w, f w * ip (W i) (fun z => gk s z w * W j z) =
      ip (W i) fun z => (∫ w, f w * gk s z w) * W j z := by
    simp only [ip, ← integral_const_mul, ← integral_mul_const]
    --> ⊢ ∫ (w : ℂ) (a : ℂ), f w * ((starRingEnd ℂ) (W i a) * (↑(gk s a w) * W j a)) = ∫ (x : ℂ) (a : ℂ), (starRingEnd ℂ) (W i x) * (f a * ↑(gk s x a) * W j x)
    refine Eq.trans ?_ (integral_integral_swap (μ := volume) (ν := volume) (f := fun z w => conj (W i z) * (f w * gk s z w * W j z)) ?_).symm
    --> ⊢ … = ∫ (y : ℂ) (x : ℂ), (starRingEnd ℂ) (W i x) * (f y * ↑(gk s x y) * W j x)
    · congr 1; ext; congr 1; ext; /-> x✝¹ x✝ : ℂ  ⊢ f x✝¹ * ((starRingEnd ℂ) (W i x✝) * (↑(gk s x✝ x✝¹) * W j x✝)) = (starRingEnd ℂ) (W i x✝) * (f x✝¹ * ↑(gk s x✝ x✝¹) * W j x✝) -/ ring
    --> ⊢ Integrable (Function.uncurry fun z w => (starRingEnd ℂ) (W i z) * (f w * ↑(gk s z w) * W j z)) (volume.prod volume)
    exact (((tz.prod hf).mul (bdd_gk hs)).congr fun p => by simp only [Function.uncurry]; ring).2
  have b : Bdd fun w => ip (W i) fun z => gk s z w * W j z := by
    have m := (((tame_W i).cj.1.comp (Y := ℂ × ℂ) measurable_fst).mul (Bdd.mul (bdd_gk hs) ((tame_W j).1.comp (Y := ℂ × ℂ) measurable_fst))).1
    --> m : Measurable fun x => (starRingEnd ℂ) (W i x.1) * (↑((fun p => gk s p.1 p.2) x) * W j x.1)
    have m2 := (m.stronglyMeasurable.integral_prod_left' (μ := volume)).measurable
    --> m2 : Measurable fun y => ∫ (x : ℂ), (starRingEnd ℂ) (W i (x, y).1) * (↑((fun p => gk s p.1 p.2) (x, y)) * W j (x, y).1)
    unfold ip; dsimp only at m2 ⊢
    --> m2 : Measurable fun y => ∫ (x : ℂ), (starRingEnd ℂ) (W i x) * (↑(gk s x y) * W j x)
    --> ⊢ Bdd fun w => ∫ (x : ℂ), (starRingEnd ℂ) (W i x) * (↑(gk s x w) * W j x)
    refine ⟨m2, ?_⟩
    --> ⊢ ∃ C, ∀ (x : ℂ), ‖∫ (x_1 : ℂ), (starRingEnd ℂ) (W i x_1) * (↑(gk s x_1 x) * W j x_1)‖ ≤ C
    obtain ⟨C, hC⟩ := (bdd_gk hs).2
    --> C : ℝ;  hC : ∀ (x : ℂ × ℂ), ‖↑((fun p => gk s p.1 p.2) x)‖ ≤ C
    refine ⟨_, fun w => norm_integral_le_of_norm_le (tz.2.norm.const_mul C) (.of_forall fun z => ?_)⟩
    --> w z : ℂ  ⊢ ‖(starRingEnd ℂ) (W i z) * (↑(gk s z w) * W j z)‖ ≤ C * ‖(starRingEnd ℂ) (W i z) * W j z‖
    rw [mul_left_comm]; /-> ⊢ ‖↑(gk s z w) * ((starRingEnd ℂ) (W i z) * W j z)‖ ≤ C * ‖(starRingEnd ℂ) (W i z) * W j z‖ -/ exact norm_mul_le_of_le (hC (z, w)) le_rfl
  have u : 0 < s / (1 + s) := by positivity
  rw [t2, ← ip_W_mul b]
  --> ⊢ … = ip (W k) fun z => (ip (W i) fun z_1 => ↑(gk s z_1 z) * W j z_1) * W l z
  · have := sw ((tame_W k).cj.mul (tame_W l).1)
    --> this : (∫ (w : ℂ), (starRingEnd ℂ) (W k w) * W l w * ip (W i) fun z => ↑(gk s z w) * W j z) = ip (W i) fun z => (∫ (w : ℂ), (starRingEnd ℂ) (W k w) * W l w * ↑(gk s z w)) * W j z
    simp only [mul_assoc, mul_comm (W l _)] at this; /-> this : ∫ (w : ℂ), (starRingEnd ℂ) (W k w) * ((ip (W i) fun z => ↑(gk s z w) * W j z) * W l w) = ip (W i) fun z => (∫ (w : ℂ), (starRingEnd ℂ) (W k w) * (↑(gk s z w) * W l w)) * W j z -/ exact this.symm
  --> ⊢ ∀ (a b : ℕ), (∫ (z : ℂ), mg a b 1 z * ip (W i) fun z_1 => ↑(gk s z_1 z) * W j z_1) = ↑(π * ∑ x ∈ range (a + 1), cw a b x s * t1 i j (a - x) (b - x) (s / (1 + s)))
  · intro c d; rw [sw (tame_mg one_pos)]
    --> c d : ℕ
    --> ⊢ (ip (W i) fun z => (∫ (w : ℂ), mg c d 1 w * ↑(gk s z w)) * W j z) = ↑(π * ∑ x ∈ range (c + 1), cw c d x s * t1 i j (c - x) (d - x) (s / (1 + s)))
    simp only [conv_mg hs, sum_mul, mul_assoc]
    --> ⊢ (ip (W i) fun z => ∑ x ∈ range (c + 1), ↑(π * cw c d x s) * (mg (c - x) (d - x) (s / (1 + s)) z * W j z)) = …
    rw [ip_sum' (tame_W i) fun _ _ => (Bdd.const _).mul ((bdd_mg u).mul (tame_W j).1)]
    --> ⊢ (∑ i_1 ∈ range (c + 1), ip (W i) fun x => ↑(π * cw c d i_1 s) * (mg (c - i_1) (d - i_1) (s / (1 + s)) x * W j x)) = …
    simp only [ip_mul, ip_W_mg u]; push_cast; /-> ⊢ ∑ x ∈ range (c + 1), ↑π * ↑(cw c d x s) * ↑(t1 i j (c - x) (d - x) (s / (1 + s))) = ↑π * ∑ x ∈ range (c + 1), ↑(cw c d x s) * ↑(t1 i j (c - x) (d - x) (s / (1 + s))) -/ simp only [mul_sum, mul_assoc]
theorem t2_zero {i j k l : ℕ × ℕ} (h : i.2 + j.1 + k.2 + l.1 ≠ i.1 + j.2 + k.1 + l.2) : t2 i j k l s = 0 :=
  lsum_zero fun c d e => sum_eq_zero fun x hx => by
    --> ⊢ cw c d x s * t1 i j (c - x) (d - x) (s / (1 + s)) = 0
    by_cases b : d < x; /-> b : d < x -/ simp [cw, Nat.choose_eq_zero_of_lt b]
    --> b : ¬d < x
    rw [t1_zero (by simp at hx; omega), mul_zero]
end NS
end
end

-- Module Coh
section
set_option maxHeartbeats 200000
noncomputable section
namespace NS
open Finset ComplexConjugate Real
open scoped RealInnerProductSpace Nat

section
variable {A B : Type} [MeasureSpace A] [MeasureSpace B] [SigmaFinite (volume : Measure A)] [SigmaFinite (volume : Measure B)]
theorem Bdd.marg {f : A → ℂ} {F : B × A → ℂ} (hf : Tame f) (hF : Bdd F) : Bdd fun b => ∫ a, f a * F (b, a) := by
  obtain ⟨C, hC⟩ := hF.2
  --> C : ℝ;  hC : ∀ (x : B × A), ‖F x‖ ≤ C
  have m : Measurable fun p : B × A => f p.2 * F p := (hf.1.1.comp measurable_snd).mul hF.1
  exact ⟨(m.stronglyMeasurable.integral_prod_right' (ν := volume)).measurable, ∫ y, ‖f y‖ * C, fun z =>
    norm_integral_le_of_norm_le (hf.2.norm.mul_const C) (.of_forall fun y => norm_mul_le_of_le le_rfl (hC _))⟩
theorem Tame.marg {f : A → ℂ} {F : B × A → ℂ} (hf : Tame f) (hF : Tame F) : Tame fun b => ∫ a, f a * F (b, a) :=
  ⟨.marg hf hF.1, ((hf.1.comp (Y := B × A) measurable_snd).mul_tame hF).2.integral_prod_left⟩
theorem Tame.skew {g : ℂ → ℂ} {F : A → ℂ} {z : A → ℂ} (hg : Tame g) (hF : Tame F) (hz : Measurable z) :
    Tame fun p : A × ℂ => F p.1 * g (p.2 - z p.1) :=
  (hF.prod hg).comp (e := fun p : A × ℂ => (p.1, p.2 - z p.1))
    ((MeasurePreserving.id volume).skew_product (g := fun a x => x - z a) (by fun_prop)
      (.of_forall fun a => (measurePreserving_sub_right volume (z a)).map_eq))
theorem Tame.mono {f g : A → ℂ} (hg : Tame g) (hf : Measurable f) (h : ∀ x, ‖f x‖ ≤ ‖g x‖) : Tame f :=
  ⟨⟨hf, hg.1.2.imp fun _ k x => (h x).trans (k x)⟩, hg.2.mono hf.aestronglyMeasurable (.of_forall h)⟩
theorem ip_kernel {K : A → A → ℂ} (hK : Bdd fun p : A × A => K p.1 p.2) (hc : ∀ x y, conj (K x y) = K y x)
    {f g : A → ℂ} (hf : Tame f) (hg : Tame g) :
    ip f (fun x => ∫ y, K x y * g y) = ip (fun x => ∫ y, K x y * f y) g := by
  simp only [ip, ← integral_conj, ← integral_const_mul, ← integral_mul_const, map_mul, hc]
  --> ⊢ ∫ (x : A) (a : A), (starRingEnd ℂ) (f x) * (K x a * g a) = ∫ (x : A) (a : A), K a x * (starRingEnd ℂ) (f a) * g x
  refine (integral_integral_swap (μ := volume) (ν := volume) (f := fun x y => conj (f x) * (K x y * g y)) ?_).trans ?_
  --> ⊢ Integrable (Function.uncurry fun x y => (starRingEnd ℂ) (f x) * (K x y * g y)) (volume.prod volume)
  · exact (((hf.cj.prod hg).mul hK).congr fun p => by simp only [Function.uncurry]; ring).2
  --> ⊢ ∫ (y : A) (x : A), (starRingEnd ℂ) (f x) * (K x y * g y) = …
  · congr 1; ext; congr 1; ext; /-> x✝¹ x✝ : A  ⊢ (starRingEnd ℂ) (f x✝) * (K x✝ x✝¹ * g x✝¹) = K x✝ x✝¹ * (starRingEnd ℂ) (f x✝) * g x✝¹ -/ ring
end

variable {s : ℝ} {f g : ℂ → ℂ}
theorem parseval_re (hf : Tame f) (hg : Tame g) : HasSum (fun i => ⟪ip (W i) f, ip (W i) g⟫) (ip f g).re := by
  have := (((parseval_W ((hf.const_mul (1 : ℝ)).add hg)).sub (parseval_W hf)).sub (parseval_W hg)).div_const 2
  --> this : HasSum (fun i => (‖ip (W i) fun x => ↑1 * f x + g x‖ ^ 2 - ‖ip (W i) f‖ ^ 2 - ‖ip (W i) g‖ ^ 2) / 2) (((nsq fun x => ↑1 * f x + g x) - nsq f - nsq g) / 2)
  rw [nsq_add hf hg] at this
  --> this : HasSum … ((1 ^ 2 * nsq f + 2 * 1 * (ip f g).re + nsq g - nsq f - nsq g) / 2)
  simp only [Complex.ofReal_one, one_mul, ip_add (tame_W _) hf.1 hg.1, norm_add_sq_real] at this
  --> this : HasSum (fun i => (‖ip (W i) f‖ ^ 2 + 2 * ⟪ip (W i) f, ip (W i) g⟫ + ‖ip (W i) g‖ ^ 2 - ‖ip (W i) f‖ ^ 2 - ‖ip (W i) g‖ ^ 2) / 2) …
  have e (a b c : ℝ) : (a + 2 * b + c - a - c) / 2 = b := by ring
  simpa only [one_pow, one_mul, mul_one, e] using this
theorem parseval_ip (hf : Tame f) (hg : Tame g) : HasSum (fun i => conj (ip (W i) f) * ip (W i) g) (ip f g) := by
  refine (Complex.hasSum_iff _ _).2 ⟨by simpa only [cin] using parseval_re hf hg, ?_⟩
  --> ⊢ HasSum (fun x => ((starRingEnd ℂ) (ip (W x) f) * ip (W x) g).im) (ip f g).im
  have e (z : ℂ) : (-Complex.I * z).re = z.im := by simp
  simpa only [cin, ip_mul, mul_left_comm _ (-Complex.I), e] using parseval_re hf (hg.const_mul (-Complex.I))

/-- The coherent state at `x`, times a Gaussian. -/
def coh (s : ℝ) (x y : ℂ) : ℂ :=
  (π : ℂ)⁻¹ * Complex.exp (conj x * y - x * conj x / 2 - y * conj y / 2 - s * ((y - x) * (conj y - conj x)))
theorem coh_cj (x y) : conj (coh s x y) = coh s y x := by
  simp only [coh, map_mul, ← Complex.exp_conj]; simp [map_ofNat]; /-> ⊢ Complex.exp (x * (starRingEnd ℂ) y - (starRingEnd ℂ) x * x / 2 - (starRingEnd ℂ) y * y / 2 - ↑s * (((starRingEnd ℂ) y - (starRingEnd ℂ) x) * (y - x))) = Complex.exp ((starRingEnd ℂ) y * x - y * (starRingEnd ℂ) y / 2 - x * (starRingEnd ℂ) x / 2 - ↑s * ((x - y) * ((starRingEnd ℂ) x - (starRingEnd ℂ) y))) -/ ring_nf
theorem coh_eq (x y) : coh s x y = gk s x y * coh 0 x y := by
  simp only [coh, gk]; push_cast; rw [mul_left_comm _ (π : ℂ)⁻¹, ← Complex.exp_add, ← Complex.mul_conj', map_sub]; /-> ⊢ (↑π)⁻¹ * Complex.exp ((starRingEnd ℂ) x * y - x * (starRingEnd ℂ) x / 2 - y * (starRingEnd ℂ) y / 2 - ↑s * ((y - x) * ((starRingEnd ℂ) y - (starRingEnd ℂ) x))) = (↑π)⁻¹ * Complex.exp (-↑s * ((x - y) * ((starRingEnd ℂ) x - (starRingEnd ℂ) y)) + ((starRingEnd ℂ) x * y - x * (starRingEnd ℂ) x / 2 - y * (starRingEnd ℂ) y / 2 - 0 * ((y - x) * ((starRingEnd ℂ) y - (starRingEnd ℂ) x)))) -/ ring_nf
theorem norm_coh (hs : 0 ≤ s) (x y) : ‖coh s x y‖ ≤ ‖mg 0 0 (1 / 2) (y - x)‖ := by
  rw [norm_mg, coh, norm_mul, Complex.norm_exp]
  --> ⊢ ‖(↑π)⁻¹‖ * rexp ((starRingEnd ℂ) x * y - x * (starRingEnd ℂ) x / 2 - y * (starRingEnd ℂ) y / 2 - ↑s * ((y - x) * ((starRingEnd ℂ) y - (starRingEnd ℂ) x))).re ≤ ‖y - x‖ ^ (0 + 0) * rexp (-(1 / 2) * ‖y - x‖ ^ 2)
  refine mul_le_mul ?_ (exp_le_exp.2 ?_) (by positivity) (by positivity)
  --> ⊢ ‖(↑π)⁻¹‖ ≤ ‖y - x‖ ^ (0 + 0)
  · simp [abs_of_pos pi_pos]; /-> ⊢ π⁻¹ ≤ 1 -/ exact inv_le_one_of_one_le₀ (by linarith [two_le_pi])
  --> ⊢ … ≤ -(1 / 2) * ‖y - x‖ ^ 2
  · have := mul_nonneg hs (sq_nonneg ‖y - x‖)
    --> this : 0 ≤ s * ‖y - x‖ ^ 2
    simp only [cnorm] at *; simp at *; /-> this : 0 ≤ s * ((y.re - x.re) ^ 2 + (y.im - x.im) ^ 2)  ⊢ 2⁻¹ * ((y.re - x.re) ^ 2 + (y.im - x.im) ^ 2) + (x.re * y.re + x.im * y.im - (x.re * x.re + x.im * x.im) / 2 - (y.re * y.re + y.im * y.im) / 2) ≤ s * ((y.re - x.re) * (y.re - x.re) - (y.im - x.im) * (-y.im + x.im)) -/ nlinarith
theorem tame_pcoh (hs : 0 ≤ s) (x : ℂ) (a b : ℕ) : Tame fun y => (y - x) ^ a * conj (y - x) ^ b * coh s x y := by
  refine ((tame_mg (a := a) (b := b) (s := 1 / 2) (by norm_num)).comp (measurePreserving_sub_right volume x)).mono
    (by unfold coh; fun_prop) fun y => ?_
  --> y : ℂ  ⊢ ‖(y - x) ^ a * (starRingEnd ℂ) (y - x) ^ b * coh s x y‖ ≤ ‖mg a b (1 / 2) (y - x)‖
  grw [norm_mul, norm_coh hs, ← norm_mul]; /-> ⊢ ‖(y - x) ^ a * (starRingEnd ℂ) (y - x) ^ b * mg 0 0 (1 / 2) (y - x)‖ ≤ ‖mg a b (1 / 2) (y - x)‖ -/ simp only [mg, pow_zero, one_mul, le_rfl]
theorem tame_coh (hs : 0 ≤ s) (x) : Tame (coh s x) := by simpa using tame_pcoh hs x 0 0
theorem HasW.cexp {p q} (h : HasW f p q) :
    HasW (fun z => Complex.exp (f z)) (fun z => Complex.exp (f z) * p z) fun z => Complex.exp (f z) * q z :=
  fun z v => (h z v).cexp.congr_deriv (by simp; /-> ⊢ Complex.exp (f z) * (p z * v + q z * (starRingEnd ℂ) v) = Complex.exp (f z) * p z * v + Complex.exp (f z) * q z * (starRingEnd ℂ) v -/ ring)
theorem lad_coh (hs : 0 ≤ s) (x) : Lad (coh s x) (fun y => -s * ((y - x) * coh s x y))
    fun y => (1 + s) * (conj (y - x) * coh s x y) := by
  refine ⟨?_, tame_coh hs x, .const_mul (by simpa using tame_pcoh hs x 1 0) _, .const_mul (by simpa using tame_pcoh hs x 0 1) _⟩
  --> ⊢ HasW (coh s x) (fun z => (starRingEnd ℂ) z / 2 * coh s x z - (1 + ↑s) * ((starRingEnd ℂ) (z - x) * coh s x z)) fun z => -↑s * ((z - x) * coh s x z) - z / 2 * coh s x z
  have : HasW (fun y => conj x * y - x * conj x / 2 - y * conj y / 2 - s * ((y - x) * (conj y - conj x)))
      (fun y => conj x - conj y / 2 - s * (conj y - conj x)) fun y => -y / 2 - s * (y - x) := by
    apply (((((HasW.const (-1 / 2 - s)).mul .id).add (.const (s * x))).mul HasW.id.cj).add
      (((HasW.const ((1 + s) * conj x)).mul .id).add (.const (-(1 / 2 + s) * x * conj x)))).congr <;> intro z <;>
      (try simp only [map_one, map_zero]) <;> ring
  apply ((HasW.const (π : ℂ)⁻¹).mul this.cexp).congr <;> intro z <;> simp only [coh, map_sub] <;> ring
def lam (s : ℝ) (n : ℕ) : ℝ := (s / (1 + s)) ^ n / (1 + s)
theorem int_lin {a : ℝ} (ha : 0 < a) (b : ℂ) : ∫ y : ℂ, Complex.exp (-a * (y * conj y) + b * y) = π / a := by
  rw [← Complex.volume_preserving_equiv_real_prod.symm.integral_comp']
  --> ⊢ ∫ (x : ℝ × ℝ), Complex.exp (-↑a * (Complex.measurableEquivRealProd.symm x * (starRingEnd ℂ) (Complex.measurableEquivRealProd.symm x)) + b * Complex.measurableEquivRealProd.symm x) ∂volume = ↑π / ↑a
  have e (p : ℝ × ℝ) : Complex.exp (-a * (Complex.measurableEquivRealProd.symm p * conj (Complex.measurableEquivRealProd.symm p)) + b * Complex.measurableEquivRealProd.symm p) =
      Complex.exp (-a * (p.1 : ℂ) ^ 2 + b * p.1 + 0) * Complex.exp (-a * (p.2 : ℂ) ^ 2 + b * Complex.I * p.2 + 0) := by
    rw [← Complex.exp_add]; congr 1; /-> ⊢ … + … = -↑a * ↑p.1 ^ 2 + b * ↑p.1 + 0 + … -/ apply Complex.ext <;> simp [sq] <;> ring
  simp only [e]
  --> ⊢ ∫ (x : ℝ × ℝ), Complex.exp (-↑a * ↑x.1 ^ 2 + b * ↑x.1 + 0) * Complex.exp (-↑a * ↑x.2 ^ 2 + b * Complex.I * ↑x.2 + 0) ∂volume = ↑π / ↑a
  refine (integral_prod_mul (μ := volume) (ν := volume) (fun x : ℝ => Complex.exp (-a * (x : ℂ) ^ 2 + b * x + 0))
    (fun x : ℝ => Complex.exp (-a * (x : ℂ) ^ 2 + b * Complex.I * x + 0))).trans ?_
  --> ⊢ (∫ (x : ℝ), Complex.exp (-↑a * ↑x ^ 2 + b * ↑x + 0)) * ∫ (y : ℝ), Complex.exp (-↑a * ↑y ^ 2 + b * Complex.I * ↑y + 0) = ↑π / ↑a
  rw [integral_cexp_quadratic (by simpa), integral_cexp_quadratic (by simpa), mul_mul_mul_comm, ← Complex.exp_add,
    ← Complex.cpow_add _ _ (by simp [ha.ne']), mul_pow, Complex.I_sq]
  --> ⊢ (↑π / - -↑a) ^ (1 / 2 + 1 / 2) * Complex.exp (0 - b ^ 2 / (4 * -↑a) + (0 - b ^ 2 * -1 / (4 * -↑a))) = ↑π / ↑a
  norm_num [neg_div, div_neg]
theorem ip_coh (hs : 0 ≤ s) (x i) : ip (coh s x) (W i) = lam s i.1 * W i x := by
  have s1 : (1 + s : ℂ) ≠ 0 := by norm_cast; /-> ⊢ ¬1 + s = 0 -/ positivity
  have t := tame_coh hs x
  --> t : Tame (coh s x)
  suffices ∀ n k, ip (coh s x) (wl n k) = lam s n * wl n k x by unfold W; rw [ip_mul, this]; /-> this : ∀ (n k : ℕ), ip (coh s x) (wl n k) = ↑(lam s n) * wl n k x  ⊢ ↑(nrm i.1 i.2 / √π) * (↑(lam s i.1) * wl i.1 i.2 x) = ↑(lam s i.1) * (↑(nrm i.1 i.2 / √π) * wl i.1 i.2 x) -/ ring
  have lin (a b c : ℂ) (n k n' k' n'' k'') : ip (coh s x) (fun y => a * wl n k y + b * wl n' k' y + c * wl n'' k'' y) =
      a * ip (coh s x) (wl n k) + b * ip (coh s x) (wl n' k') + c * ip (coh s x) (wl n'' k'') := by
    have w (a n k) := ((tame_wl n k).const_mul a).1
    --> w : ∀ (a : ℂ) (n k : ℕ), Bdd fun x => a * wl n k x
    rw [ip_add t ((w _ _ _).add (w _ _ _)) (w _ _ _), ip_add t (w _ _ _) (w _ _ _), ip_mul, ip_mul, ip_mul]
  intro n; induction n with
  --> ⊢ ∀ (k : ℕ), ip (coh s x) (wl 0 k) = ↑(lam s 0) * wl 0 k x
  | zero => intro k; induction k with
    | zero =>
      --> ⊢ ip (coh s x) (wl 0 0) = ↑(lam s 0) * wl 0 0 x
      have e (y) : wl 0 0 y = Complex.exp (-(y * conj y) / 2) := by
        simp only [wl, Pl, mg, Complex.mul_conj']; push_cast; /-> ⊢ y ^ 0 * (y ^ 0 * (starRingEnd ℂ) y ^ 0 * Complex.exp (-(1 / 2) * ↑‖y‖ ^ 2)) = Complex.exp (-↑‖y‖ ^ 2 / 2) -/ ring_nf
      have k (y) : conj (coh s x (y + x)) * wl 0 0 (y + x) = (π : ℂ)⁻¹ * wl 0 0 x * Complex.exp (-(1 + s : ℝ) * (y * conj y) + -conj x * y) := by
        rw [coh_cj]; simp only [e, coh, mul_assoc, ← Complex.exp_add, map_add]; push_cast; /-> ⊢ (↑π)⁻¹ * Complex.exp (((starRingEnd ℂ) y + (starRingEnd ℂ) x) * x - (y + x) * ((starRingEnd ℂ) y + (starRingEnd ℂ) x) / 2 - x * (starRingEnd ℂ) x / 2 - ↑s * ((x - (y + x)) * ((starRingEnd ℂ) x - ((starRingEnd ℂ) y + (starRingEnd ℂ) x))) + -((y + x) * ((starRingEnd ℂ) y + (starRingEnd ℂ) x)) / 2) = (↑π)⁻¹ * Complex.exp (-(x * (starRingEnd ℂ) x) / 2 + (-(1 + ↑s) * (y * (starRingEnd ℂ) y) + -(starRingEnd ℂ) x * y)) -/ ring_nf
      rw [ip, ← integral_add_right_eq_self _ x]; simp only [k]
      --> ⊢ ∫ (x_1 : ℂ), (↑π)⁻¹ * wl 0 0 x * Complex.exp (-↑(1 + s) * (x_1 * (starRingEnd ℂ) x_1) + -(starRingEnd ℂ) x * x_1) ∂volume = ↑(lam s 0) * wl 0 0 x
      rw [integral_const_mul, int_lin (by positivity), lam]; push_cast; /-> ⊢ (↑π)⁻¹ * wl 0 0 x * (↑π / (1 + ↑s)) = (↑s / (1 + ↑s)) ^ 0 / (1 + ↑s) * wl 0 0 x -/ field_simp
    | succ k ih =>
      --> k : ℕ;  ih : ip (coh s x) (wl 0 k) = ↑(lam s 0) * wl 0 k x
      --> ⊢ ip (coh s x) (wl 0 (k + 1)) = ↑(lam s 0) * wl 0 (k + 1) x
      have a := congrArg conj ((lad_wl 0 k).adj (lad_coh hs x))
      --> a : (starRingEnd ℂ) (ip (fun z => ↑0 * wl (0 - 1) k z) (coh s x)) = (starRingEnd ℂ) (ip (wl 0 k) fun y => (1 + ↑s) * ((starRingEnd ℂ) (y - x) * coh s x y))
      rw [ip_cj, ip_cj, ip_mul] at a
      --> a : ↑0 * ip (coh s x) (wl (0 - 1) k) = ip (fun y => (1 + ↑s) * ((starRingEnd ℂ) (y - x) * coh s x y)) (wl 0 k)
      have b := a.trans (Eq.trans (by unfold ip; congr 1; ext y; simp [wl, Pl]; ring) (lin (1 + s) (-(1 + s) * x) 0 0 (k + 1) 0 k 0 0))
      --> b : ↑0 * ip (coh s x) (wl (0 - 1) k) = (1 + ↑s) * ip (coh s x) (wl 0 (k + 1)) + -(1 + ↑s) * x * ip (coh s x) (wl 0 k) + 0 * ip (coh s x) (wl 0 0)
      apply mul_left_cancel₀ s1
      --> ⊢ (1 + ↑s) * ip (coh s x) (wl 0 (k + 1)) = (1 + ↑s) * (↑(lam s 0) * wl 0 (k + 1) x)
      rw [ih] at b; simp only [wl, Pl, Nat.cast_zero] at b ⊢; /-> b : 0 * (↑(lam s 0) * (x ^ k * mg 0 0 (1 / 2) x)) = … + -(1 + ↑s) * x * (↑(lam s 0) * (x ^ k * mg 0 0 (1 / 2) x)) + 0 * ip (coh s x) (wl 0 0)  ⊢ (1 + ↑s) * ip (coh s x) (wl 0 (k + 1)) = (1 + ↑s) * (↑(lam s 0) * (x ^ (k + 1) * mg 0 0 (1 / 2) x)) -/ linear_combination -b
  | succ n ih =>
    --> n : ℕ;  ih : ∀ (k : ℕ), ip (coh s x) (wl n k) = ↑(lam s n) * wl n k x
    --> ⊢ ∀ (k : ℕ), ip (coh s x) (wl (n + 1) k) = ↑(lam s (n + 1)) * wl (n + 1) k x
    intro k
    --> k : ℕ
    have b := ((lad_coh hs x).adj (lad_wl n k)).symm.trans
      (Eq.trans (by unfold ip; congr 1; ext y; simp [wl, Pl]; ring) (lin (-s) (-s * k) (s * conj x) (n + 1) k n (k - 1) n k))
    --> b : ip (coh s x) (wl (n + 1) k) = -↑s * ip (coh s x) (wl (n + 1) k) + -↑s * ↑k * ip (coh s x) (wl n (k - 1)) + ↑s * (starRingEnd ℂ) x * ip (coh s x) (wl n k)
    have l : (1 + s : ℂ) * lam s (n + 1) = s * lam s n := by simp only [lam, pow_succ]; push_cast; /-> ⊢ (1 + ↑s) * ((↑s / (1 + ↑s)) ^ n * (↑s / (1 + ↑s)) / (1 + ↑s)) = ↑s * ((↑s / (1 + ↑s)) ^ n / (1 + ↑s)) -/ field_simp
    apply mul_left_cancel₀ s1
    --> ⊢ (1 + ↑s) * ip (coh s x) (wl (n + 1) k) = (1 + ↑s) * (↑(lam s (n + 1)) * wl (n + 1) k x)
    rw [← mul_assoc, l]; rw [ih, ih] at b; simp only [wl, Pl] at b ⊢; /-> b : ip (coh s x) (wl (n + 1) k) = -↑s * ip (coh s x) (wl (n + 1) k) + -↑s * ↑k * (↑(lam s n) * (Pl n (k - 1) x * mg 0 0 (1 / 2) x)) + ↑s * (starRingEnd ℂ) x * (↑(lam s n) * (Pl n k x * mg 0 0 (1 / 2) x))  ⊢ … = ↑s * ↑(lam s n) * (((starRingEnd ℂ) x * Pl n k x - ↑k * Pl n (k - 1) x) * mg 0 0 (1 / 2) x) -/ linear_combination b
theorem ip_coh_self (x) : ip (coh 0 x) (coh 0 x) = (π⁻¹ : ℝ) := by
  have k (y) : conj (coh 0 x (y + x)) * coh 0 x (y + x) = (π : ℂ)⁻¹ * (π : ℂ)⁻¹ * Complex.exp (-(1 : ℝ) * (y * conj y) + 0 * y) := by
    rw [coh_cj, coh, coh, mul_mul_mul_comm, ← Complex.exp_add, map_add]; push_cast; ring_nf
  rw [ip, ← integral_add_right_eq_self _ x]; simp only [k]
  --> ⊢ ∫ (x : ℂ), (↑π)⁻¹ * (↑π)⁻¹ * Complex.exp (-↑1 * (x * (starRingEnd ℂ) x) + 0 * x) ∂volume = ↑π⁻¹
  rw [integral_const_mul, int_lin one_pos]; push_cast; /-> ⊢ (↑π)⁻¹ * (↑π)⁻¹ * (↑π / 1) = (↑π)⁻¹ -/ field_simp

def sm (s : ℝ) (f : ℂ → ℂ) (x : ℂ) : ℂ := ip (coh s x) f
theorem tame_sm2 {A : Type} [MeasureSpace A] [SigmaFinite (volume : Measure A)] (hs : 0 ≤ s) {F : A × ℂ → ℂ} (hF : Tame F) :
    Tame fun p : A × ℂ => sm s (fun y => F (p.1, y)) p.2 := by
  have tg : Tame (mg 0 0 (1 / 2)) := tame_mg (by norm_num)
  have mp : MeasurePreserving (fun p : (A × ℂ) × ℂ => ((p.1.1, p.2), p.1.2)) :=
    (volume_preserving_prodAssoc.symm.comp ((MeasurePreserving.id volume).prod Measure.measurePreserving_swap)).comp volume_preserving_prodAssoc
  have mF := hF.1.1
  --> mF : Measurable F
  have t : Tame fun p : (A × ℂ) × ℂ => coh s p.2 p.1.2 * F (p.1.1, p.2) :=
    ((tg.skew hF measurable_snd).comp mp).mono (by unfold coh; fun_prop) fun p => by
      --> p : (A × ℂ) × ℂ
      --> ⊢ ‖coh s p.2 p.1.2 * F (p.1.1, p.2)‖ ≤ ‖F ((p.1.1, p.2), p.1.2).1 * mg 0 0 (1 / 2) (((p.1.1, p.2), p.1.2).2 - ((p.1.1, p.2), p.1.2).1.2)‖
      dsimp only; /-> ⊢ ‖coh s p.2 p.1.2 * F (p.1.1, p.2)‖ ≤ ‖F (p.1.1, p.2) * mg 0 0 (1 / 2) (p.1.2 - p.2)‖ -/ grw [norm_mul, norm_mul, norm_coh hs, mul_comm]
  obtain ⟨C, hC⟩ := hF.1.2
  --> C : ℝ;  hC : ∀ (x : A × ℂ), ‖F x‖ ≤ C
  simp only [sm, ip, coh_cj]
  --> ⊢ Tame fun p => ∫ (x : ℂ), coh s x p.2 * F (p.1, x)
  have m := (t.1.1.stronglyMeasurable.integral_prod_right' (ν := volume)).measurable
  --> m : Measurable fun x => ∫ (y : ℂ), coh s (x, y).2 (x, y).1.2 * F ((x, y).1.1, (x, y).2)
  have i := t.2.integral_prod_left
  --> i : Integrable (fun x => ∫ (y : ℂ), coh s (x, y).2 (x, y).1.2 * F ((x, y).1.1, (x, y).2)) volume
  dsimp only at m i
  --> m : Measurable fun x => ∫ (y : ℂ), coh s y x.2 * F (x.1, y)
  --> i : Integrable (fun x => ∫ (y : ℂ), coh s y x.2 * F (x.1, y)) volume
  refine ⟨⟨m, ∫ y, ‖mg 0 0 (1 / 2) y‖ * C, fun p => ?_⟩, i⟩
  --> p : A × ℂ  ⊢ ‖∫ (x : ℂ), coh s x p.2 * F (p.1, x)‖ ≤ ∫ (y : ℂ), ‖mg 0 0 (1 / 2) y‖ * C
  rw [← integral_sub_left_eq_self (fun y => ‖mg 0 0 (1 / 2) y‖ * C) volume p.2]
  --> ⊢ ‖∫ (x : ℂ), coh s x p.2 * F (p.1, x)‖ ≤ ∫ (x : ℂ), ‖mg 0 0 (1 / 2) (p.2 - x)‖ * C
  exact norm_integral_le_of_norm_le ((tg.2.norm.mul_const C).comp_sub_left _) (.of_forall fun y => norm_mul_le_of_le (norm_coh hs _ _) (hC _))
theorem tame_sm (hs : 0 ≤ s) (hf : Tame f) : Tame (sm s f) := by
  have t := tame_sm2 hs ((tame_mg (a := 0) (b := 0) one_pos).prod hf)
  --> t : Tame fun p => sm s (fun y => mg 0 0 1 (p.1, y).1 * f (p.1, y).2) p.2
  obtain ⟨a, ha⟩ := t.2.prod_right_ae.exists
  --> a : ℂ
  --> ha : Integrable (fun y => sm s (fun y_1 => mg 0 0 1 ((a, y).1, y_1).1 * f ((a, y).1, y_1).2) (a, y).2) volume
  refine (Tame.const_mul ⟨t.1.comp (measurable_prodMk_left (x := a)), ha⟩ (mg 0 0 1 a)⁻¹).congr fun x => ?_
  --> x : ℂ
  --> ⊢ sm s f x = (mg 0 0 1 a)⁻¹ * sm s (fun y => mg 0 0 1 ((a, x).1, y).1 * f ((a, x).1, y).2) (a, x).2
  simp only [sm, ip_mul]; /-> ⊢ ip (coh s x) f = (mg 0 0 1 a)⁻¹ * (mg 0 0 1 a * ip (coh s x) f) -/ rw [inv_mul_cancel_left₀ (by simp [mg])]
theorem ip_sm (hs : 0 ≤ s) (hf : Tame f) (i) : ip (W i) (sm s f) = lam s i.1 * ip (W i) f := by
  obtain ⟨C, hC⟩ := (bdd_mg (a := 0) (b := 0) (s := 1 / 2) (by norm_num)).2
  --> C : ℝ;  hC : ∀ (x : ℂ), ‖mg 0 0 (1 / 2) x‖ ≤ C
  have := ip_kernel (K := fun x y => conj (coh s x y)) (Bdd.cj ⟨by unfold coh; fun_prop, C, fun p => (norm_coh hs _ _).trans (hC _)⟩)
    (fun x y => by simp only [coh_cj]) (tame_W i) hf
  --> this : (ip (W i) fun x => ∫ (y : ℂ), (starRingEnd ℂ) (coh s x y) * f y) = ip (fun x => ∫ (y : ℂ), (starRingEnd ℂ) (coh s x y) * W i y) f
  change ip (W i) (sm s f) = ip (fun x => ip (coh s x) (W i)) f at this
  simpa only [ip_coh hs, mul_ip, Complex.conj_ofReal] using this

/-! Exchange with an orbital of the lowest level. -/
def hp (s : ℝ) (m n : ℕ) (x : ℂ) : ℂ := ip (W (0, m)) fun y => gk s x y * W (0, n) y
theorem W0 (m : ℕ) (z) : W (0, m) z = (nrm 0 m / √π : ℝ) * mg m 0 (1 / 2) z := by simp [W, wl, Pl, mg]
def hc (s : ℝ) (m n j : ℕ) : ℝ := nrm 0 m * nrm 0 n * cw n m j s
theorem hp_eq (hs : 0 < s) (m n : ℕ) : hp s m n = fun x => ∑ j ∈ range (n + 1), hc s m n j * mg (n - j) (m - j) (s / (1 + s)) x := by
  ext x
  --> x : ℂ  ⊢ hp s m n x = ∑ j ∈ range (n + 1), ↑(hc s m n j) * mg (n - j) (m - j) (s / (1 + s)) x
  have e (y) : conj (W (0, m) y) * (gk s x y * W (0, n) y) = (nrm 0 m * nrm 0 n / (√π * √π) : ℝ) * (mg n m 1 y * gk s x y) := by
    have := mg_mul 0 m n 0 (1 / 2) (1 / 2) y
    --> this : mg 0 m (1 / 2) y * mg n 0 (1 / 2) y = mg (0 + n) (m + 0) (1 / 2 + 1 / 2) y
    rw [add_halves, zero_add, add_zero] at this
    --> this : mg 0 m (1 / 2) y * mg n 0 (1 / 2) y = mg n m 1 y
    simp only [W0, map_mul, Complex.conj_ofReal, mg_cj, ← this]; push_cast; /-> ⊢ ↑(nrm 0 m) / ↑√π * mg 0 m (1 / 2) y * (↑(gk s x y) * (↑(nrm 0 n) / ↑√π * mg n 0 (1 / 2) y)) = ↑(nrm 0 m) * ↑(nrm 0 n) / (↑√π * ↑√π) * (mg 0 m (1 / 2) y * mg n 0 (1 / 2) y * ↑(gk s x y)) -/ ring
  simp only [hp, ip, e, integral_const_mul, conv_mg hs, mul_sum, mul_self_sqrt pi_pos.le, hc]
  --> ⊢ ∑ i ∈ range (n + 1), ↑(nrm 0 m * nrm 0 n / π) * (↑(π * cw n m i s) * mg (n - i) (m - i) (s / (1 + s)) x) = ∑ j ∈ range (n + 1), ↑(nrm 0 m * nrm 0 n * cw n m j s) * mg (n - j) (m - j) (s / (1 + s)) x
  exact sum_congr rfl fun j _ => by push_cast; /-> j : ℕ;  x✝ : j ∈ range (n + 1)  ⊢ ↑(nrm 0 m) * ↑(nrm 0 n) / ↑π * (↑π * ↑(cw n m j s) * mg (n - j) (m - j) (s / (1 + s)) x) = ↑(nrm 0 m) * ↑(nrm 0 n) * ↑(cw n m j s) * mg (n - j) (m - j) (s / (1 + s)) x -/ field_simp
theorem tame_hp (hs : 0 < s) (m n) : Tame (hp s m n) := by
  rw [hp_eq hs]; /-> ⊢ Tame fun x => ∑ j ∈ range (n + 1), ↑(hc s m n j) * mg (n - j) (m - j) (s / (1 + s)) x -/ exact .sum fun _ _ => (tame_mg (by positivity)).const_mul _
def xop (s : ℝ) (m : ℕ) (f : ℂ → ℂ) (x : ℂ) : ℂ := ip (W (0, m)) (fun y => gk s x y * f y) * W (0, m) x
theorem gk_comm (x y) : gk s x y = gk s y x := by simp only [gk, norm_sub_rev]
theorem gk_le (hs : 0 < s) (x y) : ‖(gk s x y : ℂ)‖ ≤ 1 := by
  rw [Complex.norm_real, norm_eq_abs, gk, abs_exp, exp_le_one_iff]; /-> ⊢ -s * ‖x - y‖ ^ 2 ≤ 0 -/ nlinarith [sq_nonneg ‖x - y‖]
theorem tame_xop (hs : 0 < s) (m) (hf : Tame f) : Tame (xop s m f) := by
  have := Bdd.marg (tame_W (0, m)).cj (Bdd.mul (bdd_gk hs) (hf.1.comp (Y := ℂ × ℂ) measurable_snd))
  --> this : Bdd fun b => ∫ (a : ℂ), (starRingEnd ℂ) (W (0, m) a) * (↑((fun p => gk s p.1 p.2) (b, a)) * f (b, a).2)
  dsimp only at this; /-> this : Bdd fun b => ∫ (a : ℂ), (starRingEnd ℂ) (W (0, m) a) * (↑(gk s b a) * f a) -/ exact this.mul_tame (tame_W _)
theorem xop_adj (hs : 0 < s) (m) (hf : Tame f) (hg : Tame g) : ip f (xop s m g) = ip (xop s m f) g := by
  have e (f) : xop s m f = fun x => ∫ y, W (0, m) x * gk s x y * conj (W (0, m) y) * f y := by
    ext x; rw [xop, ip, ← integral_mul_const]; congr 1; ext; /-> x x✝ : ℂ  ⊢ (starRingEnd ℂ) (W (0, m) x✝) * (↑(gk s x x✝) * f x✝) * W (0, m) x = W (0, m) x * ↑(gk s x x✝) * (starRingEnd ℂ) (W (0, m) x✝) * f x✝ -/ ring
  rw [e, e]
  --> ⊢ (ip f fun x => ∫ (y : ℂ), W (0, m) x * ↑(gk s x y) * (starRingEnd ℂ) (W (0, m) y) * g y) = ip (fun x => ∫ (y : ℂ), W (0, m) x * ↑(gk s x y) * (starRingEnd ℂ) (W (0, m) y) * f y) g
  exact ip_kernel (K := fun x y => W (0, m) x * gk s x y * conj (W (0, m) y))
    ((((tame_W _).1.comp (Y := ℂ × ℂ) measurable_fst).mul (bdd_gk hs)).mul ((tame_W _).cj.1.comp (Y := ℂ × ℂ) measurable_snd))
    (fun x y => by simp only [map_mul, Complex.conj_ofReal, Complex.conj_conj, gk_comm x y]; ring) hf hg
def xn (s : ℝ) (m n : ℕ) : ℝ := ∑ j ∈ range (n + 1), hc s m n j * ∑ k ∈ range (n + 1), hc s m n k *
  t1 (0, m) (0, m) (m - j + (n - k)) (n - j + (m - k)) (s / (1 + s) + s / (1 + s))
theorem nsq_xop (hs : 0 < s) (m n) : nsq (xop s m (W (0, n))) = xn s m n := by
  have u : 0 < s / (1 + s) := by positivity
  have t (j : ℕ) := (bdd_mg (a := n - j) (b := m - j) u).mul_tame (tame_W (0, m))
  --> t : ∀ (j : ℕ), Tame fun x => mg (n - j) (m - j) (s / (1 + s)) x * W (0, m) x
  have e : xop s m (W (0, n)) = comb (range (n + 1)) (fun j => hc s m n j) fun j x => mg (n - j) (m - j) (s / (1 + s)) x * W (0, m) x := by
    ext x; change hp s m n x * _ = _; /-> x : ℂ  ⊢ hp s m n x * W (0, m) x = comb (range (n + 1)) (fun j => ↑(hc s m n j)) (fun j x => …) x -/ simp only [hp_eq hs, comb, sum_mul, mul_assoc]
  have k (a b c d : ℕ) : ip (fun x => mg a b (s / (1 + s)) x * W (0, m) x) (fun x => mg c d (s / (1 + s)) x * W (0, m) x) =
      t1 (0, m) (0, m) (b + c) (a + d) (s / (1 + s) + s / (1 + s)) := by
    rw [← ip_W_mg (by positivity)]; unfold ip; congr 1; ext x; simp only [map_mul, mg_cj, ← mg_mul]; /-> x : ℂ  ⊢ mg b a (s / (1 + s)) x * (starRingEnd ℂ) (W (0, m) x) * (mg c d (s / (1 + s)) x * W (0, m) x) = (starRingEnd ℂ) (W (0, m) x) * (mg b a (s / (1 + s)) x * mg c d (s / (1 + s)) x * W (0, m) x) -/ ring
  rw [e, nsq_eq (tame_comb t), comb_ip (tame_comb t) t]; simp only [ip_comb (t _) t, k, Complex.conj_ofReal, xn]; /-> ⊢ (∑ x ∈ range (n + 1), ↑(hc s m n x) * ∑ x_1 ∈ range (n + 1), ↑(hc s m n x_1) * ↑(t1 (0, m) (0, m) (m - x + (n - x_1)) (n - x + (m - x_1)) (s / (1 + s) + s / (1 + s)))).re = ∑ j ∈ range (n + 1), hc s m n j * ∑ k ∈ range (n + 1), hc s m n k * t1 (0, m) (0, m) (m - j + (n - k)) (n - j + (m - k)) (s / (1 + s) + s / (1 + s)) -/ norm_cast
theorem sq_W0 (m : ℕ) (z) : ‖W (0, m) z‖ ^ 2 = (‖z‖ ^ 2) ^ m / m ! * rexp (-‖z‖ ^ 2) / π := by
  rw [W0, norm_mul, norm_mg, Complex.norm_real, mul_pow, mul_pow, norm_eq_abs, sq_abs, div_pow, nrm, div_pow, sq_sqrt pi_pos.le,
    sq_sqrt (by positivity), ← exp_nat_mul]; simp; /-> ⊢ (↑m !)⁻¹ / π * ((‖z‖ ^ m) ^ 2 * rexp (-‖z‖ ^ 2)) = (‖z‖ ^ 2) ^ m / ↑m ! * rexp (-‖z‖ ^ 2) / π -/ ring_nf
theorem gauss_W0 (m : ℕ) (hs : 0 < 1 + s) : HasI 1 (fun z => rexp (-s * ‖z‖ ^ 2) * ‖W (0, m) z‖ ^ 2) (1 / (1 + s) ^ (m + 1)) := by
  have e (z) : rexp (-s * ‖z‖ ^ 2) * ‖W (0, m) z‖ ^ 2 = 1 / (π * m !) * (‖z‖ ^ (2 * m) * rexp (-(1 + s) * ‖z‖ ^ 2)) := by
    rw [sq_W0, neg_add, add_mul, exp_add]; /-> ⊢ rexp (-s * ‖z‖ ^ 2) * ((‖z‖ ^ 2) ^ m / ↑m ! * rexp (-‖z‖ ^ 2) / π) = 1 / (π * ↑m !) * (‖z‖ ^ (2 * m) * (rexp (-1 * ‖z‖ ^ 2) * rexp (-s * ‖z‖ ^ 2))) -/ ring_nf
  have : ∫ z, rexp (-s * ‖z‖ ^ 2) * ‖W (0, m) z‖ ^ 2 = 1 * (1 / (1 + s) ^ (m + 1)) := by
    simp only [e]; rw [integral_const_mul, int_norm_pow m hs]; /-> ⊢ 1 / (π * ↑m !) * (π * (↑m ! / (1 + s) ^ (m + 1))) = 1 * (1 / (1 + s) ^ (m + 1)) -/ field_simp
  exact ⟨.of_integral_ne_zero (this.trans_ne (by positivity)), this⟩
theorem nsq_W (i) : nsq (W i) = 1 := by rw [nsq_eq (tame_W i), ip_W]; /-> ⊢ (if i = i then 1 else 0).re = 1 -/ simp
theorem nsq_xop_le (hs : 0 < s) (m n : ℕ) : nsq (xop s m (W (0, n))) ≤ 4 ^ (m + 1) * (16 / 25) ^ n := by
  have b (x) : ‖hp s m n x‖ ≤ 2 ^ (m + 1) * (4 / 5) ^ n := by
    set l : ℝ := (4 / 5) ^ n / 2 ^ (m + 1) with hl
    have l0 : 0 < l := by positivity
    have I := (((gauss_W0 m (s := -3 / 4) (by norm_num)).mul l).add ((gauss_W0 n (s := 3 / 4) (by norm_num)).mul l⁻¹)).mul (1 / 2)
    --> I : HasI 1 (fun x => 1 / 2 * (l * (rexp (-(-3 / 4) * ‖x‖ ^ 2) * ‖W (0, m) x‖ ^ 2) + l⁻¹ * (rexp (-(3 / 4) * ‖x‖ ^ 2) * ‖W (0, n) x‖ ^ 2))) (1 / 2 * (l * (1 / (1 + -3 / 4) ^ (m + 1)) + l⁻¹ * (1 / (1 + 3 / 4) ^ (n + 1))))
    refine (norm_integral_le_of_norm_le I.1 (.of_forall fun y => ?_)).trans (I.2.trans_le ?_)
    --> y : ℂ
    --> ⊢ ‖(starRingEnd ℂ) (W (0, m) y) * (fun y => ↑(gk s x y) * W (0, n) y) y‖ ≤ 1 / 2 * (l * (rexp (-(-3 / 4) * ‖y‖ ^ 2) * ‖W (0, m) y‖ ^ 2) + l⁻¹ * (rexp (-(3 / 4) * ‖y‖ ^ 2) * ‖W (0, n) y‖ ^ 2))
    · grw [norm_mul, norm_mul, gk_le hs, Complex.norm_conj]
      --> ⊢ ‖W (0, m) y‖ * (1 * ‖W (0, n) y‖) ≤ …
      have := amgm (V := ℝ) ‖W (0, m) y‖ (-‖W (0, n) y‖) (mul_pos l0 (exp_pos (3 / 4 * ‖y‖ ^ 2)))
      --> this : -(l * rexp (3 / 4 * ‖y‖ ^ 2) * ‖‖W (0, m) y‖‖ ^ 2) - ‖-‖W (0, n) y‖‖ ^ 2 / (l * rexp (3 / 4 * ‖y‖ ^ 2)) ≤ 2 * ⟪‖W (0, m) y‖, -‖W (0, n) y‖⟫
      simp only [norm_neg, norm_norm, RCLike.inner_apply, conj_trivial] at this
      --> this : -(l * rexp (3 / 4 * ‖y‖ ^ 2) * ‖W (0, m) y‖ ^ 2) - ‖W (0, n) y‖ ^ 2 / (l * rexp (3 / 4 * ‖y‖ ^ 2)) ≤ 2 * (-‖W (0, n) y‖ * ‖W (0, m) y‖)
      rw [neg_div, neg_neg, neg_mul, exp_neg]; /-> ⊢ ‖W (0, m) y‖ * (1 * ‖W (0, n) y‖) ≤ 1 / 2 * (l * (rexp (3 / 4 * ‖y‖ ^ 2) * ‖W (0, m) y‖ ^ 2) + l⁻¹ * ((rexp (3 / 4 * ‖y‖ ^ 2))⁻¹ * ‖W (0, n) y‖ ^ 2)) -/ linear_combination this / 2
    --> ⊢ 1 * (1 / 2 * (l * (1 / (1 + -3 / 4) ^ (m + 1)) + l⁻¹ * (1 / (1 + 3 / 4) ^ (n + 1)))) ≤ 2 ^ (m + 1) * (4 / 5) ^ n
    · have h : 1 / (1 + 3 / 4 : ℝ) ^ (n + 1) ≤ (4 / 5) ^ n * (4 / 5) ^ n := by
        rw [← one_div_pow, ← mul_pow]
        --> ⊢ (1 / (1 + 3 / 4)) ^ (n + 1) ≤ (4 / 5 * (4 / 5)) ^ n
        exact (pow_le_pow_of_le_one (by norm_num) (by norm_num) n.le_succ).trans (pow_le_pow_left₀ (by norm_num) (by norm_num) _)
      have k : 1 / (1 + -3 / 4 : ℝ) ^ (m + 1) = 2 ^ (m + 1) * 2 ^ (m + 1) := by rw [← one_div_pow, ← mul_pow]; /-> ⊢ (1 / (1 + -3 / 4)) ^ (m + 1) = (2 * 2) ^ (m + 1) -/ norm_num
      grw [h, k]; apply le_of_eq; rw [hl]; field_simp; /-> ⊢ 1 + 1 = 2 -/ ring
  calc _ ≤ ∫ x, (2 ^ (m + 1) * (4 / 5) ^ n) ^ 2 * ‖W (0, m) x‖ ^ 2 :=
        integral_mono (tame_xop hs m (tame_W _)).sqi ((tame_W _).sqi.const_mul _) fun x => by
          --> x : ℂ  ⊢ ‖xop s m (W (0, n)) x‖ ^ 2 ≤ (2 ^ (m + 1) * (4 / 5) ^ n) ^ 2 * ‖W (0, m) x‖ ^ 2
          change ‖hp s m n x * _‖ ^ 2 ≤ _; /-> ⊢ ‖hp s m n x * W (0, m) x‖ ^ 2 ≤ (2 ^ (m + 1) * (4 / 5) ^ n) ^ 2 * ‖W (0, m) x‖ ^ 2 -/ grw [norm_mul, b, mul_pow]
    _ = _ := by rw [integral_const_mul, ← nsq, nsq_W, mul_pow, pow_right_comm, pow_right_comm _ n]; /-> ⊢ (2 ^ 2) ^ (m + 1) * ((4 / 5) ^ 2) ^ n * 1 = 4 ^ (m + 1) * (16 / 25) ^ n -/ norm_num

def xk (s : ℝ) (m n l : ℕ) : ℝ := t2 (l, l + n) (0, m) (0, m) (0, n) s
def xrho (s : ℝ) (m M nl : ℕ) : ℝ := ∑ n ∈ range M, (xn s m n - ∑ l ∈ range nl, xk s m n l ^ 2)
def xeps (m M : ℕ) : ℝ := 2 ^ (m + 2) * (4 / 5) ^ M
/-- The exchange term, up to its coupling to the levels from `nl`. -/
theorem exchange_le (hs : 0 < s) (m M nl : ℕ) (hf : Tame f) (hg : Tame g) {α R : ℝ} (hα : 0 < α)
    (hR : HasSum (fun i : ℕ × ℕ => if nl ≤ i.1 then ‖ip (W i) g‖ ^ 2 else 0) R) :
    2 * |(ip (xop s m g) (sm 0 f)).re - ∑ n ∈ range M, ∑ l ∈ range nl, xk s m n l * ⟪ip (W (l, l + n)) g, ip (W (0, n)) f⟫| ≤
      α * R + xrho s m M nl / α * nsq f + xeps m M * (nsq g + nsq f) := by
  have tf := tame_sm le_rfl hf
  --> tf : Tame (sm 0 f)
  have K (i j) : ip (W i) (xop s m (W j)) = t2 i (0, m) (0, m) j s := int_t2 hs _ _ _ _
  have c (j : ℕ × ℕ) : ip (W j) (xop s m (sm 0 f)) = t2 j (0, m) (0, m) (0, j.2 - j.1) s * ip (W (0, j.2 - j.1)) f := by
    rw [xop_adj hs m (tame_W j) tf]
    --> ⊢ ip (xop s m (W j)) (sm 0 f) = ↑(t2 j (0, m) (0, m) (0, j.2 - j.1) s) * ip (W (0, j.2 - j.1)) f
    have := parseval_ip (tame_xop hs m (tame_W j)) tf
    --> this : HasSum (fun i => (starRingEnd ℂ) (ip (W i) (xop s m (W j))) * ip (W i) (sm 0 f)) (ip (xop s m (W j)) (sm 0 f))
    simp only [ip_cj] at this
    --> this : HasSum (fun i => ip (xop s m (W j)) (W i) * ip (W i) (sm 0 f)) (ip (xop s m (W j)) (sm 0 f))
    simp only [← xop_adj hs m (tame_W j) (tame_W _), K, ip_sm le_rfl hf] at this
    --> this : HasSum (fun i => ↑(t2 j (0, m) (0, m) i s) * (↑(lam 0 i.1) * ip (W i) f)) (ip (xop s m (W j)) (sm 0 f))
    refine (this.unique (hasSum_single (0, j.2 - j.1) ?_)).trans (by simp [lam])
    --> ⊢ ∀ (b' : ℕ × ℕ), b' ≠ (0, j.2 - j.1) → ↑(t2 j (0, m) (0, m) b' s) * (↑(lam 0 b'.1) * ip (W b') f) = 0
    rintro ⟨_ | n, k⟩ h
    --> k : ℕ;  h : (0, k) ≠ (0, j.2 - j.1)
    --> ⊢ ↑(t2 j (0, m) (0, m) (0, k) s) * (↑(lam 0 (0, k).1) * ip (W (0, k)) f) = 0
    · rw [t2_zero (by simp at h ⊢; omega)]; /-> ⊢ ↑0 * (↑(lam 0 (0, k).1) * ip (W (0, k)) f) = 0 -/ simp
    --> k n : ℕ;  h : (n + 1, k) ≠ (0, j.2 - j.1)
    --> ⊢ ↑(t2 j (0, m) (0, m) (n + 1, k) s) * (↑(lam 0 (n + 1, k).1) * ip (W (n + 1, k)) f) = 0
    · simp [lam]
  let σ (p : ℕ × ℕ) : ℕ × ℕ := (p.2, p.2 + p.1)
  have inj : σ.Injective := by intro a b; simp [σ, Prod.ext_iff]; /-> a b : ℕ × ℕ  ⊢ a.2 = b.2 → a.2 + a.1 = b.2 + b.1 → a.1 = b.1 ∧ a.2 = b.2 -/ omega
  have S := (inj.hasSum_iff fun j hj => by
    --> j : ℕ × ℕ;  hj : j ∉ Set.range σ  ⊢ ⟪ip (W j) g, ip (W j) (xop s m (sm 0 f))⟫ = 0
    rw [c, t2_zero fun h => hj ⟨(j.2 - j.1, j.1), by simp [σ, Prod.ext_iff] at h ⊢; omega⟩]; simp).2 (parseval_re hg (tame_xop hs m tf))
  --> S : HasSum ((fun i => ⟪ip (W i) g, ip (W i) (xop s m (sm 0 f))⟫) ∘ σ) (ip g (xop s m (sm 0 f))).re
  rw [xop_adj hs m hg tf] at S
  --> S : HasSum ((fun i => ⟪ip (W i) g, ip (W i) (xop s m (sm 0 f))⟫) ∘ σ) (ip (xop s m g) (sm 0 f)).re
  simp only [Function.comp_def, c, σ, Nat.add_sub_cancel_left, cin_mul] at S
  --> S : HasSum (fun x => t2 (x.2, x.2 + x.1) (0, m) (0, m) (0, x.1) s * ⟪ip (W (x.2, x.2 + x.1)) g, ip (W (0, x.1)) f⟫) (ip (xop s m g) (sm 0 f)).re
  have T : Filter.Tendsto (fun N => range (M + N) ×ˢ range (nl + N)) Filter.atTop Filter.atTop :=
    Filter.tendsto_atTop_finset_of_monotone (fun a b h => product_subset_product (by gcongr) (by gcongr))
      fun p => ⟨p.1 + p.2 + 1, by simp; /-> p : ℕ × ℕ  ⊢ p.1 < M + (p.1 + p.2 + 1) ∧ p.2 < nl + (p.1 + p.2 + 1) -/ omega⟩
  refine le_of_tendsto' (((Filter.Tendsto.comp S T).sub_const _).abs.const_mul 2) fun N => ?_
  --> N : ℕ
  --> ⊢ 2 * |((fun s_1 => ∑ b ∈ s_1, (fun x => t2 (x.2, x.2 + x.1) (0, m) (0, m) (0, x.1) s * ⟪ip (W (x.2, x.2 + x.1)) g, ip (W (0, x.1)) f⟫) b) ∘ fun N => range (M + N) ×ˢ range (nl + N)) N - …| ≤ …
  have le {F : ℕ × ℕ → ℝ} {R} (h : HasSum F R) (h0 : ∀ i, 0 ≤ F i) (a b) : ∑ n ∈ range a, ∑ l ∈ range b, F (l, l + n) ≤ R := by
    simpa only [sum_image inj.injOn, sum_product] using sum_le_hasSum ((range a ×ˢ range b).image σ) (fun i _ => h0 i) h
  have bes (n b) : ∑ l ∈ range b, xk s m n l ^ 2 ≤ nsq (xop s m (W (0, n))) := by
    have o : Orth (range b) fun l => W (l, l + n) := fun i _ j _ => by simp [ip_W]
    simpa [K, xk] using o.bessel (fun _ => tame_W _) (tame_xop hs m (tame_W (0, n)))
  have tm {t : ℝ} (ht : 0 < t) (n l) : |xk s m n l * ⟪ip (W (l, l + n)) g, ip (W (0, n)) f⟫| ≤
      t / 2 * ‖ip (W (l, l + n)) g‖ ^ 2 + nsq f / t / 2 * xk s m n l ^ 2 := by
    have a := amgm (ip (W (l, l + n)) g) (xk s m n l • ip (W (0, n)) f) ht
    --> a : -(t * ‖ip (W (l, l + n)) g‖ ^ 2) - ‖xk s m n l • ip (W (0, n)) f‖ ^ 2 / t ≤ 2 * ⟪ip (W (l, l + n)) g, xk s m n l • ip (W (0, n)) f⟫
    have b := amgm (-ip (W (l, l + n)) g) (xk s m n l • ip (W (0, n)) f) ht
    --> b : -(t * ‖-ip (W (l, l + n)) g‖ ^ 2) - ‖xk s m n l • ip (W (0, n)) f‖ ^ 2 / t ≤ 2 * ⟪-ip (W (l, l + n)) g, xk s m n l • ip (W (0, n)) f⟫
    have c := mul_le_mul_of_nonneg_left (le_hasSum (parseval_W hf) (0, n) fun _ _ => by positivity) (show 0 ≤ xk s m n l ^ 2 / t by positivity)
    --> c : xk s m n l ^ 2 / t * ‖ip (W (0, n)) f‖ ^ 2 ≤ xk s m n l ^ 2 / t * nsq f
    simp only [norm_neg, inner_neg_left, norm_smul, mul_pow, norm_eq_abs, sq_abs, real_inner_smul_right] at a b
    --> a : -(t * ‖ip (W (l, l + n)) g‖ ^ 2) - xk s m n l ^ 2 * ‖ip (W (0, n)) f‖ ^ 2 / t ≤ 2 * (xk s m n l * ⟪ip (W (l, l + n)) g, ip (W (0, n)) f⟫)
    --> b : -(t * ‖ip (W (l, l + n)) g‖ ^ 2) - xk s m n l ^ 2 * ‖ip (W (0, n)) f‖ ^ 2 / t ≤ 2 * -(xk s m n l * ⟪ip (W (l, l + n)) g, ip (W (0, n)) f⟫)
    exact abs_le.2 ⟨by linear_combination (a + c) / 2, by linear_combination (b + c) / 2⟩
  have e0 : 0 < xeps m M := by unfold xeps; /-> ⊢ 0 < 2 ^ (m + 2) * (4 / 5) ^ M -/ positivity
  have f0 := nsq_nonneg f
  --> f0 : 0 ≤ nsq f
  have A : |∑ n ∈ range M, ∑ l ∈ range N, xk s m n (nl + l) * ⟪ip (W (nl + l, nl + l + n)) g, ip (W (0, n)) f⟫| ≤ α / 2 * R + nsq f / α / 2 * xrho s m M nl := by
    refine (abs_sum_le_sum_abs _ _).trans ((sum_le_sum fun n _ => (abs_sum_le_sum_abs _ _).trans (sum_le_sum fun l _ => tm hα n _)).trans ?_)
    --> ⊢ ∑ i ∈ range M, ∑ i_1 ∈ range N, (α / 2 * ‖ip (W (nl + i_1, nl + i_1 + i)) g‖ ^ 2 + nsq f / α / 2 * xk s m i (nl + i_1) ^ 2) ≤ …
    simp only [sum_add_distrib, ← mul_sum, xrho]; gcongr with n
    --> ⊢ ∑ i ∈ range M, ∑ i_1 ∈ range N, ‖ip (W (nl + i_1, nl + i_1 + i)) g‖ ^ 2 ≤ R
    · refine le_trans (sum_le_sum fun n _ => ?_) (le hR (fun _ => by positivity) M (nl + N))
      --> n : ℕ;  x✝ : n ∈ range M
      --> ⊢ ∑ i ∈ range N, ‖ip (W (nl + i, nl + i + n)) g‖ ^ 2 ≤ ∑ l ∈ range (nl + N), if nl ≤ (l, l + n).1 then ‖ip (W (l, l + n)) g‖ ^ 2 else 0
      rw [sum_range_add]; /-> ⊢ … ≤ (∑ x ∈ range nl, if nl ≤ (x, x + n).1 then ‖ip (W (x, x + n)) g‖ ^ 2 else 0) + ∑ x ∈ range N, if nl ≤ (nl + x, nl + x + n).1 then ‖ip (W (nl + x, nl + x + n)) g‖ ^ 2 else 0 -/ exact le_add_of_nonneg_of_le (by positivity) (by simp)
    --> n : ℕ;  a✝ : n ∈ range M
    --> ⊢ ∑ i ∈ range N, xk s m n (nl + i) ^ 2 ≤ xn s m n - ∑ l ∈ range nl, xk s m n l ^ 2
    · have := bes n (nl + N); rw [sum_range_add, nsq_xop hs] at this; /-> this : ∑ x ∈ range nl, xk s m n x ^ 2 + ∑ x ∈ range N, xk s m n (nl + x) ^ 2 ≤ xn s m n -/ linarith
  have B : |∑ n ∈ range N, ∑ l ∈ range (nl + N), xk s m (M + n) l * ⟪ip (W (l, l + (M + n))) g, ip (W (0, M + n)) f⟫| ≤
      xeps m M / 2 * nsq g + nsq f / xeps m M / 2 * xeps m M ^ 2 := by
    refine (abs_sum_le_sum_abs _ _).trans ((sum_le_sum fun n _ => (abs_sum_le_sum_abs _ _).trans (sum_le_sum fun l _ => tm e0 _ _)).trans ?_)
    --> ⊢ ∑ i ∈ range N, ∑ i_1 ∈ range (nl + N), (xeps m M / 2 * ‖ip (W (i_1, i_1 + (M + i))) g‖ ^ 2 + nsq f / xeps m M / 2 * xk s m (M + i) i_1 ^ 2) ≤ …
    simp only [sum_add_distrib, ← mul_sum]; gcongr
    --> ⊢ ∑ i ∈ range N, ∑ i_1 ∈ range (nl + N), ‖ip (W (i_1, i_1 + (M + i))) g‖ ^ 2 ≤ nsq g
    · refine le_trans ?_ (le (parseval_W hg) (fun _ => by positivity) (M + N) (nl + N))
      --> ⊢ … ≤ ∑ n ∈ range (M + N), ∑ l ∈ range (nl + N), ‖ip (W (l, l + n)) g‖ ^ 2
      rw [sum_range_add _ M]; /-> ⊢ … ≤ ∑ x ∈ range M, ∑ l ∈ range (nl + N), ‖ip (W (l, l + x)) g‖ ^ 2 + ∑ x ∈ range N, ∑ l ∈ range (nl + N), ‖ip (W (l, l + (M + x))) g‖ ^ 2 -/ exact le_add_of_nonneg_left (by positivity)
    --> ⊢ ∑ i ∈ range N, ∑ i_1 ∈ range (nl + N), xk s m (M + i) i_1 ^ 2 ≤ xeps m M ^ 2
    · refine (sum_le_sum fun n _ => (bes _ _).trans (nsq_xop_le hs _ _)).trans ?_
      --> ⊢ ∑ i ∈ range N, 4 ^ (m + 1) * (16 / 25) ^ (M + i) ≤ xeps m M ^ 2
      simp only [pow_add _ M, ← mul_sum]
      --> ⊢ 4 ^ (m + 1) * ((16 / 25) ^ M * ∑ i ∈ range N, (16 / 25) ^ i) ≤ xeps m M ^ 2
      grw [sum_le_hasSum (range N) (fun _ _ => by positivity) (hasSum_geometric_of_lt_one (r := 16 / 25) (by norm_num) (by norm_num))]
      --> ⊢ 4 ^ (m + 1) * ((16 / 25) ^ M * (1 - 16 / 25)⁻¹) ≤ xeps m M ^ 2
      rw [xeps, mul_pow, pow_right_comm, pow_right_comm _ M]; norm_num [pow_succ]
      --> ⊢ 4 ^ m * 4 * ((16 / 25) ^ M * (25 / 9)) ≤ 4 ^ m * 4 * 4 * (16 / 25) ^ M
      have : (0 : ℝ) < 4 ^ m * (16 / 25) ^ M := by positivity
      linarith
  rw [show nsq f / xeps m M / 2 * xeps m M ^ 2 = nsq f * xeps m M / 2 by field_simp] at B
  --> B : … ≤ xeps m M / 2 * nsq g + nsq f * xeps m M / 2
  have := (abs_add_le _ _).trans (add_le_add A B)
  --> this : |∑ n ∈ range M, ∑ l ∈ range N, xk s m n (nl + l) * ⟪ip (W (nl + l, nl + l + n)) g, ip (W (0, n)) f⟫ + ∑ n ∈ range N, ∑ l ∈ range (nl + N), xk s m (M + n) l * ⟪ip (W (l, l + (M + n))) g, ip (W (0, M + n)) f⟫| ≤ α / 2 * R + nsq f / α / 2 * xrho s m M nl + (xeps m M / 2 * nsq g + nsq f * xeps m M / 2)
  simp only [Function.comp_apply, sum_product, sum_range_add, sum_add_distrib, xk, add_assoc, add_sub_cancel_left] at this ⊢
  refine le_trans (le_of_eq ?_) ((mul_le_mul_of_nonneg_left this zero_le_two).trans_eq (by ring))
  congr 2 <;> ring
end NS
end
end

-- Module Ring
section
set_option maxHeartbeats 200000
noncomputable section
namespace NS
open Finset ComplexConjugate Real
open scoped RealInnerProductSpace Nat

abbrev X := ℂ × ℝ
def ind (θ : ℝ) : ℝ := if θ ∈ Set.Ioc (-π) π then 1 else 0
def ph (q : ℤ) (θ : ℝ) : ℂ := Complex.exp ((q * θ : ℝ) * Complex.I)
def ee (a : ℤ) (θ : ℝ) : ℂ := ((√(2 * π))⁻¹ : ℝ) * (ind θ * ph a θ)
theorem ph_mul (a b θ) : ph a θ * ph b θ = ph (a + b) θ := by simp only [ph, ← Complex.exp_add]; push_cast; /-> ⊢ Complex.exp (↑a * ↑θ * Complex.I + ↑b * ↑θ * Complex.I) = Complex.exp ((↑a + ↑b) * ↑θ * Complex.I) -/ ring_nf
theorem ph_cj (a θ) : conj (ph a θ) = ph (-a) θ := by simp [ph, ← Complex.exp_conj]
theorem ph_re (a θ) : (ph a θ).re = cos (a * θ) := Complex.exp_ofReal_mul_I_re _
theorem norm_ph (a θ) : ‖ph a θ‖ = 1 := Complex.norm_exp_ofReal_mul_I _
@[fun_prop] theorem cont_ph (a) : Continuous (ph a) := by unfold ph; fun_prop
theorem bdd_ph (a) : Bdd (ph a) := ⟨by fun_prop, 1, fun _ => (norm_ph _ _).le⟩
@[fun_prop] theorem meas_ind : Measurable ind := .ite measurableSet_Ioc measurable_const measurable_const
theorem ind_cases (θ) : ind θ = 0 ∨ ind θ = 1 := by unfold ind; /-> ⊢ (if θ ∈ Set.Ioc (-π) π then 1 else 0) = 0 ∨ (if θ ∈ Set.Ioc (-π) π then 1 else 0) = 1 -/ split_ifs <;> simp
theorem int_ind {E : Type*} [NormedAddCommGroup E] [NormedSpace ℝ E] (f : ℝ → E) : ∫ θ, ind θ • f θ = ∫ θ in -π..π, f θ := by
  rw [intervalIntegral.integral_of_le (by linarith [pi_pos]), ← integral_indicator measurableSet_Ioc]
  --> ⊢ ∫ (θ : ℝ), ind θ • f θ = ∫ (x : ℝ), (Set.Ioc (-π) π).indicator f x ∂volume
  congr 1; ext θ; /-> θ : ℝ  ⊢ ind θ • f θ = (Set.Ioc (-π) π).indicator f θ -/ simp [ind, Set.indicator]
theorem tame_ind : Tame fun θ => ind θ := by
  refine ⟨BddR.of meas_ind 1 fun θ => by rcases ind_cases θ with h | h <;> simp [h], .of_integral_ne_zero ?_⟩
  --> ⊢ ∫ (a : ℝ), ↑(ind a) ≠ 0
  have := int_ind fun _ => (1 : ℂ)
  --> this : ∫ (θ : ℝ), ind θ • 1 = ∫ (θ : ℝ) in -π..π, 1
  simp at this; /-> this : ∫ (θ : ℝ), ↑(ind θ) = ↑π + ↑π -/ simp [this]
theorem tame_ee (a) : Tame (ee a) := (tame_ind.mul (bdd_ph a)).const_mul _
theorem ph_ee (q a θ) : ph q θ * ee a θ = ee (a + q) θ := by simp only [ee, ← ph_mul]; /-> ⊢ ph q θ * (↑(√(2 * π))⁻¹ * (↑(ind θ) * ph a θ)) = ↑(√(2 * π))⁻¹ * (↑(ind θ) * (ph a θ * ph q θ)) -/ ring
theorem ind_ee (a θ) : ind θ * ee a θ = ee a θ := by rcases ind_cases θ with h | h <;> simp [ee, h]
def jj (F : ℝ → ℝ) (n : ℤ) : ℝ := (∫ θ in -π..π, cos (n * θ) * F θ) / (2 * π)
theorem ip_ee_mul {F : ℝ → ℝ} (hF : Continuous F) (ev : ∀ θ, F (-θ) = F θ) (a b) :
    ip (ee a) (fun θ => F θ * ee b θ) = jj F (b - a) := by
  have e (θ) : conj (ee a θ) * (F θ * ee b θ) = ((√(2 * π) * √(2 * π))⁻¹ : ℝ) * (ind θ • (ph (b - a) θ * F θ)) := by
    simp only [ee, map_mul, Complex.conj_ofReal, ph_cj, sub_eq_add_neg, ← ph_mul, Complex.real_smul]
    --> ⊢ ↑(√(2 * π))⁻¹ * (↑(ind θ) * ph (-a) θ) * (↑(F θ) * (↑(√(2 * π))⁻¹ * (↑(ind θ) * ph b θ))) = ↑(√(2 * π) * √(2 * π))⁻¹ * (↑(ind θ) * (ph b θ * ph (-a) θ * ↑(F θ)))
    rcases ind_cases θ with h | h <;> rw [h] <;> push_cast <;> ring
  simp only [ip, e, integral_const_mul, int_ind, mul_self_sqrt two_pi_pos.le]; generalize b - a = n
  --> n : ℤ  ⊢ ↑(2 * π)⁻¹ * ∫ (θ : ℝ) in -π..π, ph n θ * ↑(F θ) = ↑(jj F n)
  have k := intervalIntegral.integral_comp_neg (a := -π) (b := π) fun θ => ph n θ * F θ
  --> k : ∫ (x : ℝ) in -π..π, ph n (-x) * ↑(F (-x)) = ∫ (x : ℝ) in -π..- -π, ph n x * ↑(F x)
  have s := intervalIntegral.integral_add (μ := volume) (a := -π) (b := π) (f := fun θ => ph n (-θ) * F (-θ)) (g := fun θ => ph n θ * F θ)
    (Continuous.intervalIntegrable (by fun_prop) _ _) (Continuous.intervalIntegrable (by fun_prop) _ _)
  --> s : ∫ (x : ℝ) in -π..π, ph n (-x) * ↑(F (-x)) + ph n x * ↑(F x) = (∫ (x : ℝ) in -π..π, ph n (-x) * ↑(F (-x))) + ∫ (x : ℝ) in -π..π, ph n x * ↑(F x)
  have c (θ) : ph n (-θ) * F (-θ) + ph n θ * F θ = 2 * (cos (n * θ) * F θ : ℝ) := by
    simp only [ev, ph]; push_cast; rw [Complex.cos]; /-> ⊢ Complex.exp (↑n * -↑θ * Complex.I) * ↑(F θ) + Complex.exp (↑n * ↑θ * Complex.I) * ↑(F θ) = 2 * ((Complex.exp (↑n * ↑θ * Complex.I) + Complex.exp (-(↑n * ↑θ) * Complex.I)) / 2 * ↑(F θ)) -/ ring_nf
  simp only [k, neg_neg, c, intervalIntegral.integral_const_mul, intervalIntegral.integral_ofReal] at s
  --> s : 2 * ↑(∫ (x : ℝ) in -π..π, cos (↑n * x) * F x) = (∫ (x : ℝ) in -π..π, ph n x * ↑(F x)) + ∫ (x : ℝ) in -π..π, ph n x * ↑(F x)
  rw [jj]; push_cast; /-> ⊢ (2 * ↑π)⁻¹ * ∫ (θ : ℝ) in -π..π, ph n θ * ↑(F θ) = ↑(∫ (θ : ℝ) in -π..π, cos (↑n * θ) * F θ) / (2 * ↑π) -/ linear_combination -s / (4 * π)
theorem jj_one (n : ℤ) : jj (fun _ => 1) n = if n = 0 then 1 else 0 := by
  unfold jj; split_ifs with h
  --> h : n = 0  ⊢ (∫ (θ : ℝ) in -π..π, cos (↑n * θ) * (fun x => 1) θ) / (2 * π) = 1
  · simp [h]; field_simp; ring
  --> h : ¬n = 0  ⊢ (∫ (θ : ℝ) in -π..π, cos (↑n * θ) * (fun x => 1) θ) / (2 * π) = 0
  · simp [intervalIntegral.integral_comp_mul_left cos (Int.cast_ne_zero.2 h)]
theorem ip_ee (a b) : ip (ee a) (ee b) = if a = b then 1 else 0 := by
  have := ip_ee_mul (F := fun _ => 1) continuous_const (fun _ => rfl) a b
  --> this : (ip (ee a) fun θ => ↑1 * ee b θ) = ↑(jj (fun x => 1) (b - a))
  simp only [Complex.ofReal_one, one_mul, jj_one, sub_eq_zero, eq_comm (a := b)] at this
  --> this : (ip (ee a) fun θ => ee b θ) = ↑(if a = b then 1 else 0)
  rw [this]; /-> ⊢ ↑(if a = b then 1 else 0) = if a = b then 1 else 0 -/ split_ifs <;> simp
theorem ip_ee_eq (a) (f : ℝ → ℂ) : ip (ee a) f = ((√(2 * π))⁻¹ : ℝ) * ∫ θ in -π..π, ph (-a) θ * f θ := by
  simp only [ip, ee, map_mul, Complex.conj_ofReal, ph_cj, mul_assoc, integral_const_mul, ← int_ind, Complex.real_smul]
theorem parseval_ee {f : ℝ → ℂ} (hf : Tame f) (hi : ∀ θ, ind θ = 0 → f θ = 0) : HasSum (fun a => ‖ip (ee a) f‖ ^ 2) (nsq f) := by
  have h : -π < π := by linarith [pi_pos]
  have := (hasSum_sq_fourierCoeffOn h (hf.memLp.restrict _)).mul_left (2 * π)
  --> this : HasSum (fun i => 2 * π * ‖fourierCoeffOn h f i‖ ^ 2) (2 * π * (π - -π)⁻¹ • ∫ (x : ℝ) in -π..π, ‖f x‖ ^ 2)
  have e (a : ℤ) (θ : ℝ) : fourier a (θ : AddCircle (π - -π)) = ph a θ := by
    rw [fourier_coe_apply, ph]; congr 1; push_cast; field_simp; /-> ⊢ 2 * ↑a * ↑θ = ↑a * ↑θ * (1 - -1) -/ ring
  simp only [fourierCoeffOn_eq_integral, e] at this
  --> this : HasSum (fun i => 2 * π * ‖(1 / (π - -π)) • ∫ (x : ℝ) in -π..π, ph (-i) x • f x‖ ^ 2) …
  have n : nsq f = ∫ θ in -π..π, ‖f θ‖ ^ 2 := by
    rw [← int_ind, nsq]; congr 1; ext θ; /-> θ : ℝ  ⊢ ‖f θ‖ ^ 2 = ind θ • ‖f θ‖ ^ 2 -/ rcases ind_cases θ with h | h <;> simp [h, hi]
  simp only [sub_neg_eq_add, ← two_mul, smul_eq_mul, mul_inv_cancel_left₀ two_pi_pos.ne', ← n] at this
  --> this : HasSum (fun i => 2 * π * ‖(1 / (2 * π)) • ∫ (x : ℝ) in -π..π, ph (-i) x * f x‖ ^ 2) (nsq f)
  refine this.congr_fun fun a => ?_
  --> a : ℤ  ⊢ ‖ip (ee a) f‖ ^ 2 = 2 * π * ‖(1 / (2 * π)) • ∫ (x : ℝ) in -π..π, ph (-a) x * f x‖ ^ 2
  simp only [ip_ee_eq, norm_smul, norm_mul, mul_pow, Complex.norm_real, norm_eq_abs, sq_abs, inv_pow, sq_sqrt two_pi_pos.le]
  --> ⊢ (2 * π)⁻¹ * ‖∫ (θ : ℝ) in -π..π, ph (-a) θ * f θ‖ ^ 2 = 2 * π * ((1 / (2 * π)) ^ 2 * ‖∫ (θ : ℝ) in -π..π, ph (-a) θ * f θ‖ ^ 2)
  field_simp
theorem kinetic_ee {f f' : ℝ → ℂ} (h : ∀ θ, HasDerivAt f (f' θ) θ) (t : Tame f') (h1 : f π = 0) (h2 : f (-π) = 0) (s : Finset ℤ) :
    ∑ a ∈ s, (a : ℝ) ^ 2 * ‖ip (ee a) f‖ ^ 2 ≤ nsq f' := by
  refine le_of_eq_of_le (sum_congr rfl fun a _ => ?_) (Orth.bessel (s := s) (fun a _ b _ => ip_ee a b) tame_ee t)
  --> a : ℤ;  x✝ : a ∈ s  ⊢ ↑a ^ 2 * ‖ip (ee a) f‖ ^ 2 = ‖ip (ee a) f'‖ ^ 2
  have d (θ) : HasDerivAt (ph (-a)) (-a * Complex.I * ph (-a) θ) θ :=
    ((((hasDerivAt_id' θ).const_mul ((-a : ℤ) : ℝ)).ofReal_comp.mul_const Complex.I).cexp).congr_deriv (by simp [ph]; /-> θ : ℝ  ⊢ Complex.exp (-(↑a * ↑θ * Complex.I)) * (↑a * Complex.I) = ↑a * Complex.I * Complex.exp (-(↑a * ↑θ * Complex.I)) -/ ring)
  rw [ip_ee_eq, ip_ee_eq, intervalIntegral.integral_mul_deriv_eq_deriv_mul (fun θ _ => d θ) (fun θ _ => h θ)
    (Continuous.intervalIntegrable (by fun_prop) _ _) t.2.intervalIntegrable]
  --> ⊢ ↑a ^ 2 * ‖↑(√(2 * π))⁻¹ * ∫ (θ : ℝ) in -π..π, ph (-a) θ * f θ‖ ^ 2 = ‖↑(√(2 * π))⁻¹ * (ph (-a) π * f π - ph (-a) (-π) * f (-π) - ∫ (x : ℝ) in -π..π, -↑a * Complex.I * ph (-a) x * f x)‖ ^ 2
  simp [h1, h2, mul_assoc, mul_pow]; /-> ⊢ ↑a ^ 2 * ((√π ^ 2)⁻¹ * (2⁻¹ * ‖∫ (θ : ℝ) in -π..π, ph (-a) θ * f θ‖ ^ 2)) = (√π ^ 2)⁻¹ * (2⁻¹ * (↑a ^ 2 * ‖∫ (x : ℝ) in -π..π, ph (-a) x * f x‖ ^ 2)) -/ ring

section
variable {A B : Type} [MeasureSpace A] [MeasureSpace B] [SigmaFinite (volume : Measure A)] [SigmaFinite (volume : Measure B)]
def ten (f : A → ℂ) (g : B → ℂ) (x : A × B) : ℂ := f x.1 * g x.2
theorem ip_ten (f f' : A → ℂ) (g g' : B → ℂ) : ip (ten f g) (ten f' g') = ip f f' * ip g g' := by
  simp only [ip, ← integral_prod_mul, ten, map_mul]; congr 1; ext; /-> x✝ : A × B  ⊢ (starRingEnd ℂ) (f x✝.1) * (starRingEnd ℂ) (g x✝.2) * (f' x✝.1 * g' x✝.2) = (starRingEnd ℂ) (f x✝.1) * f' x✝.1 * ((starRingEnd ℂ) (g x✝.2) * g' x✝.2) -/ ring
theorem tame_part {g : B → ℂ} {u : A × B → ℂ} (hg : Tame g) (hu : Tame u) : Tame fun a => ip g fun b => u (a, b) := by
  obtain ⟨C, hC⟩ := hu.1.2
  --> C : ℝ;  hC : ∀ (x : A × B), ‖u x‖ ≤ C
  have t := (hg.cj.1.comp (Y := A × B) measurable_snd).mul_tame hu
  --> t : Tame fun x => (starRingEnd ℂ) (g x.2) * u x
  exact ⟨⟨(t.1.1.stronglyMeasurable.integral_prod_right' (ν := volume)).measurable, ∫ y, ‖conj (g y)‖ * C, fun z =>
    norm_integral_le_of_norm_le (hg.cj.2.norm.mul_const C) (.of_forall fun y => norm_mul_le_of_le le_rfl (hC _))⟩, t.2.integral_prod_left⟩
theorem ip_ten_left {f : A → ℂ} {g : B → ℂ} {u : A × B → ℂ} (hf : Tame f) (hg : Tame g) (hu : Bdd u) :
    ip (ten f g) u = ip f fun a => ip g fun b => u (a, b) := by
  refine (integral_prod _ ((hf.prod hg).ipi hu)).trans ?_
  --> ⊢ ∫ (x : A) (y : B), (starRingEnd ℂ) (f (x, y).1 * g (x, y).2) * u (x, y) = ip f fun a => ip g fun b => u (a, b)
  simp only [ip, map_mul, mul_assoc, integral_const_mul]
theorem ip_ten_right {f : A → ℂ} {g : B → ℂ} {u : A × B → ℂ} (hf : Tame f) (hg : Tame g) (hu : Bdd u) :
    ip (ten f g) u = ip g fun b => ip f fun a => u (a, b) := by
  refine (integral_prod_symm _ ((hf.prod hg).ipi hu)).trans ?_
  --> ⊢ ∫ (y : B) (x : A), (starRingEnd ℂ) (f (x, y).1 * g (x, y).2) * u (x, y) = ip g fun b => ip f fun a => u (a, b)
  simp only [ip, mul_comm (f _), map_mul, mul_assoc, integral_const_mul]
theorem Tame.swap {u : A × B → ℂ} (hu : Tame u) : Tame fun p : B × A => u (p.2, p.1) := hu.comp Measure.measurePreserving_swap
theorem Tame.ae_right {u : A × B → ℂ} (hu : Tame u) : ∀ᵐ a, Tame fun b => u (a, b) :=
  hu.2.prod_right_ae.mono fun _ h => ⟨hu.1.comp measurable_prodMk_left, h⟩
theorem bessel_prod {ι κ : Type} [DecidableEq ι] [DecidableEq κ] {e : ι → A → ℂ} {g : κ → B → ℂ} {u p : A × B → ℂ} (he : ∀ i, Tame (e i)) (hg : ∀ i, Tame (g i))
    (o : ∀ s, Orth s e) (hu : Tame u) (hp : Tame p) {w : κ → ℝ} (hw : ∀ k, 0 ≤ w k)
    (h : ∀ a t, ∑ k ∈ t, w k * ‖ip (g k) fun b => u (a, b)‖ ^ 2 ≤ nsq fun b => p (a, b)) (s : Finset ι) (t : Finset κ) :
    ∑ k ∈ t, ∑ i ∈ s, w k * ‖ip (e i) fun a => ip (g k) fun b => u (a, b)‖ ^ 2 ≤ nsq p := by
  have i (k) (_ : k ∈ t) := (tame_part (hg k) hu).sqi.const_mul (w k)
  --> i : ∀ k ∈ t, Integrable (fun x => w k * ‖ip (g k) fun b => u (x, b)‖ ^ 2) volume
  refine le_trans ?_ ((integral_mono (integrable_finsetSum t i) hp.sqi.integral_prod_left fun a => h a t).trans_eq (integral_prod _ hp.sqi).symm)
  --> ⊢ … ≤ ∫ (x : A), ∑ i ∈ t, w i * ‖ip (g i) fun b => u (x, b)‖ ^ 2
  rw [integral_finsetSum t i]; gcongr with k
  --> k : κ;  a✝ : k ∈ t  ⊢ … ≤ ∫ (a : A), w k * ‖ip (g k) fun b => u (a, b)‖ ^ 2
  rw [← mul_sum, integral_const_mul]; /-> ⊢ w k * ∑ i ∈ s, … ≤ w k * ∫ (a : A), ‖ip (g k) fun b => u (a, b)‖ ^ 2 -/ exact mul_le_mul_of_nonneg_left ((o s).bessel he (tame_part (hg k) hu)) (hw k)
end

abbrev Ix := (ℕ × ℕ) × ℤ
def bb (i : Ix) : X → ℂ := ten (W i.1) (ee i.2)
theorem tame_bb (i) : Tame (bb i) := (tame_W _).prod (tame_ee _)
theorem orth_bb (s) : Orth s bb := fun i _ j _ => by
  --> ⊢ ip (bb i) (bb j) = if i = j then 1 else 0
  rw [bb, bb, ip_ten, ip_W, ip_ee]; /-> ⊢ ((if i.1 = j.1 then 1 else 0) * if i.2 = j.2 then 1 else 0) = if i = j then 1 else 0 -/ by_cases a : i.1 = j.1 <;> by_cases b : i.2 = j.2 <;> simp [a, b, Prod.ext_iff (x := i)]
/-- A Fourier component along the field. -/
def fc (u : X → ℂ) (a : ℤ) (z : ℂ) : ℂ := ip (ee a) fun θ => u (z, θ)
variable {u : X → ℂ}
theorem tame_fc (hu : Tame u) (a) : Tame (fc u a) := tame_part (tame_ee a) hu
theorem ip_fc (hu : Tame u) (i a) : ip (W i) (fc u a) = ip (bb (i, a)) u := (ip_ten_left (tame_W _) (tame_ee _) hu.1).symm
theorem parseval_bb (hu : Tame u) (hi : ∀ x, ind x.2 = 0 → u x = 0) : HasSum (fun i => ‖ip (bb i) u‖ ^ 2) (nsq u) := by
  have S : Summable fun i => ‖ip (bb i) u‖ ^ 2 := summable_of_sum_le (fun _ => by positivity) fun s => (orth_bb s).bessel tame_bb hu
  have a : HasSum (fun a => nsq (fc u a)) _ := ((Equiv.prodComm _ _).hasSum_iff.2 S.hasSum).prod_fiberwise fun a => by
    --> a : ℤ
    --> ⊢ HasSum (fun c => ((fun i => ‖ip (bb i) u‖ ^ 2) ∘ ⇑(Equiv.prodComm ℤ (ℕ × ℕ))) (a, c)) (nsq (fc u a))
    simpa [ip_fc hu] using parseval_W (tame_fc hu a)
  --> a : HasSum (fun a => nsq (fc u a)) (∑' (b : Ix), ‖ip (bb b) u‖ ^ 2)
  have p := hu.ae_right.mono fun z h => parseval_ee h fun θ => hi (z, θ)
  --> p : ∀ᵐ (x : ℂ), HasSum (fun a => ‖ip (ee a) fun b => u (x, b)‖ ^ 2) (nsq fun b => u (x, b))
  have b : HasSum (fun a => nsq (fc u a)) (∫ z, nsq fun θ => u (z, θ)) :=
    hasSum_integral_of_dominated_convergence (fun a z => ‖fc u a z‖ ^ 2) (fun a => (tame_fc hu a).sqi.1)
      (fun i => .of_forall fun x => by simp) (p.mono fun _ h => h.summable)
      (hu.sqi.integral_prod_left.congr (p.mono fun _ h => h.tsum_eq.symm)) p
  exact S.hasSum_iff.2 ((a.unique b).trans (integral_prod _ hu.sqi).symm)
theorem kinetic_bb {p u' : X → ℂ} (hu : Tame u) (hp : Tame p) (hu' : Tame u')
    (h1 : ∀ θ, ∃ q, Lad (fun z => u (z, θ)) (fun z => p (z, θ)) q)
    (h2 : ∀ z, (∀ θ, HasDerivAt (fun θ => u (z, θ)) (u' (z, θ)) θ) ∧ Tame (fun θ => u' (z, θ)) ∧ u (z, π) = 0 ∧ u (z, -π) = 0)
    (S : Finset Ix) : ∑ i ∈ S, i.1.1 * ‖ip (bb i) u‖ ^ 2 ≤ nsq p ∧ ∑ i ∈ S, (i.2 : ℝ) ^ 2 * ‖ip (bb i) u‖ ^ 2 ≤ nsq u' := by
  constructor <;> refine (sum_le_sum_of_subset_of_nonneg subset_product fun _ _ _ => by positivity).trans ?_
  --> ⊢ ∑ i ∈ image Prod.fst S ×ˢ image Prod.snd S, ↑i.1.1 * ‖ip (bb i) u‖ ^ 2 ≤ nsq p
  · rw [sum_product]; simp only [bb, ip_ten_right (tame_W _) (tame_ee _) hu.1]
    --> ⊢ ∑ x ∈ image Prod.fst S, ∑ x_1 ∈ image Prod.snd S, ↑x.1 * ‖ip (ee x_1) fun b => ip (W x) fun a => u (a, b)‖ ^ 2 ≤ nsq p
    refine (bessel_prod (w := fun i : ℕ × ℕ => i.1) tame_ee tame_W (fun s a _ b _ => ip_ee a b) hu.swap hp.swap (fun _ => by positivity)
      (fun θ t => (h1 θ).elim fun _ h => h.kinetic t) _ _).trans_eq ?_
    --> ⊢ (nsq fun p_1 => p (p_1.2, p_1.1)) = nsq p
    exact integral_prod_swap (μ := volume) (ν := volume) fun x => ‖p x‖ ^ 2
  --> ⊢ ∑ i ∈ image Prod.fst S ×ˢ image Prod.snd S, ↑i.2 ^ 2 * ‖ip (bb i) u‖ ^ 2 ≤ nsq u'
  · rw [sum_product_right]; simp only [← ip_fc hu]
    --> ⊢ ∑ x ∈ image Prod.snd S, ∑ x_1 ∈ image Prod.fst S, ↑x ^ 2 * ‖ip (W x_1) (fc u x)‖ ^ 2 ≤ nsq u'
    exact bessel_prod (w := fun a : ℤ => (a : ℝ) ^ 2) tame_W tame_ee orth_W hu hu' (fun _ => by positivity)
      (fun z t => kinetic_ee (h2 z).1 (h2 z).2.1 (h2 z).2.2.1 (h2 z).2.2.2 t) _ _

/-- A transverse bound holds for each momentum separately. -/
theorem lift_comb {g : ℂ → ℝ} (hg : BddR g) (P : ℕ × ℕ → Prop) (w : ℕ × ℕ → ℝ)
    (h : ∀ s c, (∀ i ∈ s, P i) → ∫ z, g z * ‖comb s c W z‖ ^ 2 ≤ ∑ i ∈ s, w i * ‖c i‖ ^ 2)
    (S : Finset Ix) (hS : ∀ i ∈ S, P i.1) (c : Ix → ℂ) : ∫ x, g x.1 * ‖comb S c bb x‖ ^ 2 ≤ ∑ i ∈ S, w i.1 * ‖c i‖ ^ 2 := by
  let t (a : ℤ) := {i ∈ S.image Prod.fst | (i, a) ∈ S}
  have mem (p : Ix) : p ∈ S ↔ p.2 ∈ S.image Prod.snd ∧ p.1 ∈ t p.2 :=
    ⟨fun h => ⟨mem_image_of_mem _ h, mem_filter.2 ⟨mem_image_of_mem _ h, h⟩⟩, fun h => (mem_filter.1 h.2).2⟩
  let f (a : ℤ) := comb (t a) (fun i => c (i, a)) W
  have tf (a) : Tame (ten (f a) (ee a)) := (tame_comb tame_W).prod (tame_ee a)
  have e : comb S c bb = comb (S.image Prod.snd) (fun _ => 1) fun a => ten (f a) (ee a) := by
    ext x; /-> x : X  ⊢ comb S c bb x = comb (image Prod.snd S) (fun x => 1) (fun a => ten (f a) (ee a)) x -/ simp only [comb, sum_finset_product_right S _ t mem, bb, ten, f, sum_mul, mul_assoc, one_mul]
  --> e : comb S c bb = comb (image Prod.snd S) (fun x => 1) fun a => ten (f a) (ee a)
  have bg : BddR fun x : X => g x.1 := Bdd.comp hg measurable_fst
  have k (a) : (fun x : X => g x.1 * ten (f a) (ee a) x) = ten (fun z => g z * f a z) (ee a) := by ext; /-> x✝ : X  ⊢ ↑(g x✝.1) * ten (f a) (ee a) x✝ = ten (fun z => ↑(g z) * f a z) (ee a) x✝ -/ simp only [ten, mul_assoc]
  rw [sum_finset_product_right S _ t mem, e, vsq_eq (tame_comb tf) bg, comb_ip (Bdd.mul_tame bg (tame_comb tf)) tf, Complex.re_sum]
  --> ⊢ ∑ i ∈ image Prod.snd S, ((starRingEnd ℂ) 1 * ip (ten (f i) (ee i)) fun x => ↑((fun x => g x.1) x) * comb (image Prod.snd S) (fun x => 1) (fun i => ten (f i) (ee i)) x).re ≤ ∑ c_1 ∈ image Prod.snd S, ∑ a ∈ t c_1, w (a, c_1).1 * ‖c (a, c_1)‖ ^ 2
  refine sum_le_sum fun a ha => le_of_eq_of_le ?_ (h (t a) (fun i => c (i, a)) fun i hi => hS (i, a) (mem_filter.1 hi).2)
  --> a : ℤ;  ha : a ∈ image Prod.snd S
  --> ⊢ ((starRingEnd ℂ) 1 * ip (ten (f a) (ee a)) …).re = ∫ (z : ℂ), g z * ‖comb (t a) (fun i => c (i, a)) W z‖ ^ 2
  rw [ip_mul_comb (tf a) bg tf, vsq_eq (tame_comb tame_W) hg]
  --> ⊢ ((starRingEnd ℂ) 1 * ∑ i ∈ image Prod.snd S, 1 * ip (ten (f a) (ee a)) fun x => ↑((fun x => g x.1) x) * ten (f i) (ee i) x).re = (ip (comb (t a) (fun i => c (i, a)) W) fun x => ↑(g x) * comb (t a) (fun i => c (i, a)) W x).re
  simp only [k, ip_ten, ip_ee, map_one, one_mul, mul_ite, mul_one, mul_zero, sum_ite_eq, if_pos ha, f]

section
variable {A ι : Type} [MeasureSpace A] {e : ι → A → ℂ} {v : A → ℝ} {V : ι → ι → ℝ}
theorem ip_pot (he : ∀ i, Tame (e i)) (hv : BddR v) (hV : ∀ i j, ip (e i) (fun x => v x * e j x) = V i j) (S c i) :
    ip (e i) (fun x => v x * comb S c e x) = ∑ j ∈ S, V i j • c j := by
  simp only [ip_mul_comb (he i) hv he, hV, Complex.real_smul, mul_comm (c _)]
theorem int_pot (he : ∀ i, Tame (e i)) (hv : BddR v) (hV : ∀ i j, ip (e i) (fun x => v x * e j x) = V i j) (S c) :
    ∫ x, v x * ‖comb S c e x‖ ^ 2 = QF S V c := by
  rw [vsq_eq (tame_comb he) hv, comb_ip_re (Bdd.mul_tame hv (tame_comb he)) he, QF_row]; /-> ⊢ ∑ i ∈ S, ⟪c i, ip (e i) fun x => ↑(v x) * comb S c e x⟫ = ∑ x ∈ S, ⟪c x, ∑ y ∈ S, V x y • c y⟫ -/ simp only [ip_pot he hv hV]
end
def rg (a : ℕ) (s : ℝ) (z : ℂ) : ℝ := (‖z‖ ^ 2) ^ a * rexp (-s * ‖z‖ ^ 2)
theorem rg_eq (a s z) : (rg a s z : ℂ) = mg a a s z := by rw [mg, ← mul_pow, Complex.mul_conj', rg]; push_cast; rfl
theorem bdd_rg (a) {s} (hs : 0 < s) : BddR (rg a s) := by simpa only [BddR, rg_eq] using bdd_mg hs
theorem rg_mul (a b s t z) : rg a s z * rg b t z = rg (a + b) (s + t) z := by simp only [rg, neg_add, add_mul, exp_add]; ring
theorem far_comb {σ : ℝ} (hσ : 0 < σ) (M : ℕ) (s : Finset (ℕ × ℕ)) (c) (h : ∀ i ∈ s, i.1 = 0 ∧ M ≤ i.2) :
    ∫ z, rg 0 σ z * ‖comb s c W z‖ ^ 2 ≤ ∑ i ∈ s, 1 / (1 + σ) ^ M * ‖c i‖ ^ 2 := by
  rw [int_pot (V := fun i j => t1 i j 0 0 σ) tame_W (bdd_rg 0 hσ) fun i j => by simp only [rg_eq, ip_W_mg hσ]]
  --> ⊢ QF s (fun i j => t1 i j 0 0 σ) c ≤ ∑ i ∈ s, 1 / (1 + σ) ^ M * ‖c i‖ ^ 2
  refine sum_le_sum fun i hi => ?_
  --> i : ℕ × ℕ;  hi : i ∈ s
  --> ⊢ ∑ y ∈ s, (fun i j => t1 i j 0 0 σ) i y * ⟪c i, c y⟫ ≤ 1 / (1 + σ) ^ M * ‖c i‖ ^ 2
  rw [sum_eq_single_of_mem i hi fun j hj ne => by
    --> j : ℕ × ℕ;  hj : j ∈ s;  ne : j ≠ i  ⊢ (fun i j => t1 i j 0 0 σ) i j * ⟪c i, c j⟫ = 0
    have := h i hi; have := h j hj
    --> this✝ : i.1 = 0 ∧ M ≤ i.2;  this : j.1 = 0 ∧ M ≤ j.2
    dsimp only; rw [t1_zero (by simp [Prod.ext_iff] at ne; omega), zero_mul], real_inner_self_eq_norm_sq]
  --> ⊢ (fun i j => t1 i j 0 0 σ) i i * ‖c i‖ ^ 2 ≤ 1 / (1 + σ) ^ M * ‖c i‖ ^ 2
  obtain ⟨n, k⟩ := i; obtain ⟨rfl, hk⟩ := h _ hi
  --> k : ℕ;  hi : (0, k) ∈ s;  hk : M ≤ (0, k).2
  --> ⊢ (fun i j => t1 i j 0 0 σ) (0, k) (0, k) * ‖c (0, k)‖ ^ 2 ≤ 1 / (1 + σ) ^ M * ‖c (0, k)‖ ^ 2
  have : t1 (0, k) (0, k) 0 0 σ = 1 / (1 + σ) ^ (k + 1) := by
    simp [t1, lsum, co, mom, nrm]; rw [← mul_inv, mul_self_sqrt (by positivity)]; /-> ⊢ (↑k !)⁻¹ * (↑k ! / (1 + σ) ^ (k + 1)) = ((1 + σ) ^ (k + 1))⁻¹ -/ field_simp
  dsimp only at hk ⊢; rw [this]; gcongr; linarith; /-> hk : M ≤ k  ⊢ M ≤ k + 1 -/ omega

theorem QF_union {α V : Type*} [DecidableEq α] [SeminormedAddCommGroup V] [InnerProductSpace ℝ V] {s t : Finset α} (d : Disjoint s t)
    {M : α → α → ℝ} (hM : ∀ x y, M x y = M y x) (v : α → V) :
    QF (s ∪ t) M v = QF s M v + 2 * ∑ x ∈ t, ⟪v x, ∑ y ∈ s, M x y • v y⟫ + QF t M v := by
  simp only [QF, sum_union d, sum_add_distrib, inner_sum, real_inner_smul_right]
  --> ⊢ ∑ x ∈ s, ∑ y ∈ s, M x y * ⟪v x, v y⟫ + ∑ x ∈ s, ∑ y ∈ t, M x y * ⟪v x, v y⟫ + (∑ x ∈ t, ∑ y ∈ s, M x y * ⟪v x, v y⟫ + ∑ x ∈ t, ∑ y ∈ t, M x y * ⟪v x, v y⟫) = ∑ x ∈ s, ∑ y ∈ s, M x y * ⟪v x, v y⟫ + 2 * ∑ x ∈ t, ∑ x_1 ∈ s, M x x_1 * ⟪v x, v x_1⟫ + ∑ x ∈ t, ∑ y ∈ t, M x y * ⟪v x, v y⟫
  rw [sum_comm (s := s) (t := t), sum_congr (s₁ := t) rfl fun x _ => sum_congr (s₁ := s) rfl fun y _ => (by rw [hM, real_inner_comm] : M y x * ⟪v y, v x⟫ = M x y * ⟪v x, v y⟫)]; /-> ⊢ … + … + (∑ x ∈ t, ∑ y ∈ s, M x y * ⟪v x, v y⟫ + …) = … -/ ring

def ang (i : Ix) : ℤ := i.1.2 - i.1.1
/-- The one-particle estimate, with the states `E` treated exactly. -/
theorem one_body {v : X → ℝ} {V V2 : Ix → Ix → ℝ} (hv : BddR v) (hV : ∀ i j, ip (bb i) (fun x => v x * bb j x) = V i j)
    (hV2 : ∀ i j, ip (bb i) (fun x => (v x * v x : ℝ) * bb j x) = V2 i j) (sel : ∀ i j, ang i ≠ ang j → V i j = 0)
    (M : ℕ) (E : Finset Ix) (hE : ∀ i ∈ E, 0 ≤ ang i ∧ ang i < M) {Γ ν : ℝ} (hΓ : 0 < Γ) (hν : 0 < ν) (w : ℕ → ℝ)
    (low : ∀ S c, -∑ i ∈ S, w i.1.1 * ‖c i‖ ^ 2 ≤ ∫ x, v x * ‖comb S c bb x‖ ^ 2)
    (far : ∀ S c, (∀ i ∈ S, i.1.1 = 0 ∧ M ≤ i.1.2) → ∫ x, v x * v x * ‖comb S c bb x‖ ^ 2 ≤ ν ^ 2 * ∑ i ∈ S, ‖c i‖ ^ 2)
    (t d : Ix → ℝ) (h2 : ∀ i : Ix, i.1.1 = 0 → M ≤ i.1.2 → ν + ν ^ 2 / 50 ≤ t i - d i)
    (h3 : ∀ i : Ix, i.1.1 ≠ 0 → w i.1.1 + 50 ≤ t i - d i)
    (h4 : ∀ i ∉ E, 0 ≤ ang i → ang i < M → w i.1.1 + 50 + Γ ≤ t i - d i)
    (hu : Tame u) (hi : ∀ x, ind x.2 = 0 → u x = 0) {T D : ℝ} (hT : ∀ S, ∑ i ∈ S, t i * ‖ip (bb i) u‖ ^ 2 ≤ T)
    (hD : HasSum (fun i => d i * ‖ip (bb i) u‖ ^ 2) D) :
    ∑ i ∈ E, (t i - d i) * ‖ip (bb i) u‖ ^ 2 + QF E (fun i j => V i j - (V2 i j - ∑ k ∈ E, V k i * V k j) / Γ) (fun i => ip (bb i) u) ≤
      T - D + ∫ x, v x * ‖u x‖ ^ 2 := by
  set c := fun i => ip (bb i) u with hc
  --> ⊢ … + QF E … c ≤ T - D + ∫ (x : X), v x * ‖u x‖ ^ 2
  have lim : Filter.Tendsto (fun S => ∫ x, v x * ‖comb S c bb x‖ ^ 2) Filter.atTop (nhds (∫ x, v x * ‖u x‖ ^ 2)) := by
    obtain ⟨C, hC⟩ := hv.2
    --> C : ℝ;  hC : ∀ (x : X), ‖↑(v x)‖ ≤ C
    simp only [Complex.norm_real, norm_eq_abs] at hC
    --> hC : ∀ (x : X), |v x| ≤ C
    have C0 : 0 ≤ C := (abs_nonneg _).trans (hC 0)
    refine Metric.tendsto_nhds.2 fun ε hε => ?_
    --> ε : ℝ;  hε : ε > 0
    --> ⊢ ∀ᶠ (x : Finset Ix) in Filter.atTop, dist (∫ (x_1 : X), v x_1 * ‖comb x c bb x_1‖ ^ 2) (∫ (x : X), v x * ‖u x‖ ^ 2) < ε
    obtain ⟨η, η0, hη⟩ := exists_pos_mul_lt hε (C * nsq u)
    --> η : ℝ;  η0 : 0 < η;  hη : C * nsq u * η < ε
    have r := ((Filter.Tendsto.const_sub (nsq u) (parseval_bb hu hi)).const_mul (C * (1 + η⁻¹))).const_add (C * η * nsq u)
    --> r : Filter.Tendsto (fun x => C * η * nsq u + C * (1 + η⁻¹) * (nsq u - ∑ b ∈ x, (fun i => ‖ip (bb i) u‖ ^ 2) b)) (SummationFilter.unconditional Ix).filter (nhds (C * η * nsq u + C * (1 + η⁻¹) * (nsq u - nsq u)))
    filter_upwards [r.eventually_lt_const (u := ε) (by linarith)] with S hS
    --> S : Finset Ix;  hS : C * η * nsq u + C * (1 + η⁻¹) * (nsq u - ∑ b ∈ S, ‖ip (bb b) u‖ ^ 2) < ε
    --> ⊢ dist (∫ (x : X), v x * ‖comb S c bb x‖ ^ 2) (∫ (x : X), v x * ‖u x‖ ^ 2) < ε
    have tc := tame_comb (s := S) (c := c) tame_bb
    --> tc : Tame (comb S c bb)
    have td := (tc.const_mul (-1 : ℝ)).add hu
    --> td : Tame fun x => ↑(-1) * comb S c bb x + u x
    refine lt_of_le_of_lt ?_ hS
    --> ⊢ … ≤ C * η * nsq u + C * (1 + η⁻¹) * (nsq u - ∑ b ∈ S, ‖ip (bb b) u‖ ^ 2)
    rw [← rem, (orth_bb S).rem_eq tame_bb hu, dist_eq_norm, ← integral_sub (tc.vsq hv) (hu.vsq hv), nsq, nsq, ← integral_const_mul, ← integral_const_mul,
      ← integral_add (hu.sqi.const_mul _) (td.sqi.const_mul _)]
    --> ⊢ ‖∫ (a : X), v a * ‖comb S c bb a‖ ^ 2 - v a * ‖u a‖ ^ 2‖ ≤ ∫ (a : X), C * η * ‖u a‖ ^ 2 + C * (1 + η⁻¹) * ‖↑(-1) * comb S c bb a + u a‖ ^ 2
    refine norm_integral_le_of_norm_le ((hu.sqi.const_mul _).add (td.sqi.const_mul _)) (.of_forall fun x => ?_)
    --> x : X
    --> ⊢ ‖v x * ‖comb S c bb x‖ ^ 2 - v x * ‖u x‖ ^ 2‖ ≤ C * η * ‖u x‖ ^ 2 + C * (1 + η⁻¹) * ‖↑(-1) * comb S c bb x + u x‖ ^ 2
    obtain ⟨y, hy⟩ : ∃ y, comb S c bb x = u x + y := ⟨_, (add_sub_cancel _ _).symm⟩
    have a := amgm (u x) y η0; have b := amgm (-u x) y η0
    --> a : -(η * ‖u x‖ ^ 2) - ‖y‖ ^ 2 / η ≤ 2 * ⟪u x, y⟫
    --> b : -(η * ‖-u x‖ ^ 2) - ‖y‖ ^ 2 / η ≤ 2 * ⟪-u x, y⟫
    rw [norm_neg, inner_neg_left] at b
    --> b : -(η * ‖u x‖ ^ 2) - ‖y‖ ^ 2 / η ≤ 2 * -⟪u x, y⟫
    have : |‖u x + y‖ ^ 2 - ‖u x‖ ^ 2| ≤ η * ‖u x‖ ^ 2 + ‖y‖ ^ 2 + ‖y‖ ^ 2 / η := by
      rw [norm_add_sq_real, abs_le]; /-> ⊢ -(η * ‖u x‖ ^ 2 + ‖y‖ ^ 2 + ‖y‖ ^ 2 / η) ≤ ‖u x‖ ^ 2 + 2 * ⟪u x, y⟫ + ‖y‖ ^ 2 - ‖u x‖ ^ 2 ∧ ‖u x‖ ^ 2 + 2 * ⟪u x, y⟫ + ‖y‖ ^ 2 - ‖u x‖ ^ 2 ≤ … -/ constructor <;> linarith [sq_nonneg ‖y‖]
    rw [← mul_sub, norm_mul, norm_eq_abs, norm_eq_abs, hy]; grw [hC, this]; apply le_of_eq; simp; /-> ⊢ C * (η * ‖u x‖ ^ 2 + ‖y‖ ^ 2 + ‖y‖ ^ 2 / η) = C * η * ‖u x‖ ^ 2 + C * (1 + η⁻¹) * ‖y‖ ^ 2 -/ ring
  refine ge_of_tendsto ((Filter.Tendsto.const_sub T hD).add lim) ((Filter.eventually_ge_atTop E).mono fun S hS => ?_)
  --> S : Finset Ix;  hS : E ⊆ S
  --> ⊢ … ≤ T - ∑ b ∈ S, (fun i => d i * ‖ip (bb i) u‖ ^ 2) b + ∫ (x : X), v x * ‖comb S c bb x‖ ^ 2
  have sy (i j) : V i j = V j i := by
    apply Complex.ofReal_injective; rw [← Complex.conj_ofReal, ← hV, ← hV, ip_cj]; unfold ip; congr 1; ext; simp; /-> x✝ : X  ⊢ ↑(v x✝) * (starRingEnd ℂ) (bb j x✝) * bb i x✝ = (starRingEnd ℂ) (bb j x✝) * (↑(v x✝) * bb i x✝) -/ ring
  have bes (A B : Finset Ix) : ∑ k ∈ B, ‖∑ j ∈ A, V k j • c j‖ ^ 2 ≤ ∫ x, v x * v x * ‖comb A c bb x‖ ^ 2 := by
    have := (orth_bb B).bessel tame_bb (Bdd.mul_tame hv (tame_comb (s := A) (c := c) tame_bb))
    --> this : ∑ i ∈ B, ‖ip (bb i) fun x => ↑(v x) * comb A c bb x‖ ^ 2 ≤ nsq fun x => ↑(v x) * comb A c bb x
    simpa only [ip_pot tame_bb hv hV, nsq, norm_mul, mul_pow, Complex.norm_real, norm_eq_abs, sq_abs, ← sq] using this
  have am (B : Finset Ix) (y : Ix → ℂ) {t : ℝ} (ht : 0 < t) : -(t * ∑ i ∈ B, ‖c i‖ ^ 2) - (∑ i ∈ B, ‖y i‖ ^ 2) / t ≤ 2 * ∑ i ∈ B, ⟪c i, y i⟫ := by
    simpa only [sum_sub_distrib, sum_neg_distrib, mul_sum, sum_div] using sum_le_sum fun i (_ : i ∈ B) => amgm (c i) (y i) ht
  obtain ⟨F, R, d1, d2, rfl, hF, hR⟩ : ∃ F R : Finset Ix, Disjoint E (F ∪ R) ∧ Disjoint F R ∧ E ∪ (F ∪ R) = S ∧
      (∀ i ∈ F, i.1.1 = 0 ∧ M ≤ i.1.2) ∧ ∀ i ∈ R, ¬(i.1.1 = 0 ∧ M ≤ i.1.2) :=
    ⟨{i ∈ S \ E | i.1.1 = 0 ∧ M ≤ i.1.2}, {i ∈ S \ E | ¬(i.1.1 = 0 ∧ M ≤ i.1.2)}, by rw [filter_union_filter_not_eq]; /-> ⊢ Disjoint E (S \ E) -/ exact disjoint_sdiff,
      disjoint_filter_filter_not _ _ _, by rw [filter_union_filter_not_eq, union_sdiff_of_subset hS], fun _ h => (mem_filter.1 h).2, fun _ h => (mem_filter.1 h).2⟩
  --> ⊢ … ≤ T - ∑ b ∈ E ∪ (F ∪ R), … + ∫ (x : X), v x * ‖comb (E ∪ (F ∪ R)) c bb x‖ ^ 2
  let L := {i ∈ R | 0 ≤ ang i ∧ ang i < M}
  have sub : L ⊆ F ∪ R := (filter_subset _ _).trans subset_union_right
  have z : ∑ x ∈ L, ⟪c x, ∑ y ∈ E, V x y • c y⟫ = ∑ x ∈ F ∪ R, ⟪c x, ∑ y ∈ E, V x y • c y⟫ := sum_subset sub fun x hx nx => by
    --> x : Ix;  hx : x ∈ F ∪ R;  nx : x ∉ L  ⊢ ⟪c x, ∑ y ∈ E, V x y • c y⟫ = 0
    rw [sum_eq_zero fun y hy => ?_, inner_zero_right]
    --> y : Ix;  hy : y ∈ E  ⊢ V x y • c y = 0
    rw [sel, zero_smul]; intro e; have := hE y hy; rw [← e] at this
    --> e : ang x = ang y;  this : 0 ≤ ang x ∧ ang x < ↑M  ⊢ False
    rcases mem_union.1 hx with h | h
    --> h : x ∈ F
    · have := hF x h; unfold ang at *; /-> sel : ∀ (i j : Ix), ↑i.1.2 - ↑i.1.1 ≠ ↑j.1.2 - ↑j.1.1 → V i j = 0;  hE : ∀ i ∈ E, 0 ≤ ↑i.1.2 - ↑i.1.1 ∧ ↑i.1.2 - ↑i.1.1 < ↑M;  h4 : ∀ i ∉ E, 0 ≤ ↑i.1.2 - ↑i.1.1 → ↑i.1.2 - ↑i.1.1 < ↑M → w i.1.1 + 50 + Γ ≤ t i - d i;  e : ↑x.1.2 - ↑x.1.1 = ↑y.1.2 - ↑y.1.1;  this✝ : 0 ≤ ↑x.1.2 - ↑x.1.1 ∧ ↑x.1.2 - ↑x.1.1 < ↑M;  this : x.1.1 = 0 ∧ M ≤ x.1.2 -/ omega
    --> h : x ∈ R
    · exact nx (mem_filter.2 ⟨h, this⟩)
  have a1 := am L (fun x => ∑ y ∈ E, V x y • c y) hΓ
  --> a1 : -(Γ * ∑ i ∈ L, ‖c i‖ ^ 2) - (∑ i ∈ L, ‖∑ y ∈ E, V i y • c y‖ ^ 2) / Γ ≤ 2 * ∑ i ∈ L, ⟪c i, ∑ y ∈ E, V i y • c y⟫
  have b1 := div_le_div_of_nonneg_right (bes E (E ∪ L)) hΓ.le
  --> b1 : (∑ k ∈ E ∪ L, ‖∑ j ∈ E, V k j • c j‖ ^ 2) / Γ ≤ (∫ (x : X), v x * v x * ‖comb E c bb x‖ ^ 2) / Γ
  rw [sum_union (d1.mono_right sub), int_pot tame_bb (hv.mulR hv) hV2, add_div] at b1
  --> b1 : (∑ x ∈ E, ‖∑ j ∈ E, V x j • c j‖ ^ 2) / Γ + (∑ x ∈ L, ‖∑ j ∈ E, V x j • c j‖ ^ 2) / Γ ≤ QF E V2 c / Γ
  have a2 := am R (fun x => ∑ y ∈ F, V x y • c y) (t := 50) (by norm_num)
  --> a2 : -(50 * ∑ i ∈ R, ‖c i‖ ^ 2) - (∑ i ∈ R, ‖∑ y ∈ F, V i y • c y‖ ^ 2) / 50 ≤ 2 * ∑ i ∈ R, ⟪c i, ∑ y ∈ F, V i y • c y⟫
  have b2 := (bes F R).trans (far F c hF)
  --> b2 : ∑ k ∈ R, ‖∑ j ∈ F, V k j • c j‖ ^ 2 ≤ ν ^ 2 * ∑ i ∈ F, ‖c i‖ ^ 2
  have a3 := am F (fun x => ∑ y ∈ F, V x y • c y) hν
  --> a3 : -(ν * ∑ i ∈ F, ‖c i‖ ^ 2) - (∑ i ∈ F, ‖∑ y ∈ F, V i y • c y‖ ^ 2) / ν ≤ 2 * ∑ i ∈ F, ⟪c i, ∑ y ∈ F, V i y • c y⟫
  have b3 := div_le_div_of_nonneg_right ((bes F F).trans (far F c hF)) hν.le
  --> b3 : (∑ k ∈ F, ‖∑ j ∈ F, V k j • c j‖ ^ 2) / ν ≤ (ν ^ 2 * ∑ i ∈ F, ‖c i‖ ^ 2) / ν
  rw [sq ν, mul_assoc, mul_div_cancel_left₀ _ hν.ne'] at b3; rw [← QF_row] at a3
  --> a3 : -(ν * ∑ i ∈ F, ‖c i‖ ^ 2) - (∑ i ∈ F, ‖∑ y ∈ F, V i y • c y‖ ^ 2) / ν ≤ 2 * QF F V c
  --> b3 : (∑ k ∈ F, ‖∑ j ∈ F, V k j • c j‖ ^ 2) / ν ≤ ν * ∑ i ∈ F, ‖c i‖ ^ 2
  have a4 := low R c
  --> a4 : -∑ i ∈ R, w i.1.1 * ‖c i‖ ^ 2 ≤ ∫ (x : X), v x * ‖comb R c bb x‖ ^ 2
  have k2 : (ν + ν ^ 2 / 50) * ∑ i ∈ F, ‖c i‖ ^ 2 ≤ ∑ i ∈ F, (t i - d i) * ‖c i‖ ^ 2 := by
    rw [mul_sum]; gcongr with i hi; /-> i : Ix;  hi : i ∈ F  ⊢ ν + ν ^ 2 / 50 ≤ t i - d i -/ exact h2 i (hF i hi).1 (hF i hi).2
  have k3 : ∑ i ∈ R, w i.1.1 * ‖c i‖ ^ 2 + 50 * ∑ i ∈ R, ‖c i‖ ^ 2 + Γ * ∑ i ∈ L, ‖c i‖ ^ 2 ≤ ∑ i ∈ R, (t i - d i) * ‖c i‖ ^ 2 := by
    simp only [L, sum_filter, mul_sum, ← sum_add_distrib]; refine sum_le_sum fun i hi => ?_
    --> i : Ix;  hi : i ∈ R
    --> ⊢ (w i.1.1 * ‖c i‖ ^ 2 + 50 * ‖c i‖ ^ 2 + Γ * if 0 ≤ ang i ∧ ang i < ↑M then ‖c i‖ ^ 2 else 0) ≤ (t i - d i) * ‖c i‖ ^ 2
    split_ifs with h
    --> h : 0 ≤ ang i ∧ ang i < ↑M
    --> ⊢ w i.1.1 * ‖c i‖ ^ 2 + 50 * ‖c i‖ ^ 2 + Γ * ‖c i‖ ^ 2 ≤ (t i - d i) * ‖c i‖ ^ 2
    · linear_combination ‖c i‖ ^ 2 * h4 i (disjoint_right.1 d1 (mem_union_right _ hi)) h.1 h.2
    --> h : ¬(0 ≤ ang i ∧ ang i < ↑M)
    --> ⊢ w i.1.1 * ‖c i‖ ^ 2 + 50 * ‖c i‖ ^ 2 + Γ * 0 ≤ (t i - d i) * ‖c i‖ ^ 2
    · linear_combination ‖c i‖ ^ 2 * h3 i (by have := hR i hi; unfold ang at h; /-> h : ¬(0 ≤ ↑i.1.2 - ↑i.1.1 ∧ ↑i.1.2 - ↑i.1.1 < ↑M);  this : ¬(i.1.1 = 0 ∧ M ≤ i.1.2)  ⊢ i.1.1 ≠ 0 -/ omega)
  have q : QF E (fun i j => V i j - (V2 i j - ∑ k ∈ E, V k i * V k j) / Γ) c = QF E V c - QF E V2 c / Γ + (∑ k ∈ E, ‖∑ j ∈ E, V k j • c j‖ ^ 2) / Γ := by
    simp only [div_eq_inv_mul, QF_sub, QF_mul, QF_sum, QF_outer, real_inner_self_eq_norm_sq]; /-> ⊢ QF E V c - Γ⁻¹ * (QF E V2 c - ∑ x ∈ E, ‖∑ x_1 ∈ E, V x x_1 • c x_1‖ ^ 2) = QF E V c - Γ⁻¹ * QF E V2 c + Γ⁻¹ * ∑ k ∈ E, ‖∑ j ∈ E, V k j • c j‖ ^ 2 -/ ring
  have k1 := hT (E ∪ (F ∪ R))
  --> k1 : ∑ i ∈ E ∪ (F ∪ R), t i * ‖ip (bb i) u‖ ^ 2 ≤ T
  simp only [show ∀ i, ip (bb i) u = c i from fun _ => rfl, int_pot tame_bb hv hV, QF_union d1 sy, QF_union d2 sy, ← z, q] at k1 a4 ⊢
  --> k1 : ∑ x ∈ E ∪ (F ∪ R), t x * ‖c x‖ ^ 2 ≤ T;  a4 : -∑ i ∈ R, w i.1.1 * ‖c i‖ ^ 2 ≤ QF R V c
  --> ⊢ ∑ x ∈ E, (t x - d x) * ‖c x‖ ^ 2 + (QF E V c - QF E V2 c / Γ + (∑ k ∈ E, ‖∑ j ∈ E, V k j • c j‖ ^ 2) / Γ) ≤ T - ∑ x ∈ E ∪ (F ∪ R), d x * ‖c x‖ ^ 2 + (QF E V c + 2 * ∑ x ∈ L, ⟪c x, ∑ y ∈ E, V x y • c y⟫ + (QF F V c + 2 * ∑ x ∈ R, ⟪c x, ∑ y ∈ F, V x y • c y⟫ + QF R V c))
  simp only [sum_union d1, sum_union d2, sub_mul, sum_sub_distrib] at k1 k2 k3 ⊢
  --> k1 : ∑ x ∈ E, t x * ‖c x‖ ^ 2 + (∑ x ∈ F, t x * ‖c x‖ ^ 2 + ∑ x ∈ R, t x * ‖c x‖ ^ 2) ≤ T
  --> k2 : (ν + ν ^ 2 / 50) * ∑ i ∈ F, ‖c i‖ ^ 2 ≤ ∑ x ∈ F, t x * ‖c x‖ ^ 2 - ∑ x ∈ F, d x * ‖c x‖ ^ 2
  --> k3 : … ≤ ∑ x ∈ R, t x * ‖c x‖ ^ 2 - ∑ x ∈ R, d x * ‖c x‖ ^ 2
  --> ⊢ ∑ x ∈ E, t x * ‖c x‖ ^ 2 - ∑ x ∈ E, d x * ‖c x‖ ^ 2 + … ≤ T - (∑ x ∈ E, d x * ‖c x‖ ^ 2 + (∑ x ∈ F, d x * ‖c x‖ ^ 2 + ∑ x ∈ R, d x * ‖c x‖ ^ 2)) + …
  linarith

-- Left out here: 14 repetitive declarations (parity, parity_mul, parity_sq, …, cons_tail).
end NS
namespace NS
open Function Equiv ComplexConjugate
variable {X Y : Type} [MeasureSpace X] [MeasureSpace Y] {n : ℕ}
section
variable {Z : Type} {f g : Z → ℂ} {u : (Fin n → Z) → ℂ} {w : (Fin (n + 1) → Z) → ℂ}

theorem Anti.raise_cons (hw : Anti w) (y : Z) (z : Fin (n + 1) → Z) :
    NS.raise f w (Fin.cons y z) = f y * w z - NS.raise f (fun z => w (Fin.cons y z)) z := by
  rw [NS.raise_cons, NS.raise]
  congr 2; ext p
  simp only [tensor, hw.cons_tail, comp_apply, swap_apply_left]
  grind [parity_sq (Equiv.swap 0 p)]

theorem raise_raise (hu : Anti u) (z) : raise f (raise g u) z = -raise g (raise f u) z := …  -- left out, as it's much like another proof

end

def lower (f : X → ℂ) (w : (Fin (n + 1) → X) → ℂ) (z : Fin n → X) : ℂ := ∫ y, f y * w (Fin.cons y z)

def hops (f g : X → ℂ) (u : (Fin n → X) → ℂ) (z : Fin n → X) : ℂ :=
  ∑ j, f (z j) * ∫ y, g y * u (update z j y)

variable {f g v : X → ℂ} {u u' : (Fin n → X) → ℂ} {w : (Fin (n + 1) → X) → ℂ}

theorem Anti.lower (hw : Anti w) (f : X → ℂ) : Anti (lower f w) := fun σ z => by
  simp only [NS.lower, hw.cons _ σ z, mul_left_comm (f _), integral_const_mul]

theorem raise_lower (hw : Anti w) : raise f (lower g w) = hops f g w := …  -- left out, as it's much like another proof

theorem lower_raise (hf : Tame f) (hg : Tame g) (hu : Tame u) (z) :
    lower g (raise f u) z = (∫ y, g y * f y) * u z - hops f g u z := …  -- left out, as it's much like another proof

theorem Bdd.total (hv : Bdd v) : Bdd fun z : Fin n → X => ∑ j, v (z j) :=
  .sum fun j _ => hv.comp (measurable_pi_apply j)

-- Left out here: 16 repetitive declarations (carrier, Vec, instAddCommGroupVec, …, finite).
variable (Φ Ψ : Vec X)


def pairing (n : ℕ) : ℝ := (ip (Φ.part n) (Ψ.part n)).re / n.factorial

theorem summable_pairing : Summable (pairing Φ Ψ) := by
  obtain ⟨m, hm⟩ := Φ.finite
  --> m : ℕ;  hm : ∀ n ≥ m, Φ.part n = 0
  exact summable_of_ne_finset_zero (s := .range m) fun n hn => by simp [pairing, ip, hm n (by simpa using hn)]

@[instance_reducible]
def core : PreInnerProductSpace.Core ℝ (Vec X) where
  inner Φ Ψ := ∑' n, pairing Φ Ψ n
  conj_inner_symm Φ Ψ := by simp only [pairing, ip_re_comm (Φ.part _), conj_trivial]
  re_inner_nonneg Φ := tsum_nonneg fun n =>
    div_nonneg ((nsq_nonneg _).trans (nsq_eq (Φ.tame n)).le) (Nat.cast_nonneg _)
  add_left Φ Φ' Ψ := by
    --> ⊢ ∑' (n : ℕ), pairing (Φ + Φ') Ψ n = ∑' (n : ℕ), pairing Φ Ψ n + ∑' (n : ℕ), pairing Φ' Ψ n
    rw [← (summable_pairing Φ Ψ).tsum_add (summable_pairing Φ' Ψ)]
    --> ⊢ ∑' (n : ℕ), pairing (Φ + Φ') Ψ n = ∑' (b : ℕ), (pairing Φ Ψ b + pairing Φ' Ψ b)
    refine tsum_congr fun n => ?_
    --> u u' : (Fin n✝ → X) → ℂ;  w : (Fin (n✝ + 1) → X) → ℂ
    --> ⊢ pairing (Φ + Φ') Ψ n = pairing Φ Ψ n + pairing Φ' Ψ n
    simp only [pairing, ip, part_add, map_add, add_mul]
    --> ⊢ (∫ (x : Fin n → X), (starRingEnd ℂ) (Φ.part n x) * Ψ.part n x + (starRingEnd ℂ) (Φ'.part n x) * Ψ.part n x).re / ↑n.factorial = (∫ (x : Fin n → X), (starRingEnd ℂ) (Φ.part n x) * Ψ.part n x).re / ↑n.factorial + (∫ (x : Fin n → X), (starRingEnd ℂ) (Φ'.part n x) * Ψ.part n x).re / ↑n.factorial
    rw [integral_add ((Φ.tame n).ipi (Ψ.tame n).1) ((Φ'.tame n).ipi (Ψ.tame n).1), Complex.add_re, add_div]
  smul_left Φ Ψ c := by simp [pairing, ip, mul_assoc, integral_const_mul, mul_div_assoc, tsum_mul_left]

instance : SeminormedAddCommGroup (Vec X) := InnerProductSpace.Core.toSeminormedAddCommGroup (c := core)
instance : InnerProductSpace ℝ (Vec X) := .ofCore core

theorem inner_eq : inner ℝ Φ Ψ = ∑' n, pairing Φ Ψ n := rfl

open Classical in
def total (v : X → ℂ) : Module.End ℝ (Vec X) :=
  if hv : Bdd v then
    { toFun Φ := .mk (fun n z => (∑ j, v (z j)) * Φ.part n z)
        (fun n => ⟨hv.total.mul_tame (Φ.tame n), fun σ z => by
          simp only [Φ.anti n σ, comp_apply, Equiv.sum_comp σ (fun j => v (z j)), mul_left_comm]⟩)
        (Φ.finite.imp fun m h n hn => by ext; simp [h n hn])
      map_add' Φ Ψ := by ext; simp [mul_add]
      map_smul' c Φ := by ext; simp [mul_left_comm] }
  else 0

theorem part_total (hv : Bdd v) (z) : (total v Φ).part n z = (∑ j, v (z j)) * Φ.part n z := by
  simp [total, hv]

theorem inner_total (hv : Bdd v) : inner ℝ (total v Φ) Ψ = inner ℝ Φ (total (fun x => conj (v x)) Ψ) := by
  simp only [inner_eq, pairing, ip, part_total _ hv, part_total _ hv.cj, map_mul, map_sum, mul_assoc, mul_left_comm]

variable [SigmaFinite (volume : Measure X)]

theorem preserving_perm (σ : Perm (Fin n)) : MeasurePreserving fun z : Fin n → X => z ∘ σ :=
  volume_preserving_arrowCongr' σ.symm (.refl X) (.id _)

theorem preserving_cons :
    MeasurePreserving fun p : X × (Fin n → X) => (Fin.cons p.1 p.2 : Fin (n + 1) → X) := …  -- left out, as it's much like another proof

theorem integral_cons {E : Type*} [NormedAddCommGroup E] [NormedSpace ℝ E] {w : (Fin (n + 1) → X) → E}
    (hw : Integrable w) : ∫ z, w z = ∫ z, ∫ y, w (Fin.cons y z) := by
  rw [← int_comp preserving_cons hw]
  --> ⊢ ∫ (y : X × (Fin n → X)), w (Fin.cons y.1 y.2) = ∫ (z : Fin n → X) (y : X), w (Fin.cons y z)
  exact integral_prod_symm _ (preserving_cons.integrable_comp_of_integrable hw)

theorem Tame.slice (hw : Tame w) (z) : Bdd fun y => w (Fin.cons y z) :=
  (hw.comp preserving_cons).1.comp (measurable_prodMk_right (y := z))

theorem Tame.tensor (hf : Tame f) (hu : Tame u) : Tame (tensor f u) :=
  (hf.prod hu).comp (volume_preserving_piFinSuccAbove (fun _ : Fin (n + 1) => X) 0)

theorem Tame.alt (hu : Tame u) : Tame (alt u) := .sum fun σ _ => (hu.comp (preserving_perm σ)).const_mul _

theorem Tame.raise (hf : Tame f) (hu : Tame u) : Tame (raise f u) :=
  .sum fun _ _ => ((hf.tensor hu).comp (preserving_perm _)).const_mul _

theorem Tame.lower (hf : Tame f) (hw : Tame w) : Tame (lower f w) := …  -- left out, as it's much like another proof

theorem integral_signed_sum {ι : Type} [Fintype ι] (σ : ι → Perm (Fin n)) (hu : Tame u) (hu' : Tame u')
    (ha : Anti u') :
    ∫ z, (∑ i, parity (σ i) * u (z ∘ σ i)) * u' z = Fintype.card ι * ∫ z, u z * u' z := …  -- left out, as it's much like another proof

theorem integral_raise (hf : Tame f) (hu : Tame u) (hw : Tame w) (ha : Anti w) :
    ∫ z, raise f u z * w z = (n + 1) * ∫ z, u z * lower f w z := by
  unfold raise
  --> ⊢ ∫ (z : Fin (n + 1) → X), (∑ p, parity (Equiv.swap 0 p) * tensor f u (z ∘ ⇑(Equiv.swap 0 p))) * w z = …
  rw [integral_signed_sum _ (hf.tensor hu) hw ha, integral_cons ((hf.tensor hu).mul hw.1).2]
  --> ⊢ ↑(Fintype.card (Fin (n + 1))) * ∫ (z : Fin n → X) (y : X), tensor f u (Fin.cons y z) * w (Fin.cons y z) = …
  simp [tensor, lower, ← integral_const_mul (u _), mul_assoc, mul_left_comm]

-- Left out here: 7 repetitive declarations (lower_lower, remove, add, …, part_add_remove).

theorem inner_add (hf : Tame f) : inner ℝ (add f Φ) Ψ = inner ℝ Φ (remove (fun x => conj (f x)) Ψ) := by
  rw [inner_eq, inner_eq, (summable_pairing _ _).tsum_eq_zero_add]
  --> ⊢ pairing ((add f) Φ) Ψ 0 + ∑' (b : ℕ), pairing ((add f) Φ) Ψ (b + 1) = ∑' (n : ℕ), pairing Φ … n
  have e (n z) : conj (raise f (Φ.part n) z) = raise (fun x => conj (f x)) (fun z => conj (Φ.part n z)) z := by
    simp [raise, tensor, parity]
  simp [pairing, ip, e, part_add_zero _ hf, part_add_succ _ hf, part_remove _ hf.cj, Nat.factorial_succ,
    integral_raise hf.cj (Φ.tame _).cj (Ψ.tame _) (Ψ.anti _), mul_div_mul_left, Nat.cast_add_one_ne_zero]

theorem remove_add (hf : Tame f) (hg : Tame g) {r : ℝ} (h : ∫ y, g y * f y = r) :
    remove g (add f Φ) = r • Φ - add f (remove g Φ) := by
  ext n z
  --> n : ℕ;  z : Fin n → X
  --> ⊢ ((remove g) ((add f) Φ)).part n z = (r • Φ - (add f) ((remove g) Φ)).part n z
  simp [h, part_add_remove _ hf hg, part_remove _ hg, part_add_succ _ hf, lower_raise hf hg (Φ.tame _)]

theorem remove_remove (f g : X → ℂ) : remove f (remove g Φ) = -remove g (remove f Φ) := …  -- left out, as it's much like another proof

theorem add_add (f g : X → ℂ) : add f (add g Φ) = -add g (add f Φ) := …  -- left out, as it's much like another proof

omit [SigmaFinite (volume : Measure X)] in
theorem part_sum {ι : Type*} (s : Finset ι) (Φ : ι → Vec X) (z) :
    (∑ i ∈ s, Φ i).part n z = ∑ i ∈ s, (Φ i).part n z := by
  induction s using Finset.cons_induction <;> simp [*]

theorem total_remove (hv : Bdd v) (hf : Tame f) :
    total v (remove f Φ) = remove f (total v Φ) - remove (fun y => v y * f y) Φ := …  -- left out, as it's much like another proof

end NS
end
end

-- Module Wire
section
set_option maxHeartbeats 200000
noncomputable section
namespace NS
open Finset ComplexConjugate Real
open scoped RealInnerProductSpace Nat

section
variable {A : Type} [MeasureSpace A] [SigmaFinite (volume : Measure A)] {n : ℕ}
def Lev (Φ : Vec A) (n : ℕ) : Prop := ∀ m ≠ n, Φ.part m = 0
theorem Lev.inner {Φ : Vec A} (h : Lev Φ n) (Ψ : Vec A) : HasI n ! (fun z => ⟪Φ.part n z, Ψ.part n z⟫) ⟪Φ, Ψ⟫ := by
  refine ⟨(Φ.tame n).inn (Ψ.tame n).1, ?_⟩
  --> ⊢ ∫ (x : Fin n → A), (fun z => ⟪Φ.part n z, Ψ.part n z⟫) x = ↑n ! * ⟪Φ, Ψ⟫
  rw [inner_eq, tsum_eq_single n fun m hm => by simp [pairing, h m hm, ip], pairing, ip_re (Φ.tame n) (Ψ.tame n).1]; /-> ⊢ … = ↑n ! * ((∫ (x : Fin n → A), ⟪Φ.part n x, Ψ.part n x⟫) / ↑n !) -/ field_simp
theorem Lev.remove {Φ : Vec A} (h : Lev Φ (n + 1)) {f} (hf : Tame f) : Lev (remove f Φ) n := fun m hm => by
  --> ⊢ ((NS.remove f) Φ).part m = 0
  ext z; /-> z : Fin m → A  ⊢ ((NS.remove f) Φ).part m z = 0 z -/ simp [part_remove _ hf, h (m + 1) (by omega), lower]
theorem exists_lev {ψ : (Fin n → A) → ℂ} (ht : Tame ψ) (ha : Anti ψ) : ∃ Φ : Vec A, Lev Φ n ∧ Φ.part n = ψ :=
  ⟨.mk (Pi.single (M := fun n => (Fin n → A) → ℂ) n ψ) (fun m => by
    --> ⊢ Tame (Pi.single n ψ m) ∧ Anti (Pi.single n ψ m)
    by_cases h : m = n
    --> h : m = n
    · subst h; /-> ψ : (Fin m → A) → ℂ  ⊢ Tame (Pi.single m ψ m) ∧ Anti (Pi.single m ψ m) -/ simp [ht, ha]
    --> h : ¬m = n
    · simp [h, Tame.zero, Anti]) ⟨n + 1, fun m h => Pi.single_eq_of_ne (by omega) _⟩, fun m h => by simp [h], by simp⟩
def sl (ψ : (Fin (n + 1) → A) → ℂ) (Y : Fin n → A) (x : A) : ℂ := ψ (Fin.cons x Y)
/-- The Pauli principle, for orbitals that depend on the other particles. -/
theorem pauli_gen {ι : Type} (S : Finset ι) (M r : ι → ι → ℝ) (hM : ∀ v : ι → Vec A, 0 ≤ QF S M v) {v : ι → A → ℂ}
    {ψ : ι → (Fin (n + 1) → A) → ℂ} (hv : ∀ a, Tame (v a)) (ht : ∀ a, Tame (ψ a)) (ha : ∀ a, Anti (ψ a))
    (hr : ∀ a ∈ S, ∀ b ∈ S, ip (v a) (v b) = r a b) : ∃ a b, a ≤ b ∧
      HasI n ! (fun Y => ∑ a ∈ S, ∑ b ∈ S, M a b * ⟪ip (v b) (sl (ψ a) Y), ip (v a) (sl (ψ b) Y)⟫) a ∧
      HasI (n + 1)! (fun Z => ∑ a ∈ S, ∑ b ∈ S, M a b * (r a b * ⟪ψ a Z, ψ b Z⟫)) b := by
  choose Φ hl hp using fun a => exists_lev (ht a) (ha a)
  --> Φ : ι → Vec A;  hl : ∀ (a : ι), Lev (Φ a) (n + 1);  hp : ∀ (a : ι), (Φ a).part (n + 1) = ψ a
  refine ⟨∑ a ∈ S, ∑ b ∈ S, M a b * ⟪remove (fun x => conj (v b x)) (Φ a), remove (fun x => conj (v a x)) (Φ b)⟫,
    ∑ a ∈ S, ∑ b ∈ S, M a b * (r a b * ⟪Φ a, Φ b⟫), ?_, .sum _ fun a => .sum _ fun b => .mul ?_ _, .sum _ fun a => .sum _ fun b => .mul (.mul ?_ _) _⟩
  --> ⊢ ∑ a ∈ S, ∑ b ∈ S, M a b * ⟪(remove fun x => (starRingEnd ℂ) (v b x)) (Φ a), (remove fun x => (starRingEnd ℂ) (v a x)) (Φ b)⟫ ≤ ∑ a ∈ S, ∑ b ∈ S, M a b * (r a b * ⟪Φ a, Φ b⟫)
  · refine sub_nonneg.1 ((hM fun a => add (v a) (Φ a)).trans_eq ?_)
    --> ⊢ (QF S M fun a => (add (v a)) (Φ a)) = … - ∑ a ∈ S, ∑ b ∈ S, M a b * ⟪(remove fun x => (starRingEnd ℂ) (v b x)) (Φ a), (remove fun x => (starRingEnd ℂ) (v a x)) (Φ b)⟫
    simp only [QF, ← sum_sub_distrib, ← mul_sub]
    --> ⊢ ∑ x ∈ S, ∑ x_1 ∈ S, M x x_1 * ⟪(add (v x)) (Φ x), (add (v x_1)) (Φ x_1)⟫ = ∑ x ∈ S, ∑ x_1 ∈ S, M x x_1 * (r x x_1 * ⟪Φ x, Φ x_1⟫ - ⟪(remove fun x => (starRingEnd ℂ) (v x_1 x)) (Φ x), (remove fun x_2 => (starRingEnd ℂ) (v x x_2)) (Φ x_1)⟫)
    refine sum_congr rfl fun a ha => sum_congr rfl fun b hb => ?_
    --> a : ι;  ha : a ∈ S;  b : ι;  hb : b ∈ S
    --> ⊢ M a b * ⟪(add (v a)) (Φ a), (add (v b)) (Φ b)⟫ = M a b * (r a b * ⟪Φ a, Φ b⟫ - ⟪(remove fun x => (starRingEnd ℂ) (v b x)) (Φ a), (remove fun x => (starRingEnd ℂ) (v a x)) (Φ b)⟫)
    rw [inner_add _ _ (hv a), remove_add _ (hv b) (hv a).cj (hr a ha b hb), inner_sub_right, real_inner_smul_right,
      real_inner_comm (add _ _), inner_add _ _ (hv b), real_inner_comm (remove _ (Φ a))]
  --> a b : ι
  --> ⊢ HasI (↑n !) (fun Y => …) ⟪(remove fun x => (starRingEnd ℂ) (v b x)) (Φ a), (remove fun x => (starRingEnd ℂ) (v a x)) (Φ b)⟫
  · have := ((hl a).remove (hv b).cj).inner (remove (fun x => conj (v a x)) (Φ b))
    --> this : HasI (↑n !) (fun z => ⟪((remove fun x => (starRingEnd ℂ) (v b x)) (Φ a)).part n z, ((remove fun x => (starRingEnd ℂ) (v a x)) (Φ b)).part n z⟫) ⟪(remove fun x => (starRingEnd ℂ) (v b x)) (Φ a), (remove fun x => (starRingEnd ℂ) (v a x)) (Φ b)⟫
    rwa [part_remove _ (hv b).cj, part_remove _ (hv a).cj, hp, hp] at this
  --> a b : ι  ⊢ HasI (↑(n + 1)!) (fun Z => ⟪ψ a Z, ψ b Z⟫) ⟪Φ a, Φ b⟫
  · simpa only [hp] using (hl a).inner (Φ b)
theorem Anti.norm {ψ : (Fin n → A) → ℂ} (ha : Anti ψ) (σ : Equiv.Perm (Fin n)) (z) : ‖ψ (z ∘ σ)‖ = ‖ψ z‖ := by
  rw [ha]; /-> ⊢ ‖parity σ * ψ z‖ = ‖ψ z‖ -/ rcases Int.units_eq_one_or (Equiv.Perm.sign σ) with h | h <;> simp [parity, h]
theorem symm_sum {F : (Fin (n + 1) → A) → ℝ} (hF : Integrable F) :
    HasI 1 (fun Z : Fin (n + 1) → A => ∑ j, F (Z ∘ Equiv.swap 0 j)) ((n + 1) * ∫ Y, ∫ x, F (Fin.cons x Y)) := by
  have := HasI.sum (c := 1) univ fun j : Fin (n + 1) => (⟨(preserving_perm (Equiv.swap 0 j)).integrable_comp_of_integrable hF,
    (int_comp (preserving_perm (Equiv.swap 0 j)) hF).trans (one_mul _).symm⟩ : HasI 1 (fun Z : Fin (n + 1) → A => F (Z ∘ Equiv.swap 0 j)) _)
  --> this : HasI 1 (fun x => ∑ i, F (x ∘ ⇑(Equiv.swap 0 i))) (∑ i, ∫ (x : Fin (n + 1) → A), F x)
  simpa [integral_cons hF] using this
end

def I (n : ℕ) : Finset ℤ := Icc (-n) n
theorem mem_I {n q} : q ∈ I n ↔ q.natAbs ≤ n := by simp [I]; omega
theorem sum_shift {E : Type*} [AddCommMonoid E] {P Q p} (hp : p ∈ I P) (f : ℤ → E) (h : ∀ k, k - p ∉ I Q → f k = 0) :
    ∑ k ∈ I (Q + P), f k = ∑ q ∈ I Q, f (p + q) := by
  refine (sum_of_injOn (p + ·) (fun a _ b _ => by simp) (fun q hq => by simp [mem_I] at *; omega) (fun k _ hk => h k fun c => hk ⟨_, c, by simp⟩) fun _ _ => rfl).symm

structure Cert where
  (nt P Q A MT : ℕ)
  s : ℕ → ℝ
  c : ℕ → ℤ → ℝ
  ρ : ℕ → ℤ → ℝ
  pr : ℤ → ℝ
  sk : ℤ → ℕ → ℝ
  (C gg : ℤ → ℤ → ℝ)
  N' : ℤ → ℤ → ℤ → ℝ
  th : ℕ → ℤ → ℤ → ℝ
  Res : ℤ → ℕ → ℕ → ℝ
  Φ : ℝ
  hs : ∀ t, 0 < s t
  c_even : ∀ t q, c t (-q) = c t q
  ρ_even : ∀ m q, ρ m (-q) = ρ m q
  c_zero : ∀ t, ∀ q ∉ I Q, c t q = 0
  N_symm : ∀ k p p', N' k p p' = N' k p' p
  PA : P ≤ A

def hr (s : ℝ) (m : ℕ) (x : ℂ) : ℝ := ∑ j ∈ range (m + 1), hc s m m j * rg (m - j) (s / (1 + s)) x
theorem hr_eq {s} (hs : 0 < s) (m x) : (hr s m x : ℂ) = hp s m m x := by simp [hr, hp_eq hs, rg_eq]
theorem tame_hr {s} (hs : 0 < s) (m) : Tame fun x => hr s m x := (tame_hp hs m m).congr (hr_eq hs m)
theorem tame_gk {s} (hs : 0 < s) (z) : Tame fun x => gk s x z :=
  ((tame_mg (a := 0) (b := 0) hs).comp (measurePreserving_sub_right volume z)).congr fun _ => by simp only [mg, gk, pow_zero, one_mul]
theorem bdd_gk' {s} (hs : 0 < s) (x) : Bdd fun z => gk s x z := by simpa only [gk_comm x] using (tame_gk hs x).1
def chg (q : ℤ) (y : X) : ℂ := ind y.2 * ph (-q) y.2
theorem bdd_chg (q) : Bdd (chg q) := (tame_ind.1.mul (bdd_ph _)).comp (Y := X) measurable_snd

namespace Cert
variable (D : Cert) {n : ℕ}
abbrev IK := I (D.Q + D.P)
def N (k p p' : ℤ) : ℝ := if k ∈ D.IK then D.C k p * D.C k p' + D.N' k p p' else 0
def r (q : ℤ) (x : ℂ) (y : X) : ℂ := ∑ t ∈ range D.nt, D.c t q * (chg q y * gk (D.s t) x y.1)
def mean (q : ℤ) (x : ℂ) : ℂ := ∑ t ∈ range D.nt, D.c t q * ∑ m ∈ range D.MT, (D.ρ m q : ℂ) * hr (D.s t) m x
def R (Z : Fin n → X) (x : ℂ) (q : ℤ) : ℂ := ∑ j, D.r q x (Z j) - D.mean q x
def F (u : X → ℂ) (k : ℤ) : ℕ → ℂ → ℂ
  | 0 => fc u k
  | 1 => sm 0 (fc u k)
  | t + 2 => sm (D.s t) (fc u k)
def sg (u : X → ℂ) (k : ℤ) : ℂ → ℂ := comb (range D.MT) (fun m => ∑ a ∈ I D.A, D.th m k a * ip (bb ((0, m), a)) u) fun m => W (0, m)
def fk (u : X → ℂ) (k p : ℤ) (x : ℂ) : ℂ := ∑ m ∈ range D.MT, ∑ a ∈ I D.A, ∑ t ∈ range D.nt,
  (D.th m k a * D.c t (k - p) : ℝ) * xop (D.s t) m (fc u (a - (k - p))) x
def prk (k : ℤ) : ℝ := if k ∈ I D.P then D.pr k else 0
def ga (k p : ℤ) : ℝ := if k ∈ I D.P then D.gg k p - D.gg p k else 0
def H (k p : ℤ) : ℕ → ℝ
  | 0 => D.pr p
  | 1 => D.ga k p - D.prk k * D.pr p / 2
  | t + 2 => ∑ p' ∈ I D.P, D.N (p' + p - k) p' p * D.c t (p' - k)
def E1 (k : ℤ) (t t' : ℕ) : ℝ := ∑ p ∈ I D.P, D.c t (p - k) * D.H k p (t' + 2)
def SliceOK : Prop := ∀ k ∈ D.IK, ∀ (z : ℤ → ℂ) (F : ℕ → ℂ),
  ‖∑ t ∈ range (D.nt + 2), D.sk k t • F t‖ ^ 2 + 2 * ⟪∑ p ∈ I D.P, D.C k p • z p, ∑ t ∈ range (D.nt + 2), D.sk k t • F t⟫ - 2 * D.Φ * D.prk k * ⟪F 0, F 1⟫ + D.Φ * D.prk k ^ 2 * ‖F 1‖ ^ 2 ≤
    QF (I D.P) (D.N' k) z + 2 * ∑ p ∈ I D.P, ∑ t ∈ range (D.nt + 2), D.H k p t * ⟪z p, F t⟫ +
    QF (range D.nt) (D.E1 k) (fun t => F (t + 2)) + QF (range (D.nt + 2)) (D.Res k) F
def Qx (u : X → ℂ) (x : ℂ) : ℝ := ∑ k ∈ D.IK, (QF (range (D.nt + 2)) (D.Res k) (fun t => D.F u k t x) -
  2 * ∑ t ∈ range (D.nt + 2), D.sk k t * ⟪D.F u k t x, D.sg u k x⟫ + 2 * ∑ p ∈ I D.P, D.C k p * ⟪D.F u p 1 x, D.fk u k p x⟫)
def w (u : X → ℂ) (x : ℂ) (q p : ℤ) : ℂ := ∑ t ∈ range D.nt, D.c t q • D.F u (p - q) (t + 2) x
def Lk (R : ℤ → ℂ) (u : X → ℂ) (x : ℂ) (k : ℤ) : ℝ :=
  ∑ p ∈ I D.P, ∑ p' ∈ I D.P, D.N k p p' * ⟪conj (R (k - p)) * D.F u p' 1 x + D.w u x (k - p) p', conj (R (k - p')) * D.F u p 1 x + D.w u x (k - p') p⟫ -
  2 * ∑ p ∈ I D.P, D.C k p * ⟪D.F u p 1 x, conj (R (k - p)) * D.sg u k x + D.fk u k p x⟫ + ‖D.sg u k x‖ ^ 2
def Rk (R : ℤ → ℂ) (x : ℂ) (k : ℤ) : ℝ :=
  ∑ p ∈ I D.P, (D.N k p p / π * ‖R (k - p)‖ ^ 2 - ∑ m ∈ range D.MT, 2 * D.C k p * D.th m k p * (‖W (0, m) x‖ ^ 2 * (R (k - p)).re)) +
  ∑ m ∈ range D.MT, (∑ a ∈ I D.A, D.th m k a ^ 2) * ‖W (0, m) x‖ ^ 2
def phi (R : ℤ → ℂ) (θ : ℝ) : ℝ := (∑ q ∈ I D.Q, R q * ph q θ).re

theorem R_cj (Z : Fin n → X) (x q) : conj (D.R Z x q) = D.R Z x (-q) := by
  simp [R, r, mean, chg, ph_cj, D.c_even, D.ρ_even]
theorem R_zero (Z : Fin n → X) (x q) (h : q ∉ I D.Q) : D.R Z x q = 0 := by simp [R, r, mean, D.c_zero _ q h]
theorem tame_mean (q) : Tame (D.mean q) := .sum fun t _ => (Tame.sum fun m _ => (tame_hr (D.hs t) m).const_mul _).const_mul _
theorem bdd_r (q) : Bdd fun p : ℂ × X => D.r q p.1 p.2 := .sum fun t _ => (Bdd.const _).mul
  (((bdd_chg q).comp measurable_snd).mul (Bdd.comp (bdd_gk (D.hs t)) (e := fun p : ℂ × X => (p.1, p.2.1)) (by fun_prop) :))
theorem bdd_R (q) : Bdd fun p : (Fin n → X) × ℂ => D.R p.1 p.2 q := by
  have := (Bdd.sum (s := univ) fun (j : Fin n) _ => (D.bdd_r q).comp (e := fun p : (Fin n → X) × ℂ => (p.2, p.1 j)) (by fun_prop)).add
    (((D.tame_mean q).const_mul (-1)).1.comp measurable_snd)
  --> this : Bdd fun x => ∑ i, D.r q (x.2, x.1 i).1 (x.2, x.1 i).2 + -1 * D.mean q x.2
  simpa only [R, neg_one_mul, sub_eq_add_neg] using this

theorem step_pauli {ψ : (Fin (n + 1) → X) → ℂ} (ht : Tame ψ) (ha : Anti ψ) (x : ℂ) {k} (hk : k ∈ D.IK)
    (hN : ∀ v : ℤ → Vec X, 0 ≤ QF (I D.P) (D.N' k) v) : ∃ a b, a ≤ b ∧
      HasI n ! (fun Y => D.Lk (D.R Y x) (sl ψ Y) x k) a ∧ HasI (n + 1)! (fun Z => D.Rk (D.R Z x) x k * ‖ψ Z‖ ^ 2) b := by
  let g (p : ℤ) := ten (coh 0 x) (ee p)
  let e (i : ℕ × ℤ) := bb ((0, i.1), i.2)
  have te (i) : Tame (e i) := tame_bb _
  let S := comb (range D.MT ×ˢ I D.A) (fun i => conj (W (0, i.1) x) * D.th i.1 k i.2) e
  have tg (p) : Tame (g p) := (tame_coh le_rfl x).prod (tame_ee p)
  have tS : Tame S := tame_comb te
  have gS (p) (hp : p ∈ I D.P) : ip (g p) S = (∑ m ∈ range D.MT, D.th m k p * ‖W (0, m) x‖ ^ 2 : ℝ) := by
    have : p ∈ I D.A := mem_I.2 ((mem_I.1 hp).trans D.PA)
    rw [ip_comb (tg p) te, sum_product]; push_cast
    --> ⊢ ∑ x_1 ∈ range D.MT, ∑ x_2 ∈ I D.A, (starRingEnd ℂ) (W (0, x_1) x) * ↑(D.th x_1 k x_2) * ip (g p) (e (x_1, x_2)) = ∑ x_1 ∈ range D.MT, ↑(D.th x_1 k p) * ↑‖W (0, x_1) x‖ ^ 2
    refine sum_congr rfl fun m _ => ?_
    --> m : ℕ;  x✝ : m ∈ range D.MT
    --> ⊢ ∑ x_1 ∈ I D.A, (starRingEnd ℂ) (W (0, m) x) * ↑(D.th m k x_1) * ip (g p) (e (m, x_1)) = ↑(D.th m k p) * ↑‖W (0, m) x‖ ^ 2
    simp [g, e, bb, ip_ten, ip_coh le_rfl, ip_ee, this, lam, ← Complex.mul_conj']; /-> ⊢ (starRingEnd ℂ) (W (0, m) x) * ↑(D.th m k p) * W (0, m) x = ↑(D.th m k p) * (W (0, m) x * (starRingEnd ℂ) (W (0, m) x)) -/ ring
  have SS : ip S S = (∑ m ∈ range D.MT, (∑ a ∈ I D.A, D.th m k a ^ 2) * ‖W (0, m) x‖ ^ 2 : ℝ) := by
    have o : Orth (range D.MT ×ˢ I D.A) e := fun i _ j _ =>
      (orth_bb {((0, i.1), i.2), ((0, j.1), j.2)} _ (by simp) _ (by simp)).trans (by simp [Prod.ext_iff])
    rw [comb_ip tS te, sum_congr rfl fun i hi => by rw [o.ip_comb te hi], sum_product]; push_cast; simp only [sum_mul]
    --> ⊢ ∑ x_1 ∈ range D.MT, ∑ x_2 ∈ I D.A, (starRingEnd ℂ) ((starRingEnd ℂ) (W (0, x_1) x) * ↑(D.th x_1 k x_2)) * ((starRingEnd ℂ) (W (0, x_1) x) * ↑(D.th x_1 k x_2)) = ∑ x_1 ∈ range D.MT, ∑ i ∈ I D.A, ↑(D.th x_1 k i) ^ 2 * ↑‖W (0, x_1) x‖ ^ 2
    exact sum_congr rfl fun m _ => sum_congr rfl fun a _ => by simp [← Complex.mul_conj']; /-> m : ℕ;  x✝¹ : m ∈ range D.MT;  a : ℤ;  x✝ : a ∈ I D.A  ⊢ W (0, m) x * ↑(D.th m k a) * ((starRingEnd ℂ) (W (0, m) x) * ↑(D.th m k a)) = ↑(D.th m k a) ^ 2 * (W (0, m) x * (starRingEnd ℂ) (W (0, m) x)) -/ ring
  obtain ⟨a, b, le, h1, h2⟩ := pauli_gen (A := X) (n := n) (insertNone (I D.P))
    (fun | none, none => 1 | none, some p | some p, none => -D.C k p | some p, some p' => D.N k p p')
    (fun | none, none => ∑ m ∈ range D.MT, (∑ a ∈ I D.A, D.th m k a ^ 2) * ‖W (0, m) x‖ ^ 2
         | none, some p | some p, none => ∑ m ∈ range D.MT, D.th m k p * ‖W (0, m) x‖ ^ 2 | some p, some p' => if p = p' then π⁻¹ else 0)
    (fun v => by
      --> v : Option ℤ → Vec X
      --> ⊢ 0 ≤ QF (insertNone (I D.P)) (fun x x_1 => match x, x_1 with | none, none => 1 | none, some p => -D.C k p | some p, none => -D.C k p | some p, some p' => D.N k p p') v
      have a := hN fun p => v (some p)
      --> a : 0 ≤ QF (I D.P) (D.N' k) fun p => v (some p)
      have b := (real_inner_self_nonneg).trans_eq (QF_outer (s := insertNone (I D.P)) (v := v) (Option.elim · (-1) (D.C k)) (Option.elim · (-1) (D.C k))).symm
      --> b : 0 ≤ QF (insertNone (I D.P)) (fun x y => x.elim (-1) (D.C k) * y.elim (-1) (D.C k)) v
      simp only [QF, sum_insertNone, N, if_pos hk, add_mul, sum_add_distrib, Option.elim, neg_one_mul, mul_neg_one, neg_neg] at a b ⊢
      --> a : 0 ≤ ∑ x ∈ I D.P, ∑ x_1 ∈ I D.P, D.N' k x x_1 * ⟪v (some x), v (some x_1)⟫
      --> b : 0 ≤ 1 * ⟪v none, v none⟫ + ∑ x ∈ I D.P, -D.C k x * ⟪v (some x), v none⟫ + (∑ x ∈ I D.P, -D.C k x * ⟪v none, v (some x)⟫ + ∑ x ∈ I D.P, ∑ x_1 ∈ I D.P, D.C k x * D.C k x_1 * ⟪v (some x), v (some x_1)⟫)
      --> ⊢ 0 ≤ 1 * ⟪v none, v none⟫ + ∑ x ∈ I D.P, -D.C k x * ⟪v (some x), v none⟫ + (∑ x ∈ I D.P, -D.C k x * ⟪v none, v (some x)⟫ + (∑ x ∈ I D.P, ∑ x_1 ∈ I D.P, D.C k x * D.C k x_1 * ⟪v (some x), v (some x_1)⟫ + ∑ x ∈ I D.P, ∑ x_1 ∈ I D.P, D.N' k x x_1 * ⟪v (some x), v (some x_1)⟫))
      linarith)
    (v := fun | none => S | some p => g p) (ψ := fun | none => ψ | some p => fun Z => conj (D.R Z x (k - p)) * ψ Z)
    (by rintro (_ | p); /-> ⊢ Tame (match (motive := Option ℤ → X → ℂ) none with | none => S | some p => g p) -/ exacts [tS, tg p])
    (by rintro (_ | p); /-> ⊢ Tame (match (motive := Option ℤ → (Fin (n + 1) → X) → ℂ) none with | none => ψ | some p => fun Z => (starRingEnd ℂ) (D.R Z x (k - p)) * ψ Z) -/ exacts [ht, (((D.bdd_R (k - p)).comp (measurable_prodMk_right (y := x))).cj.mul_tame ht :)])
    (by rintro (_ | p) σ z; /-> σ : Equiv.Perm (Fin (n + 1));  z : Fin (n + 1) → X  ⊢ (match (motive := Option ℤ → (Fin (n + 1) → X) → ℂ) none with | none => ψ | some p => fun Z => (starRingEnd ℂ) (D.R Z x (k - p)) * ψ Z) (z ∘ ⇑σ) = parity σ * (match (motive := Option ℤ → (Fin (n + 1) → X) → ℂ) none with | none => ψ | some p => fun Z => (starRingEnd ℂ) (D.R Z x (k - p)) * ψ Z) z -/ exact ha σ z
        --> p : ℤ;  σ : Equiv.Perm (Fin (n + 1));  z : Fin (n + 1) → X
        --> ⊢ (match (motive := Option ℤ → (Fin (n + 1) → X) → ℂ) some p with | none => ψ | some p => fun Z => (starRingEnd ℂ) (D.R Z x (k - p)) * ψ Z) (z ∘ ⇑σ) = parity σ * (match (motive := Option ℤ → (Fin (n + 1) → X) → ℂ) some p with | none => ψ | some p => fun Z => (starRingEnd ℂ) (D.R Z x (k - p)) * ψ Z) z
        simp only [ha σ, R, Function.comp_apply, Equiv.sum_comp σ fun j => D.r (k - p) x (z j)]; /-> ⊢ (starRingEnd ℂ) (∑ i, D.r (k - p) x (z i) - D.mean (k - p) x) * (parity σ * ψ z) = parity σ * ((starRingEnd ℂ) (∑ i, D.r (k - p) x (z i) - D.mean (k - p) x) * ψ z) -/ ring)
    (by rintro (_ | p) hp (_ | p') hp'
        --> hp hp' : none ∈ insertNone (I D.P)  ⊢ (long)
        · exact SS
        --> hp : none ∈ insertNone (I D.P);  p' : ℤ;  hp' : some p' ∈ insertNone (I D.P)  ⊢ (long)
        · exact (ip_cj _ _).symm.trans (by rw [gS p' (by simpa using hp'), Complex.conj_ofReal])
        --> p : ℤ;  hp : some p ∈ insertNone (I D.P);  hp' : none ∈ insertNone (I D.P)  ⊢ (long)
        · exact gS p (by simpa using hp)
        --> p : ℤ;  hp : some p ∈ insertNone (I D.P);  p' : ℤ;  hp' : some p' ∈ insertNone (I D.P)  ⊢ (long)
        · simp only [g, ip_ten, ip_coh_self, ip_ee]; /-> ⊢ (↑π⁻¹ * if p = p' then 1 else 0) = ↑(if p = p' then π⁻¹ else 0) -/ split_ifs <;> simp)
  --> a b : ℝ;  le : a ≤ b
  refine ⟨a, b, le, ?_, ?_⟩
  --> ⊢ HasI (↑n !) (fun Y => D.Lk (D.R Y x) (sl ψ Y) x k) a
  · refine (congrArg (HasI _ · a) (funext fun Y => ?_)).mp h1
    --> Y : Fin n → X  ⊢ (long)
    have bu : Bdd (sl ψ Y) := ht.slice Y
    have sp {f} (hf : Tame f) (q p) : ip (ten f (ee p)) (sl (fun Z => conj (D.R Z x q) * ψ Z) Y) =
        conj (D.R Y x q) * ip (ten f (ee p)) (sl ψ Y) + ∑ t ∈ range D.nt, D.c t q * ip (fun z => gk (D.s t) x z * f z) (fc (sl ψ Y) (p - q)) := by
      have t (t) := (bdd_gk' (D.hs t) x).mul_tame hf
      --> t : ∀ (t : ℕ), Tame fun x_1 => ↑(gk (D.s t) x x_1) * f x_1
      have i (i) (_ : i ∈ range D.nt) := (((t i).prod (tame_ee (p - q))).ipi bu).const_mul (D.c i q)
      --> i : ∀ i ∈ range D.nt, Integrable (fun x_2 => ↑(D.c i q) * ((starRingEnd ℂ) (↑(gk (D.s i) x x_2.1) * f x_2.1 * ee (p - q) x_2.2) * sl ψ Y x_2)) volume
      unfold fc; simp only [← ip_ten_left (t _) (tame_ee _) bu]; simp only [ip, ← integral_const_mul, ten]
      --> ⊢ ∫ (x_1 : ℂ × ℝ), (starRingEnd ℂ) (f x_1.1 * ee p x_1.2) * sl … Y x_1 = (∫ (a : ℂ × ℝ), (starRingEnd ℂ) (D.R Y x q) * ((starRingEnd ℂ) (f a.1 * ee p a.2) * sl ψ Y a)) + ∑ x_1 ∈ range D.nt, ∫ (a : ℂ × ℝ), ↑(D.c x_1 q) * ((starRingEnd ℂ) (↑(gk (D.s x_1) x a.1) * f a.1 * ee (p - q) a.2) * sl ψ Y a)
      rw [← integral_finsetSum _ i, ← integral_add (((hf.prod (tame_ee p)).ipi bu).const_mul _) (integrable_finsetSum _ i)]
      --> ⊢ … = ∫ (a : ℂ × ℝ), … + ∑ i ∈ range D.nt, ↑(D.c i q) * ((starRingEnd ℂ) (↑(gk (D.s i) x a.1) * f a.1 * ee (p - q) a.2) * sl ψ Y a)
      congr 1; ext y
      --> y : ℂ × ℝ
      --> ⊢ (starRingEnd ℂ) (f y.1 * ee p y.2) * sl … Y y = (starRingEnd ℂ) (D.R Y x q) * ((starRingEnd ℂ) (f y.1 * ee p y.2) * sl ψ Y y) + ∑ i ∈ range D.nt, ↑(D.c i q) * ((starRingEnd ℂ) (↑(gk (D.s i) x y.1) * f y.1 * ee (p - q) y.2) * sl ψ Y y)
      have : ee (p - q) y.2 = chg q y * ee p y.2 := by rw [chg, mul_assoc, ph_ee, ind_ee]; /-> ⊢ ee (p - q) y.2 = ee (p + -q) y.2 -/ rfl
      simp only [sl, R, Fin.sum_univ_succ, Fin.cons_zero, Fin.cons_succ, add_sub_assoc, map_add, add_mul, mul_add, this]
      rw [add_comm]; congr 1; /-> ⊢ (starRingEnd ℂ) (f y.1 * ee p y.2) * ((starRingEnd ℂ) (∑ x_1, D.r q x (Y x_1) - D.mean q x) * ψ (Fin.cons y Y)) = (starRingEnd ℂ) (∑ x_1, D.r q x (Y x_1) - D.mean q x) * ((starRingEnd ℂ) (f y.1 * ee p y.2) * ψ (Fin.cons y Y)) -/ ring
      --> ⊢ (starRingEnd ℂ) (f y.1 * ee p y.2) * ((starRingEnd ℂ) (D.r q x y) * ψ (Fin.cons y Y)) = ∑ x_1 ∈ range D.nt, ↑(D.c x_1 q) * ((starRingEnd ℂ) (↑(gk (D.s x_1) x y.1) * f y.1 * (chg q y * ee p y.2)) * ψ (Fin.cons y Y))
      rw [r]; simp only [map_sum, sum_mul, mul_sum, map_mul, Complex.conj_ofReal]; /-> ⊢ ∑ i ∈ range D.nt, (starRingEnd ℂ) (f y.1) * (starRingEnd ℂ) (ee p y.2) * (↑(D.c i q) * ((starRingEnd ℂ) (chg q y) * ↑(gk (D.s i) x y.1)) * ψ (Fin.cons y Y)) = ∑ x_1 ∈ range D.nt, ↑(D.c x_1 q) * (↑(gk (D.s x_1) x y.1) * (starRingEnd ℂ) (f y.1) * ((starRingEnd ℂ) (chg q y) * (starRingEnd ℂ) (ee p y.2)) * ψ (Fin.cons y Y)) -/ exact sum_congr rfl fun _ _ => by ring
    have e1 (p) : ip (g p) (sl ψ Y) = D.F (sl ψ Y) p 1 x := ip_ten_left (tame_coh le_rfl x) (tame_ee p) bu
    have e2 (q p) : ip (g p) (sl (fun Z => conj (D.R Z x q) * ψ Z) Y) = conj (D.R Y x q) * D.F (sl ψ Y) p 1 x + D.w (sl ψ Y) x q p := by
      rw [← e1, sp (tame_coh le_rfl x)]; simp only [← coh_eq]; /-> ⊢ (starRingEnd ℂ) (D.R Y x q) * ip (ten (coh 0 x) (ee p)) (sl ψ Y) + ∑ x_1 ∈ range D.nt, ↑(D.c x_1 q) * ip (fun z => coh (D.s x_1) x z) (fc (sl ψ Y) (p - q)) = (starRingEnd ℂ) (D.R Y x q) * ip (g p) (sl ψ Y) + D.w (sl ψ Y) x q p -/ rfl
    have e3 : ip S (sl ψ Y) = D.sg (sl ψ Y) k x ∧ ∀ p, ip S (sl (fun Z => conj (D.R Z x (k - p)) * ψ Z) Y) =
        conj (D.R Y x (k - p)) * D.sg (sl ψ Y) k x + D.fk (sl ψ Y) k p x := by
      have l {u} (hu : Bdd u) : ip S u = ∑ m ∈ range D.MT, ∑ a ∈ I D.A, D.th m k a * ip (bb ((0, m), a)) u * W (0, m) x := by
        simp only [ip, S, comb, map_sum, sum_mul]
        --> ⊢ ∫ (x_1 : X), ∑ i ∈ range D.MT ×ˢ I D.A, (starRingEnd ℂ) ((starRingEnd ℂ) (W (0, i.1) x) * ↑(D.th i.1 k i.2) * e i x_1) * u x_1 = ∑ m ∈ range D.MT, ∑ a ∈ I D.A, (↑(D.th m k a) * ∫ (x : X), (starRingEnd ℂ) (bb ((0, m), a) x) * u x) * W (0, m) x
        rw [integral_finsetSum _ fun i _ => ((te i).const_mul _).ipi hu, sum_product]
        --> ⊢ ∑ x_1 ∈ range D.MT, ∑ y ∈ I D.A, ∫ (a : X), (starRingEnd ℂ) ((starRingEnd ℂ) (W (0, (x_1, y).1) x) * ↑(D.th (x_1, y).1 k (x_1, y).2) * e (x_1, y) a) * u a = …
        refine sum_congr rfl fun m _ => sum_congr rfl fun a _ => ?_
        --> le : a✝ ≤ b;  m : ℕ;  x✝¹ : m ∈ range D.MT;  a : ℤ;  x✝ : a ∈ I D.A
        --> ⊢ ∫ (a_1 : X), (starRingEnd ℂ) ((starRingEnd ℂ) (W (0, (m, a).1) x) * ↑(D.th (m, a).1 k (m, a).2) * e (m, a) a_1) * u a_1 = …
        simp only [map_mul, mul_assoc, integral_const_mul, e, Complex.conj_conj, Complex.conj_ofReal]; /-> ⊢ W (0, m) x * (↑(D.th m k a) * ∫ (a_1 : X), (starRingEnd ℂ) (bb ((0, m), a) a_1) * u a_1) = ↑(D.th m k a) * ((∫ (x : X), …) * W (0, m) x) -/ ring
      refine ⟨by simp only [l bu, sg, comb, sum_mul], fun p => ?_⟩
      --> p : ℤ
      have b : Bdd (sl (fun Z => conj (D.R Z x (k - p)) * ψ Z) Y) := ((((D.bdd_R (k - p)).comp (measurable_prodMk_right (y := x))).cj.mul_tame ht).slice Y :)
      rw [l b, sg, comb, fk, mul_sum, ← sum_add_distrib]; refine sum_congr rfl fun m _ => ?_
      --> m : ℕ;  x✝ : m ∈ range D.MT
      --> ⊢ ∑ a ∈ I D.A, ↑(D.th m k a) * ip (bb ((0, m), a)) … * W (0, m) x = (starRingEnd ℂ) (D.R Y x (k - p)) * ((∑ a ∈ I D.A, ↑(D.th m k a) * ip (bb ((0, m), a)) (sl ψ Y)) * W (0, m) x) + ∑ a ∈ I D.A, ∑ t ∈ range D.nt, ↑(D.th m k a * D.c t (k - p)) * xop (D.s t) m (fc (sl ψ Y) (a - (k - p))) x
      rw [sum_mul, mul_sum, ← sum_add_distrib]; refine sum_congr rfl fun a _ => ?_
      --> le : a✝ ≤ b✝;  a : ℤ;  x✝ : a ∈ I D.A  ⊢ … = (starRingEnd ℂ) (D.R Y x (k - p)) * (… * W (0, m) x) + …
      rw [bb, sp (tame_W _), mul_add, add_mul, mul_sum, sum_mul]; congr 1; /-> ⊢ ↑(D.th m k a) * ((starRingEnd ℂ) (D.R Y x (k - p)) * ip (ten (W ((0, m), a).1) (ee ((0, m), a).2)) (sl ψ Y)) * W (0, m) x = (starRingEnd ℂ) (D.R Y x (k - p)) * (↑(D.th m k a) * ip (ten (W ((0, m), a).1) (ee ((0, m), a).2)) (sl ψ Y) * W (0, m) x) -/ ring
      --> ⊢ ∑ i ∈ range D.nt, ↑(D.th m k a) * (↑(D.c i (k - p)) * ip (fun z => ↑(gk (D.s i) x z) * W ((0, m), a).1 z) (fc (sl ψ Y) (((0, m), a).2 - (k - p)))) * W (0, m) x = …
      refine sum_congr rfl fun t _ => ?_
      --> t : ℕ;  x✝ : t ∈ range D.nt
      --> ⊢ ↑(D.th m k a) * (↑(D.c t (k - p)) * ip (fun z => ↑(gk (D.s t) x z) * W ((0, m), a).1 z) …) * W (0, m) x = …
      have (f g : ℂ → ℂ) : ip (fun z => gk (D.s t) x z * f z) g = ip f fun z => gk (D.s t) x z * g z := by unfold ip; congr 1; ext; simp; /-> ⊢ ↑(gk (D.s t) x x✝) * (starRingEnd ℂ) (f x✝) * g x✝ = (starRingEnd ℂ) (f x✝) * (↑(gk (D.s t) x x✝) * g x✝) -/ ring
      rw [this, xop]; push_cast; /-> ⊢ ↑(D.th m k a) * (↑(D.c t (k - p)) * ip (W (0, m)) fun z => ↑(gk (D.s t) x z) * fc (sl ψ Y) (a - (k - p)) z) * W (0, m) x = ↑(D.th m k a) * ↑(D.c t (k - p)) * ((ip (W (0, m)) fun z => ↑(gk (D.s t) x z) * fc (sl ψ Y) (a - (k - p)) z) * W (0, m) x) -/ ring
    simp only [sum_insertNone, e1, e2, e3.1, e3.2, Lk, sum_add_distrib, real_inner_self_eq_norm_sq, real_inner_comm (D.F _ _ 1 x), neg_mul, sum_neg_distrib]; ring
  --> ⊢ HasI (↑(n + 1)!) (fun Z => D.Rk (D.R Z x) x k * ‖ψ Z‖ ^ 2) b
  · refine (congrArg (HasI _ · b) (funext fun Z => ?_)).mp h2
    --> Z : Fin (n + 1) → X  ⊢ (long)
    have i (a b : ℂ) : ⟪b, conj a * b⟫ = a.re * ‖b‖ ^ 2 := by simp only [cin', cnorm]; simp; /-> ⊢ b.re * (a.re * b.re + a.im * b.im) + b.im * (a.re * b.im + -(a.im * b.re)) = a.re * (b.re ^ 2 + b.im ^ 2) -/ ring
    simp only [sum_insertNone, Rk, real_inner_comm (ψ Z), i, real_inner_self_eq_norm_sq, one_mul]
    rw [add_mul, add_assoc, ← sum_add_distrib, add_comm, sum_mul (I D.P)]; congr 1; refine sum_congr rfl fun p hp => ?_
    --> p : ℤ;  hp : p ∈ I D.P  ⊢ (long)
    simp only [ite_mul, mul_ite, zero_mul, mul_zero, sum_ite_eq, if_pos hp, real_inner_self_eq_norm_sq, norm_mul, Complex.norm_conj]
    --> ⊢ -D.C k p * ((∑ m ∈ range D.MT, D.th m k p * ‖W (0, m) x‖ ^ 2) * ((D.R Z x (k - p)).re * ‖ψ Z‖ ^ 2)) + (-D.C k p * ((∑ m ∈ range D.MT, D.th m k p * ‖W (0, m) x‖ ^ 2) * ((D.R Z x (k - p)).re * ‖ψ Z‖ ^ 2)) + D.N k p p * (π⁻¹ * (‖D.R Z x (k - p)‖ * ‖ψ Z‖) ^ 2)) = (D.N k p p / π * ‖D.R Z x (k - p)‖ ^ 2 - ∑ m ∈ range D.MT, 2 * D.C k p * D.th m k p * (‖W (0, m) x‖ ^ 2 * (D.R Z x (k - p)).re)) * ‖ψ Z‖ ^ 2
    simp only [mul_assoc (2 * D.C k p), ← mul_sum]; simp only [← mul_assoc, ← sum_mul]; /-> ⊢ (-D.C k p * ∑ m ∈ range D.MT, D.th m k p * ‖W (0, m) x‖ ^ 2) * (D.R Z x (k - p)).re * ‖ψ Z‖ ^ 2 + ((-D.C k p * ∑ m ∈ range D.MT, D.th m k p * ‖W (0, m) x‖ ^ 2) * (D.R Z x (k - p)).re * ‖ψ Z‖ ^ 2 + D.N k p p * π⁻¹ * (‖D.R Z x (k - p)‖ * ‖ψ Z‖) ^ 2) = (… - (2 * D.C k p * ∑ i ∈ range D.MT, D.th i k p * ‖W (0, i) x‖ ^ 2) * (D.R Z x (k - p)).re) * ‖ψ Z‖ ^ 2 -/ ring

theorem step_field {R : ℤ → ℂ} (h1 : ∀ q, conj (R q) = R (-q)) (h2 : ∀ q ∉ I D.Q, R q = 0) {f : ℝ → ℂ} (hf : Bdd f) (b : ℤ → ℂ)
    (pos : ∀ θ, ind θ = 1 → 0 ≤ D.phi R θ + D.Φ) :
    ∑ k ∈ D.IK, ⟪2 • ip (ee k) f - D.prk k • b k, ∑ p ∈ I D.P, D.pr p • (R (k - p) * b p) + D.Φ • D.prk k • b k⟫ ≤
      ∫ θ, ind θ * (D.phi R θ + D.Φ) * ‖f θ‖ ^ 2 := by
  have re (θ) : (D.phi R θ : ℂ) = ∑ q ∈ I D.Q, R q * ph q θ := Complex.conj_eq_iff_re.1 (by
    --> θ : ℝ  ⊢ (starRingEnd ℂ) (∑ q ∈ I D.Q, R q * ph q θ) = ∑ q ∈ I D.Q, R q * ph q θ
    simp only [map_sum, map_mul, h1, ph_cj]; /-> ⊢ ∑ x ∈ I D.Q, R (-x) * ph (-x) θ = ∑ q ∈ I D.Q, R q * ph q θ -/ exact sum_equiv (Equiv.neg ℤ) (by simp [mem_I]) (by simp))
  have bp : BddR fun θ => D.phi R θ + D.Φ := .addR (by simp only [BddR, re]; exact .sum fun q _ => (Bdd.const _).mul (bdd_ph q)) (.constR _)
  let g := comb D.IK (fun k => D.prk k • b k) ee
  let y := comb D.IK (fun k => ∑ p ∈ I D.P, D.pr p • (R (k - p) * b p) + D.Φ • D.prk k • b k) ee
  have ey (θ) : y θ = (D.phi R θ + D.Φ : ℝ) * g θ := by
    push_cast; simp only [y, g, comb, add_mul, sum_add_distrib]; congr 1; swap
    --> ⊢ ∑ x ∈ D.IK, D.Φ • D.prk x • b x * ee x θ = ↑D.Φ * ∑ i ∈ D.IK, D.prk i • b i * ee i θ
    · simp only [mul_sum, Complex.real_smul, mul_assoc]
    --> ⊢ ∑ x ∈ D.IK, (∑ p ∈ I D.P, D.pr p • (R (x - p) * b p)) * ee x θ = ↑(D.phi R θ) * ∑ i ∈ D.IK, D.prk i • b i * ee i θ
    have sub : I D.P ⊆ D.IK := fun p => by simp [mem_I]; /-> p : ℤ  ⊢ p.natAbs ≤ D.P → p.natAbs ≤ D.Q + D.P -/ omega
    simp only [prk, ite_smul, zero_smul, ite_mul, zero_mul, sum_ite_mem, inter_eq_right.2 sub, sum_mul]
    --> ⊢ ∑ x ∈ D.IK, ∑ i ∈ I D.P, D.pr i • (R (x - i) * b i) * ee x θ = ↑(D.phi R θ) * ∑ x ∈ I D.P, D.pr x • b x * ee x θ
    rw [sum_comm, mul_sum]; refine sum_congr rfl fun p hp => ?_
    --> p : ℤ;  hp : p ∈ I D.P
    --> ⊢ ∑ x ∈ D.IK, D.pr p • (R (x - p) * b p) * ee x θ = ↑(D.phi R θ) * (D.pr p • b p * ee p θ)
    rw [sum_shift hp _ fun k hk => by simp [h2 _ hk], re, sum_mul]
    --> ⊢ ∑ q ∈ I D.Q, D.pr p • (R (p + q - p) * b p) * ee (p + q) θ = ∑ i ∈ I D.Q, R i * ph i θ * (D.pr p • b p * ee p θ)
    exact sum_congr rfl fun q _ => by simp [← ph_ee]; /-> q : ℤ;  x✝ : q ∈ I D.Q  ⊢ ↑(D.pr p) * (R q * b p) * (ph q θ * ee p θ) = R q * ph q θ * (↑(D.pr p) * b p * ee p θ) -/ ring
  have tw := tame_ind.mul hf
  --> tw : Tame fun x => ↑(ind x) * f x
  have tg : Tame g := tame_comb tame_ee
  have ty : Tame y := tame_comb tame_ee
  have t := (tw.const_mul 2).add (tg.const_mul (-1))
  --> t : Tame fun x => 2 * (↑(ind x) * f x) + -1 * g x
  refine le_of_eq_of_le ?_ (integral_mono (ty.inn t.1) (tw.vsq bp |>.congr (.of_forall fun θ => ?_)) fun θ => ?_)
  --> ⊢ … = ∫ (x : ℝ), ⟪y x, 2 * (↑(ind x) * f x) + -1 * g x⟫
  · rw [← ip_re ty t.1, comb_ip_re t tame_ee]; refine sum_congr rfl fun k hk => ?_
    --> k : ℤ;  hk : k ∈ D.IK
    --> ⊢ … = ⟪∑ p ∈ I D.P, D.pr p • (R (k - p) * b p) + D.Φ • D.prk k • b k, ip (ee k) fun x => 2 * (↑(ind x) * f x) + -1 * g x⟫
    have : ip (ee k) (fun θ => ind θ * f θ) = ip (ee k) f := by
      unfold ip; congr 1; ext θ; /-> θ : ℝ  ⊢ (starRingEnd ℂ) (ee k θ) * (fun θ => ↑(ind θ) * f θ) θ = (starRingEnd ℂ) (ee k θ) * f θ -/ rcases ind_cases θ with h | h <;> simp [h, ee]
    rw [real_inner_comm, ip_add (tame_ee k) (tw.const_mul 2).1 (tg.const_mul _).1, ip_mul, ip_mul, this,
      Orth.ip_comb (fun a _ b _ => ip_ee a b) tame_ee hk]; congr 1; simp; /-> ⊢ 2 * ip (ee k) f - ↑(D.prk k) * b k = 2 * ip (ee k) f + -(↑(D.prk k) * b k) -/ ring
  --> θ : ℝ
  --> ⊢ (fun x => (D.phi R x + D.Φ) * ‖↑(ind x) * f x‖ ^ 2) θ = (fun θ => ind θ * (D.phi R θ + D.Φ) * ‖f θ‖ ^ 2) θ
  · rcases ind_cases θ with h | h <;> simp [h]
  --> θ : ℝ  ⊢ ⟪y θ, 2 * (↑(ind θ) * f θ) + -1 * g θ⟫ ≤ ind θ * (D.phi R θ + D.Φ) * ‖f θ‖ ^ 2
  · dsimp only; rw [real_inner_comm, ey, cin_mul]
    --> ⊢ (D.phi R θ + D.Φ) * ⟪2 * (↑(ind θ) * f θ) + -1 * g θ, g θ⟫ ≤ ind θ * (D.phi R θ + D.Φ) * ‖f θ‖ ^ 2
    rcases ind_cases θ with h | h
    --> h : ind θ = 0
    · simp [h, g, comb, ee]
    --> h : ind θ = 1
    · rw [h, one_mul]; refine mul_le_mul_of_nonneg_left ?_ (pos θ h)
      --> ⊢ ⟪2 * (↑1 * f θ) + -1 * g θ, g θ⟫ ≤ ‖f θ‖ ^ 2
      simp only [cin', cnorm]; simp; /-> ⊢ (2 * (f θ).re + -(g θ).re) * (g θ).re + (2 * (f θ).im + -(g θ).im) * (g θ).im ≤ (f θ).re ^ 2 + (f θ).im ^ 2 -/ nlinarith [sq_nonneg ((f θ).re - (g θ).re), sq_nonneg ((f θ).im - (g θ).im)]

theorem step_slice (ok : D.SliceOK) {R : ℤ → ℂ} (h1 : ∀ q, conj (R q) = R (-q)) (h2 : ∀ q ∉ I D.Q, R q = 0) {u : X → ℂ} (hu : Bdd u) (x)
    (pos : ∀ θ, ind θ = 1 → 0 ≤ D.phi R θ + D.Φ) :
    0 ≤ (∫ θ, ind θ * (D.phi R θ + D.Φ) * ‖u (x, θ)‖ ^ 2) + D.Qx u x + ∑ k ∈ D.IK, D.Lk R u x k := by
  let z (k p : ℤ) := R (k - p) * D.F u p 1 x
  let G (k p p' : ℤ) := D.N k p p' * ⟪conj (R (k - p)) * D.F u p' 1 x, D.w u x (k - p') p⟫
  let G2 (k p p' : ℤ) := 2 * G k p p' + D.N k p p' * ⟪D.w u x (k - p) p', D.w u x (k - p') p⟫
  have i1 (a b c d : ℂ) : ⟪conj a * b, conj c * d⟫ = ⟪a * d, c * b⟫ := by simp only [cin']; simp; /-> ⊢ (a.re * b.re + a.im * b.im) * (c.re * d.re + c.im * d.im) + (a.re * b.im + -(a.im * b.re)) * (c.re * d.im + -(c.im * d.re)) = (a.re * d.re - a.im * d.im) * (c.re * b.re - c.im * b.im) + (a.re * d.im + a.im * d.re) * (c.re * b.im + c.im * b.re) -/ ring
  have i2 (a b c : ℂ) : ⟪b, conj a * c⟫ = ⟪a * b, c⟫ := by simp only [cin']; simp; /-> ⊢ b.re * (a.re * c.re + a.im * c.im) + b.im * (a.re * c.im + -(a.im * c.re)) = (a.re * b.re - a.im * b.im) * c.re + (a.re * b.im + a.im * b.re) * c.im -/ ring
  have L (k) : D.Lk R u x k = QF (I D.P) (D.N k) (z k) - 2 * ⟪∑ p ∈ I D.P, D.C k p • z k p, D.sg u k x⟫ + ‖D.sg u k x‖ ^ 2 -
      2 * ∑ p ∈ I D.P, D.C k p * ⟪D.F u p 1 x, D.fk u k p x⟫ + ∑ p ∈ I D.P, ∑ p' ∈ I D.P, G2 k p p' := by
    have : ∑ p ∈ I D.P, ∑ p' ∈ I D.P, D.N k p p' * ⟪D.w u x (k - p) p', conj (R (k - p')) * D.F u p 1 x⟫ = ∑ p ∈ I D.P, ∑ p' ∈ I D.P, G k p p' := by
      rw [sum_comm]; refine sum_congr rfl fun p _ => sum_congr rfl fun p' _ => ?_
      --> p : ℤ;  x✝¹ : p ∈ I D.P;  p' : ℤ;  x✝ : p' ∈ I D.P
      --> ⊢ D.N k p' p * ⟪D.w u x (k - p') p, (starRingEnd ℂ) (R (k - p)) * D.F u p' 1 x⟫ = G k p p'
      rw [real_inner_comm]; /-> ⊢ D.N k p' p * ⟪(starRingEnd ℂ) (R (k - p)) * D.F u p' 1 x, D.w u x (k - p') p⟫ = G k p p' -/ simp only [G, N, D.N_symm k p p', mul_comm (D.C k p)]
    simp only [Lk, inner_add_left, inner_add_right, mul_add, sum_add_distrib, i1, this, G2, ← mul_sum, sum_inner, real_inner_smul_left]
    simp only [i2, QF, z, G]; ring
  have lad : ∑ k ∈ D.IK, ∑ p ∈ I D.P, ∑ p' ∈ I D.P, G2 k p p' = ∑ k ∈ D.IK, ∑ p' ∈ I D.P, ∑ p ∈ I D.P, G2 (p + p' - k) p p' := by
    simp only [sum_comm (s := D.IK)]; rw [sum_comm]; refine sum_congr rfl fun p' hp' => sum_congr rfl fun p hp => ?_
    --> p' : ℤ;  hp' : p' ∈ I D.P;  p : ℤ;  hp : p ∈ I D.P
    --> ⊢ ∑ x ∈ D.IK, G2 x p p' = ∑ x ∈ D.IK, G2 (p + p' - x) p p'
    have z (k) (h : k - p' ∉ I D.Q) : G2 k p p' = 0 := by simp [G2, G, w, D.c_zero _ _ h]
    rw [sum_shift hp' _ z, sum_shift hp _ fun k hk => z _ (by simp [mem_I] at *; omega)]
    --> ⊢ ∑ q ∈ I D.Q, G2 (p' + q) p p' = ∑ q ∈ I D.Q, G2 (p + p' - (p + q)) p p'
    exact sum_equiv (Equiv.neg ℤ) (by simp [mem_I]) fun q _ => by simp
  have lad2 (k) : ∑ p' ∈ I D.P, ∑ p ∈ I D.P, G2 (p + p' - k) p p' = 2 * ∑ p ∈ I D.P, ∑ t ∈ range D.nt, D.H k p (t + 2) * ⟪z k p, D.F u k (t + 2) x⟫ +
      QF (range D.nt) (D.E1 k) fun t => D.F u k (t + 2) x := by
    have a (p p' : ℤ) : p + p' - k - p = p' - k ∧ p + p' - k - p' = p - k := by omega
    unfold E1; rw [QF_sum, mul_sum, ← sum_add_distrib]; refine sum_congr rfl fun p' _ => ?_
    --> p' : ℤ;  x✝ : p' ∈ I D.P
    --> ⊢ ∑ p ∈ I D.P, G2 (p + p' - k) p p' = 2 * ∑ t ∈ range D.nt, D.H k p' (t + 2) * ⟪z k p', D.F u k (t + 2) x⟫ + QF (range D.nt) (fun t t' => D.c t (p' - k) * D.H k p' (t' + 2)) fun t => D.F u k (t + 2) x
    have b : ∑ t ∈ range D.nt, D.H k p' (t + 2) • D.F u k (t + 2) x = ∑ p ∈ I D.P, D.N (p + p' - k) p p' • D.w u x (p - k) p := by
      simp only [H, w, sum_smul, smul_sum, mul_smul, sub_sub_cancel]; /-> ⊢ ∑ t ∈ range D.nt, ∑ x_1 ∈ I D.P, D.N (x_1 + p' - k) x_1 p' • D.c t (x_1 - k) • D.F u k (t + 2) x = ∑ x_1 ∈ I D.P, ∑ x_2 ∈ range D.nt, D.N (x_1 + p' - k) x_1 p' • D.c x_2 (x_1 - k) • D.F u k (x_2 + 2) x -/ exact sum_comm
    simp only [← real_inner_smul_right, ← inner_sum (range D.nt), QF_outer, b]
    --> ⊢ ∑ p ∈ I D.P, G2 (p + p' - k) p p' = ⟪z k p', 2 • ∑ p ∈ I D.P, D.N (p + p' - k) p p' • D.w u x (p - k) p⟫ + ⟪∑ x_1 ∈ range D.nt, D.c x_1 (p' - k) • D.F u k (x_1 + 2) x, ∑ p ∈ I D.P, D.N (p + p' - k) p p' • D.w u x (p - k) p⟫
    simp only [G2, G, a]; simp only [h1, neg_sub, inner_sum (I D.P), real_inner_smul_right, sum_add_distrib, ← mul_sum, z]
    --> ⊢ 2 * ∑ i ∈ I D.P, D.N (i + p' - k) i p' * ⟪R (k - p') * D.F u p' 1 x, D.w u x (i - k) i⟫ + ∑ x_1 ∈ I D.P, D.N (x_1 + p' - k) x_1 p' * ⟪D.w u x (p' - k) p', D.w u x (x_1 - k) x_1⟫ = 2 * ∑ x_1 ∈ I D.P, D.N (x_1 + p' - k) x_1 p' * ⟪R (k - p') * D.F u p' 1 x, D.w u x (x_1 - k) x_1⟫ + ∑ x_1 ∈ I D.P, D.N (x_1 + p' - k) x_1 p' * ⟪∑ x_2 ∈ range D.nt, D.c x_2 (p' - k) • D.F u k (x_2 + 2) x, D.w u x (x_1 - k) x_1⟫
    simp only [w, sub_sub_cancel]
  grw [← D.step_field h1 h2 (hu.comp (measurable_prodMk_left (x := x))) (fun p => D.F u p 1 x) pos]
  --> ⊢ 0 ≤ ∑ k ∈ D.IK, ⟪(2 • ip (ee k) fun y => u (x, y)) - D.prk k • D.F u k 1 x, ∑ p ∈ I D.P, D.pr p • (R (k - p) * D.F u p 1 x) + D.Φ • D.prk k • D.F u k 1 x⟫ + D.Qx u x + ∑ k ∈ D.IK, D.Lk R u x k
  simp only [L]; rw [sum_add_distrib, lad]; simp only [lad2, Qx]; simp only [← sum_add_distrib (s := D.IK)]
  have g0 : ∑ k ∈ D.IK, 2 * -∑ p ∈ I D.P, D.ga k p * ⟪z k p, D.F u k 1 x⟫ = 0 := by
    have sub : I D.P ⊆ D.IK := fun p => by simp [mem_I]; omega
    have sy (k p) : ⟪z k p, D.F u k 1 x⟫ = ⟪z p k, D.F u p 1 x⟫ := by simp only [z]; /-> ⊢ ⟪R (k - p) * D.F u p 1 x, D.F u k 1 x⟫ = ⟪R (p - k) * D.F u k 1 x, D.F u p 1 x⟫ -/ rw [← i2, h1, neg_sub, real_inner_comm]
    simp only [← mul_sum, sum_neg_distrib, ga, ite_mul, zero_mul, sum_ite_irrel, sum_const_zero, sum_ite_mem, inter_eq_right.2 sub, sub_mul, sum_sub_distrib]
    --> ⊢ 2 * -(∑ x_1 ∈ I D.P, ∑ x_2 ∈ I D.P, D.gg x_1 x_2 * ⟪z x_1 x_2, D.F u x_1 1 x⟫ - ∑ x_1 ∈ I D.P, ∑ x_2 ∈ I D.P, D.gg x_2 x_1 * ⟪z x_1 x_2, D.F u x_1 1 x⟫) = 0
    rw [sum_comm, sum_congr rfl fun k _ => sum_congr rfl fun p _ => by rw [sy]]; /-> ⊢ 2 * -(∑ k ∈ I D.P, ∑ p ∈ I D.P, D.gg p k * ⟪z k p, D.F u k 1 x⟫ - …) = 0 -/ simp
  refine g0.ge.trans (sum_le_sum fun k hk => ?_)
  --> k : ℤ;  hk : k ∈ D.IK  ⊢ (long)
  have o := ok k hk (z k) fun t => D.F u k t x
  have q := sq_nonneg ‖∑ p ∈ I D.P, D.C k p • z k p - D.sg u k x + ∑ t ∈ range (D.nt + 2), D.sk k t • D.F u k t x‖
  --> q : 0 ≤ ‖∑ p ∈ I D.P, D.C k p • z k p - D.sg u k x + ∑ t ∈ range (D.nt + 2), D.sk k t • D.F u k t x‖ ^ 2
  --> ⊢ (long)
  have e0 : ∑ t ∈ range (D.nt + 2), D.sk k t * ⟪D.F u k t x, D.sg u k x⟫ = ⟪D.sg u k x, ∑ t ∈ range (D.nt + 2), D.sk k t • D.F u k t x⟫ := by
    rw [real_inner_comm]; /-> ⊢ … = ⟪…, D.sg u k x⟫ -/ simp only [sum_inner, real_inner_smul_left]
  have e : QF (I D.P) (D.N k) (z k) = ‖∑ p ∈ I D.P, D.C k p • z k p‖ ^ 2 + QF (I D.P) (D.N' k) (z k) := by
    unfold N; /-> ⊢ QF (I D.P) (fun p p' => if k ∈ D.IK then D.C k p * D.C k p' + D.N' k p p' else 0) (z k) = … -/ simp only [if_pos hk, QF_add, QF_outer, real_inner_self_eq_norm_sq]
  have e2 : ∑ p ∈ I D.P, ∑ t ∈ range (D.nt + 2), D.H k p t * ⟪z k p, D.F u k t x⟫ = ∑ p ∈ I D.P, ∑ t ∈ range D.nt, D.H k p (t + 2) * ⟪z k p, D.F u k (t + 2) x⟫ -
      D.prk k / 2 * ⟪∑ p ∈ I D.P, D.pr p • z k p, D.F u k 1 x⟫ + ⟪∑ p ∈ I D.P, D.pr p • z k p, D.F u k 0 x⟫ + ∑ p ∈ I D.P, D.ga k p * ⟪z k p, D.F u k 1 x⟫ := by
    simp only [sum_inner, real_inner_smul_left, mul_sum, ← sum_add_distrib, ← sum_sub_distrib]; refine sum_congr rfl fun p _ => ?_
    --> p : ℤ;  x✝ : p ∈ I D.P
    --> ⊢ … = … - D.prk k / 2 * (D.pr p * ⟪z k p, D.F u k 1 x⟫) + D.pr p * ⟪z k p, D.F u k 0 x⟫ + D.ga k p * ⟪z k p, D.F u k 1 x⟫
    rw [sum_range_succ', sum_range_succ']; simp only [H]; /-> ⊢ ∑ k_1 ∈ range D.nt, (∑ p' ∈ I D.P, D.N (p' + p - k) p' p * D.c k_1 (p' - k)) * ⟪z k p, D.F u k (k_1 + 1 + 1) x⟫ + (D.ga k p - D.prk k * D.pr p / 2) * ⟪z k p, D.F u k (0 + 1) x⟫ + D.pr p * ⟪z k p, D.F u k 0 x⟫ = ∑ t ∈ range D.nt, (∑ p' ∈ I D.P, D.N (p' + p - k) p' p * D.c t (p' - k)) * ⟪z k p, D.F u k (t + 2) x⟫ - … + D.pr p * ⟪z k p, D.F u k 0 x⟫ + D.ga k p * ⟪z k p, D.F u k 1 x⟫ -/ ring
  rw [e, e0, show ip (ee k) (fun θ => u (x, θ)) = D.F u k 0 x from rfl, real_inner_comm]; rw [e2] at o
  simp only [norm_add_sq_real, norm_sub_sq_real, inner_sub_left, inner_add_left, inner_sub_right, inner_add_right, real_inner_smul_left, real_inner_smul_right,
    norm_smul, mul_pow, norm_eq_abs, sq_abs, two_nsmul, real_inner_self_eq_norm_sq, real_inner_comm (D.F u k 0 x) (D.F u k 1 x), z] at o q ⊢
  --> q : 0 ≤ ‖∑ x_1 ∈ I D.P, D.C k x_1 • (R (k - x_1) * D.F u x_1 1 x)‖ ^ 2 - 2 * ⟪∑ x_1 ∈ I D.P, D.C k x_1 • (R (k - x_1) * D.F u x_1 1 x), D.sg u k x⟫ + ‖D.sg u k x‖ ^ 2 + 2 * (⟪∑ x_1 ∈ I D.P, D.C k x_1 • (R (k - x_1) * D.F u x_1 1 x), …⟫ - ⟪D.sg u k x, ∑ t ∈ range (D.nt + 2), D.sk k t • D.F u k t x⟫) + ‖∑ t ∈ range (D.nt + 2), D.sk k t • D.F u k t x‖ ^ 2
  --> ⊢ (long)
  linarith

theorem bdd_phi : BddR fun p : ((Fin n → X) × ℂ) × ℝ => ind p.2 * (D.phi (D.R p.1.1 p.1.2) p.2 + D.Φ) := by
  have b : Bdd fun p : ((Fin n → X) × ℂ) × ℝ => ∑ q ∈ I D.Q, D.R p.1.1 p.1.2 q * ph q p.2 :=
    .sum fun q _ => ((D.bdd_R q).comp measurable_fst).mul ((bdd_ph q).comp measurable_snd)
  obtain ⟨C, hC⟩ := b.2
  --> C : ℝ;  hC : ∀ (x : ((Fin n → X) × ℂ) × ℝ), ‖∑ q ∈ I D.Q, D.R x.1.1 x.1.2 q * ph q x.2‖ ≤ C
  exact .mulR (tame_ind.1.comp measurable_snd) (.addR (.of (Complex.measurable_re.comp b.1) C fun p => (Complex.abs_re_le_norm _).trans (hC p)) (.constR _))

theorem wire (ok : D.SliceOK) (hN : ∀ k ∈ D.IK, ∀ v : ℤ → Vec X, 0 ≤ QF (I D.P) (D.N' k) v)
    (pos : ∀ (Y : Fin n → X) x θ, ind θ = 1 → 0 ≤ D.phi (D.R Y x) θ + D.Φ) {ψ : (Fin (n + 1) → X) → ℂ} (ht : Tame ψ) (ha : Anti ψ) :
    Integrable (fun Z => (∫ x, ∑ k ∈ D.IK, D.Rk (D.R Z x) x k) * ‖ψ Z‖ ^ 2) ∧ Integrable (fun Y => ∫ x, D.Qx (sl ψ Y) x) ∧
    0 ≤ (∫ Z, (∫ x, ∑ k ∈ D.IK, D.Rk (D.R Z x) x k) * ‖ψ Z‖ ^ 2) +
      (n + 1) * ((∫ Y, ∫ y : X, ind y.2 * (D.phi (D.R Y y.1) y.2 + D.Φ) * ‖sl ψ Y y‖ ^ 2) + ∫ Y, ∫ x, D.Qx (sl ψ Y) x) := by
  have t0 : Tame fun p : (Fin n → X) × X => sl ψ p.1 p.2 := (ht.comp preserving_cons).swap
  have t1 : Tame fun p : ((Fin n → X) × ℂ) × ℝ => sl ψ p.1.1 (p.1.2, p.2) := (t0.comp volume_preserving_prodAssoc :)
  have t2 (k) : Tame fun p : (Fin n → X) × ℂ => fc (sl ψ p.1) k p.2 := (tame_part (tame_ee k) t1 :)
  have tF (k) : ∀ t, Tame fun p : (Fin n → X) × ℂ => D.F (sl ψ p.1) k t p.2
    | 0 => t2 k
    | 1 => (tame_sm2 le_rfl (t2 k) :)
    | t + 2 => (tame_sm2 (D.hs t).le (t2 k) :)
  have bW (m) : Bdd fun p : (Fin n → X) × ℂ => W (0, m) p.2 := (tame_W _).1.comp measurable_snd
  have bs (k) : Bdd fun p : (Fin n → X) × ℂ => D.sg (sl ψ p.1) k p.2 := by
    unfold sg comb; /-> ⊢ Bdd fun p => ∑ i ∈ range D.MT, (fun m => ∑ a ∈ I D.A, ↑(D.th m k a) * ip (bb ((0, m), a)) (sl ψ p.1)) i * (fun m => W (0, m)) i p.2 -/ exact .sum fun m _ => (Bdd.sum fun a _ => (Bdd.const _).mul ((tame_part (tame_bb ((0, m), a)) t0).1.comp (Y := (Fin n → X) × ℂ) measurable_fst :)).mul (bW m)
  have bf (k q) : Bdd fun p : (Fin n → X) × ℂ => D.fk (sl ψ p.1) k q p.2 := .sum fun m _ => .sum fun a _ => .sum fun t _ => (Bdd.const _).mul (by
    --> k q : ℤ;  m : ℕ;  x✝² : m ∈ range D.MT;  a : ℤ;  x✝¹ : a ∈ I D.A;  t : ℕ;  x✝ : t ∈ range D.nt
    --> ⊢ Bdd fun p => xop (D.s t) m (fc (sl ψ p.1) (a - (k - q))) p.2
    have := Bdd.marg (tame_W (0, m)).cj ((Bdd.comp (bdd_gk (D.hs t)) (e := fun p : ((Fin n → X) × ℂ) × ℂ => (p.1.2, p.2)) (by fun_prop)).mul
      ((t2 (a - (k - q))).1.comp (e := fun p : ((Fin n → X) × ℂ) × ℂ => (p.1.1, p.2)) (by fun_prop)))
    --> this : Bdd fun b => ∫ (a_1 : ℂ), (starRingEnd ℂ) (W (0, m) a_1) * (↑((fun p => gk (D.s t) p.1 p.2) ((b, a_1).1.2, (b, a_1).2)) * fc (sl ψ ((b, a_1).1.1, (b, a_1).2).1) (a - (k - q)) ((b, a_1).1.1, (b, a_1).2).2)
    dsimp only at this; /-> this : Bdd fun b => ∫ (a_1 : ℂ), (starRingEnd ℂ) (W (0, m) a_1) * (↑(gk (D.s t) b.2 a_1) * fc (sl ψ b.1) (a - (k - q)) a_1) -/ exact this.mul (bW m))
  have iQ : Integrable fun p : (Fin n → X) × ℂ => D.Qx (sl ψ p.1) p.2 := integrable_finsetSum _ fun k _ =>
    ((integrable_finsetSum _ fun t _ => integrable_finsetSum _ fun t' _ => ((tF k t).inn (tF k t').1).const_mul _).sub
      ((integrable_finsetSum _ fun t _ => ((tF k t).inn (bs k)).const_mul _).const_mul _)).add ((integrable_finsetSum _ fun p _ => ((tF p 1).inn (bf k p)).const_mul _).const_mul _)
  have iE0 := t1.vsq D.bdd_phi
  --> iE0 : Integrable (fun x => ind x.2 * (D.phi (D.R x.1.1 x.1.2) x.2 + D.Φ) * ‖sl ψ x.1.1 (x.1.2, x.2)‖ ^ 2) volume
  have iE := iE0.integral_prod_left
  --> iE : Integrable (fun x => ∫ (y : ℝ), ind (x, y).2 * (D.phi (D.R (x, y).1.1 (x, y).1.2) (x, y).2 + D.Φ) * ‖sl ψ (x, y).1.1 ((x, y).1.2, (x, y).2)‖ ^ 2) volume
  have tR (q) : Tame fun p : (Fin (n + 1) → X) × ℂ => ψ p.1 * D.R p.1 p.2 q := by
    simp only [R, r, mul_sub, mul_sum]
    --> ⊢ Tame fun p => ∑ x, ∑ i ∈ range D.nt, ψ p.1 * (↑(D.c i q) * (chg q (p.1 x) * ↑(gk (D.s i) p.2 (p.1 x).1))) - ψ p.1 * D.mean q p.2
    refine .sub (.sum fun j _ => .sum fun t _ => ?_) (ht.prod (D.tame_mean q))
    --> j : Fin (n + 1);  x✝¹ : j ∈ univ;  t : ℕ;  x✝ : t ∈ range D.nt
    --> ⊢ Tame fun p => ψ p.1 * (↑(D.c t q) * (chg q (p.1 j) * ↑(gk (D.s t) p.2 (p.1 j).1)))
    exact (((tame_mg (a := 0) (b := 0) (D.hs t)).skew (ht.mul ((bdd_chg q).comp (measurable_pi_apply j))) (z := fun Z => (Z j).1) (by fun_prop)).const_mul
      (D.c t q)).congr fun p => by simp only [mg, gk]; /-> p : (Fin (n + 1) → X) × ℂ  ⊢ ψ p.1 * (↑(D.c t q) * (chg q (p.1 j) * ↑(rexp (-D.s t * ‖p.2 - (p.1 j).1‖ ^ 2)))) = ↑(D.c t q) * (ψ p.1 * chg q (p.1 j) * ((p.2 - (p.1 j).1) ^ 0 * (starRingEnd ℂ) (p.2 - (p.1 j).1) ^ 0 * ↑(rexp (-D.s t * ‖p.2 - (p.1 j).1‖ ^ 2)))) -/ ring
  have iR : Integrable fun p : (Fin (n + 1) → X) × ℂ => (∑ k ∈ D.IK, D.Rk (D.R p.1 p.2) p.2 k) * ‖ψ p.1‖ ^ 2 := by
    have tw (m) := ht.prod (tame_W (0, m))
    --> tw : ∀ (m : ℕ), Tame fun p => ψ p.1 * W (0, m) p.2
    simp only [Rk, sum_mul D.IK, sum_mul (I D.P), sum_mul (range D.MT), add_mul, sub_mul]
    --> ⊢ Integrable (fun p => ∑ x ∈ D.IK, (∑ x_1 ∈ I D.P, (D.N x x_1 x_1 / π * ‖D.R p.1 p.2 (x - x_1)‖ ^ 2 * ‖ψ p.1‖ ^ 2 - ∑ i ∈ range D.MT, 2 * D.C x x_1 * D.th i x x_1 * (‖W (0, i) p.2‖ ^ 2 * (D.R p.1 p.2 (x - x_1)).re) * ‖ψ p.1‖ ^ 2) + ∑ i ∈ range D.MT, (∑ a ∈ I D.A, D.th i x a ^ 2) * ‖W (0, i) p.2‖ ^ 2 * ‖ψ p.1‖ ^ 2)) volume
    refine integrable_finsetSum _ fun k _ => .add (integrable_finsetSum _ fun p _ => .sub ?_ (integrable_finsetSum _ fun m _ => ?_)) (integrable_finsetSum _ fun m _ => ?_)
    --> k : ℤ;  x✝¹ : k ∈ D.IK;  p : ℤ;  x✝ : p ∈ I D.P
    --> ⊢ Integrable (fun p_1 => D.N k p p / π * ‖D.R p_1.1 p_1.2 (k - p)‖ ^ 2 * ‖ψ p_1.1‖ ^ 2) volume
    · exact ((tR (k - p)).sqi.const_mul (D.N k p p / π)).congr (.of_forall fun _ => by simp only [norm_mul]; /-> x✝ : (Fin (n + 1) → X) × ℂ  ⊢ D.N k p p / π * (‖ψ x✝.1‖ * ‖D.R x✝.1 x✝.2 (k - p)‖) ^ 2 = D.N k p p / π * ‖D.R x✝.1 x✝.2 (k - p)‖ ^ 2 * ‖ψ x✝.1‖ ^ 2 -/ ring)
    --> k : ℤ;  x✝² : k ∈ D.IK;  p : ℤ;  x✝¹ : p ∈ I D.P;  m : ℕ;  x✝ : m ∈ range D.MT
    --> ⊢ Integrable (fun p_1 => 2 * D.C k p * D.th m k p * (‖W (0, m) p_1.2‖ ^ 2 * (D.R p_1.1 p_1.2 (k - p)).re) * ‖ψ p_1.1‖ ^ 2) volume
    · exact (((tw m).inn ((D.bdd_R (k - p)).mul (tw m).1)).const_mul (2 * D.C k p * D.th m k p)).congr (.of_forall fun _ => by
        --> x✝ : (Fin (n + 1) → X) × ℂ
        --> ⊢ (fun x => 2 * D.C k p * D.th m k p * ⟪ψ x.1 * W (0, m) x.2, D.R x.1 x.2 (k - p) * (ψ x.1 * W (0, m) x.2)⟫) x✝ = … x✝
        simp only [cin', cnorm, Complex.mul_re, Complex.mul_im]; ring)
    --> k : ℤ;  x✝¹ : k ∈ D.IK;  m : ℕ;  x✝ : m ∈ range D.MT
    --> ⊢ Integrable (fun p => (∑ a ∈ I D.A, D.th m k a ^ 2) * ‖W (0, m) p.2‖ ^ 2 * ‖ψ p.1‖ ^ 2) volume
    · exact ((tw m).sqi.const_mul (∑ a ∈ I D.A, D.th m k a ^ 2)).congr (.of_forall fun _ => by simp only [norm_mul]; /-> x✝ : (Fin (n + 1) → X) × ℂ  ⊢ (∑ a ∈ I D.A, D.th m k a ^ 2) * (‖ψ x✝.1‖ * ‖W (0, m) x✝.2‖) ^ 2 = (∑ a ∈ I D.A, D.th m k a ^ 2) * ‖W (0, m) x✝.2‖ ^ 2 * ‖ψ x✝.1‖ ^ 2 -/ ring)
  have iS := iE.add iQ
  --> iS : Integrable ((fun x => ∫ (y : ℝ), ind (x, y).2 * (D.phi (D.R (x, y).1.1 (x, y).1.2) (x, y).2 + D.Φ) * ‖sl ψ (x, y).1.1 ((x, y).1.2, (x, y).2)‖ ^ 2) + fun p => D.Qx (sl ψ p.1) p.2) volume
  have main := integral_nonneg_of_ae (μ := volume) (f := fun x : ℂ => (∫ Z, (∑ k ∈ D.IK, D.Rk (D.R Z x) x k) * ‖ψ Z‖ ^ 2) +
      (n + 1) * ∫ Y, ((∫ θ, ind θ * (D.phi (D.R Y x) θ + D.Φ) * ‖sl ψ Y (x, θ)‖ ^ 2) + D.Qx (sl ψ Y) x)) (by
    --> ⊢ 0 ≤ᵐ[volume] fun x => (∫ (Z : Fin (n + 1) → X), (∑ k ∈ D.IK, D.Rk (D.R Z x) x k) * ‖ψ Z‖ ^ 2) + (↑n + 1) * ∫ (Y : Fin n → X), (∫ (θ : ℝ), ind θ * (D.phi (D.R Y x) θ + D.Φ) * ‖sl ψ Y (x, θ)‖ ^ 2) + D.Qx (sl ψ Y) x
    filter_upwards [iS.prod_left_ae] with x hx
    --> x : ℂ
    --> hx : Integrable (fun x_1 => ((fun x => ∫ (y : ℝ), ind y * (D.phi (D.R x.1 x.2) y + D.Φ) * ‖sl ψ x.1 (x.2, y)‖ ^ 2) + fun p => D.Qx (sl ψ p.1) p.2) (x_1, x)) volume
    --> ⊢ 0 x ≤ (∫ (Z : Fin (n + 1) → X), (∑ k ∈ D.IK, D.Rk (D.R Z x) x k) * ‖ψ Z‖ ^ 2) + (↑n + 1) * ∫ (Y : Fin n → X), (∫ (θ : ℝ), ind θ * (D.phi (D.R Y x) θ + D.Φ) * ‖sl ψ Y (x, θ)‖ ^ 2) + D.Qx (sl ψ Y) x
    choose a b le h1 h2 using fun k : D.IK => D.step_pauli ht ha x k.2 (hN k k.2)
    --> a b : ↥D.IK → ℝ;  le : ∀ (k : ↥D.IK), a k ≤ b k
    --> h1 : ∀ (k : ↥D.IK), HasI (↑n !) (fun Y => D.Lk (D.R Y x) (sl ψ Y) x ↑k) (a k)
    --> h2 : ∀ (k : ↥D.IK), HasI (↑(n + 1)!) (fun Z => D.Rk (D.R Z x) x ↑k * ‖ψ Z‖ ^ 2) (b k)
    have h1 := HasI.sum univ h1; have h2 := HasI.sum univ h2
    --> h1 : HasI (↑n !) (fun x_1 => ∑ i, D.Lk (D.R x_1 x) (sl ψ x_1) x ↑i) (∑ i, a i)
    --> h2 : HasI (↑(n + 1)!) (fun x_1 => ∑ i, D.Rk (D.R x_1 x) x ↑i * ‖ψ x_1‖ ^ 2) (∑ i, b i)
    simp only [← sum_mul, sum_coe_sort] at h1 h2
    --> h1 : HasI (↑n !) (fun x_1 => ∑ i ∈ D.IK, D.Lk (D.R x_1 x) (sl ψ x_1) x i) (∑ i, a i)
    --> h2 : HasI (↑(n + 1)!) (fun x_1 => (∑ i ∈ D.IK, D.Rk (D.R x_1 x) x i) * ‖ψ x_1‖ ^ 2) (∑ i, b i)
    have nn {f : (Fin n → X) → ℝ} (h : ∀ Y, 0 ≤ f Y) : 0 ≤ ∫ Y, f Y := integral_nonneg h
    have p := nn fun Y => D.step_slice ok (D.R_cj Y x) (D.R_zero Y x) (u := sl ψ Y) (ht.slice Y) x (pos Y x)
    --> p : 0 ≤ ∫ (Y : Fin n → X), (∫ (θ : ℝ), ind θ * (D.phi (D.R Y x) θ + D.Φ) * ‖sl ψ Y (x, θ)‖ ^ 2) + D.Qx (sl ψ Y) x + ∑ k ∈ D.IK, D.Lk (D.R Y x) (sl ψ Y) x k
    simp only [Pi.add_apply] at hx
    --> hx : Integrable (fun x_1 => (∫ (y : ℝ), ind y * (D.phi (D.R x_1 x) y + D.Φ) * ‖sl ψ x_1 (x, y)‖ ^ 2) + D.Qx (sl ψ x_1) x) volume
    rw [integral_add hx h1.1, h1.2] at p
    --> p : 0 ≤ (∫ (a : Fin n → X), (∫ (y : ℝ), ind y * (D.phi (D.R a x) y + D.Φ) * ‖sl ψ a (x, y)‖ ^ 2) + D.Qx (sl ψ a) x) + ↑n ! * ∑ i, a i
    rw [Pi.zero_apply, h2.2, Nat.factorial_succ]; push_cast
    --> ⊢ 0 ≤ (↑n + 1) * ↑n ! * ∑ i, b i + …
    linear_combination (n + 1) * p + (n + 1) * n ! * sum_le_sum fun k (_ : k ∈ univ) => le k)
  --> main : 0 ≤ ∫ (x : ℂ), (∫ (Z : Fin (n + 1) → X), (∑ k ∈ D.IK, D.Rk (D.R Z x) x k) * ‖ψ Z‖ ^ 2) + (↑n + 1) * ∫ (Y : Fin n → X), (∫ (θ : ℝ), ind θ * (D.phi (D.R Y x) θ + D.Φ) * ‖sl ψ Y (x, θ)‖ ^ 2) + D.Qx (sl ψ Y) x
  have a1 := iR.integral_prod_right; have a2 := iS.integral_prod_right; have a3 := iR.integral_prod_left; have a4 := iQ.integral_prod_left
  --> a1 : Integrable (fun y => ∫ (x : Fin (n + 1) → X), (∑ k ∈ D.IK, D.Rk (D.R (x, y).1 (x, y).2) (x, y).2 k) * ‖ψ (x, y).1‖ ^ 2) volume
  --> a2 : Integrable (fun y => ∫ (x : Fin n → X), ((fun x => ∫ (y : ℝ), ind (x, y).2 * (D.phi (D.R (x, y).1.1 (x, y).1.2) (x, y).2 + D.Φ) * ‖sl ψ (x, y).1.1 ((x, y).1.2, (x, y).2)‖ ^ 2) + fun p => D.Qx (sl ψ p.1) p.2) (x, y)) volume
  --> a3 : Integrable (fun x => ∫ (y : ℂ), (∑ k ∈ D.IK, D.Rk (D.R (x, y).1 (x, y).2) (x, y).2 k) * ‖ψ (x, y).1‖ ^ 2) volume
  --> a4 : Integrable (fun x => ∫ (y : ℂ), D.Qx (sl ψ (x, y).1) (x, y).2) volume
  have s1 := (integral_prod_symm _ iR).symm.trans (integral_prod _ iR)
  --> s1 : ∫ (y : ℂ) (x : Fin (n + 1) → X), (∑ k ∈ D.IK, D.Rk (D.R (x, y).1 (x, y).2) (x, y).2 k) * ‖ψ (x, y).1‖ ^ 2 = ∫ (x : Fin (n + 1) → X) (y : ℂ), (∑ k ∈ D.IK, D.Rk (D.R (x, y).1 (x, y).2) (x, y).2 k) * ‖ψ (x, y).1‖ ^ 2
  have s2 := (integral_prod_symm _ iS).symm.trans (integral_add iE iQ)
  have s3 := integral_prod _ iQ
  --> s3 : ∫ (z : (Fin n → X) × ℂ), D.Qx (sl ψ z.1) z.2 ∂volume.prod volume = ∫ (x : Fin n → X) (y : ℂ), D.Qx (sl ψ (x, y).1) (x, y).2
  have s4 := (integral_prod _ iE0).symm.trans ((int_comp volume_preserving_prodAssoc.symm iE0).symm.trans
    (integral_prod _ (volume_preserving_prodAssoc.symm.integrable_comp_of_integrable iE0)))
  simp only [Pi.add_apply, integral_mul_const] at a1 a2 a3 a4 s1 s2 s3 s4
  --> a2 : Integrable (fun y => ∫ (x : Fin n → X), (∫ (y_1 : ℝ), ind y_1 * (D.phi (D.R x y) y_1 + D.Φ) * ‖sl ψ x (y, y_1)‖ ^ 2) + D.Qx (sl ψ x) y) volume
  --> a4 : Integrable (fun x => ∫ (y : ℂ), D.Qx (sl ψ x) y) volume
  --> s2 : ∫ (y : ℂ) (x : Fin n → X), (∫ (y_1 : ℝ), ind y_1 * (D.phi (D.R x y) y_1 + D.Φ) * ‖sl ψ x (y, y_1)‖ ^ 2) + D.Qx (sl ψ x) y = ∫ (x : (Fin n → X) × ℂ), ∫ (y : ℝ), ind y * (D.phi (D.R x.1 x.2) y + D.Φ) * ‖sl ψ x.1 (x.2, y)‖ ^ 2 ∂volume.prod volume + ∫ (p : (Fin n → X) × ℂ), D.Qx (sl ψ p.1) p.2 ∂volume.prod volume
  --> s3 : ∫ (z : (Fin n → X) × ℂ), D.Qx (sl ψ z.1) z.2 ∂volume.prod volume = ∫ (x : Fin n → X) (y : ℂ), D.Qx (sl ψ x) y
  --> a1 : Integrable (fun y => ∫ (x : Fin (n + 1) → X), (∑ x_1 ∈ D.IK, D.Rk (D.R x y) y x_1) * ‖ψ x‖ ^ 2) volume
  --> a3 : Integrable (fun x => (∫ (a : ℂ), ∑ x_1 ∈ D.IK, D.Rk (D.R x a) a x_1) * ‖ψ x‖ ^ 2) volume
  --> s1 : ∫ (y : ℂ) (x : Fin (n + 1) → X), (∑ x_1 ∈ D.IK, D.Rk (D.R x y) y x_1) * ‖ψ x‖ ^ 2 = ∫ (x : Fin (n + 1) → X), (∫ (a : ℂ), ∑ x_1 ∈ D.IK, D.Rk (D.R x a) a x_1) * ‖ψ x‖ ^ 2
  refine ⟨a3, a4, main.trans_eq ?_⟩
  --> ⊢ ∫ (x : ℂ), (∫ (Z : Fin (n + 1) → X), (∑ k ∈ D.IK, D.Rk (D.R Z x) x k) * ‖ψ Z‖ ^ 2) + (↑n + 1) * ∫ (Y : Fin n → X), (∫ (θ : ℝ), ind θ * (D.phi (D.R Y x) θ + D.Φ) * ‖sl ψ Y (x, θ)‖ ^ 2) + D.Qx (sl ψ Y) x = …
  rw [integral_add a1 (a2.const_mul _), integral_const_mul, s1, s2]; /-> ⊢ (∫ (x : Fin (n + 1) → X), (∫ (a : ℂ), ∑ x_1 ∈ D.IK, D.Rk (D.R x a) a x_1) * ‖ψ x‖ ^ 2) + (↑n + 1) * (∫ (x : (Fin n → X) × ℂ), ∫ (y : ℝ), ind y * (D.phi (D.R x.1 x.2) y + D.Φ) * ‖sl ψ x.1 (x.2, y)‖ ^ 2 ∂volume.prod volume + ∫ (p : (Fin n → X) × ℂ), D.Qx (sl ψ p.1) p.2 ∂volume.prod volume) = … -/ congr 3
end Cert
end NS
end
end

-- Module Lp
section
set_option maxHeartbeats 200000
noncomputable section
namespace NS
open Finset ComplexConjugate Real
open scoped RealInnerProductSpace

def gq (b x : ℝ) : ℝ := rexp (-x ^ 2 / (4 * b)) / √(4 * π * b)
theorem gq_pos {b} (hb : 0 < b) (x) : 0 < gq b x := by unfold gq; /-> ⊢ 0 < rexp (-x ^ 2 / (4 * b)) / √(4 * π * b) -/ positivity
theorem poisson {b g Δ : ℝ} (hb : 1 ≤ b) (hg : 0 ≤ g) (hΔ : |Δ| ≤ 2 * π - g) : ∃ Θ, HasSum (fun q : ℤ => gq b q * cos (q * Δ)) Θ ∧
    rexp (-b * Δ ^ 2) ≤ Θ ∧ Θ ≤ rexp (-b * Δ ^ 2) + 4 * rexp (-b * g ^ 2) := by
  have b0 : 0 < b := by linarith
  let F (n : ℤ) := rexp (-b * (Δ - 2 * π * n) ^ 2)
  have side {f : ℕ → ℝ} (h : ∀ n : ℕ, g + n ≤ |f n|) : ∃ a, HasSum (fun n => rexp (-b * f n ^ 2)) a ∧ 0 ≤ a ∧ a ≤ rexp (-b * g ^ 2) * 2 := by
    have G := hasSum_geometric_two.mul_left (rexp (-b * g ^ 2))
    --> G : HasSum (fun i => rexp (-b * g ^ 2) * (1 / 2) ^ i) (rexp (-b * g ^ 2) * 2)
    have l (n : ℕ) : rexp (-b * f n ^ 2) ≤ rexp (-b * g ^ 2) * (1 / 2) ^ n := by
      have : (n : ℝ) ≤ n ^ 2 := by exact_mod_cast Nat.le_self_pow (by simp) n
      have k : g ^ 2 + n ≤ f n ^ 2 := by grw [← sq_abs (f n), ← h n]; /-> ⊢ g ^ 2 + ↑n ≤ (g + ↑n) ^ 2 -/ nlinarith [n.cast_nonneg (α := ℝ)]
      grw [← exp_neg_one_lt_half, ← exp_nat_mul, ← exp_add, exp_le_exp]; /-> ⊢ -b * f n ^ 2 ≤ -b * g ^ 2 + ↑n * -1 -/ nlinarith [n.cast_nonneg (α := ℝ)]
    have S := (G.summable.of_nonneg_of_le (fun _ => (exp_pos _).le) l).hasSum
    --> S : HasSum (fun x => rexp (-b * f x ^ 2)) (∑' (b_1 : ℕ), rexp (-b * f b_1 ^ 2))
    exact ⟨_, S, S.nonneg fun _ => (exp_pos _).le, hasSum_le l S G⟩
  obtain ⟨a1, s1, p1, l1⟩ := side (f := fun n => Δ - 2 * π * (n + 1)) fun n => le_abs.2 (.inr (by nlinarith [abs_le.1 hΔ, two_le_pi, n.cast_nonneg (α := ℝ)]))
  --> a1 : ℝ;  s1 : HasSum (fun n => rexp (-b * (Δ - 2 * π * (↑n + 1)) ^ 2)) a1;  p1 : 0 ≤ a1
  --> l1 : a1 ≤ rexp (-b * g ^ 2) * 2
  obtain ⟨a2, s2, p2, l2⟩ := side (f := fun n => Δ - 2 * π * -(n + 1)) fun n => le_abs.2 (.inl (by nlinarith [abs_le.1 hΔ, two_le_pi, n.cast_nonneg (α := ℝ)]))
  --> a2 : ℝ;  s2 : HasSum (fun n => rexp (-b * (Δ - 2 * π * -(↑n + 1)) ^ 2)) a2;  p2 : 0 ≤ a2
  --> l2 : a2 ≤ rexp (-b * g ^ 2) * 2
  have S := HasSum.of_add_one_of_neg_add_one (f := F) (m := a1) (m' := a2) (by simp only [F]; push_cast; exact s1) (by simp only [F]; push_cast; /-> ⊢ HasSum (fun n => rexp (-b * (Δ - 2 * π * -(↑n + 1)) ^ 2)) a2 -/ exact s2)
  --> S : HasSum F (a1 + F 0 + a2)
  rw [show F 0 = rexp (-b * Δ ^ 2) by simp [F]] at S
  --> S : HasSum F (a1 + rexp (-b * Δ ^ 2) + a2)
  refine ⟨a1 + rexp (-b * Δ ^ 2) + a2, ?_, by linarith, by linarith⟩
  --> ⊢ HasSum (fun q => gq b ↑q * cos (↑q * Δ)) (a1 + rexp (-b * Δ ^ 2) + a2)
  have P := Complex.tsum_exp_neg_quadratic (a := ((4 * π * b)⁻¹ : ℝ)) (by rw [Complex.ofReal_re]; positivity) (Complex.I * Δ / (2 * π))
  --> P : ∑' (n : ℤ), Complex.exp (-↑π * ↑(4 * π * b)⁻¹ * ↑n ^ 2 + 2 * ↑π * (Complex.I * ↑Δ / (2 * ↑π)) * ↑n) = 1 / ↑(4 * π * b)⁻¹ ^ (1 / 2) * ∑' (n : ℤ), Complex.exp (-↑π / ↑(4 * π * b)⁻¹ * (↑n + Complex.I * (Complex.I * ↑Δ / (2 * ↑π))) ^ 2)
  have c0 : (b : ℂ) ≠ 0 := by simp [b0.ne']
  have e1 (n : ℤ) : Complex.exp (-π * ((4 * π * b)⁻¹ : ℝ) * n ^ 2 + 2 * π * (Complex.I * Δ / (2 * π)) * n) = (rexp (-(n : ℝ) ^ 2 / (4 * b)) : ℝ) * ph n Δ := by
    rw [ph]; push_cast; rw [← Complex.exp_add]; congr 1; /-> ⊢ -↑π * (4 * ↑π * ↑b)⁻¹ * ↑n ^ 2 + … = -↑n ^ 2 / (4 * ↑b) + ↑n * ↑Δ * Complex.I -/ field_simp
  have e2 (n : ℤ) : Complex.exp (-π / ((4 * π * b)⁻¹ : ℝ) * (n + Complex.I * (Complex.I * Δ / (2 * π))) ^ 2) = F n := by
    simp only [F, ← mul_div_assoc, ← mul_assoc, Complex.I_mul_I]; push_cast; congr 1; field_simp; /-> ⊢ -(4 * (↑π * ↑n * 2 + -↑Δ) ^ 2) = -(2 ^ 2 * (↑Δ - ↑π * ↑n * 2) ^ 2) -/ ring
  have e3 : 1 / (((4 * π * b)⁻¹ : ℝ) : ℂ) ^ (1 / 2 : ℂ) = (√(4 * π * b) : ℝ) := by
    rw [show (1 / 2 : ℂ) = (1 / 2 : ℝ) by simp, ← Complex.ofReal_cpow (by positivity), ← sqrt_eq_rpow, sqrt_inv]; /-> ⊢ 1 / ↑(√(4 * π * b))⁻¹ = ↑√(4 * π * b) -/ simp only [Complex.ofReal_inv, one_div, inv_inv]
  simp only [e1, e2, e3, ← Complex.ofReal_tsum, S.tsum_eq, ← Complex.ofReal_mul] at P
  --> P : ∑' (n : ℤ), ↑(rexp (-↑n ^ 2 / (4 * b))) * ph n Δ = ↑(√(4 * π * b) * (a1 + rexp (-b * Δ ^ 2) + a2))
  have sm : Summable fun n : ℤ => (rexp (-(n : ℝ) ^ 2 / (4 * b)) : ℝ) * ph n Δ := by
    by_contra h; rw [tsum_eq_zero_of_not_summable h] at P; /-> P : 0 = ↑(√(4 * π * b) * (a1 + rexp (-b * Δ ^ 2) + a2));  h : ¬Summable fun n => ↑(rexp (-↑n ^ 2 / (4 * b))) * ph n Δ  ⊢ False -/ exact Complex.ofReal_ne_zero.2 (by positivity) P.symm
  have := (Complex.hasSum_re (sm.hasSum_iff.2 P)).div_const √(4 * π * b)
  --> this : HasSum (fun i => (↑(rexp (-↑i ^ 2 / (4 * b))) * ph i Δ).re / √(4 * π * b)) ((↑(√(4 * π * b) * (a1 + rexp (-b * Δ ^ 2) + a2))).re / √(4 * π * b))
  rw [Complex.ofReal_re, mul_div_cancel_left₀ _ (by positivity)] at this
  --> this : HasSum (fun i => (↑(rexp (-↑i ^ 2 / (4 * b))) * ph i Δ).re / √(4 * π * b)) (a1 + rexp (-b * Δ ^ 2) + a2)
  simpa only [Complex.re_ofReal_mul, ph_re, gq, div_mul_eq_mul_div] using this

def tp (n : ℕ) (A : ℕ → ℝ) (θ : ℝ) : ℝ := ∑ d ∈ range n, A d * cos (d * θ)
theorem sum_I {E : Type*} [AddCommMonoid E] (n : ℕ) (f : ℤ → E) : ∑ q ∈ I n, f q = ∑ i ∈ range (2 * n + 1), f (i - n) := by
  refine (sum_nbij' (fun i : ℕ => (i : ℤ) - n) (fun q => (q + n).toNat) ?_ ?_ ?_ ?_ fun _ _ => rfl).symm <;> intro a <;> simp only [mem_I, mem_range] <;> omega
theorem ex_I {n q} (h : q ∈ I n) : ∃ i : ℕ, i < 2 * n + 1 ∧ q = i - n := ⟨(q + n).toNat, by rw [mem_I] at h; /-> h : q.natAbs ≤ n  ⊢ (q + ↑n).toNat < 2 * n + 1 ∧ q = ↑(q + ↑n).toNat - ↑n -/ omega⟩
theorem sum_I_cos (n : ℕ) (f : ℤ → ℝ) (θ) : ∑ q ∈ I n, f q * cos (q * θ) = tp (n + 1) (fun d => if d = 0 then f 0 else f d + f (-d)) θ := by
  induction n with
  --> ⊢ ∑ q ∈ I 0, f q * cos (↑q * θ) = tp (0 + 1) (fun d => if d = 0 then f 0 else f ↑d + f (-↑d)) θ
  | zero => simp [I, tp]
  | succ n ih =>
    --> ih : ∑ q ∈ I n, f q * cos (↑q * θ) = tp (n + 1) (fun d => if d = 0 then f 0 else f ↑d + f (-↑d)) θ
    --> ⊢ ∑ q ∈ I (n + 1), f q * cos (↑q * θ) = tp (n + 1 + 1) (fun d => if d = 0 then f 0 else f ↑d + f (-↑d)) θ
    rw [tp, sum_range_succ, ← tp, ← ih, show I (n + 1) = insert (n + 1 : ℤ) (insert (-(n + 1) : ℤ) (I n)) by ext; simp only [mem_insert, mem_I]; /-> a✝ : ℤ  ⊢ a✝.natAbs ≤ n + 1 ↔ a✝ = ↑n + 1 ∨ a✝ = -(↑n + 1) ∨ a✝.natAbs ≤ n -/ omega,
      sum_insert (by simp only [mem_insert, mem_I]; omega), sum_insert (by simp only [mem_I]; omega), if_neg (by omega)]
    --> ⊢ f (↑n + 1) * cos (↑(↑n + 1) * θ) + (f (-(↑n + 1)) * cos (↑(-(↑n + 1)) * θ) + ∑ x ∈ I n, f x * cos (↑x * θ)) = ∑ q ∈ I n, f q * cos (↑q * θ) + (f ↑(n + 1) + f (-↑(n + 1))) * cos (↑(n + 1) * θ)
    push_cast; rw [neg_mul, cos_neg]; /-> ⊢ f (↑n + 1) * cos ((↑n + 1) * θ) + (f (-(↑n + 1)) * cos ((↑n + 1) * θ) + ∑ x ∈ I n, f x * cos (↑x * θ)) = ∑ x ∈ I n, f x * cos (↑x * θ) + (f (↑n + 1) + f (-(↑n + 1))) * cos ((↑n + 1) * θ) -/ ring
def gt (b : ℝ) (d : ℕ) : ℝ := (if d = 0 then 1 else 2) * gq b d
theorem gauss_le_tp {b Δ : ℝ} (hb : 1 ≤ b) (hΔ : |Δ| ≤ 3.28) (n) : rexp (-b * Δ ^ 2) ≤ tp (n + 1) (gt b) Δ + (1 + 4 * rexp (-b * 9) - ∑ d ∈ range (n + 1), gt b d) := by
  obtain ⟨a, s1, l1, -⟩ := poisson (g := 3) (Δ := Δ) hb (by norm_num) (by linarith [pi_gt_d2])
  --> a : ℝ;  s1 : HasSum (fun q => gq b ↑q * cos (↑q * Δ)) a;  l1 : rexp (-b * Δ ^ 2) ≤ a
  obtain ⟨c, s2, -, l2⟩ := poisson (g := 3) (Δ := 0) hb (by norm_num) (by rw [abs_zero]; /-> ⊢ 0 ≤ 2 * π - 3 -/ linarith [pi_gt_d2])
  --> c : ℝ;  s2 : HasSum (fun q => gq b ↑q * cos (↑q * 0)) c
  --> l2 : c ≤ rexp (-b * 0 ^ 2) + 4 * rexp (-b * 3 ^ 2)
  have := sum_le_hasSum (I n) (fun q _ => by simpa using mul_le_mul_of_nonneg_left (cos_le_one (q * Δ)) (gq_pos (by linarith : 0 < b) q).le) (s2.sub s1)
  --> this : ∑ i ∈ I n, (gq b ↑i * cos (↑i * 0) - gq b ↑i * cos (↑i * Δ)) ≤ c - a
  have e : (fun d : ℕ => if d = 0 then gq b (0 : ℤ) else gq b (d : ℤ) + gq b (-d : ℤ)) = gt b := by ext d; unfold gt; /-> d : ℕ  ⊢ (if d = 0 then gq b ↑0 else gq b ↑↑d + gq b ↑(-↑d)) = (if d = 0 then 1 else 2) * gq b ↑d -/ split_ifs with h <;> simp [h, gq, two_mul]
  rw [sum_sub_distrib, sum_I_cos, sum_I_cos, e, tp] at this; norm_num at this l2 ⊢ l1; /-> this : ∑ x ∈ range (n + 1), gt b x ≤ c - a + tp (n + 1) (gt b) Δ;  l2 : c ≤ 1 + 4 * rexp (-(b * 9));  l1 : rexp (-(b * Δ ^ 2)) ≤ a  ⊢ rexp (-(b * Δ ^ 2)) ≤ tp (n + 1) (gt b) Δ + (1 + 4 * rexp (-(b * 9)) - ∑ d ∈ range (n + 1), gt b d) -/ linarith

theorem tp_near (n A θ θ') : |tp n A θ - tp n A θ'| ≤ (∑ d ∈ range n, |A d| * d) * |θ - θ'| := by
  rw [tp, tp, ← sum_sub_distrib, sum_mul]; refine (abs_sum_le_sum_abs _ _).trans (sum_le_sum fun d _ => ?_)
  --> d : ℕ;  x✝ : d ∈ range n  ⊢ |A d * cos (↑d * θ) - A d * cos (↑d * θ')| ≤ |A d| * ↑d * |θ - θ'|
  grw [← mul_sub, abs_mul, abs_cos_sub_cos_le, ← mul_sub, abs_mul, Nat.abs_cast, mul_assoc]
theorem abs_tp (n A θ) : |tp n A θ| ≤ ∑ d ∈ range n, |A d| :=
  (abs_sum_le_sum_abs _ _).trans (sum_le_sum fun d _ => by grw [abs_mul, abs_cos_le_one, mul_one])
def pe (a : ℕ) (s r : ℝ) : ℝ := r ^ a * rexp (-s * r)
theorem pe_le {a : ℕ} {s r R : ℝ} (hr : 0 ≤ r) (hR : 0 < R) (h : 0 ≤ (r - R) * (s * R - a)) : pe a s r ≤ pe a s R := by
  have : r ≤ R * rexp ((r - R) / R) := by grw [← add_one_le_exp]; apply le_of_eq; field_simp; /-> ⊢ r = r - R + R -/ ring
  grw [pe, pow_le_pow_left₀ hr this, mul_pow, ← exp_nat_mul, mul_assoc, ← exp_add, pe]; gcongr _ * rexp ?_
  --> ⊢ ↑a * ((r - R) / R) + -s * r ≤ -s * R
  apply le_of_mul_le_mul_left _ hR; field_simp; /-> ⊢ ↑a * (r - R) + -(R * r * s) ≤ -(R ^ 2 * s) -/ nlinarith
def plo (a : ℕ) (s r R : ℝ) : ℝ := if r < R then min (pe a s r) (pe a s R) else 0
def phi (a : ℕ) (s r R : ℝ) : ℝ := if a = 0 then pe a s r else pe a s (if r < R then min R (max r (a / s)) else max r (a / s))
theorem pe_mem {a s r R x} (hs : 0 ≤ s) (ha : a = 0 ∨ 0 < s) (h0 : 0 ≤ r) (h1 : r ≤ x) (h2 : r < R → x ≤ R) : plo a s r R ≤ pe a s x ∧ pe a s x ≤ phi a s r R := by
  have x0 := h0.trans h1
  --> x0 : 0 ≤ x
  constructor
  --> ⊢ plo a s r R ≤ pe a s x
  · unfold plo; split_ifs with h; swap; unfold pe; /-> h : ¬r < R  ⊢ 0 ≤ x ^ a * rexp (-s * x) -/ positivity
    --> h : r < R  ⊢ min (pe a s r) (pe a s R) ≤ pe a s x
    rcases h1.eq_or_lt with rfl | l; /-> h1 : r ≤ r;  h2 : r < R → r ≤ R;  x0 : 0 ≤ r  ⊢ min (pe a s r) (pe a s R) ≤ pe a s r -/ exact min_le_left _ _
    --> l : r < x
    rcases le_total (s * x) a with c | c
    --> c : s * x ≤ ↑a
    · exact min_le_of_left_le (pe_le h0 (by linarith) (by nlinarith))
    --> c : ↑a ≤ s * x
    · exact min_le_of_right_le (pe_le (by linarith) (by linarith) (by nlinarith [h2 h]))
  --> ⊢ pe a s x ≤ phi a s r R
  · unfold phi; by_cases z : a = 0
    --> z : a = 0
    --> ⊢ pe a s x ≤ if a = 0 then pe a s r else pe a s (if r < R then min R (max r (↑a / s)) else max r (↑a / s))
    · simp [z, pe]; /-> ⊢ s * r ≤ s * x -/ gcongr
    --> z : ¬a = 0
    --> ⊢ pe a s x ≤ if a = 0 then pe a s r else pe a s (if r < R then min R (max r (↑a / s)) else max r (↑a / s))
    have s0 := ha.resolve_left z
    --> s0 : 0 < s
    have p : 0 < a / s := by positivity
    have e : (a : ℝ) = s * (a / s) := by field_simp
    rw [if_neg z]; generalize a / s = c at *
    --> c : ℝ;  p : 0 < c;  e : ↑a = s * c  ⊢ pe a s x ≤ pe a s (if r < R then min R (max r c) else max r c)
    refine pe_le x0 (by grind) ?_
    --> ⊢ 0 ≤ (x - if r < R then min R (max r c) else max r c) * ((s * if r < R then min R (max r c) else max r c) - ↑a)
    rw [e, ← mul_sub, mul_left_comm]; refine mul_nonneg hs (mul_nonneg_iff.2 ?_); /-> ⊢ (0 ≤ x - …) ∧ 0 ≤ (if r < R then min R (max r c) else max r c) - c ∨ (x - …) ≤ 0 ∧ (if r < R then min R (max r c) else max r c) - c ≤ 0 -/ grind
/-- A bound on a sum of radial functions times trigonometric polynomials, from a grid. -/
theorem grid_le {n nd nr nθ : ℕ} {a : ℕ → ℕ} {s g : ℕ → ℝ} {A : ℕ → ℕ → ℝ} {σ B : ℝ} (hσ : |σ| = 1) (hs : ∀ t < n, 0 ≤ s t ∧ (a t = 0 ∨ 0 < s t))
    (g0 : ∀ i, 0 ≤ g i) (g1 : g (nr + 1) = 0)
    (h : ∀ j < nθ + 2, ∀ i < nr + 1, ∑ t ∈ range n, (let c := σ * tp nd (A t) (j * π / (nθ + 1)) + (∑ d ∈ range nd, |A t d| * d) * (π / (nθ + 1));
      max (plo (a t) (s t) (g i) (g (i + 1)) * c) (phi (a t) (s t) (g i) (g (i + 1)) * c)) ≤ B)
    {z : ℂ} (hz : g 0 ≤ ‖z‖ ^ 2) (θ) : σ * ∑ t ∈ range n, rg (a t) (s t) z * tp nd (A t) θ ≤ B := by
  obtain ⟨i, hi, h1, h2⟩ : ∃ i < nr + 1, g i ≤ ‖z‖ ^ 2 ∧ (g i < g (i + 1) → ‖z‖ ^ 2 ≤ g (i + 1)) := by
    by_contra! c
    --> c : ∀ i < nr + 1, g i ≤ ‖z‖ ^ 2 → g i < g (i + 1) ∧ g (i + 1) < ‖z‖ ^ 2  ⊢ False
    have (i) (hi : i < nr + 1) : g i ≤ ‖z‖ ^ 2 := by
      induction i with
      --> hi : 0 < nr + 1  ⊢ g 0 ≤ ‖z‖ ^ 2
      | zero => exact hz
      --> ih : i < nr + 1 → g i ≤ ‖z‖ ^ 2;  hi : i + 1 < nr + 1  ⊢ g (i + 1) ≤ ‖z‖ ^ 2
      | succ i ih => exact (c i (by omega) (ih (by omega))).2.le
    linarith [(c nr (by omega) (this nr (by omega))).1, g0 nr]
  have e (A) : tp nd A θ = tp nd A (arccos (cos θ)) := sum_congr rfl fun d _ => by
    --> h : ∀ j < nθ + 2, ∀ i < nr + 1, (∑ t ∈ range n, let c := σ * tp nd (A✝ t) (↑j * π / (↑nθ + 1)) + (∑ d ∈ range nd, |A✝ t d| * ↑d) * (π / (↑nθ + 1)); …) ≤ B
    --> A : ℕ → ℝ;  d : ℕ;  x✝ : d ∈ range nd  ⊢ A d * cos (↑d * θ) = A d * cos (↑d * arccos (cos θ))
    have k (x) := Polynomial.Chebyshev.T_real_cos x d
    --> k : ∀ (x : ℝ), Polynomial.eval (cos x) (Polynomial.Chebyshev.T ℝ ↑d) = cos (↑↑d * x)
    push_cast at k; /-> k : ∀ (x : ℝ), Polynomial.eval (cos x) (Polynomial.Chebyshev.T ℝ ↑d) = cos (↑d * x) -/ rw [← k, ← k, cos_arccos (neg_one_le_cos _) (cos_le_one _)]
  simp only [e]; have l := arccos_nonneg (cos θ); have u := arccos_le_pi (cos θ); generalize arccos (cos θ) = θ at l u
  --> e : ∀ (A : ℕ → ℝ), tp nd A θ✝ = tp nd A (arccos (cos θ✝));  l : 0 ≤ θ;  u : θ ≤ π
  --> ⊢ σ * ∑ x ∈ range n, rg (a x) (s x) z * tp nd (A x) θ ≤ B
  have d : 0 < π / (nθ + 1) := by positivity
  obtain ⟨j, hj, near⟩ : ∃ j < nθ + 2, |θ - j * π / (nθ + 1)| ≤ π / (nθ + 1) := by
    have a := (le_div_iff₀ d).1 (Nat.floor_le (div_nonneg l d.le)); have b := (div_lt_iff₀ d).1 (Nat.lt_floor_add_one (θ / (π / (nθ + 1))))
    --> hs : ∀ t < n, 0 ≤ s t ∧ (a✝ t = 0 ∨ 0 < s t)
    --> h : ∀ j < nθ + 2, ∀ i < nr + 1, (∑ t ∈ range n, let c := …; max (plo (a✝ t) (s t) (g i) (g (i + 1)) * c) (phi (a✝ t) (s t) (g i) (g (i + 1)) * c)) ≤ B
    --> a : ↑⌊θ / (π / (↑nθ + 1))⌋₊ * (π / (↑nθ + 1)) ≤ θ
    --> b : θ < (↑⌊θ / (π / (↑nθ + 1))⌋₊ + 1) * (π / (↑nθ + 1))
    refine ⟨⌊θ / (π / (nθ + 1))⌋₊, Nat.lt_succ_of_le (Nat.floor_le_of_le ?_), by rw [mul_div_assoc, abs_le]; /-> ⊢ -(π / (↑nθ + 1)) ≤ θ - ↑⌊θ / (π / (↑nθ + 1))⌋₊ * (π / (↑nθ + 1)) ∧ θ - ↑⌊θ / (π / (↑nθ + 1))⌋₊ * (π / (↑nθ + 1)) ≤ π / (↑nθ + 1) -/ constructor <;> linarith⟩
    --> ⊢ θ / (π / (↑nθ + 1)) ≤ ↑(nθ + 1)
    grw [u]; /-> ⊢ π / (π / (↑nθ + 1)) ≤ ↑(nθ + 1) -/ simp
  refine le_trans ?_ (h j hj i hi); rw [mul_sum]; refine sum_le_sum fun t ht => ?_
  --> t : ℕ;  ht : t ∈ range n
  --> ⊢ σ * (rg (a t) (s t) z * tp nd (A t) θ) ≤ let c := σ * tp nd (A t) (↑j * π / (↑nθ + 1)) + (∑ d ∈ range nd, |A t d| * ↑d) * (π / (↑nθ + 1)); max (plo (a t) (s t) (g i) (g (i + 1)) * c) (phi (a t) (s t) (g i) (g (i + 1)) * c)
  obtain ⟨p1, p2⟩ := pe_mem (hs t (mem_range.1 ht)).1 (hs t (mem_range.1 ht)).2 (g0 i) h1 h2
  --> p1 : plo (a t) (s t) (g i) (g (i + 1)) ≤ pe (a t) (s t) (‖z‖ ^ 2)
  --> p2 : pe (a t) (s t) (‖z‖ ^ 2) ≤ phi (a t) (s t) (g i) (g (i + 1))
  have k := (le_abs_self (σ * (tp nd (A t) θ - tp nd (A t) (j * π / (nθ + 1)))))
  --> k : σ * (tp nd (A t) θ - tp nd (A t) (↑j * π / (↑nθ + 1))) ≤ |σ * (tp nd (A t) θ - tp nd (A t) (↑j * π / (↑nθ + 1)))|
  grw [abs_mul, hσ, one_mul, tp_near, near, mul_sub, sub_le_iff_le_add'] at k
  --> k : σ * tp nd (A t) θ ≤ σ * tp nd (A t) (↑j * π / (↑nθ + 1)) + (∑ d ∈ range nd, |A t d| * ↑d) * (π / (↑nθ + 1))
  rw [mul_left_comm]; refine (mul_le_mul_of_nonneg_left k (by unfold rg; positivity)).trans ?_
  --> ⊢ rg (a t) (s t) z * (… + …) ≤ let c := σ * tp nd (A t) (↑j * π / (↑nθ + 1)) + (∑ d ∈ range nd, |A t d| * ↑d) * (π / (↑nθ + 1)); …
  dsimp only; generalize _ + _ * (π / (nθ + 1)) = c
  --> c : ℝ
  --> ⊢ rg (a t) (s t) z * c ≤ max (plo (a t) (s t) (g i) (g (i + 1)) * c) (phi (a t) (s t) (g i) (g (i + 1)) * c)
  rcases le_total 0 c with h | h
  --> h : 0 ≤ c
  exacts [le_max_of_le_right (mul_le_mul_of_nonneg_right p2 h), le_max_of_le_left (mul_le_mul_of_nonpos_right p1 h)]

/-! Fourier coefficients of the potential, up to negligible tails. -/
theorem near_sum {ι : Type*} {s : Finset ι} {f g c : ι → ℝ} {e : ℝ} (h : ∀ i ∈ s, |f i - g i| ≤ e) :
    |∑ i ∈ s, c i * f i - ∑ i ∈ s, c i * g i| ≤ (∑ i ∈ s, |c i|) * e := by
  rw [← sum_sub_distrib, sum_mul]; refine (abs_sum_le_sum_abs _ _).trans (sum_le_sum fun d hd => ?_); /-> d : ι;  hd : d ∈ s  ⊢ |c d * f d - c d * g d| ≤ |c d| * e -/ grw [← mul_sub, abs_mul, h d hd]
theorem near_range {n : ℕ} {f g : ℕ → ℝ} {e : ℝ} (h : ∀ i < n, |f i - g i| ≤ e) : |∑ i ∈ range n, f i - ∑ i ∈ range n, g i| ≤ n * e := by
  simpa using near_sum (s := range n) (c := fun _ => 1) fun i hi => h i (mem_range.1 hi)
theorem jj_gauss {b z : ℝ} (hb : 40 ≤ b) (hz : |z| ≤ 1.1) (n : ℤ) : |jj (fun θ => rexp (-b * (θ - z) ^ 2)) n - gq b n * cos (n * z)| ≤ 1 / 10 ^ 60 := by
  have b0 : 0 < b := by linarith
  have I {b : ℝ} (h : 0 < b) := (integrable_exp_neg_mul_sq h).comp_sub_right z
  --> I : ∀ {b : ℝ}, 0 < b → Integrable (fun t => rexp (-b * (t - z) ^ 2)) volume
  have w : HasI (2 * π) (fun θ => cos (n * θ) * rexp (-b * (θ - z) ^ 2)) (gq b n * cos (n * z)) := by
    have i := integrable_cexp_quadratic' (b := -b) (by simpa) (2 * b * z + n * Complex.I) (-b * z ^ 2)
    --> i : Integrable (fun x => Complex.exp (-↑b * ↑x ^ 2 + (2 * ↑b * ↑z + ↑n * Complex.I) * ↑x + -↑b * ↑z ^ 2)) volume
    have e (θ : ℝ) : cos (n * θ) * rexp (-b * (θ - z) ^ 2) = RCLike.re (Complex.exp (-b * (θ : ℂ) ^ 2 + (2 * b * z + n * Complex.I) * θ + -b * z ^ 2)) := by
      simp [Complex.exp_re, sq]; /-> ⊢ cos (↑n * θ) * rexp (-(b * ((θ - z) * (θ - z)))) = rexp (-(b * (θ * θ)) + 2 * b * z * θ + -(b * (z * z))) * cos (↑n * θ) -/ ring_nf
    simp only [e]; refine ⟨i.re, ?_⟩
    --> ⊢ ∫ (x : ℝ), (fun θ => RCLike.re (Complex.exp (-↑b * ↑θ ^ 2 + (2 * ↑b * ↑z + ↑n * Complex.I) * ↑θ + -↑b * ↑z ^ 2))) x = 2 * π * (gq b ↑n * cos (↑n * z))
    have c0 : (b : ℂ) ≠ 0 := by simp [b0.ne']
    have k : -b * (z : ℂ) ^ 2 - (2 * b * z + n * Complex.I) ^ 2 / (4 * -b) = (-(n : ℝ) ^ 2 / (4 * b) : ℝ) + (n * z : ℝ) * Complex.I := by
      rw [add_sq, mul_pow (n : ℂ), Complex.I_sq]; push_cast; field_simp; /-> ⊢ -(↑b ^ 2 * ↑z ^ 2 * 4) - -(↑b * ↑z * 2 ^ 2 * (↑b * ↑z + ↑n * Complex.I) + -↑n ^ 2) = ↑n * (-↑n + ↑b * ↑z * Complex.I * 4) -/ ring
    have s : √(π / b) = 2 * π / √(4 * π * b) := by rw [sqrt_eq_iff_mul_self_eq_of_pos (by positivity), div_mul_div_comm, mul_self_sqrt (by positivity)]; field_simp; /-> ⊢ 2 ^ 2 = 4 -/ ring
    rw [integral_re i, integral_cexp_quadratic (by simpa), k, neg_neg, show (1 / 2 : ℂ) = (1 / 2 : ℝ) by simp, ← Complex.ofReal_div, ← Complex.ofReal_cpow (by positivity),
      ← sqrt_eq_rpow, Complex.exp_add, ← Complex.ofReal_exp, RCLike.re_to_complex, Complex.re_ofReal_mul, Complex.re_ofReal_mul, Complex.exp_ofReal_mul_I_re, s, gq]; /-> ⊢ 2 * π / √(4 * π * b) * (rexp (-↑n ^ 2 / (4 * b)) * cos (↑n * z)) = 2 * π * (rexp (-↑n ^ 2 / (4 * b)) / √(4 * π * b) * cos (↑n * z)) -/ ring
  have a := integral_add_compl (measurableSet_Ioc (a := -π) (b := π)) w.1
  --> a : ∫ (x : ℝ) in Set.Ioc (-π) π, cos (↑n * x) * rexp (-b * (x - z) ^ 2) ∂volume + ∫ (x : ℝ) in (Set.Ioc (-π) π)ᶜ, cos (↑n * x) * rexp (-b * (x - z) ^ 2) ∂volume = ∫ (x : ℝ), cos (↑n * x) * rexp (-b * (x - z) ^ 2) ∂volume
  rw [w.2, ← intervalIntegral.integral_of_le (by linarith [pi_pos]), ← integral_indicator measurableSet_Ioc.compl] at a
  --> a : (∫ (x : ℝ) in -π..π, …) + ∫ (x : ℝ), (Set.Ioc (-π) π)ᶜ.indicator (fun x => …) x ∂volume = 2 * π * (gq b ↑n * cos (↑n * z))
  have t := norm_integral_le_of_norm_le (f := (Set.Ioc (-π) π)ᶜ.indicator fun θ => cos (n * θ) * rexp (-b * (θ - z) ^ 2)) ((I one_pos).const_mul (rexp (-1) ^ 156))
    (.of_forall fun θ => by
      --> θ : ℝ
      --> ⊢ ‖(Set.Ioc (-π) π)ᶜ.indicator (fun θ => cos (↑n * θ) * rexp (-b * (θ - z) ^ 2)) θ‖ ≤ rexp (-1) ^ 156 * rexp (-1 * (θ - z) ^ 2)
      unfold Set.indicator; split_ifs with h; swap; rw [norm_zero]; /-> h : θ ∉ (Set.Ioc (-π) π)ᶜ  ⊢ 0 ≤ rexp (-1) ^ 156 * rexp (-1 * (θ - z) ^ 2) -/ positivity
      --> h : θ ∈ (Set.Ioc (-π) π)ᶜ
      --> ⊢ ‖(fun θ => cos (↑n * θ) * rexp (-b * (θ - z) ^ 2)) θ‖ ≤ rexp (-1) ^ 156 * rexp (-1 * (θ - z) ^ 2)
      have : 2 ≤ |θ - z| := by have := pi_gt_d2; simp only [Set.mem_compl_iff, Set.mem_Ioc] at h; /-> this : 3.14 < π;  h : ¬(-π < θ ∧ θ ≤ π) -/ grind
      grw [norm_eq_abs, abs_mul, abs_cos_le_one, abs_exp, one_mul, ← exp_nat_mul, ← exp_add, exp_le_exp]
      --> ⊢ -b * (θ - z) ^ 2 ≤ ↑156 * -1 + -1 * (θ - z) ^ 2
      have : 4 ≤ (θ - z) ^ 2 := by rw [← sq_abs]; /-> ⊢ 4 ≤ |θ - z| ^ 2 -/ nlinarith
      push_cast; /-> ⊢ -b * (θ - z) ^ 2 ≤ 156 * -1 + -1 * (θ - z) ^ 2 -/ nlinarith)
  --> t : ‖∫ (x : ℝ), (Set.Ioc (-π) π)ᶜ.indicator (fun θ => cos (↑n * θ) * rexp (-b * (θ - z) ^ 2)) x‖ ≤ ∫ (x : ℝ), rexp (-1) ^ 156 * rexp (-1 * (x - z) ^ 2)
  rw [integral_const_mul, integral_sub_right_eq_self (fun θ => rexp (-1 * θ ^ 2)), integral_gaussian, eq_sub_of_add_eq' a, norm_sub_rev, norm_eq_abs] at t
  --> t : |(∫ (x : ℝ) in -π..π, cos (↑n * x) * rexp (-b * (x - z) ^ 2)) - 2 * π * (gq b ↑n * cos (↑n * z))| ≤ rexp (-1) ^ 156 * √(π / 1)
  grw [jj, div_sub' two_pi_pos.ne', abs_div, t, abs_of_pos two_pi_pos, show √(π / 1) ≤ 2 * π from sqrt_le_iff.2 ⟨by positivity, by nlinarith [two_le_pi]⟩,
    mul_div_cancel_right₀ _ two_pi_pos.ne', show rexp (-1) ≤ 2 / 5 by linarith [exp_neg_one_lt_d9]]; /-> ⊢ (2 / 5) ^ 156 ≤ 1 / 10 ^ 60 -/ norm_num
theorem jj_sum {ι : Type*} {s : Finset ι} {F : ι → ℝ → ℝ} (h : ∀ i, Continuous (F i)) (n) : jj (fun θ => ∑ i ∈ s, F i θ) n = ∑ i ∈ s, jj (F i) n := by
  simp only [jj, mul_sum, ← sum_div]; /-> ⊢ (∫ (θ : ℝ) in -π..π, ∑ i ∈ s, cos (↑n * θ) * F i θ) / (2 * π) = (∑ i ∈ s, ∫ (θ : ℝ) in -π..π, cos (↑n * θ) * F i θ) / (2 * π) -/ rw [intervalIntegral.integral_finsetSum fun i _ => Continuous.intervalIntegrable (by fun_prop) _ _]
theorem jj_mul (c : ℝ) (F : ℝ → ℝ) (n) : jj (fun θ => c * F θ) n = c * jj F n := by simp only [jj, mul_left_comm _ c, intervalIntegral.integral_const_mul, mul_div_assoc]
theorem jj_abs (F n) : jj F (Int.natAbs n) = jj F n := by rcases abs_choice n with h | h <;> rw [Int.natCast_natAbs, h]; /-> h : |n| = -n  ⊢ jj F (-n) = jj F n -/ simp [jj]
def ad (a b : ℕ) : ℕ := a - b + (b - a)
theorem jj_cos {F : ℝ → ℝ} (h : Continuous F) (d n : ℕ) : jj (fun θ => cos (d * θ) * F θ) n = (jj F (n + d : ℕ) + jj F (ad n d)) / 2 := by
  rw [show ad n d = (n - d : ℤ).natAbs by unfold ad; omega, jj_abs]; simp only [jj, ← add_div]
  --> ⊢ (∫ (θ : ℝ) in -π..π, cos (↑↑n * θ) * (cos (↑d * θ) * F θ)) / (2 * π) = ((∫ (θ : ℝ) in -π..π, cos (↑↑(n + d) * θ) * F θ) + ∫ (θ : ℝ) in -π..π, cos (↑(↑n - ↑d) * θ) * F θ) / (2 * π) / 2
  rw [div_right_comm, ← intervalIntegral.integral_add (Continuous.intervalIntegrable (by fun_prop) _ _) (Continuous.intervalIntegrable (by fun_prop) _ _),
    ← intervalIntegral.integral_div 2]; congr 2; ext θ; push_cast; rw [add_mul, sub_mul, cos_add, cos_sub]; /-> θ : ℝ  ⊢ cos (↑n * θ) * (cos (↑d * θ) * F θ) = ((cos (↑n * θ) * cos (↑d * θ) - sin (↑n * θ) * sin (↑d * θ)) * F θ + (cos (↑n * θ) * cos (↑d * θ) + sin (↑n * θ) * sin (↑d * θ)) * F θ) / 2 -/ ring
def zz (a : ℕ) : ℝ := (2 * a - 9) * 7 / 80
theorem zz_le {a} (h : a < 10) : |zz a| ≤ 1.05 := by interval_cases a <;> norm_num [zz, abs_le]
theorem zz_symm (f : ℝ → ℝ) : ∑ a ∈ range 10, f (-zz a) = ∑ a ∈ range 10, f (zz a) := by norm_num [sum_range_succ, zz]; /-> ⊢ f (63 / 80) + f (49 / 80) + f (7 / 16) + f (21 / 80) + f (7 / 80) + f (-(7 / 80)) + f (-(21 / 80)) + f (-(7 / 16)) + f (-(49 / 80)) + f (-(63 / 80)) = f (-(63 / 80)) + f (-(49 / 80)) + f (-(7 / 16)) + f (-(21 / 80)) + f (-(7 / 80)) + f (7 / 80) + f (21 / 80) + f (7 / 16) + f (49 / 80) + f (63 / 80) -/ ring
def cb (b θ : ℝ) : ℝ := ∑ a ∈ range 10, rexp (-b * (θ - zz a) ^ 2)
@[fun_prop] theorem cont_cb (b) : Continuous (cb b) := by unfold cb; /-> ⊢ Continuous fun θ => ∑ a ∈ range 10, rexp (-b * (θ - zz a) ^ 2) -/ fun_prop
theorem cb_even (b θ) : cb b (-θ) = cb b θ := by rw [cb, ← zz_symm fun z => rexp (-b * (-θ - z) ^ 2)]; /-> ⊢ ∑ a ∈ range 10, rexp (-b * (-θ - -zz a) ^ 2) = cb b θ -/ exact sum_congr rfl fun _ _ => by ring_nf
theorem cb_pos (b θ) : 0 ≤ cb b θ := by unfold cb; /-> ⊢ 0 ≤ ∑ a ∈ range 10, rexp (-b * (θ - zz a) ^ 2) -/ positivity
theorem cb_le {b : ℝ} (hb : 0 ≤ b) (θ) : cb b θ ≤ 1 + 10 * rexp (-b * (49 / 6400)) := by
  have c : #{a ∈ range 10 | |θ - zz a| < 7 / 80} ≤ 1 := card_le_one.2 fun a ha c hc => by
    --> a : ℕ;  ha : a ∈ {a ∈ range 10 | |θ - zz a| < 7 / 80};  c : ℕ
    --> hc : c ∈ {a ∈ range 10 | |θ - zz a| < 7 / 80}  ⊢ a = c
    simp only [mem_filter, abs_lt, zz] at ha hc
    --> ha : a ∈ range 10 ∧ -(7 / 80) < θ - (2 * ↑a - 9) * 7 / 80 ∧ θ - (2 * ↑a - 9) * 7 / 80 < 7 / 80
    --> hc : c ∈ range 10 ∧ -(7 / 80) < θ - (2 * ↑c - 9) * 7 / 80 ∧ θ - (2 * ↑c - 9) * 7 / 80 < 7 / 80
    have h1 : (a : ℝ) < c + 1 := by linarith
    have h2 : (c : ℝ) < a + 1 := by linarith
    norm_cast at h1 h2; /-> h1 : a < c + 1;  h2 : c < a + 1 -/ omega
  refine (sum_le_sum (g := fun a => (if |θ - zz a| < 7 / 80 then 1 else 0) + rexp (-b * (49 / 6400))) fun a _ => ?_).trans (by simpa [sum_add_distrib] using c)
  --> a : ℕ;  x✝ : a ∈ range 10
  --> ⊢ rexp (-b * (θ - zz a) ^ 2) ≤ (if |θ - zz a| < 7 / 80 then 1 else 0) + rexp (-b * (49 / 6400))
  split_ifs with h
  --> h : |θ - zz a| < 7 / 80  ⊢ rexp (-b * (θ - zz a) ^ 2) ≤ 1 + rexp (-b * (49 / 6400))
  · exact le_add_of_le_of_nonneg (exp_le_one_iff.2 (by nlinarith [sq_nonneg (θ - zz a)])) (exp_pos _).le
  --> h : ¬|θ - zz a| < 7 / 80  ⊢ rexp (-b * (θ - zz a) ^ 2) ≤ 0 + rexp (-b * (49 / 6400))
  · have : 49 / 6400 ≤ (θ - zz a) ^ 2 := by rw [← sq_abs]; /-> ⊢ 49 / 6400 ≤ |θ - zz a| ^ 2 -/ nlinarith
    rw [zero_add, exp_le_exp]; /-> ⊢ -b * (θ - zz a) ^ 2 ≤ -b * (49 / 6400) -/ nlinarith
def DD (nD : ℕ) (b : ℕ → ℝ) (d : ℕ) : ℝ → ℝ := if d < nD then fun θ => cos (d * θ) else cb (b (d - nD))
@[fun_prop] theorem cont_DD (nD b d) : Continuous (DD nD b d) := by unfold DD; /-> ⊢ Continuous (if d < nD then fun θ => cos (↑d * θ) else cb (b (d - nD))) -/ split_ifs <;> fun_prop
theorem DD_even (nD b d θ) : DD nD b d (-θ) = DD nD b d θ := by unfold DD; /-> ⊢ (if d < nD then fun θ => cos (↑d * θ) else cb (b (d - nD))) (-θ) = (if d < nD then fun θ => cos (↑d * θ) else cb (b (d - nD))) θ -/ split_ifs <;> simp [cb_even]
def J1 (nD : ℕ) (b : ℕ → ℝ) (d n : ℕ) : ℝ :=
  if d < nD then (if n = d then (if n = 0 then 1 else 1 / 2) else 0) else ∑ a ∈ range 10, gq (b (d - nD)) n * cos (n * zz a)
def JJ (b c : ℝ) (n : ℕ) : ℝ := gq (b + c) n * ∑ i ∈ range 10, ∑ j ∈ range 10, rexp (-(b * c / (b + c)) * (zz i - zz j) ^ 2) * cos (n * ((b * zz i + c * zz j) / (b + c)))
def J2 (nD : ℕ) (b : ℕ → ℝ) (d e n : ℕ) : ℝ := if d < nD then (J1 nD b e (n + d) + J1 nD b e (ad n d)) / 2
  else if e < nD then (J1 nD b d (n + e) + J1 nD b d (ad n e)) / 2 else JJ (b (d - nD)) (b (e - nD)) n
section
variable {nD : ℕ} {b : ℕ → ℝ} (hb : ∀ t, 40 ≤ b t)
include hb
theorem bdd_DD (d) : BddR (DD nD b d) := by
  unfold DD; split_ifs
  --> h✝ : d < nD  ⊢ BddR fun θ => cos (↑d * θ)
  · exact .of (by fun_prop) 1 fun _ => abs_cos_le_one _
  --> h✝ : ¬d < nD  ⊢ BddR (cb (b (d - nD)))
  · exact .of (by fun_prop) _ fun θ => (abs_of_nonneg (cb_pos _ _)).trans_le (cb_le (by linarith [hb (d - nD)]) θ)
theorem J1_near (d n : ℕ) : |jj (DD nD b d) n - J1 nD b d n| ≤ 1 / 10 ^ 58 := by
  unfold DD J1; by_cases h : d < nD <;> simp only [h, if_true, if_false]
  --> h : d < nD
  --> ⊢ |jj (fun θ => cos (↑d * θ)) ↑n - if n = d then if n = 0 then 1 else 1 / 2 else 0| ≤ 1 / 10 ^ 58
  · have := jj_cos (F := fun _ => 1) continuous_const d n
    --> this : jj (fun θ => cos (↑d * θ) * 1) ↑n = (jj (fun x => 1) ↑(n + d) + jj (fun x => 1) ↑(ad n d)) / 2
    simp only [mul_one, jj_one, ad] at this; rw [this]; /-> this : jj (fun θ => cos (↑d * θ)) ↑n = ((if ↑(n + d) = 0 then 1 else 0) + if ↑(n - d + (d - n)) = 0 then 1 else 0) / 2  ⊢ |((if ↑(n + d) = 0 then 1 else 0) + if ↑(n - d + (d - n)) = 0 then 1 else 0) / 2 - …| ≤ 1 / 10 ^ 58 -/ split_ifs <;> first | omega | norm_num
  --> h : ¬d < nD
  --> ⊢ |jj (cb (b (d - nD))) ↑n - ∑ a ∈ range 10, gq (b (d - nD)) ↑n * cos (↑n * zz a)| ≤ 1 / 10 ^ 58
  · unfold cb; rw [jj_sum (by fun_prop)]
    --> ⊢ |∑ i ∈ range 10, jj (fun θ => rexp (-b (d - nD) * (θ - zz i) ^ 2)) ↑n - …| ≤ 1 / 10 ^ 58
    exact (near_range fun a ha => jj_gauss (hb _) ((zz_le ha).trans (by norm_num)) n).trans (by norm_num)
theorem J2_near (d e n : ℕ) : |jj (fun θ => DD nD b d θ * DD nD b e θ) n - J2 nD b d e n| ≤ 1 / 10 ^ 58 := by
  have k (d e) (h : d < nD) : |jj (fun θ => DD nD b d θ * DD nD b e θ) n - (J1 nD b e (n + d) + J1 nD b e (ad n d)) / 2| ≤ 1 / 10 ^ 58 := by
    rw [DD, if_pos h, jj_cos (cont_DD ..), abs_le]
    --> ⊢ -(1 / 10 ^ 58) ≤ (jj (DD nD b e) ↑(n + d) + jj (DD nD b e) ↑(ad n d)) / 2 - … ∧ (jj (DD nD b e) ↑(n + d) + jj (DD nD b e) ↑(ad n d)) / 2 - (J1 nD b e (n + d) + J1 nD b e (ad n d)) / 2 ≤ 1 / 10 ^ 58
    constructor <;> linarith [abs_le.1 (J1_near (nD := nD) hb e (n + d)), abs_le.1 (J1_near (nD := nD) hb e (ad n d))]
  unfold J2; split_ifs with h h'; exact k d e h; /-> h : ¬d < nD;  h' : e < nD  ⊢ |jj (fun θ => DD nD b d θ * DD nD b e θ) ↑n - (J1 nD b d (n + e) + J1 nD b d (ad n e)) / 2| ≤ 1 / 10 ^ 58 -/ simpa only [mul_comm (DD nD b e _)] using k e d h'
  --> h : ¬d < nD;  h' : ¬e < nD
  --> ⊢ |jj (fun θ => DD nD b d θ * DD nD b e θ) ↑n - JJ (b (d - nD)) (b (e - nD)) n| ≤ 1 / 10 ^ 58
  simp only [DD, h, h', if_false, cb, sum_mul_sum]; have p := hb (d - nD); have q := hb (e - nD); generalize b (d - nD) = u at *; generalize b (e - nD) = v at *
  --> u : ℝ;  p : 40 ≤ u;  v : ℝ;  q : 40 ≤ v
  --> ⊢ |jj (fun θ => ∑ i ∈ range 10, ∑ j ∈ range 10, rexp (-u * (θ - zz i) ^ 2) * rexp (-v * (θ - zz j) ^ 2)) ↑n - JJ u v n| ≤ 1 / 10 ^ 58
  have u0 : 0 < u := by linarith
  have v0 : 0 < v := by linarith
  rw [jj_sum (by fun_prop), JJ, mul_sum]; refine (near_range (e := (10 : ℕ) * (1 / 10 ^ 60)) fun i hi => ?_).trans (by norm_num)
  --> i : ℕ;  hi : i < 10
  --> ⊢ |jj (fun θ => …) ↑n - gq (u + v) ↑n * ∑ j ∈ range 10, rexp (-(u * v / (u + v)) * (zz i - zz j) ^ 2) * cos (↑n * ((u * zz i + v * zz j) / (u + v)))| ≤ ↑10 * (1 / 10 ^ 60)
  rw [jj_sum (by fun_prop), mul_sum]; refine near_range fun j hj => ?_
  --> j : ℕ;  hj : j < 10  ⊢ |jj (fun θ => …) ↑n - gq (u + v) ↑n * (… * …)| ≤ 1 / 10 ^ 60
  have e (θ) : rexp (-u * (θ - zz i) ^ 2) * rexp (-v * (θ - zz j) ^ 2) = rexp (-(u * v / (u + v)) * (zz i - zz j) ^ 2) * rexp (-(u + v) * (θ - (u * zz i + v * zz j) / (u + v)) ^ 2) := by
    simp only [← exp_add]; congr 1; field_simp; /-> ⊢ (-(u * (θ - zz i) ^ 2) + -(v * (θ - zz j) ^ 2)) * (u + v) = -(u * v * (zz i - zz j) ^ 2) + -(θ * (u + v) - (u * zz i + v * zz j)) ^ 2 -/ ring
  simp only [e, jj_mul]; rw [mul_left_comm, ← mul_sub, abs_mul, abs_exp]
  --> ⊢ … * |jj (fun θ => rexp (-(u + v) * (θ - (u * zz i + v * zz j) / (u + v)) ^ 2)) ↑n - gq (u + v) ↑n * …| ≤ 1 / 10 ^ 60
  refine (mul_le_of_le_one_left (abs_nonneg _) (exp_le_one_iff.2 (by rw [neg_mul, neg_nonpos]; positivity))).trans (jj_gauss (by linarith) ?_ n)
  --> ⊢ |(u * zz i + v * zz j) / (u + v)| ≤ 1.1
  grw [abs_div, abs_add_le, abs_mul, abs_mul, zz_le hi, zz_le hj, abs_of_pos u0, abs_of_pos v0, abs_of_pos (add_pos u0 v0), div_le_iff₀ (by positivity)]; /-> ⊢ u * 1.05 + v * 1.05 ≤ 1.1 * (u + v) -/ linarith
end

theorem bdd_rg' {a s} (hs : 0 ≤ s ∧ (a = 0 ∨ 0 < s)) : BddR (rg a s) := by
  rcases hs.2 with rfl | h; swap; /-> h : 0 < s -/ exact bdd_rg a h
  --> hs : 0 ≤ s ∧ (0 = 0 ∨ 0 < s)  ⊢ BddR (rg 0 s)
  exact .of (by unfold rg; fun_prop) 1 fun z => by have := hs.1; simp [rg]; /-> z : ℂ;  this : 0 ≤ s  ⊢ 0 ≤ s * ‖z‖ ^ 2 -/ positivity
/-- Matrix elements of a sum of separable potentials. -/
theorem ip_sep {ι κ : Type} (s : Finset ι) (t : Finset κ) {a : ι → ℕ} {σ : ι → ℝ} (hs : ∀ i, 0 ≤ σ i) (hb : ∀ i, BddR (rg (a i) (σ i))) {D : κ → ℝ → ℝ}
    (hc : ∀ d, Continuous (D d)) (he : ∀ d θ, D d (-θ) = D d θ) (hD : ∀ d, BddR (D d)) (c : ι → κ → ℝ) (i j : Ix) :
    ip (bb i) (fun x => (∑ d ∈ t, (∑ k ∈ s, c k d * rg (a k) (σ k) x.1) * D d x.2 : ℝ) * bb j x) =
      (∑ d ∈ t, (∑ k ∈ s, c k d * t1 i.1 j.1 (a k) (a k) (σ k)) * jj (D d) (j.2 - i.2).natAbs : ℝ) := by
  have e (k d x) : c k d * rg (a k) (σ k) x.1 * D d x.2 * bb j x = c k d * ten (fun z => rg (a k) (σ k) z * W j.1 z) (fun θ => D d θ * ee j.2 θ) x := by simp only [bb, ten]; /-> ⊢ … * (W j.1 x.1 * ee j.2 x.2) = ↑(c k d) * (↑(rg (a k) (σ k) x.1) * W j.1 x.1 * (↑(D d x.2) * ee j.2 x.2)) -/ ring
  have b (k d) : Bdd fun x => c k d * ten (fun z => rg (a k) (σ k) z * W j.1 z) (fun θ => D d θ * ee j.2 θ) x :=
    (((Bdd.mul_tame (hb k) (tame_W _)).prod (Bdd.mul_tame (hD d) (tame_ee _))).const_mul _).1
  simp only [jj_abs]; push_cast; simp only [sum_mul, e]
  --> ⊢ (ip (bb i) fun x => ∑ x_1 ∈ t, ∑ x_2 ∈ s, ↑(c x_2 x_1) * ten (fun z => ↑(rg (a x_2) (σ x_2) z) * W j.1 z) (fun θ => ↑(D x_1 θ) * ee j.2 θ) x) = ∑ x ∈ t, ∑ i_1 ∈ s, ↑(c i_1 x) * ↑(t1 i.1 j.1 (a i_1) (a i_1) (σ i_1)) * ↑(jj (D x) (j.2 - i.2))
  rw [ip_sum' (tame_bb i) fun d _ => .sum fun k _ => b k d]; refine sum_congr rfl fun d _ => ?_
  --> d : κ;  x✝ : d ∈ t
  --> ⊢ (ip (bb i) fun x => ∑ i ∈ s, ↑(c i d) * ten (fun z => ↑(rg (a i) (σ i) z) * W j.1 z) (fun θ => ↑(D d θ) * ee j.2 θ) x) = ∑ i_1 ∈ s, ↑(c i_1 d) * … * ↑(jj (D d) (j.2 - i.2))
  rw [ip_sum' (tame_bb i) fun k _ => b k d]; refine sum_congr rfl fun k _ => ?_
  --> k : ι;  x✝ : k ∈ s
  --> ⊢ (ip (bb i) fun x => ↑(c k d) * ten (fun z => ↑(rg (a k) (σ k) z) * W j.1 z) (fun θ => ↑(D d θ) * ee j.2 θ) x) = ↑(c k d) * ↑(t1 i.1 j.1 (a k) (a k) (σ k)) * ↑(jj (D d) (j.2 - i.2))
  rw [ip_mul, bb, ip_ten, ip_ee_mul (hc d) (he d), mul_assoc, t1, ip_W_mul (hb k)]
  --> ⊢ ∀ (a_1 b : ℕ), ∫ (z : ℂ), mg a_1 b 1 z * ↑(rg (a k) (σ k) z) = ↑(π * mom (a_1 + a k) (b + a k) (1 + σ k))
  intro x y; simp only [rg_eq, mg_mul]; /-> x y : ℕ  ⊢ ∫ (z : ℂ), mg (x + a k) (y + a k) (1 + σ k) z = ↑(π * mom (x + a k) (y + a k) (1 + σ k)) -/ exact int_mg (by linarith [hs k])
end NS
end
end

-- Module Outer
section
set_option maxHeartbeats 200000
noncomputable section
namespace NS
open Finset ComplexConjugate Real
open scoped RealInnerProductSpace Nat
variable {n : ℕ}

/-- Smooth, with compact support. -/
structure Sm {E : Type*} [NormedAddCommGroup E] [NormedSpace ℝ E] (f : E → ℂ) : Prop where
  smooth : ContDiff ℝ (⊤ : ℕ∞) f
  compact : HasCompactSupport f

section
variable {E : Type} [NormedAddCommGroup E] [NormedSpace ℝ E] {f : E → ℂ}
theorem Sm.diff (h : Sm f) : Differentiable ℝ f := h.1.differentiable (by simp)
theorem Sm.d (h : Sm f) (v : E) : Sm fun x => fderiv ℝ f x v :=
  ⟨(h.1.fderiv_right (by simp)).clm_apply contDiff_const, h.2.fderiv_apply ℝ v⟩
theorem Sm.add {g : E → ℂ} (h : Sm f) (k : Sm g) : Sm fun x => f x + g x := ⟨h.1.add k.1, h.2.add k.2⟩
theorem Sm.mul {g : E → ℂ} (h : Sm f) (k : ContDiff ℝ (⊤ : ℕ∞) g) : Sm fun x => g x * f x := ⟨k.mul h.1, h.2.mul_left⟩
theorem compact_slice {F : Type} [TopologicalSpace F] [T2Space F] (h : HasCompactSupport f) {e : F → E} (p : E → F) (hp : Continuous p) (k : ∀ x, p (e x) = x) :
    HasCompactSupport fun x => f (e x) :=
  .of_support_subset_isCompact (h.image hp) fun x hx => ⟨e x, subset_tsupport _ hx, k x⟩
theorem line_deriv {x : E} (h : DifferentiableAt ℝ f x) (v : E) : HasDerivAt (fun t : ℝ => f (x + t • v)) (fderiv ℝ f x v) 0 := h.hasFDerivAt.hasLineDerivAt v
theorem cons_line (x v : E) (Y : Fin n → E) (t : ℝ) : (Fin.cons x Y : Fin (n + 1) → E) + t • (Pi.single 0 v : Fin (n + 1) → E) = (Fin.cons (x + t • v) Y : Fin (n + 1) → E) := by
  ext i; /-> i : Fin (n + 1)  ⊢ (Fin.cons x Y + t • Pi.single 0 v) i = Fin.cons (x + t • v) Y i -/ cases i using Fin.cases <;> simp
theorem Sm.slice {ψ : (Fin (n + 1) → E) → ℂ} (h : Sm ψ) (Y) : Sm fun x => ψ (Fin.cons x Y) :=
  ⟨h.1.comp (contDiff_pi.2 (Fin.cases (by simp only [Fin.cons_zero]; fun_prop) fun _ => by simp only [Fin.cons_succ]; /-> ⊢ ContDiff ℝ ↑⊤ fun x => Y x✝ -/ fun_prop)),
    compact_slice h.2 (· 0) (by fun_prop) fun _ => rfl⟩
theorem Sm.slice_d {ψ : (Fin (n + 1) → E) → ℂ} (h : Sm ψ) (Y x v) : fderiv ℝ ψ (Fin.cons x Y) (Pi.single 0 v) = fderiv ℝ (fun x => ψ (Fin.cons x Y)) x v :=
  (line_deriv (h.diff _) _).unique (by simpa only [cons_line] using line_deriv ((h.slice Y).diff x) v)
theorem Anti.d {ψ : (Fin (n + 1) → E) → ℂ} (ha : Anti ψ) (j Z v) (d1 : DifferentiableAt ℝ ψ Z) (d2 : DifferentiableAt ℝ ψ (Z ∘ Equiv.swap 0 j)) :
    fderiv ℝ ψ (Z ∘ Equiv.swap 0 j) (Pi.single 0 v) = parity (Equiv.swap 0 j) * fderiv ℝ ψ Z (Pi.single j v) := by
  refine (line_deriv d2 _).unique (((line_deriv d1 _).const_mul _).congr_of_eventuallyEq (.of_forall fun t => ?_))
  --> t : ℝ
  --> ⊢ (fun t => ψ (Z ∘ ⇑(Equiv.swap 0 j) + t • Pi.single 0 v)) t = (fun y => parity (Equiv.swap 0 j) * ψ (Z + y • Pi.single j v)) t
  dsimp only; rw [← ha]; congr 1; ext i; /-> i : Fin (n + 1)  ⊢ (Z ∘ ⇑(Equiv.swap 0 j) + t • Pi.single 0 v) i = ((Z + t • Pi.single j v) ∘ ⇑(Equiv.swap 0 j)) i -/ simp [Pi.single_apply, Equiv.swap_apply_eq_iff]
theorem Sm.tame [MeasureSpace E] [BorelSpace E] [IsFiniteMeasureOnCompacts (volume : Measure E)] (h : Sm f) : Tame f := .of_compact h.1.continuous h.2
theorem anti_of_swap {ψ : (Fin n → E) → ℂ} (h : ∀ i j, i ≠ j → ∀ x, ψ (x ∘ Equiv.swap i j) = -ψ x) : Anti ψ := fun σ => by
  --> ⊢ ∀ (z : Fin n → E), ψ (z ∘ ⇑σ) = parity σ * ψ z
  induction σ using Equiv.Perm.swap_induction_on with
  --> ⊢ ∀ (z : Fin n → E), ψ (z ∘ ⇑1) = parity 1 * ψ z
  | one => simp [parity]
  --> i j : Fin n;  ne : i ≠ j;  ih : ∀ (z : Fin n → E), ψ (z ∘ ⇑σ) = parity σ * ψ z
  --> ⊢ ∀ (z : Fin n → E), ψ (z ∘ ⇑(Equiv.swap i j * σ)) = parity (Equiv.swap i j * σ) * ψ z
  | swap_mul σ i j ne ih => intro z; rw [Equiv.Perm.coe_mul, ← Function.comp_assoc, ih, h i j ne, parity_mul, parity_swap, if_neg ne]; /-> z : Fin n → E  ⊢ parity σ * -ψ z = -1 * parity σ * ψ z -/ ring
end

def Av (r : Space) : Space := !₂[-1500 * r 1 / 2, 1500 * r 0 / 2, 0]
def mp (u : Space → ℂ) (k : Fin 3) (x : Space) : ℂ := fderiv ℝ u x (EuclideanSpace.single k 1) + Complex.I * (Av x k : ℝ) * u x
def mpN (ψ : (Fin n → Space) → ℂ) (i : Fin n) (k : Fin 3) (x : Fin n → Space) : ℂ :=
  fderiv ℝ ψ x (Pi.single i (EuclideanSpace.single k 1)) + Complex.I * (Av (x i) k : ℝ) * ψ x
theorem smooth_Av (k) : ContDiff ℝ (⊤ : ℕ∞) fun x => Complex.I * (Av x k : ℝ) := by
  refine contDiff_const.mul (Complex.ofRealCLM.contDiff.comp (f := fun x => Av x k) ?_); /-> ⊢ ContDiff ℝ ↑⊤ fun x => (Av x).ofLp k -/ fin_cases k <;> simp [Av] <;> fun_prop
theorem Sm.mp {u} (h : Sm u) (k) : Sm (mp u k) := (h.d _).add (h.mul (smooth_Av k))
theorem Sm.mpN {ψ} (h : Sm ψ) (i : Fin n) (k) : Sm (mpN ψ i k) := (h.d _).add (h.mul ((smooth_Av k).comp (contDiff_apply ℝ Space i)))
theorem Sm.test {E : Type} [NormedAddCommGroup E] [NormedSpace ℝ E] {f : E → ℂ} (h : Sm f) : QM.Test fun x => ‖f x‖ ^ 2 :=
  ⟨h.1.norm_sq ℝ, h.2.comp_left (g := fun z : ℂ => ‖z‖ ^ 2) (by simp)⟩
theorem hasI {A : Type} [MeasureSpace A] {F : A → ℝ} (h : Integrable F) : HasI 1 F (∫ x, F x) := ⟨h, (one_mul _).symm⟩
theorem mag_hardy {u} (h : Sm u) (R : Space) : ∫ x, 1 / ‖x - R‖ ^ 2 * ‖u x‖ ^ 2 ≤ 4 * ∫ x, ∑ k, ‖mp u k x‖ ^ 2 := by
  obtain ⟨w1, w2⟩ := QM.Hardy.weight R
  --> w1 : QM.Weight fun x => 1 / ‖x - R‖;  w2 : QM.Weight fun x => 1 / ‖x - R‖ ^ 2
  have wd := QM.WeakDeriv.radial (g := fun r => r⁻¹) (g' := fun r => -1 * (1 / r ^ 2)) R Set.countable_empty (continuousOn_inv₀.mono fun _ h => ne_of_gt h)
    (fun r hr _ => (hasDerivAt_inv hr.ne').congr_deriv (by ring)) (by convert w2 using 2; ring) (w2.const_mul _)
  --> wd : ∀ (k : Fin 3), QM.WeakDeriv (QM.unit k) (fun x => ‖x - R‖⁻¹ / ‖x - R‖ * (x - R).ofLp k) fun x => ‖x - R‖⁻¹ / ‖x - R‖ + (-1 * (1 / ‖x - R‖ ^ 2) - ‖x - R‖⁻¹ / ‖x - R‖) * ((x - R).ofLp k / ‖x - R‖) ^ 2
  have pd (k x) : QM.pd (QM.unit k) (fun x => ‖u x‖ ^ 2) x = 2 * ⟪u x, mp u k x⟫ := by
    rw [QM.pd, (h.diff x).hasFDerivAt.norm_sq.fderiv]; simp [mp, QM.unit]; /-> ⊢ 2 * (((fderiv ℝ u x) (EuclideanSpace.single k 1)).re * (u x).re) + 2 * (((fderiv ℝ u x) (EuclideanSpace.single k 1)).im * (u x).im) = 2 * ((((fderiv ℝ u x) (EuclideanSpace.single k 1)).re + -((Av x).ofLp k * (u x).im)) * (u x).re + (((fderiv ℝ u x) (EuclideanSpace.single k 1)).im + (Av x).ofLp k * (u x).re) * (u x).im) -/ ring
  have Z := HasI.sum univ fun k => (hasI ((wd k).1.mul_rapid (h.test.pd (QM.unit k)).rapid).integrable).add (hasI ((wd k).2.mul_rapid h.test.rapid).integrable)
  simp only [(wd _).3 _ h.test, neg_add_cancel, sum_const_zero] at Z
  --> Z : HasI 1 (fun x => ∑ x_1, (‖x - R‖⁻¹ / ‖x - R‖ * (x - R).ofLp x_1 * QM.pd (QM.unit x_1) (fun x => ‖u x‖ ^ 2) x + (‖x - R‖⁻¹ / ‖x - R‖ + (-1 * (1 / ‖x - R‖ ^ 2) - ‖x - R‖⁻¹ / ‖x - R‖) * ((x - R).ofLp x_1 / ‖x - R‖) ^ 2) * ‖u x‖ ^ 2)) 0
  refine ((hasI (w2.mul_rapid h.test.rapid).integrable).le (((hasI (integrable_finsetSum univ fun k _ => (h.mp k).tame.sqi)).mul 4).add (Z.mul 2)) one_pos
    ((volume.ae_ne R).mono fun x hx => ?_)).trans (by simp)
  --> x : Space;  hx : x ≠ R
  --> ⊢ 1 / ‖x - R‖ ^ 2 * ‖u x‖ ^ 2 ≤ 4 * ∑ i, ‖mp u i x‖ ^ 2 + 2 * ∑ x_1, (‖x - R‖⁻¹ / ‖x - R‖ * (x - R).ofLp x_1 * QM.pd (QM.unit x_1) (fun x => ‖u x‖ ^ 2) x + (‖x - R‖⁻¹ / ‖x - R‖ + (-1 * (1 / ‖x - R‖ ^ 2) - ‖x - R‖⁻¹ / ‖x - R‖) * ((x - R).ofLp x_1 / ‖x - R‖) ^ 2) * ‖u x‖ ^ 2)
  have a := sum_nonneg fun k (_ : k ∈ univ) => sq_nonneg ‖(‖x - R‖⁻¹ / ‖x - R‖ * (x - R) k) • u x + (2 : ℝ) • mp u k x‖
  --> a : 0 ≤ ∑ i, ‖(‖x - R‖⁻¹ / ‖x - R‖ * (x - R).ofLp i) • u x + 2 • mp u i x‖ ^ 2
  have e : (∑ k, (x - R) k ^ 2) / ‖x - R‖ ^ 4 = 1 / ‖x - R‖ ^ 2 := by
    have := norm_pos_iff.2 (sub_ne_zero.2 hx)
    --> this : 0 < ‖x - R‖
    rw [← EuclideanSpace.real_norm_sq_eq]; /-> ⊢ ‖x - R‖ ^ 2 / ‖x - R‖ ^ 4 = 1 / ‖x - R‖ ^ 2 -/ field_simp
  simp only [norm_add_sq_real, norm_smul, real_inner_smul_left, real_inner_smul_right, mul_pow, norm_eq_abs, sq_abs, pd, Fin.sum_univ_three] at a e ⊢
  --> e : ((x - R).ofLp 0 ^ 2 + (x - R).ofLp 1 ^ 2 + (x - R).ofLp 2 ^ 2) / ‖x - R‖ ^ 4 = 1 / ‖x - R‖ ^ 2
  --> ⊢ (long)
  linear_combination a + 5 * ‖u x‖ ^ 2 * e

instance : (volume : Measure X).IsAddHaarMeasure := Measure.prod.instIsAddHaarMeasure _ _
/-- From scaled coordinates to space. The ring has circumference `2 π 1.6`. -/
def toS : X ≃L[ℝ] Space := LinearEquiv.toContinuousLinearEquiv
  { toFun x := !₂[x.1.re / √750, -x.1.im / √750, 8 / 5 * x.2]
    invFun r := (⟨√750 * r 0, -(√750 * r 1)⟩, 5 / 8 * r 2)
    map_add' x y := by ext k; /-> k : Fin 3  ⊢ !₂[(x + y).1.re / √750, -(x + y).1.im / √750, 8 / 5 * (x + y).2].ofLp k = (!₂[x.1.re / √750, -x.1.im / √750, 8 / 5 * x.2] + !₂[y.1.re / √750, -y.1.im / √750, 8 / 5 * y.2]).ofLp k -/ fin_cases k <;> simp <;> ring
    map_smul' c x := by ext k; /-> k : Fin 3  ⊢ !₂[(c • x).1.re / √750, -(c • x).1.im / √750, 8 / 5 * (c • x).2].ofLp k = ((RingHom.id ℝ) c • !₂[x.1.re / √750, -x.1.im / √750, 8 / 5 * x.2]).ofLp k -/ fin_cases k <;> simp <;> ring
    left_inv x := by refine Prod.ext (Complex.ext ?_ ?_) ?_ <;> simp <;> field_simp
    right_inv r := by ext k; fin_cases k <;> simp; ring }
theorem toS_apply (x : X) : toS x = !₂[x.1.re / √750, -x.1.im / √750, 8 / 5 * x.2] := rfl
theorem norm_toS (x : X) : ‖toS x‖ ^ 2 = ‖x.1‖ ^ 2 / 750 + 64 / 25 * x.2 ^ 2 := by
  rw [EuclideanSpace.real_norm_sq_eq, cnorm]; simp [toS_apply, Fin.sum_univ_three, div_pow]; /-> ⊢ x.1.re ^ 2 / 750 + x.1.im ^ 2 / 750 + (8 / 5 * x.2) ^ 2 = (x.1.re ^ 2 + x.1.im ^ 2) / 750 + 64 / 25 * x.2 ^ 2 -/ ring
theorem exists_jac {E F : Type} [NormedAddCommGroup E] [NormedSpace ℝ E] [NormedAddCommGroup F] [NormedSpace ℝ F] [FiniteDimensional ℝ E] [FiniteDimensional ℝ F]
    [MeasureSpace E] [MeasureSpace F] [BorelSpace E] [BorelSpace F] [(volume : Measure E).IsAddHaarMeasure] [(volume : Measure F).IsAddHaarMeasure] (L : E ≃L[ℝ] F) :
    ∃ c > 0, ∀ f : F → ℝ, ∫ x, f (L x) = c * ∫ y, f y := by
  refine ⟨_, NNReal.coe_pos.2 (Measure.addHaarScalarFactor_pos_of_isAddHaarMeasure (volume.map L) volume), fun f => ?_⟩
  --> f : F → ℝ
  --> ⊢ ∫ (x : E), f (L x) = ↑((Measure.map (⇑L) volume).addHaarScalarFactor volume) * ∫ (y : F), f y
  refine (L.toHomeomorph.measurableEmbedding.integral_map f).symm.trans ?_
  --> ⊢ ∫ (y : F), f y ∂Measure.map (⇑L.toHomeomorph) volume = …
  exact (congrArg (fun μ => ∫ y, f y ∂μ) (Measure.isAddLeftInvariant_eq_smul (volume.map L) volume)).trans (by simp [NNReal.smul_def])

def lw (u : X → ℂ) (x : X) : ℂ := 1 / 2 * fderiv ℝ u x (1, 0) + Complex.I / 2 * fderiv ℝ u x (Complex.I, 0) + x.1 / 2 * u x
def rs (u : X → ℂ) (x : X) : ℂ := -1 / 2 * fderiv ℝ u x (1, 0) + Complex.I / 2 * fderiv ℝ u x (Complex.I, 0) + conj x.1 / 2 * u x
def dz (u : X → ℂ) (x : X) : ℂ := fderiv ℝ u x (0, 1)
variable {u : X → ℂ}
theorem Sm.lw (h : Sm u) : Sm (lw u) := (((h.d _).mul contDiff_const).add ((h.d _).mul contDiff_const)).add (h.mul (by fun_prop))
theorem Sm.rs (h : Sm u) : Sm (rs u) := (((h.d _).mul contDiff_const).add ((h.d _).mul contDiff_const)).add
  (h.mul ((Complex.conjCLE.contDiff.comp contDiff_fst).div_const 2))
theorem Sm.tame1 (h : Sm u) (θ) : Tame fun z => u (z, θ) := .of_compact (h.1.continuous.comp (by fun_prop)) (compact_slice h.2 (·.1) (by fun_prop) fun _ => rfl)
theorem Sm.tame2 (h : Sm u) (z) : Tame fun θ => u (z, θ) := .of_compact (h.1.continuous.comp (by fun_prop)) (compact_slice h.2 (·.2) (by fun_prop) fun _ => rfl)
theorem Sm.lad (h : Sm u) (θ) : Lad (fun z => u (z, θ)) (fun z => NS.lw u (z, θ)) fun z => NS.rs u (z, θ) := by
  refine ⟨fun z v => ?_, h.tame1 θ, h.lw.tame1 θ, h.rs.tame1 θ⟩
  --> z v : ℂ
  --> ⊢ HasDerivAt (fun t => u (z + t • v, θ)) ((fun z => (starRingEnd ℂ) z / 2 * u (z, θ) - NS.rs u (z, θ)) z * v + (fun z => NS.lw u (z, θ) - z / 2 * u (z, θ)) z * (starRingEnd ℂ) v) 0
  have := line_deriv (h.diff (z, θ)) (v, 0)
  --> this : HasDerivAt (fun t => u ((z, θ) + t • (v, 0))) ((fderiv ℝ u (z, θ)) (v, 0)) 0
  simp only [Prod.smul_mk, Prod.mk_add_mk, smul_zero, add_zero] at this
  --> this : HasDerivAt (fun t => u (z + t • v, θ)) ((fderiv ℝ u (z, θ)) (v, 0)) 0
  refine this.congr_deriv ?_
  --> ⊢ (fderiv ℝ u (z, θ)) (v, 0) = … + …
  rw [show ((v, 0) : X) = v.re • (1, 0) + v.im • (Complex.I, 0) by simp, map_add, map_smul, map_smul]
  --> ⊢ v.re • (fderiv ℝ u (z, θ)) (1, 0) + v.im • (fderiv ℝ u (z, θ)) (Complex.I, 0) = …
  apply Complex.ext <;> simp [NS.lw, NS.rs] <;> ring
theorem Sm.nsq_rs (h : Sm u) : nsq (NS.rs u) = nsq (NS.lw u) + nsq u := by
  have d (a : ℂ) {g : X → ℂ} (g' : ℂ) (x v : X) (hg : HasDerivAt (fun t : ℝ => g (x + t • v)) g' 0) :=
    (((line_deriv ((h.d (1, 0)).diff x) v).const_mul a).add ((line_deriv ((h.d (Complex.I, 0)).diff x) v).const_mul (Complex.I / 2))).add
      ((hg.div_const 2).mul (line_deriv (h.diff x) v))
  have comm (x) : NS.lw (NS.rs u) x = NS.rs (NS.lw u) x + u x := by
    have e (v w) : fderiv ℝ (fun x => fderiv ℝ u x v) x w = fderiv ℝ (fderiv ℝ u) x w v := by
      rw [fderiv_clm_apply ((h.1.fderiv_right (m := 1) (by norm_cast)).differentiable (by simp) x) (by fun_prop)]; /-> ⊢ (fderiv ℝ u x ∘SL fderiv ℝ (fun x => v) x + (fderiv ℝ (fderiv ℝ u) x).flip v) w = ((fderiv ℝ (fderiv ℝ u) x) w) v -/ simp
    have a (v : X) := (line_deriv (h.lw.diff x) v).unique (d (1 / 2) (g := (·.1)) _ x v (HasW.id x.1 v.1))
    --> a : ∀ (v : X), (fderiv ℝ (NS.lw u) x) v = 1 / 2 * (fderiv ℝ (fun x => (fderiv ℝ u x) (1, 0)) x) v + Complex.I / 2 * (fderiv ℝ (fun x => (fderiv ℝ u x) (Complex.I, 0)) x) v + (((fun x => 1) x.1 * v.1 + (fun x => 0) x.1 * (starRingEnd ℂ) v.1) / 2 * u (x + 0 • v) + (x + 0 • v).1 / 2 * (fderiv ℝ u x) v)
    have b (v : X) := (line_deriv (h.rs.diff x) v).unique (d (-1 / 2) (g := fun x => conj x.1) _ x v (HasW.id.cj x.1 v.1))
    --> b : ∀ (v : X), (fderiv ℝ (NS.rs u) x) v = -1 / 2 * (fderiv ℝ (fun x => (fderiv ℝ u x) (1, 0)) x) v + Complex.I / 2 * (fderiv ℝ (fun x => (fderiv ℝ u x) (Complex.I, 0)) x) v + (((fun z => (starRingEnd ℂ) 0) x.1 * v.1 + (fun z => (starRingEnd ℂ) 1) x.1 * (starRingEnd ℂ) v.1) / 2 * u (x + 0 • v) + (starRingEnd ℂ) (x + 0 • v).1 / 2 * (fderiv ℝ u x) v)
    rw [NS.lw, NS.rs.eq_1 (NS.lw u), a, a, b, b]
    simp [e, (h.1.contDiffAt.isSymmSndFDerivAt (by simp; norm_cast) (x := x)).eq (1, 0) (Complex.I, 0), NS.lw, NS.rs]
    linear_combination -u x / 2 * Complex.I_sq
  have adj {f g : X → ℂ} (hf : Sm f) (hg : Sm g) : ip (NS.lw f) g = ip f (NS.rs g) :=
    (integral_prod_symm _ (hf.lw.tame.ipi hg.tame.1)).trans ((integral_congr_ae (.of_forall fun θ => (hf.lad θ).adj (hg.lad θ))).trans
      (integral_prod_symm _ (hf.tame.ipi hg.rs.tame.1)).symm)
  rw [nsq_eq h.rs.tame, nsq_eq h.lw.tame, nsq_eq h.tame, ← adj h.rs h, adj h h.lw, ip_re_comm, funext comm, ip_add h.tame h.lw.rs.tame.1 h.tame.1]; /-> ⊢ (ip u (NS.rs (NS.lw u)) + ip u u).re = (ip u (NS.rs (NS.lw u))).re + (ip u u).re -/ rfl
theorem mp_sq (x : X) (w : ℂ) (L : Space →L[ℝ] ℂ) : ∑ k, ‖L (EuclideanSpace.single k 1) + Complex.I * (Av (toS x) k : ℝ) * w‖ ^ 2 =
    1500 * (‖1 / 2 * L (toS (1, 0)) + Complex.I / 2 * L (toS (Complex.I, 0)) + x.1 / 2 * w‖ ^ 2 +
      ‖-1 / 2 * L (toS (1, 0)) + Complex.I / 2 * L (toS (Complex.I, 0)) + conj x.1 / 2 * w‖ ^ 2) + 25 / 64 * ‖L (toS (0, 1))‖ ^ 2 := by
  have a : toS (1, 0) = (√750)⁻¹ • EuclideanSpace.single 0 1 := by ext k; /-> k : Fin 3  ⊢ (toS (1, 0)).ofLp k = ((√750)⁻¹ • EuclideanSpace.single 0 1).ofLp k -/ fin_cases k <;> simp [toS_apply]
  have b : toS (Complex.I, 0) = (-1 / √750) • EuclideanSpace.single 1 1 := by ext k; /-> k : Fin 3  ⊢ (toS (Complex.I, 0)).ofLp k = ((-1 / √750) • EuclideanSpace.single 1 1).ofLp k -/ fin_cases k <;> simp [toS_apply]
  have c : toS (0, 1) = (8 / 5 : ℝ) • EuclideanSpace.single 2 1 := by ext k; /-> k : Fin 3  ⊢ (toS (0, 1)).ofLp k = ((8 / 5) • EuclideanSpace.single 2 1).ofLp k -/ fin_cases k <;> simp [toS_apply]
  have s : 1500 = 2 * √750 ^ 2 := by rw [sq_sqrt] <;> norm_num
  have s0 : √750 ≠ 0 := by positivity
  rw [a, b, c]; simp only [map_smul, Fin.sum_univ_three, Av, toS_apply, s, cnorm]
  generalize √750 = β at *
  --> β : ℝ;  a : toS (1, 0) = β⁻¹ • EuclideanSpace.single 0 1
  --> b : toS (Complex.I, 0) = (-1 / β) • EuclideanSpace.single 1 1;  s : 1500 = 2 * β ^ 2;  s0 : β ≠ 0
  --> ⊢ (long)
  simp only [Complex.real_smul, Complex.add_re, Complex.add_im, Complex.mul_re, Complex.mul_im, Complex.ofReal_re, Complex.ofReal_im]
  simp; field_simp; ring
def kin (u : X → ℂ) : ℝ := 1500 * nsq (lw u) + 25 / 128 * nsq (dz u)
theorem Sm.toS {u : Space → ℂ} (h : Sm u) : Sm fun x => u (toS x) := ⟨h.1.comp NS.toS.contDiff, h.2.comp_homeomorph NS.toS.toHomeomorph⟩
theorem kin_eq {u : Space → ℂ} (h : Sm u) : ∫ x, ∑ k, ‖mp u k (toS x)‖ ^ 2 = 2 * kin (fun x => u (toS x)) + 1500 * nsq fun x => u (toS x) := by
  have e (x v) : fderiv ℝ u (toS x) (toS v) = fderiv ℝ (fun x => u (toS x)) x v := (congrArg (· v) (toS.comp_right_fderiv (f := u) (x := x))).symm
  simp only [mp, mp_sq, e]
  --> ⊢ ∫ (x : X), 1500 * (‖1 / 2 * (fderiv ℝ (fun x => u (toS x)) x) (1, 0) + Complex.I / 2 * (fderiv ℝ (fun x => u (toS x)) x) (Complex.I, 0) + x.1 / 2 * u (toS x)‖ ^ 2 + ‖-1 / 2 * (fderiv ℝ (fun x => u (toS x)) x) (1, 0) + Complex.I / 2 * (fderiv ℝ (fun x => u (toS x)) x) (Complex.I, 0) + (starRingEnd ℂ) x.1 / 2 * u (toS x)‖ ^ 2) + 25 / 64 * ‖(fderiv ℝ (fun x => u (toS x)) x) (0, 1)‖ ^ 2 = …
  refine ((((hasI h.toS.lw.tame.sqi).add (hasI h.toS.rs.tame.sqi)).mul 1500).add ((hasI (h.toS.d (0, 1)).tame.sqi).mul (25 / 64))).2.trans ?_
  --> ⊢ 1 * (1500 * ((∫ (x : X), ‖lw (fun x => u (toS x)) x‖ ^ 2) + ∫ (x : X), ‖rs (fun x => u (toS x)) x‖ ^ 2) + 25 / 64 * ∫ (x : X), …) = …
  have := h.toS.nsq_rs
  --> this : nsq (rs fun x => u (toS x)) = nsq (lw fun x => u (toS x)) + nsq fun x => u (toS x)
  simp only [kin, nsq, dz] at this ⊢; /-> this : ∫ (x : X), ‖rs (fun x => u (toS x)) x‖ ^ 2 = (∫ (x : X), ‖lw (fun x => u (toS x)) x‖ ^ 2) + ∫ (x : X), ‖u (toS x)‖ ^ 2  ⊢ … = 2 * ((1500 * ∫ (x : X), ‖lw (fun x => u (toS x)) x‖ ^ 2) + 25 / 128 * ∫ (x : X), ‖(fderiv ℝ (fun x => u (toS x)) x) (0, 1)‖ ^ 2) + 1500 * ∫ (x : X), ‖u (toS x)‖ ^ 2 -/ linarith

/-! Localising to the ring. The part outside is moved beyond its ends. -/
def fold (θ : ℝ) : ℝ := if π < θ then θ - π else if θ ≤ -π then θ + π else θ
def cut (f : ℝ → ℝ) (θ : ℝ) : ℝ := if θ ∈ Set.Ioc (-π) π then cos (f θ) else sin (f (fold θ))
@[fun_prop] theorem meas_fold : Measurable fold := .ite measurableSet_Ioi (by fun_prop) (.ite measurableSet_Iic (by fun_prop) (by fun_prop))
def foldX (x : X) : X := (x.1, fold x.2)
@[fun_prop] theorem meas_foldX : Measurable foldX := by unfold foldX; /-> ⊢ Measurable fun x => (x.1, fold x.2) -/ fun_prop
section
variable {f : ℝ → ℝ} (hf : Measurable f)
include hf
theorem meas_cut : Measurable (cut f) := .ite measurableSet_Ioc (by fun_prop) (by fun_prop)
theorem lint_cut {F : ℝ → ENNReal} (hF : Measurable F) : ∫⁻ θ, .ofReal (cut f θ ^ 2) * F (fold θ) = ∫⁻ θ, (.ofReal (ind θ * cos (f θ) ^ 2 + sin (f θ) ^ 2)) * F θ := by
  let G (θ) := .ofReal (sin (f θ) ^ 2) * F θ
  have mG : Measurable G := by fun_prop
  have m1 := mG.indicator (measurableSet_Ioi (a := 0)); have m2 := mG.indicator (measurableSet_Iic (a := 0))
  --> m1 : Measurable ((Set.Ioi 0).indicator G);  m2 : Measurable ((Set.Iic 0).indicator G)
  have m0 : Measurable fun θ => .ofReal (ind θ * cos (f θ) ^ 2) * F θ := by fun_prop
  have p := pi_pos
  --> p : 0 < π
  trans ∫⁻ θ, .ofReal (ind θ * cos (f θ) ^ 2) * F θ + ((Set.Ioi 0).indicator G (θ - π) + (Set.Iic 0).indicator G (θ + π))
  --> ⊢ … = ∫⁻ (θ : ℝ), ENNReal.ofReal (ind θ * cos (f θ) ^ 2) * F θ + ((Set.Ioi 0).indicator G (θ - π) + (Set.Iic 0).indicator G (θ + π))
  · congr 1; ext θ; simp only [cut, fold, ind, Set.indicator, Set.mem_Ioc, Set.mem_Ioi, Set.mem_Iic, G]; split_ifs <;> first | (exfalso; grind) | simp
  --> ⊢ ∫⁻ (θ : ℝ), ENNReal.ofReal (ind θ * cos (f θ) ^ 2) * F θ + ((Set.Ioi 0).indicator G (θ - π) + (Set.Iic 0).indicator G (θ + π)) = …
  rw [lintegral_add_left m0, lintegral_add_left (f := fun θ => (Set.Ioi 0).indicator G (θ - π)) (m1.comp (by fun_prop)), lintegral_sub_right_eq_self,
    lintegral_add_right_eq_self, ← lintegral_add_left m1, ← lintegral_add_left m0]
  --> ⊢ ∫⁻ (a : ℝ), ENNReal.ofReal (ind a * cos (f a) ^ 2) * F a + ((Set.Ioi 0).indicator G a + (Set.Iic 0).indicator G a) ∂volume = …
  congr 1; ext θ; rw [ENNReal.ofReal_add (by rcases ind_cases θ with h | h <;> rw [h] <;> positivity) (by positivity), add_mul, ← Set.compl_Ioi,
    Set.indicator_self_add_compl_apply]
variable (hc : ∀ θ, ind θ = 0 → cos (f θ) = 0)
include hc
theorem lint_cutN {F : (Fin n → X) → ENNReal} (hF : Measurable F) :
    ∫⁻ Z : Fin n → X, .ofReal (∏ j, cut f (Z j).2 ^ 2) * F (foldX ∘ Z) = ∫⁻ Z, F Z := by
  have mc := meas_cut hf
  --> mc : Measurable (cut f)
  have one {F : X → ENNReal} (hF : Measurable F) : ∫⁻ x : X, .ofReal (cut f x.2 ^ 2) * F (foldX x) = ∫⁻ x, F x := by
    rw [Measure.volume_eq_prod, lintegral_prod _ (by fun_prop), lintegral_prod _ (by fun_prop)]; congr 1; ext z
    --> z : ℂ  ⊢ ∫⁻ (y : ℝ), ENNReal.ofReal (cut f (z, y).2 ^ 2) * F (foldX (z, y)) = ∫⁻ (y : ℝ), F (z, y)
    refine (lint_cut hf (F := fun θ => F (z, θ)) (by fun_prop)).trans ?_
    --> ⊢ ∫⁻ (θ : ℝ), ENNReal.ofReal (ind θ * cos (f θ) ^ 2 + sin (f θ) ^ 2) * F (z, θ) = ∫⁻ (y : ℝ), F (z, y)
    congr 1; ext θ; /-> θ : ℝ  ⊢ ENNReal.ofReal (ind θ * cos (f θ) ^ 2 + sin (f θ) ^ 2) * F (z, θ) = F (z, θ) -/ rcases ind_cases θ with h | h <;> simp [h, sin_sq, hc]
  induction n with
  --> F : (Fin 0 → X) → ENNReal
  --> ⊢ ∫⁻ (Z : Fin 0 → X), ENNReal.ofReal (∏ j, cut f (Z j).2 ^ 2) * F (foldX ∘ Z) = ∫⁻ (Z : Fin 0 → X), F Z
  | zero => congr 1; ext Z; /-> Z : Fin 0 → X  ⊢ ENNReal.ofReal (∏ j, cut f (Z j).2 ^ 2) * F (foldX ∘ Z) = F Z -/ simp [Subsingleton.elim (foldX ∘ Z) Z]
  | succ n ih =>
    --> ih : ∀ {F : (Fin n → X) → ENNReal}, Measurable F → ∫⁻ (Z : Fin n → X), ENNReal.ofReal (∏ j, cut f (Z j).2 ^ 2) * F (foldX ∘ Z) = ∫⁻ (Z : Fin n → X), F Z
    --> F : (Fin (n + 1) → X) → ENNReal  ⊢ ∫⁻ (Z : Fin (n + 1) → X), … = ∫⁻ (Z : Fin (n + 1) → X), F Z
    have k {F : (Fin (n + 1) → X) → ENNReal} (hF : Measurable F) : ∫⁻ Z, F Z = ∫⁻ Y, ∫⁻ x, F (Fin.cons x Y) :=
      (preserving_cons.lintegral_comp hF).symm.trans (lintegral_prod_symm' _ (hF.comp preserving_cons.measurable))
    have m := hF.comp (preserving_cons (X := X)).measurable
    --> m : Measurable (F ∘ fun p => Fin.cons p.1 p.2)
    rw [k hF, k (by simp only [Function.comp_def]; fun_prop), ← ih (F := fun Y => ∫⁻ x, F (Fin.cons x Y)) (m.lintegral_prod_left' (μ := volume))]
    --> ⊢ ∫⁻ (Y : Fin n → X) (x : X), ENNReal.ofReal (∏ j, cut f (Fin.cons x Y j).2 ^ 2) * F (foldX ∘ Fin.cons x Y) = ∫⁻ (Z : Fin n → X), … * ∫⁻ (x : X), F (Fin.cons x (foldX ∘ Z))
    congr 1; ext Y
    --> Y : Fin n → X
    --> ⊢ ∫⁻ (x : X), … = ENNReal.ofReal (∏ j, cut f (Y j).2 ^ 2) * ∫⁻ (x : X), F (Fin.cons x (foldX ∘ Y))
    rw [← one (F := fun x => F (Fin.cons x (foldX ∘ Y))) (m.comp (measurable_prodMk_right (y := foldX ∘ Y))), ← lintegral_const_mul' _ _ ENNReal.ofReal_ne_top]
    --> ⊢ … = ∫⁻ (a : X), … * (ENNReal.ofReal (cut f a.2 ^ 2) * F (Fin.cons (foldX a) (foldX ∘ Y)))
    congr 1; ext x; rw [Fin.prod_univ_succ, ENNReal.ofReal_mul (by positivity), Fin.comp_cons]; simp only [Fin.cons_zero, Fin.cons_succ]; /-> x : X  ⊢ ENNReal.ofReal (cut f x.2 ^ 2) * ENNReal.ofReal (∏ x, cut f (Y x).2 ^ 2) * F (Fin.cons (foldX x) (foldX ∘ Y)) = ENNReal.ofReal (∏ x, cut f (Y x).2 ^ 2) * (ENNReal.ofReal (cut f x.2 ^ 2) * F (Fin.cons (foldX x) (foldX ∘ Y))) -/ ring
theorem int_cutN {F : (Fin n → X) → ℝ} (hF : Integrable F) : HasI 1 (fun Z : Fin n → X => (∏ j, cut f (Z j).2) ^ 2 * F (foldX ∘ Z)) (∫ Z, F Z) := by
  have mc := meas_cut hf
  --> mc : Measurable (cut f)
  have m : Measurable fun Z : Fin n → X => ENNReal.ofReal (∏ j, cut f (Z j).2 ^ 2) := by fun_prop
  have m2 : Measurable fun Z : Fin n → X => foldX ∘ Z := by simp only [Function.comp_def]; /-> ⊢ Measurable fun Z x => foldX (Z x) -/ fun_prop
  have mp : MeasurePreserving (fun Z : Fin n → X => foldX ∘ Z) (volume.withDensity fun Z => .ofReal (∏ j, cut f (Z j).2 ^ 2)) volume :=
    ⟨m2, Measure.ext_of_lintegral _ fun F hF => by
      --> hF✝ : Integrable F✝ volume;  F : (Fin n → X) → ENNReal;  hF : Measurable F
      --> ⊢ ∫⁻ (a : Fin n → X), F a ∂Measure.map (fun Z => foldX ∘ Z) (volume.withDensity fun Z => ENNReal.ofReal (∏ j, cut f (Z j).2 ^ 2)) = ∫⁻ (a : Fin n → X), F a
      rw [lintegral_map hF m2]; /-> ⊢ (∫⁻ (a : Fin n → X), F (foldX ∘ a) ∂volume.withDensity …) = ∫⁻ (a : Fin n → X), F a -/ exact (lintegral_withDensity_eq_lintegral_mul _ m (hF.comp m2)).trans (lint_cutN hf hc hF)⟩
  have a := mp.integrable_comp_of_integrable hF
  --> a : Integrable (F ∘ fun Z => foldX ∘ Z) (volume.withDensity fun Z => ENNReal.ofReal (∏ j, cut f (Z j).2 ^ 2))
  have b := integral_map (f := F) mp.aemeasurable (by rw [mp.map_eq]; /-> ⊢ AEStronglyMeasurable F volume -/ exact hF.1)
  --> b : ∫ (y : Fin n → X), F y ∂Measure.map (fun Z => foldX ∘ Z) (volume.withDensity fun Z => ENNReal.ofReal (∏ j, cut f (Z j).2 ^ 2)) = ∫ (x : Fin n → X), F (foldX ∘ x) ∂volume.withDensity fun Z => ENNReal.ofReal (∏ j, cut f (Z j).2 ^ 2)
  rw [integrable_withDensity_iff_integrable_smul' m (by simp)] at a
  --> a : Integrable (fun x => (ENNReal.ofReal (∏ j, cut f (x j).2 ^ 2)).toReal • (F ∘ fun Z => foldX ∘ Z) x) volume
  rw [mp.map_eq, integral_withDensity_eq_integral_toReal_smul m (by simp)] at b
  --> b : ∫ (y : Fin n → X), F y = ∫ (x : Fin n → X), (ENNReal.ofReal (∏ j, cut f (x j).2 ^ 2)).toReal • F (foldX ∘ x) ∂volume
  simp only [prod_pow, ENNReal.toReal_ofReal (sq_nonneg _)] at a b
  --> a : Integrable (fun x => (∏ x_1, cut f (x x_1).2) ^ 2 • (F ∘ fun Z => foldX ∘ Z) x) volume
  --> b : ∫ (y : Fin n → X), F y = ∫ (x : Fin n → X), (∏ x_1, cut f (x x_1).2) ^ 2 • F (foldX ∘ x) ∂volume
  exact ⟨a, by rw [b, one_mul]; /-> ⊢ ∫ (x : Fin n → X), … x = ∫ (x : Fin n → X), (∏ x_1, cut f (x x_1).2) ^ 2 • F (foldX ∘ x) ∂volume -/ rfl⟩
end

theorem ims_ring {f f' : ℝ → ℝ} (hf : ∀ θ, HasDerivAt f (f' θ) θ) (hb : BddR f') (c1 : cos (f π) = 0) (c2 : cos (f (-π)) = 0) (h : Sm u) (S : Finset Ix) :
    ∑ i ∈ S, (1500 * i.1.1 + 25 / 128 * (i.2 : ℝ) ^ 2) * ‖ip (bb i) fun x => cos (f x.2) * u x‖ ^ 2 ≤ kin u + 25 / 128 * ∫ x, f' x.2 ^ 2 * ‖u x‖ ^ 2 := by
  have cf : Continuous f := continuous_iff_continuousAt.2 fun θ => (hf θ).continuousAt
  have bc : BddR fun θ => cos (f θ) := .of (by fun_prop) 1 fun _ => abs_cos_le_one _
  have bs : BddR fun θ => -sin (f θ) * f' θ := .mulR (.of (by fun_prop) 1 fun _ => by simpa using abs_sin_le_one _) hb
  have t {g : ℝ → ℝ} {u : X → ℂ} (hg : BddR g) (h : Sm u) : Tame fun x : X => g x.2 * u x := (Bdd.comp hg measurable_snd).mul_tame h.tame
  have hz : Sm (dz u) := h.d _
  obtain ⟨a, b⟩ := kinetic_bb (t bc h) (t bc h.lw) ((t bs h).add (t bc hz)) (fun θ => ⟨_, (h.lad θ).mul (cos (f θ) : ℝ)⟩)
    (fun z => ⟨fun θ => (hf θ).cos.ofReal_comp.mul ((h.diff (z, θ)).hasFDerivAt.comp_hasDerivAt θ ((hasDerivAt_const θ z).prodMk (hasDerivAt_id θ))),
      (Bdd.mul_tame bs (h.tame2 z)).add (Bdd.mul_tame bc (hz.tame2 z)), by simp only [c1]; simp, by simp only [c2]; simp⟩) S
  --> a : ∑ i ∈ S, ↑i.1.1 * ‖ip (bb i) fun x => ↑(cos (f x.2)) * u x‖ ^ 2 ≤ nsq fun x => ↑(cos (f x.2)) * lw u x
  --> b : ∑ i ∈ S, ↑i.2 ^ 2 * ‖ip (bb i) fun x => ↑(cos (f x.2)) * u x‖ ^ 2 ≤ nsq fun x => ↑(-sin (f x.2) * f' x.2) * u x + ↑(cos (f x.2)) * dz u x
  have a' : nsq (fun x => cos (f x.2) * lw u x) ≤ nsq (lw u) := integral_mono (t bc h.lw).sqi h.lw.tame.sqi fun x => by
    --> x : X  ⊢ ‖(fun x => ↑(cos (f x.2)) * lw u x) x‖ ^ 2 ≤ ‖lw u x‖ ^ 2
    dsimp only; /-> ⊢ ‖↑(cos (f x.2)) * lw u x‖ ^ 2 ≤ ‖lw u x‖ ^ 2 -/ grw [norm_mul, Complex.norm_real, norm_eq_abs, abs_cos_le_one, one_mul]
  have b' := (hasI ((t bs h).add (t bc hz)).sqi).le ((hasI hz.tame.sqi).add (hasI (h.tame.vsq (v := fun x => f' x.2 * f' x.2) (Bdd.comp (hb.mulR hb) measurable_snd)))) one_pos
    (.of_forall fun x => by
      --> x : X
      --> ⊢ ‖↑(-sin (f x.2) * f' x.2) * u x + ↑(cos (f x.2)) * dz u x‖ ^ 2 ≤ ‖dz u x‖ ^ 2 + f' x.2 * f' x.2 * ‖u x‖ ^ 2
      have := sq_nonneg ‖(cos (f x.2) * f' x.2) • u x + sin (f x.2) • dz u x‖
      --> this : 0 ≤ ‖(cos (f x.2) * f' x.2) • u x + sin (f x.2) • dz u x‖ ^ 2
      simp only [← Complex.real_smul, norm_add_sq_real, norm_smul, real_inner_smul_left, real_inner_smul_right, mul_pow, norm_eq_abs, sq_abs] at this ⊢
      --> this : 0 ≤ cos (f x.2) ^ 2 * f' x.2 ^ 2 * ‖u x‖ ^ 2 + 2 * (sin (f x.2) * (cos (f x.2) * f' x.2 * ⟪u x, dz u x⟫)) + sin (f x.2) ^ 2 * ‖dz u x‖ ^ 2
      --> ⊢ (-sin (f x.2)) ^ 2 * f' x.2 ^ 2 * ‖u x‖ ^ 2 + 2 * (cos (f x.2) * (-sin (f x.2) * f' x.2 * ⟪u x, dz u x⟫)) + cos (f x.2) ^ 2 * ‖dz u x‖ ^ 2 ≤ …
      linear_combination this + (‖dz u x‖ ^ 2 + f' x.2 ^ 2 * ‖u x‖ ^ 2) * sin_sq_add_cos_sq (f x.2))
  --> b' : ∫ (x : X), ‖↑(-sin (f x.2) * f' x.2) * u x + ↑(cos (f x.2)) * dz u x‖ ^ 2 ≤ (∫ (x : X), ‖dz u x‖ ^ 2) + ∫ (x : X), f' x.2 * f' x.2 * ‖u x‖ ^ 2
  simp only [add_mul, sum_add_distrib, mul_assoc (1500 : ℝ), mul_assoc (25 / 128 : ℝ), ← mul_sum, kin, nsq, ← sq] at *
  --> a : ∑ i ∈ S, ↑i.1.1 * ‖ip (bb i) fun x => ↑(cos (f x.2)) * u x‖ ^ 2 ≤ ∫ (x : X), ‖↑(cos (f x.2)) * lw u x‖ ^ 2
  --> b : … ≤ ∫ (x : X), ‖…‖ ^ 2;  a' : ∫ (x : X), ‖↑(cos (f x.2)) * lw u x‖ ^ 2 ≤ ∫ (x : X), ‖lw u x‖ ^ 2
  --> b' : … ≤ (∫ (x : X), ‖dz u x‖ ^ 2) + ∫ (x : X), f' x.2 ^ 2 * ‖u x‖ ^ 2
  --> ⊢ 1500 * ∑ i ∈ S, ↑i.1.1 * … + 25 / 128 * ∑ i ∈ S, ↑i.2 ^ 2 * ‖ip (bb i) fun x => ↑(cos (f x.2)) * u x‖ ^ 2 ≤ ((1500 * ∫ (x : X), ‖lw u x‖ ^ 2) + 25 / 128 * ∫ (x : X), ‖dz u x‖ ^ 2) + …
  linarith

/-- From an inequality for the localised state to one for the state. -/
theorem localise {f : ℝ → ℝ} (hf : Measurable f) (hc : ∀ θ, ind θ = 0 → cos (f θ) = 0) {ψ : (Fin (n + 1) → X) → ℂ} (h : Sm ψ) (ha : Anti ψ)
    {w : (Fin (n + 1) → X) → ℝ} (hw : BddR w) {U : X → ℝ} (hU : BddR U) {Q : (X → ℂ) → ℝ} {T : (Fin n → X) → ℝ} (hT : Integrable T)
    (many : ∀ ξ : (Fin (n + 1) → X) → ℂ, Tame ξ → Anti ξ → (∀ Z, ξ Z ≠ 0 → ∀ j, cut f (Z j).2 ≠ 0) → Integrable (fun Y => Q fun x => ξ (Fin.cons x Y)) ∧
      0 ≤ (∫ Z, (w (foldX ∘ Z) - ∑ j, U (Z j)) * ‖ξ Z‖ ^ 2) + (n + 1) * ∫ Y, Q fun x => ξ (Fin.cons x Y))
    (one : ∀ Y (c : ℝ), Q (fun x => cut f x.2 * (c * ψ (Fin.cons (foldX x) Y))) ≤
      c ^ 2 * T Y + ∫ x : X, U x * ‖cut f x.2 * (c * ψ (Fin.cons (foldX x) Y))‖ ^ 2) :
    0 ≤ (∫ Z, w Z * ‖ψ Z‖ ^ 2) + (n + 1) * ∫ Y, T Y := by
  let ξ (Z : Fin (n + 1) → X) : ℂ := (∏ j, cut f (Z j).2 : ℝ) * ψ (foldX ∘ Z)
  have mc := meas_cut hf
  --> mc : Measurable (cut f)
  have b : Bdd ξ := Bdd.mul (BddR.of (by fun_prop) 1 fun Z => by
    --> Z : Fin (n + 1) → X  ⊢ |∏ j, cut f (Z j).2| ≤ 1
    rw [abs_prod]; refine prod_le_one (fun _ _ => abs_nonneg _) fun _ _ => ?_
    --> x✝¹ : Fin (n + 1);  x✝ : x✝¹ ∈ univ  ⊢ |cut f (Z x✝¹).2| ≤ 1
    unfold cut; split_ifs; exacts [abs_cos_le_one _, abs_sin_le_one _]) (h.tame.1.comp (e := fun Z : Fin (n + 1) → X => foldX ∘ Z) (by simp only [Function.comp_def]; fun_prop))
  have t : Tame ξ := ⟨b, by
    --> ⊢ Integrable ξ volume
    obtain ⟨R, R0, hR⟩ := h.2.exists_pos_le_norm
    --> R : ℝ;  R0 : 0 < R;  hR : ∀ (x : Fin (n + 1) → X), R ≤ ‖x‖ → ψ x = 0
    obtain ⟨C, hC⟩ := b.2
    --> C : ℝ;  hC : ∀ (x : Fin (n + 1) → X), ‖ξ x‖ ≤ C
    refine (Measure.integrableOn_of_bounded (isCompact_closedBall (0 : Fin (n + 1) → X) (R + π)).measure_ne_top b.1.aestronglyMeasurable
      (.of_forall hC)).integrable_of_forall_notMem_eq_zero fun Z hZ => mul_eq_zero_of_right _ (hR _ ?_)
    --> Z : Fin (n + 1) → X;  hZ : Z ∉ Metric.closedBall 0 (R + π)  ⊢ R ≤ ‖foldX ∘ Z‖
    contrapose! hZ
    --> hZ : ‖foldX ∘ Z‖ < R  ⊢ Z ∈ Metric.closedBall 0 (R + π)
    refine mem_closedBall_zero_iff.2 ((pi_norm_le_iff_of_nonneg (by positivity)).2 fun j => ?_)
    --> j : Fin (n + 1)  ⊢ ‖Z j‖ ≤ R + π
    have := (norm_le_pi_norm _ j).trans hZ.le
    --> this : ‖(foldX ∘ Z) j‖ ≤ R
    have p := pi_pos
    --> p : 0 < π
    simp only [Function.comp_apply, norm_prod_le_iff, foldX, fold, norm_eq_abs, abs_le] at this ⊢; /-> this : ‖(Z j).1‖ ≤ R ∧ (-R ≤ if π < (Z j).2 then (Z j).2 - π else if (Z j).2 ≤ -π then (Z j).2 + π else (Z j).2) ∧ (if π < (Z j).2 then (Z j).2 - π else if (Z j).2 ≤ -π then (Z j).2 + π else (Z j).2) ≤ R  ⊢ ‖(Z j).1‖ ≤ R + π ∧ -(R + π) ≤ (Z j).2 ∧ (Z j).2 ≤ R + π -/ grind⟩
  have a : Anti ξ := fun σ Z => by
    --> σ : Equiv.Perm (Fin (n + 1));  Z : Fin (n + 1) → X  ⊢ ξ (Z ∘ ⇑σ) = parity σ * ξ Z
    simp only [ξ, ← Function.comp_assoc, ha σ]; simp only [Function.comp_apply, Equiv.prod_comp σ fun j => cut f (Z j).2]; /-> ⊢ ↑(∏ i, cut f (Z i).2) * (parity σ * ψ (foldX ∘ Z)) = parity σ * (↑(∏ i, cut f (Z i).2) * ψ (foldX ∘ Z)) -/ ring
  obtain ⟨iQ, m⟩ := many ξ t a fun Z h j => prod_ne_zero_iff.1 (Complex.ofReal_ne_zero.1 (left_ne_zero_of_mul h)) j (mem_univ _)
  --> iQ : Integrable (fun Y => Q fun x => ξ (Fin.cons x Y)) volume
  --> m : 0 ≤ (∫ (Z : Fin (n + 1) → X), (w (foldX ∘ Z) - ∑ j, U (Z j)) * ‖ξ Z‖ ^ 2) + (↑n + 1) * ∫ (Y : Fin n → X), Q fun x => ξ (Fin.cons x Y)
  have iU := t.vsq (v := fun Z => U (Z 0)) (Bdd.comp hU (measurable_pi_apply 0))
  --> iU : Integrable (fun x => U (x 0) * ‖ξ x‖ ^ 2) volume
  have e1 := ((int_cutN hf hc (h.tame.vsq hw)).sub (symm_sum iU)).2
  --> e1 : ∫ (x : Fin (n + 1) → X), (fun x => (∏ j, cut f (x j).2) ^ 2 * (w (foldX ∘ x) * ‖ψ (foldX ∘ x)‖ ^ 2) - ∑ j, U ((x ∘ ⇑(Equiv.swap 0 j)) 0) * ‖ξ (x ∘ ⇑(Equiv.swap 0 j))‖ ^ 2) x = 1 * ((∫ (Z : Fin (n + 1) → X), w Z * ‖ψ Z‖ ^ 2) - (↑n + 1) * ∫ (Y : Fin n → X) (x : X), U (Fin.cons x Y 0) * ‖ξ (Fin.cons x Y)‖ ^ 2)
  have e2 := (hasI iQ).le ((int_cutN hf hc hT).add (hasI (preserving_cons.integrable_comp_of_integrable iU).integral_prod_right)) one_pos (.of_forall fun Y => by
    --> Y : Fin n → X
    --> ⊢ (Q fun x => ξ (Fin.cons x Y)) ≤ (∏ j, cut f (Y j).2) ^ 2 * T (foldX ∘ Y) + ∫ (x : X), ((fun x => U (x 0) * ‖ξ x‖ ^ 2) ∘ fun p => Fin.cons p.1 p.2) (x, Y)
    simpa only [ξ, Function.comp_apply, Fin.prod_univ_succ, Fin.cons_zero, Fin.cons_succ, Fin.comp_cons, Complex.ofReal_mul, mul_assoc] using one (foldX ∘ Y) (∏ j, cut f (Y j).2))
  --> e2 : (∫ (x : Fin n → X), Q fun x_1 => ξ (Fin.cons x_1 x)) ≤ (∫ (Z : Fin n → X), T Z) + ∫ (x : Fin n → X) (x_1 : X), ((fun x => U (x 0) * ‖ξ x‖ ^ 2) ∘ fun p => Fin.cons p.1 p.2) (x_1, x)
  have e3 (Z) : (w (foldX ∘ Z) - ∑ j, U (Z j)) * ‖ξ Z‖ ^ 2 = (∏ j, cut f (Z j).2) ^ 2 * (w (foldX ∘ Z) * ‖ψ (foldX ∘ Z)‖ ^ 2) -
      ∑ j, U ((Z ∘ Equiv.swap 0 j) 0) * ‖ξ (Z ∘ Equiv.swap 0 j)‖ ^ 2 := by
    simp only [a.norm, Function.comp_apply, Equiv.swap_apply_left, ← sum_mul]; simp only [ξ, norm_mul, Complex.norm_real, mul_pow, norm_eq_abs, sq_abs]; /-> ⊢ (w (foldX ∘ Z) - ∑ j, U (Z j)) * ((∏ j, cut f (Z j).2) ^ 2 * ‖ψ (foldX ∘ Z)‖ ^ 2) = … - (∑ j, U (Z j)) * ((∏ j, cut f (Z j).2) ^ 2 * ‖ψ (foldX ∘ Z)‖ ^ 2) -/ ring
  simp only [e3] at m; rw [e1] at m
  --> m : 0 ≤ 1 * ((∫ (Z : Fin (n + 1) → X), w Z * ‖ψ Z‖ ^ 2) - (↑n + 1) * ∫ (Y : Fin n → X) (x : X), U (Fin.cons x Y 0) * ‖ξ (Fin.cons x Y)‖ ^ 2) + …
  simp only [Function.comp_apply] at e2; /-> e2 : … ≤ (∫ (Z : Fin n → X), T Z) + ∫ (x : Fin n → X) (x_1 : X), U (Fin.cons x_1 x 0) * ‖ξ (Fin.cons x_1 x)‖ ^ 2 -/ linear_combination m + (n + 1) * e2
end NS
end
end

-- Module Master
section
set_option maxHeartbeats 200000
noncomputable section
namespace NS
open Finset ComplexConjugate Real
open scoped RealInnerProductSpace Nat
variable {n : ℕ}

instance : (volume : Measure (Fin n → X)).IsAddHaarMeasure := Measure.pi.isAddHaarMeasure _
instance : (volume : Measure (Fin n → Space)).IsAddHaarMeasure := Measure.pi.isAddHaarMeasure _
def toN : (Fin n → X) ≃L[ℝ] (Fin n → Space) := .piCongrRight fun _ => toS
theorem toN_apply (Z : Fin n → X) : toN Z = toS ∘ Z := rfl
def En (ψ : (Fin 40 → Space) → ℂ) : ℝ :=
  ∫ x, ((∑ i, ∑ k, ‖mpN ψ i k x‖ ^ 2 / (2 * 1)) + (molecule 40 0 nuclei).potential x * ‖ψ x‖ ^ 2)
def ES : Set ℝ := {E | ∃ ψ, Sm ψ ∧ Anti ψ ∧ nsq ψ = 1 ∧ E = En ψ}
theorem quantity_eq : quantity = sInf ES - 30000 := by
  have : (molecule 40 0 nuclei).magneticEnergy Av = sInf ES := by
    unfold Particles.magneticEnergy; congr 1; ext E; refine exists_congr fun ψ => ⟨?_, ?_⟩
    --> E : ℝ;  ψ : (Fin 40 → Space) → ℂ  ⊢ (long)
    · rintro ⟨a, b, c, d, e, f⟩
      --> a : ContDiff ℝ (↑⊤) ψ;  b : HasCompactSupport ψ;  c : (molecule 40 0 nuclei).Allowed fun x => (ψ x).re
      --> d : (molecule 40 0 nuclei).Allowed fun x => (ψ x).im;  e : ∫ (x : Fin 40 → Space), ‖ψ x‖ ^ 2 = 1
      --> f : E = ∫ (x : Fin 40 → Space), ∑ i, ∑ k, ‖(fderiv ℝ ψ x) (Pi.single i (EuclideanSpace.single k 1)) + Complex.I * ↑((Av (x i)).ofLp k) * ψ x‖ ^ 2 / (2 * (molecule 40 0 nuclei).mass i) + (molecule 40 0 nuclei).potential x * ‖ψ x‖ ^ 2
      --> ⊢ Sm ψ ∧ Anti ψ ∧ nsq ψ = 1 ∧ E = En ψ
      exact ⟨⟨a, b⟩, anti_of_swap fun i j h x => Complex.ext (c i j h (by simp) x) (d i j h (by simp) x), e, f⟩
    --> E : ℝ;  ψ : (Fin 40 → Space) → ℂ  ⊢ (long)
    · rintro ⟨⟨a, b⟩, c, e, f⟩
      --> a : ContDiff ℝ (↑⊤) ψ;  b : HasCompactSupport ψ;  c : Anti ψ;  e : nsq ψ = 1;  f : E = En ψ
      --> ⊢ ContDiff ℝ (↑⊤) ψ ∧ HasCompactSupport ψ ∧ ((molecule 40 0 nuclei).Allowed fun x => (ψ x).re) ∧ ((molecule 40 0 nuclei).Allowed fun x => (ψ x).im) ∧ ∫ (x : Fin 40 → Space), ‖ψ x‖ ^ 2 = 1 ∧ E = ∫ (x : Fin 40 → Space), ∑ i, ∑ k, ‖(fderiv ℝ ψ x) (Pi.single i (EuclideanSpace.single k 1)) + Complex.I * ↑((Av (x i)).ofLp k) * ψ x‖ ^ 2 / (2 * (molecule 40 0 nuclei).mass i) + (molecule 40 0 nuclei).potential x * ‖ψ x‖ ^ 2
      refine ⟨a, b, ?_, ?_, e, f⟩ <;> intro i j h _ x <;> simp [c _ x, parity_swap, h]
  rw [← this, quantity, energyInField]; unfold Av; push_cast; /-> ⊢ ((molecule 40 0 nuclei).magneticEnergy fun r => !₂[-1500 * r.ofLp 1 / 2, 1500 * r.ofLp 0 / 2, 0]) + 1500 * (0 - 40 / 2) = ((molecule 40 0 nuclei).magneticEnergy fun r => !₂[-1500 * r.ofLp 1 / 2, 1500 * r.ofLp 0 / 2, 0]) - 30000 -/ ring
def KX (ψ : (Fin (n + 1) → X) → ℂ) : ℝ := ∫ Y, kin (sl ψ Y)
def kd (ψ : (Fin (n + 1) → X) → ℂ) (Z : Fin (n + 1) → X) : ℝ :=
  1500 * ‖1 / 2 * fderiv ℝ ψ Z (Pi.single 0 (1, 0)) + Complex.I / 2 * fderiv ℝ ψ Z (Pi.single 0 (Complex.I, 0)) + (Z 0).1 / 2 * ψ Z‖ ^ 2 +
    25 / 128 * ‖fderiv ℝ ψ Z (Pi.single 0 (0, 1))‖ ^ 2
theorem cons_int {A : Type} [MeasureSpace A] [SigmaFinite (volume : Measure A)] {F : (Fin (n + 1) → A) → ℝ} (h : Integrable F) :
    HasI 1 (fun Y => ∫ x, F (Fin.cons x Y)) (∫ Z, F Z) :=
  ⟨(preserving_cons.integrable_comp_of_integrable h).integral_prod_right, by rw [one_mul, integral_cons h]⟩
theorem Sm.kx {ψ : (Fin (n + 1) → X) → ℂ} (h : Sm ψ) : Integrable (kd ψ) ∧ HasI 1 (fun Y => kin (sl ψ Y)) (∫ Z, kd ψ Z) := by
  have a := ((((h.d (Pi.single 0 (1, 0))).mul (contDiff_const (c := 1 / 2))).add ((h.d (Pi.single 0 (Complex.I, 0))).mul (contDiff_const (c := Complex.I / 2)))).add
    (h.mul (g := fun Z => (Z 0).1 / 2) (by fun_prop))).tame.sqi
  --> a : Integrable (fun x => ‖1 / 2 * (fderiv ℝ ψ x) (Pi.single 0 (1, 0)) + Complex.I / 2 * (fderiv ℝ ψ x) (Pi.single 0 (Complex.I, 0)) + (x 0).1 / 2 * ψ x‖ ^ 2) volume
  have b := (h.d (Pi.single 0 (0, 1))).tame.sqi
  --> b : Integrable (fun x => ‖(fderiv ℝ ψ x) (Pi.single 0 (0, 1))‖ ^ 2) volume
  have c : HasI 1 (kd ψ) _ := ((hasI a).mul 1500).add ((hasI b).mul (25 / 128))
  --> c : HasI 1 (kd ψ) ((1500 * ∫ (x : Fin (n + 1) → X), ‖1 / 2 * (fderiv ℝ ψ x) (Pi.single 0 (1, 0)) + Complex.I / 2 * (fderiv ℝ ψ x) (Pi.single 0 (Complex.I, 0)) + (x 0).1 / 2 * ψ x‖ ^ 2) + 25 / 128 * ∫ (x : Fin (n + 1) → X), ‖(fderiv ℝ ψ x) (Pi.single 0 (0, 1))‖ ^ 2)
  have d := ((cons_int a).mul 1500).add ((cons_int b).mul (25 / 128))
  simp only [h.slice_d, Fin.cons_zero] at d
  exact ⟨c.1, by rw [c.2, one_mul]; /-> ⊢ HasI 1 (fun Y => kin (sl ψ Y)) ((1500 * ∫ (x : Fin (n + 1) → X), ‖1 / 2 * (fderiv ℝ ψ x) (Pi.single 0 (1, 0)) + Complex.I / 2 * (fderiv ℝ ψ x) (Pi.single 0 (Complex.I, 0)) + (x 0).1 / 2 * ψ x‖ ^ 2) + 25 / 128 * ∫ (x : Fin (n + 1) → X), ‖(fderiv ℝ ψ x) (Pi.single 0 (0, 1))‖ ^ 2) -/ exact d⟩
theorem Sm.toN {ψ : (Fin n → Space) → ℂ} (h : Sm ψ) : Sm fun x => ψ (toN x) := ⟨h.1.comp NS.toN.contDiff, h.2.comp_homeomorph NS.toN.toHomeomorph⟩

section
variable {ψ : (Fin (n + 1) → Space) → ℂ} (h : Sm ψ) (ha : Anti ψ)
def K0 (ψ : (Fin (n + 1) → Space) → ℂ) : ℝ := ∫ x, ∑ k, ‖mpN ψ 0 k x‖ ^ 2
include h
theorem int_K (i) : Integrable fun x => ∑ k, ‖mpN ψ i k x‖ ^ 2 := integrable_finsetSum _ fun k _ => (h.mpN i k).tame.sqi
theorem K0_eq : ∫ Z, ∑ k, ‖mpN ψ 0 k (toN Z)‖ ^ 2 = 2 * KX (fun Z => ψ (toN Z)) + 1500 * nsq fun Z => ψ (toN Z) := by
  have e (x : X) (Y : Fin n → X) : toN (Fin.cons x Y) = Fin.cons (toS x) (toN Y) := by rw [toN_apply, toN_apply, Fin.comp_cons]
  rw [integral_cons (integrable_finsetSum _ fun k _ => (h.mpN 0 k).toN.tame.sqi)]
  --> ⊢ ∫ (z : Fin n → X) (y : X), ∑ i, ‖mpN ψ 0 i (toN (Fin.cons y z))‖ ^ 2 = …
  refine Eq.trans ?_ ((((hasI h.toN.kx.2.1).mul 2).add ((cons_int h.toN.tame.sqi).mul 1500)).2.trans (one_mul _))
  --> ⊢ … = ∫ (x : Fin n → X), (fun x => 2 * kin (sl (fun x => ψ (toN x)) x) + 1500 * ∫ (x_1 : X), ‖ψ (toN (Fin.cons x_1 x))‖ ^ 2) x
  congr 1; ext Y; unfold sl; simp only [e, mpN, h.slice_d, Fin.cons_zero]; /-> Y : Fin n → X  ⊢ ∫ (y : X), ∑ x, ‖(fderiv ℝ (fun x => ψ (Fin.cons x (toN Y))) (toS y)) (EuclideanSpace.single x 1) + Complex.I * ↑((Av (toS y)).ofLp x) * ψ (Fin.cons (toS y) (toN Y))‖ ^ 2 = (2 * kin fun x => ψ (Fin.cons (toS x) (toN Y))) + 1500 * ∫ (x : X), ‖ψ (Fin.cons (toS x) (toN Y))‖ ^ 2 -/ exact kin_eq (h.slice (toN Y))
include ha
theorem K_eq (i) : HasI 1 (fun x => ∑ k, ‖mpN ψ i k x‖ ^ 2) (K0 ψ) := by
  refine ⟨int_K h i, ?_⟩
  --> ⊢ ∫ (x : Fin (n + 1) → Space), (fun x => ∑ k, ‖mpN ψ i k x‖ ^ 2) x = 1 * K0 ψ
  rw [one_mul, K0, ← int_comp (preserving_perm (Equiv.swap 0 i)) (int_K h 0)]; refine integral_congr_ae (.of_forall fun x => sum_congr rfl fun k _ => ?_)
  --> x : Fin (n + 1) → Space;  k : Fin 3;  x✝ : k ∈ univ
  --> ⊢ ‖mpN ψ i k x‖ ^ 2 = ‖mpN ψ 0 k (x ∘ ⇑(Equiv.swap 0 i))‖ ^ 2
  simp only [mpN, ha.d i x _ (h.diff _) (h.diff _), ha _ x, mul_left_comm _ (parity _), ← mul_add, Function.comp_apply, Equiv.swap_apply_left, norm_mul]
  --> ⊢ ‖(fderiv ℝ ψ x) (Pi.single i (EuclideanSpace.single k 1)) + Complex.I * ↑((Av (x i)).ofLp k) * ψ x‖ ^ 2 = (‖parity (Equiv.swap 0 i)‖ * ‖(fderiv ℝ ψ x) (Pi.single i (EuclideanSpace.single k 1)) + Complex.I * ↑((Av (x i)).ofLp k) * ψ x‖) ^ 2
  rw [parity_swap]; /-> ⊢ … = (‖if 0 = i then 1 else -1‖ * …) ^ 2 -/ split_ifs <;> simp
theorem hardyN (i) (R : (Fin n → Space) → Space) {w : (Fin (n + 1) → Space) → ℝ} (hw : QM.Weight w)
    (e : ∀ x Y, w (Fin.cons x Y ∘ Equiv.swap 0 i) = 1 / ‖x - R Y‖ ^ 2) : ∃ a ≤ 4 * K0 ψ, HasI 1 (fun x => w x * ‖ψ x‖ ^ 2) a := by
  have I := (hw.mul_rapid h.test.rapid).integrable
  --> I : Integrable (fun x => w x * ‖ψ x‖ ^ 2) volume
  refine ⟨_, ?_, hasI I⟩
  --> ⊢ ∫ (x : Fin (n + 1) → Space), w x * ‖ψ x‖ ^ 2 ≤ 4 * K0 ψ
  rw [← int_comp (preserving_perm (Equiv.swap 0 i)) I]
  --> ⊢ ∫ (y : Fin (n + 1) → Space), w (y ∘ ⇑(Equiv.swap 0 i)) * ‖ψ (y ∘ ⇑(Equiv.swap 0 i))‖ ^ 2 ≤ 4 * K0 ψ
  refine (cons_int ((preserving_perm (Equiv.swap 0 i)).integrable_comp_of_integrable I)).le ((cons_int (int_K h 0)).mul 4) one_pos (.of_forall fun Y => ?_)
  --> Y : Fin n → Space
  --> ⊢ ∫ (x : Space), ((fun x => w x * ‖ψ x‖ ^ 2) ∘ fun z => z ∘ ⇑(Equiv.swap 0 i)) (Fin.cons x Y) ≤ 4 * ∫ (x : Space), ∑ k, ‖mpN ψ 0 k (Fin.cons x Y)‖ ^ 2
  simp only [Function.comp_apply, e, ha.norm, mpN, h.slice_d, Fin.cons_zero]; /-> ⊢ ∫ (x : Space), 1 / ‖x - R Y‖ ^ 2 * ‖ψ (Fin.cons x Y)‖ ^ 2 ≤ 4 * ∫ (x : Space), ∑ x_1, ‖(fderiv ℝ (fun x => ψ (Fin.cons x Y)) x) (EuclideanSpace.single x_1 1) + Complex.I * ↑((Av x).ofLp x_1) * ψ (Fin.cons x Y)‖ ^ 2 -/ exact mag_hardy (h.slice Y) _
end

theorem En_int {ψ} (h : Sm ψ) (ha : Anti ψ) : HasI 1 (fun x => (molecule 40 0 nuclei).potential x * ‖ψ x‖ ^ 2) (En ψ - 20 * K0 ψ) := by
  have I := hasI ((QM.Weight.mul_rapid (by fun_prop : QM.Weight (molecule 40 0 nuclei).potential) h.test.rapid).integrable)
  --> I : HasI 1 (fun x => (molecule 40 0 nuclei).potential x * ‖ψ x‖ ^ 2) (∫ (x : Fin 40 → Space), (molecule 40 0 nuclei).potential x * ‖ψ x‖ ^ 2)
  refine ⟨I.1, ?_⟩
  --> ⊢ ∫ (x : Fin 40 → Space), (fun x => (molecule 40 0 nuclei).potential x * ‖ψ x‖ ^ 2) x = 1 * (En ψ - 20 * K0 ψ)
  simp only [En, div_eq_inv_mul, ← mul_sum]; rw [(((HasI.sum univ (K_eq h ha)).mul _).add I).2]; simp; /-> ⊢ ∫ (x : Fin 40 → Space), … = (2⁻¹ * (40 * K0 ψ) + ∫ (x : Fin 40 → Space), (molecule 40 0 nuclei).potential x * ‖ψ x‖ ^ 2) - 20 * K0 ψ -/ ring
def EX (η : ℝ) (w : (Fin 40 → X) → ℝ) (ψ : (Fin 40 → X) → ℂ) : ℝ := 40 * η * KX ψ + ∫ Z, w Z * ‖ψ Z‖ ^ 2
theorem transfer : ∃ c > 0, ∀ ψ : (Fin 40 → Space) → ℂ, Sm ψ → (nsq fun Z => ψ (toN Z)) = c * nsq ψ ∧ ∀ η w,
    EX η w (fun Z => ψ (toN Z)) = c * (20 * η * K0 ψ - 30000 * η * nsq ψ + ∫ x, w (toN.symm x) * ‖ψ x‖ ^ 2) := by
  obtain ⟨c, c0, hc⟩ := exists_jac (toN (n := 40))
  --> c : ℝ;  c0 : c > 0
  --> hc : ∀ (f : (Fin 40 → Space) → ℝ), ∫ (x : Fin 40 → X), f (toN x) = c * ∫ (y : Fin 40 → Space), f y
  refine ⟨c, c0, fun ψ h => ?_⟩
  --> ψ : (Fin 40 → Space) → ℂ;  h : Sm ψ
  have a : (nsq fun Z => ψ (toN Z)) = c * nsq ψ := hc fun x => ‖ψ x‖ ^ 2
  refine ⟨a, fun η w => ?_⟩
  --> η : ℝ;  w : (Fin 40 → X) → ℝ
  have b : _ = c * K0 ψ := (K0_eq h).symm.trans (hc fun x => ∑ k, ‖mpN ψ 0 k x‖ ^ 2)
  --> b : ((2 * KX fun Z => ψ (toN Z)) + 1500 * nsq fun Z => ψ (toN Z)) = c * K0 ψ
  have d := hc fun x => w (toN.symm x) * ‖ψ x‖ ^ 2
  --> d : ∫ (x : Fin 40 → X), w (toN.symm (toN x)) * ‖ψ (toN x)‖ ^ 2 = c * ∫ (y : Fin 40 → Space), w (toN.symm y) * ‖ψ y‖ ^ 2
  simp only [ContinuousLinearEquiv.symm_apply_apply] at d
  --> d : ∫ (x : Fin 40 → X), w x * ‖ψ (toN x)‖ ^ 2 = c * ∫ (y : Fin 40 → Space), w (toN.symm y) * ‖ψ y‖ ^ 2
  rw [EX, d]; /-> ⊢ (40 * η * KX fun Z => ψ (toN Z)) + c * ∫ (y : Fin 40 → Space), w (toN.symm y) * ‖ψ y‖ ^ 2 = … -/ linear_combination 20 * η * b - 30000 * η * a
theorem master_lower {w} (hw : BddR w) {y E : ℝ} (hy : 0 ≤ y) (R : ℕ → Space)
    (le : ∀ᵐ x, w (toN.symm x) ≤ (molecule 40 0 nuclei).potential x + 4 * y * ∑ i, ∑ a ∈ range 10, 1 / ‖x i - R a‖ ^ 2)
    (H : ∀ ψ, Sm ψ → Anti ψ → E * nsq ψ ≤ EX (1 - 320 * y) w ψ) : ∀ e ∈ ES, E + 30000 * (1 - 320 * y) ≤ e := by
  rintro _ ⟨ψ, h, ha, n1, rfl⟩
  --> ψ : (Fin 40 → Space) → ℂ;  h : Sm ψ;  ha : Anti ψ;  n1 : nsq ψ = 1
  --> ⊢ E + 30000 * (1 - 320 * y) ≤ En ψ
  obtain ⟨c, c0, hc⟩ := transfer
  --> c : ℝ;  c0 : c > 0
  --> hc : ∀ (ψ : (Fin 40 → Space) → ℂ), Sm ψ → (nsq fun Z => ψ (toN Z)) = c * nsq ψ ∧ ∀ (η : ℝ) (w : (Fin 40 → X) → ℝ), (EX η w fun Z => ψ (toN Z)) = c * (20 * η * K0 ψ - 30000 * η * nsq ψ + ∫ (x : Fin 40 → Space), w (toN.symm x) * ‖ψ x‖ ^ 2)
  have k := H _ h.toN fun σ Z => ha σ (toN Z)
  --> k : (E * nsq fun x => ψ (toN x)) ≤ EX (1 - 320 * y) w fun x => ψ (toN x)
  rw [(hc ψ h).1, (hc ψ h).2, n1, mul_left_comm] at k
  --> k : c * (E * 1) ≤ c * (20 * (1 - 320 * y) * K0 ψ - 30000 * (1 - 320 * y) * 1 + ∫ (x : Fin 40 → Space), w (toN.symm x) * ‖ψ x‖ ^ 2)
  choose a al ai using fun i a => hardyN h ha i (fun _ => R a) (w := fun x => 1 / ‖x i - R a‖ ^ 2) (by fun_prop) (by simp)
  --> a : Fin (39 + 1) → ℕ → ℝ;  al : ∀ (i : Fin (39 + 1)) (a_1 : ℕ), a i a_1 ≤ 4 * K0 ψ
  --> ai : ∀ (i : Fin (39 + 1)) (a_1 : ℕ), HasI 1 (fun x => 1 / ‖x i - R a_1‖ ^ 2 * ‖ψ x‖ ^ 2) (a i a_1)
  have m := (hasI (h.tame.vsq (v := fun x => w (toN.symm x)) (Bdd.comp hw toN.symm.continuous.measurable))).le
    ((En_int h ha).add ((HasI.sum univ fun i => .sum (range 10) (ai i)).mul (4 * y))) one_pos (le.mono fun x hx => by
      --> x : Fin 40 → Space
      --> hx : w (toN.symm x) ≤ (molecule 40 0 nuclei).potential x + 4 * y * ∑ i, ∑ a ∈ range 10, 1 / ‖x i - R a‖ ^ 2
      --> ⊢ w (toN.symm x) * ‖ψ x‖ ^ 2 ≤ (molecule 40 0 nuclei).potential x * ‖ψ x‖ ^ 2 + 4 * y * ∑ i, ∑ i_1 ∈ range 10, 1 / ‖x i - R i_1‖ ^ 2 * ‖ψ x‖ ^ 2
      simp only [← sum_mul]; /-> ⊢ w (toN.symm x) * ‖ψ x‖ ^ 2 ≤ … + 4 * y * ((∑ i, ∑ i_1 ∈ range 10, 1 / ‖x i - R i_1‖ ^ 2) * ‖ψ x‖ ^ 2) -/ linear_combination ‖ψ x‖ ^ 2 * hx)
  --> m : ∫ (x : Fin 40 → Space), w (toN.symm x) * ‖ψ x‖ ^ 2 ≤ En ψ - 20 * K0 ψ + 4 * y * ∑ i, ∑ i_1 ∈ range 10, a i i_1
  have s := sum_le_sum fun i (_ : i ∈ univ) => sum_le_sum fun j (_ : j ∈ range 10) => al i j
  --> s : ∑ i, ∑ i_1 ∈ range 10, a i i_1 ≤ ∑ i, ∑ i ∈ range 10, 4 * K0 ψ
  simp only [sum_const, card_range, card_univ, Fintype.card_fin, nsmul_eq_mul] at s; push_cast at s
  --> s : ∑ i, ∑ i_1 ∈ range 10, a i i_1 ≤ 40 * (10 * (4 * K0 ψ))
  linear_combination le_of_mul_le_mul_left k c0 + m + 4 * y * s
theorem master_upper {w} (hw : BddR w) {y E : ℝ} (hy : 0 ≤ y)
    (le : ∀ᵐ x, (molecule 40 0 nuclei).potential x - E ≤ w (toN.symm x) + y * ∑ i, ∑ j : Fin 39, 1 / ‖x i - x (Equiv.swap 0 i j.succ)‖ ^ 2)
    {ξ} (hξ : Sm ξ) (hA : Anti ξ) (H : EX (1 + 312 * y) w ξ < 0) : ∃ e ∈ ES, e < E + 30000 * (1 + 312 * y) := by
  obtain ⟨ψ, h, ha, rfl⟩ : ∃ ψ, Sm ψ ∧ Anti ψ ∧ ξ = fun Z => ψ (toN Z) := ⟨fun x => ξ (toN.symm x),
    ⟨hξ.1.comp toN.symm.contDiff, hξ.2.comp_homeomorph toN.symm.toHomeomorph⟩, fun σ x => hA σ (toN.symm x), by simp⟩
  obtain ⟨c, c0, hc⟩ := transfer
  --> c : ℝ;  c0 : c > 0
  --> hc : ∀ (ψ : (Fin 40 → Space) → ℂ), Sm ψ → (nsq fun Z => ψ (toN Z)) = c * nsq ψ ∧ ∀ (η : ℝ) (w : (Fin 40 → X) → ℝ), (EX η w fun Z => ψ (toN Z)) = c * (20 * η * K0 ψ - 30000 * η * nsq ψ + ∫ (x : Fin 40 → Space), w (toN.symm x) * ‖ψ x‖ ^ 2)
  rw [(hc ψ h).2] at H
  --> H : c * (20 * (1 + 312 * y) * K0 ψ - 30000 * (1 + 312 * y) * nsq ψ + ∫ (x : Fin 40 → Space), w (toN.symm x) * ‖ψ x‖ ^ 2) < 0
  choose a al ai using fun i (j : Fin 39) => hardyN h ha i (fun Y => Y j) (w := fun x => 1 / ‖x i - x (Equiv.swap 0 i j.succ)‖ ^ 2) (by fun_prop) (by simp)
  --> a : Fin (39 + 1) → Fin 39 → ℝ;  al : ∀ (i : Fin (39 + 1)) (j : Fin 39), a i j ≤ 4 * K0 ψ
  --> ai : ∀ (i : Fin (39 + 1)) (j : Fin 39), HasI 1 (fun x => 1 / ‖x i - x ((Equiv.swap 0 i) j.succ)‖ ^ 2 * ‖ψ x‖ ^ 2) (a i j)
  have m := ((En_int h ha).sub ((hasI h.tame.sqi).mul E)).le ((hasI (h.tame.vsq (v := fun x => w (toN.symm x)) (Bdd.comp hw toN.symm.continuous.measurable))).add
    ((HasI.sum univ fun i => .sum univ (ai i)).mul y)) one_pos (le.mono fun x hx => by
      --> x : Fin 40 → Space
      --> hx : (molecule 40 0 nuclei).potential x - E ≤ w (toN.symm x) + y * ∑ i, ∑ j, 1 / ‖x i - x ((Equiv.swap 0 i) j.succ)‖ ^ 2
      --> ⊢ (molecule 40 0 nuclei).potential x * ‖ψ x‖ ^ 2 - E * ‖ψ x‖ ^ 2 ≤ w (toN.symm x) * ‖ψ x‖ ^ 2 + y * ∑ i, ∑ i_1, 1 / ‖x i - x ((Equiv.swap 0 i) i_1.succ)‖ ^ 2 * ‖ψ x‖ ^ 2
      simp only [← sum_mul]; /-> ⊢ … ≤ w (toN.symm x) * ‖ψ x‖ ^ 2 + y * ((∑ i, ∑ i_1, …) * ‖ψ x‖ ^ 2) -/ linear_combination ‖ψ x‖ ^ 2 * hx)
  --> m : En ψ - 20 * K0 ψ - E * ∫ (x : Fin 40 → Space), ‖ψ x‖ ^ 2 ≤ (∫ (x : Fin 40 → Space), w (toN.symm x) * ‖ψ x‖ ^ 2) + y * ∑ i, ∑ i_1, a i i_1
  have s := sum_le_sum fun i (_ : i ∈ univ) => sum_le_sum fun j (_ : j ∈ univ) => al i j
  --> s : ∑ i, ∑ i_1, a i i_1 ≤ ∑ i, ∑ i, 4 * K0 ψ
  simp only [sum_const, card_univ, Fintype.card_fin, nsmul_eq_mul] at s; push_cast at s
  --> s : ∑ i, ∑ i_1, a i i_1 ≤ 40 * (39 * (4 * K0 ψ))
  rw [← nsq] at m
  --> m : En ψ - 20 * K0 ψ - E * nsq ψ ≤ (∫ (x : Fin 40 → Space), w (toN.symm x) * ‖ψ x‖ ^ 2) + y * ∑ i, ∑ i_1, a i i_1
  have lt : En ψ < (E + 30000 * (1 + 312 * y)) * nsq ψ := by linear_combination neg_of_mul_neg_right H c0.le + m + y * s
  have p : 0 < nsq ψ := (nsq_nonneg ψ).lt_of_ne fun z => by
    --> z : 0 = nsq ψ  ⊢ False
    have := (Continuous.ae_eq_iff_eq volume h.test.1.continuous (continuous_const (y := (0 : ℝ)))).1 ((integral_eq_zero_iff_of_nonneg (fun _ => by positivity) h.tame.sqi).1 z.symm)
    --> this : (fun x => ‖ψ x‖ ^ 2) = fun x => 0
    obtain rfl : ψ = fun _ => 0 := funext fun x => by simpa using congrFun this x
    --> h : Sm fun x => 0;  ha : Anti fun x => 0;  hξ : Sm fun Z => (fun x => 0) (toN Z)
    --> hA : Anti fun Z => (fun x => 0) (toN Z)
    --> H : c * (((20 * (1 + 312 * y) * K0 fun x => 0) - 30000 * (1 + 312 * y) * nsq fun x => 0) + ∫ (x : Fin 40 → Space), w (toN.symm x) * ‖(fun x => 0) x‖ ^ 2) < 0
    --> al : ∀ (i : Fin (39 + 1)) (j : Fin 39), a i j ≤ 4 * K0 fun x => 0
    --> ai : ∀ (i : Fin (39 + 1)) (j : Fin 39), HasI 1 (fun x => … * ‖(fun x => 0) x‖ ^ 2) (a i j)
    --> m : (((En fun x => 0) - 20 * K0 fun x => 0) - E * nsq fun x => 0) ≤ (∫ (x : Fin 40 → Space), w (toN.symm x) * ‖(fun x => 0) x‖ ^ 2) + y * ∑ i, ∑ i_1, a i i_1
    --> s : ∑ i, ∑ i_1, a i i_1 ≤ 40 * (39 * (4 * K0 fun x => 0))
    --> lt : (En fun x => 0) < (E + 30000 * (1 + 312 * y)) * nsq fun x => 0;  z : 0 = nsq fun x => 0
    --> this : (fun x => ‖(fun x => 0) x‖ ^ 2) = fun x => 0
    simp [En, mpN, nsq] at lt
  let t : ℂ := ((√(nsq ψ))⁻¹ : ℝ)
  have t2 : ‖t‖ ^ 2 = (nsq ψ)⁻¹ := by simp [t, p.le]
  refine ⟨_, ⟨fun x => t * ψ x, h.mul contDiff_const, fun σ x => by simp only [ha σ, mul_left_comm], ?_, rfl⟩, lt_of_eq_of_lt ?_ ((inv_mul_lt_iff₀' p).2 lt)⟩
  --> ⊢ (nsq fun x => t * ψ x) = 1
  · rw [nsq]; simp only [norm_mul, mul_pow, t2, integral_const_mul]; /-> ⊢ (nsq ψ)⁻¹ * ∫ (a : Fin 40 → Space), ‖ψ a‖ ^ 2 = 1 -/ exact inv_mul_cancel₀ p.ne'
  --> ⊢ (En fun x => t * ψ x) = (nsq ψ)⁻¹ * En ψ
  · have e (i k x) : mpN (fun x => t * ψ x) i k x = t * mpN ψ i k x := by simp [mpN, fderiv_const_mul (h.diff x)]; /-> ⊢ t * (fderiv ℝ ψ x) (Pi.single i (EuclideanSpace.single k 1)) + Complex.I * ↑((Av (x i)).ofLp k) * (t * ψ x) = t * ((fderiv ℝ ψ x) (Pi.single i (EuclideanSpace.single k 1)) + Complex.I * ↑((Av (x i)).ofLp k) * ψ x) -/ ring
    simp only [En, e, norm_mul, mul_pow, t2, ← integral_const_mul, mul_add, mul_sum, mul_div_assoc, mul_left_comm]

/-- Cutting off a smooth function of finite energy. -/
theorem exists_cutoff {w} (hw : BddR w) {η : ℝ} {ψ : (Fin 40 → X) → ℂ} (hs : ContDiff ℝ (⊤ : ℕ∞) ψ) (ht : Tame ψ) (ha : Anti ψ) {A B : (Fin 40 → X) → ℂ}
    (tA : Tame A) (tB : Tame B) (eA : ∀ x Y, A (Fin.cons x Y) = lw (sl ψ Y) x) (eB : ∀ x Y, B (Fin.cons x Y) = dz (sl ψ Y) x)
    (H : 40 * η * (1500 * nsq A + 25 / 128 * nsq B) + ∫ Z, w Z * ‖ψ Z‖ ^ 2 < 0) : ∃ ξ, Sm ξ ∧ Anti ξ ∧ EX η w ξ < 0 := by
  obtain ⟨χ, hχ, χ0, χs⟩ : ∃ χ : (Fin 40 → X) → ℂ, Sm χ ∧ χ 0 = 1 ∧ ∀ (σ : Equiv.Perm (Fin 40)) Z, χ (Z ∘ σ) = χ Z := by
    let b : ContDiffBump (0 : X) := default
    refine ⟨fun Z => ∏ j, (b (Z j) : ℂ), ⟨contDiff_prod fun j _ => Complex.ofRealCLM.contDiff.comp (b.contDiff.comp (contDiff_apply ℝ X j)),
      .of_support_subset_isCompact (isCompact_univ_pi fun _ => b.hasCompactSupport) fun Z hZ j _ => subset_tsupport _ ?_⟩, ?_, fun σ Z => Equiv.prod_comp σ fun j => (b (Z j) : ℂ)⟩
    --> Z : Fin 40 → X;  hZ : Z ∈ Function.support fun Z => ∏ j, ↑(↑b (Z j));  j : Fin 40;  x✝ : j ∈ Set.univ
    --> ⊢ Z j ∈ Function.support ↑b
    · simpa using prod_ne_zero_iff.1 hZ j (mem_univ _)
    --> ⊢ (fun Z => ∏ j, ↑(↑b (Z j))) 0 = 1
    · simp [b.one_of_mem_closedBall (Metric.mem_closedBall_self b.rIn_pos.le)]
  let ξ (t : ℝ) (Z) := χ (t • Z) * ψ Z
  have sm {t : ℝ} (h : t ≠ 0) : Sm (ξ t) := ⟨(hχ.1.comp (by fun_prop)).mul hs, (hχ.2.comp_smul h).mul_right⟩
  have df := hs.differentiable (by simp)
  --> df : Differentiable ℝ ψ
  have d (t : ℝ) (Z v) : fderiv ℝ (ξ t) Z v = χ (t • Z) * fderiv ℝ ψ Z v + t * fderiv ℝ χ (t • Z) v * ψ Z := by
    have : HasFDerivAt (ξ t) _ Z := ((hχ.diff (t • Z)).hasFDerivAt.comp Z ((hasFDerivAt_id Z).const_smul t)).mul (df Z).hasFDerivAt
    --> this : HasFDerivAt (ξ t) ((χ ∘ HSMul.hSMul t) Z • fderiv ℝ ψ Z + ψ Z • fderiv ℝ χ (t • Z) ∘SL (t • ContinuousLinearMap.id ℝ (Fin 40 → X))) Z
    rw [this.fderiv]; simp; /-> ⊢ ψ Z * (↑t * (fderiv ℝ χ (t • Z)) v) = ↑t * (fderiv ℝ χ (t • Z)) v * ψ Z -/ ring
  have sd (x Y v) : fderiv ℝ ψ (Fin.cons x Y) (Pi.single 0 v) = fderiv ℝ (sl ψ Y) x v := by
    have : Differentiable ℝ (sl ψ Y) := df.comp (differentiable_pi.2 (Fin.cases (by simp only [Fin.cons_zero]; fun_prop) fun _ => by simp only [Fin.cons_succ]; /-> x✝ : Fin 39  ⊢ Differentiable ℝ fun x => Y x✝ -/ fun_prop))
    exact (line_deriv (df _) _).unique (by simpa only [cons_line, sl] using line_deriv (this x) v)
  have lim {v} (hv : BddR v) {A g : (Fin 40 → X) → ℂ} (tA : Tame A) (hg : Sm g) :
      (∀ t : ℝ, Integrable fun Z => v Z * ‖χ (t • Z) * A Z + t * g (t • Z) * ψ Z‖ ^ 2) ∧
      Filter.Tendsto (fun t : ℝ => ∫ Z, v Z * ‖χ (t • Z) * A Z + t * g (t • Z) * ψ Z‖ ^ 2) (nhds 0) (nhds (∫ Z, v Z * ‖A Z‖ ^ 2)) := by
    have I (t : ℝ) := (((hχ.tame.1.comp (measurable_const_smul t)).mul_tame tA).add (((Bdd.const t).mul (hg.tame.1.comp (measurable_const_smul t))).mul_tame ht)).vsq hv
    --> I : ∀ (t : ℝ), Integrable (fun x => v x * ‖χ (t • x) * A x + ↑t * g (t • x) * ψ x‖ ^ 2) volume
    obtain ⟨C, hC⟩ := hv.2; obtain ⟨C1, h1⟩ := hχ.tame.1.2; obtain ⟨C2, h2⟩ := hg.tame.1.2
    --> C : ℝ;  hC : ∀ (x : Fin 40 → X), ‖↑(v x)‖ ≤ C;  C1 : ℝ;  h1 : ∀ (x : Fin 40 → X), ‖χ x‖ ≤ C1;  C2 : ℝ
    --> h2 : ∀ (x : Fin 40 → X), ‖g x‖ ≤ C2
    simp only [Complex.norm_real] at hC
    --> hC : ∀ (x : Fin 40 → X), ‖v x‖ ≤ C
    refine ⟨I, tendsto_integral_filter_of_dominated_convergence _ (.of_forall fun t => (I t).1) ?_
      (((tA.sqi.const_mul (2 * C1 ^ 2)).fun_add (ht.sqi.const_mul (2 * C2 ^ 2))).const_mul C) (.of_forall fun Z => ?_)⟩
    --> ⊢ ∀ᶠ (n : ℝ) in nhds 0, ∀ᵐ (a : Fin 40 → X), ‖v a * ‖χ (n • a) * A a + ↑n * g (n • a) * ψ a‖ ^ 2‖ ≤ C * (2 * C1 ^ 2 * ‖A a‖ ^ 2 + 2 * C2 ^ 2 * ‖ψ a‖ ^ 2)
    · filter_upwards [Metric.closedBall_mem_nhds (0 : ℝ) one_pos] with t t1; refine .of_forall fun Z => norm_mul_le_of_le (hC Z) ?_
      --> t : ℝ;  t1 : t ∈ Metric.closedBall 0 1;  Z : Fin 40 → X
      --> ⊢ ‖‖χ (t • Z) * A Z + ↑t * g (t • Z) * ψ Z‖ ^ 2‖ ≤ 2 * C1 ^ 2 * ‖A Z‖ ^ 2 + 2 * C2 ^ 2 * ‖ψ Z‖ ^ 2
      have : ‖χ (t • Z) * A Z + t * g (t • Z) * ψ Z‖ ≤ C1 * ‖A Z‖ + 1 * C2 * ‖ψ Z‖ :=
        norm_add_le_of_le (norm_mul_le_of_le (h1 _) le_rfl) (norm_mul_le_of_le (norm_mul_le_of_le (by simpa using t1) (h2 _)) le_rfl)
      grw [norm_pow, norm_norm, this]; /-> ⊢ (C1 * ‖A Z‖ + 1 * C2 * ‖ψ Z‖) ^ 2 ≤ 2 * C1 ^ 2 * ‖A Z‖ ^ 2 + 2 * C2 ^ 2 * ‖ψ Z‖ ^ 2 -/ linarith [sq_nonneg (C1 * ‖A Z‖ - C2 * ‖ψ Z‖)]
    --> Z : Fin 40 → X
    --> ⊢ Filter.Tendsto (fun n => v Z * ‖χ (n • Z) * A Z + ↑n * g (n • Z) * ψ Z‖ ^ 2) (nhds 0) (nhds (v Z * ‖A Z‖ ^ 2))
    · have := hχ.1.continuous; have := hg.1.continuous
      --> this✝ : Continuous χ;  this : Continuous g
      exact Continuous.tendsto' (by fun_prop) _ _ (by simp [χ0])
  obtain ⟨i1, l1⟩ := lim (.constR 1) tA (((hχ.d (Pi.single 0 (1, 0))).mul (contDiff_const (c := 1 / 2))).add ((hχ.d (Pi.single 0 (Complex.I, 0))).mul (contDiff_const (c := Complex.I / 2))))
  --> i1 : ∀ (t : ℝ), Integrable (fun Z => 1 * ‖χ (t • Z) * A Z + ↑t * (1 / 2 * (fderiv ℝ χ (t • Z)) (Pi.single 0 (1, 0)) + Complex.I / 2 * (fderiv ℝ χ (t • Z)) (Pi.single 0 (Complex.I, 0))) * ψ Z‖ ^ 2) volume
  --> l1 : Filter.Tendsto (fun t => ∫ (Z : Fin 40 → X), 1 * ‖χ (t • Z) * A Z + ↑t * (1 / 2 * (fderiv ℝ χ (t • Z)) (Pi.single 0 (1, 0)) + Complex.I / 2 * (fderiv ℝ χ (t • Z)) (Pi.single 0 (Complex.I, 0))) * ψ Z‖ ^ 2) (nhds 0) (nhds (∫ (Z : Fin 40 → X), 1 * ‖A Z‖ ^ 2))
  obtain ⟨i2, l2⟩ := lim (.constR 1) tB (hχ.d (Pi.single 0 (0, 1)))
  --> i2 : ∀ (t : ℝ), Integrable (fun Z => 1 * ‖χ (t • Z) * B Z + ↑t * (fderiv ℝ χ (t • Z)) (Pi.single 0 (0, 1)) * ψ Z‖ ^ 2) volume
  --> l2 : Filter.Tendsto (fun t => ∫ (Z : Fin 40 → X), 1 * ‖χ (t • Z) * B Z + ↑t * (fderiv ℝ χ (t • Z)) (Pi.single 0 (0, 1)) * ψ Z‖ ^ 2) (nhds 0) (nhds (∫ (Z : Fin 40 → X), 1 * ‖B Z‖ ^ 2))
  have l3 := (lim hw ht (hχ.mul (contDiff_const (c := 0)))).2
  --> l3 : Filter.Tendsto (fun t => ∫ (Z : Fin 40 → X), w Z * ‖χ (t • Z) * ψ Z + ↑t * (0 * χ (t • Z)) * ψ Z‖ ^ 2) (nhds 0) (nhds (∫ (Z : Fin 40 → X), w Z * ‖ψ Z‖ ^ 2))
  simp only [one_mul, zero_mul, mul_zero, add_zero] at i1 i2 l1 l2 l3
  --> i1 : ∀ (t : ℝ), Integrable (fun Z => …) volume;  i2 : ∀ (t : ℝ), Integrable (fun Z => …) volume
  --> l1 : Filter.Tendsto (fun t => ∫ (Z : Fin 40 → X), …) (nhds 0) (nhds (∫ (Z : Fin 40 → X), ‖A Z‖ ^ 2))
  --> l2 : Filter.Tendsto (fun t => ∫ (Z : Fin 40 → X), …) (nhds 0) (nhds (∫ (Z : Fin 40 → X), ‖B Z‖ ^ 2))
  --> l3 : Filter.Tendsto (fun t => ∫ (Z : Fin 40 → X), w Z * ‖χ (t • Z) * ψ Z‖ ^ 2) (nhds 0) …
  obtain ⟨t, lt, t0⟩ := ((((((l1.const_mul 1500).add (l2.const_mul (25 / 128))).const_mul (40 * η)).add l3).eventually_lt_const H).filter_mono
    (nhdsWithin_le_nhds (s := {0}ᶜ))).and self_mem_nhdsWithin |>.exists
  --> t : ℝ
  --> lt : 40 * η * ((1500 * ∫ (Z : Fin 40 → X), ‖χ (t • Z) * A Z + ↑t * (1 / 2 * (fderiv ℝ χ (t • Z)) (Pi.single 0 (1, 0)) + Complex.I / 2 * (fderiv ℝ χ (t • Z)) (Pi.single 0 (Complex.I, 0))) * ψ Z‖ ^ 2) + 25 / 128 * ∫ (Z : Fin 40 → X), ‖χ (t • Z) * B Z + ↑t * (fderiv ℝ χ (t • Z)) (Pi.single 0 (0, 1)) * ψ Z‖ ^ 2) + ∫ (Z : Fin 40 → X), w Z * ‖χ (t • Z) * ψ Z‖ ^ 2 < 0
  --> t0 : t ∉ {0}
  refine ⟨ξ t, sm t0, fun σ Z => by simp only [ξ, ha σ]; rw [← χs σ (t • Z)]; exact mul_left_comm .., lt_of_eq_of_lt ?_ lt⟩
  --> ⊢ EX η w (ξ t) = 40 * η * ((1500 * ∫ (Z : Fin 40 → X), ‖χ (t • Z) * A Z + ↑t * (1 / 2 * (fderiv ℝ χ (t • Z)) (Pi.single 0 (1, 0)) + Complex.I / 2 * (fderiv ℝ χ (t • Z)) (Pi.single 0 (Complex.I, 0))) * ψ Z‖ ^ 2) + 25 / 128 * ∫ (Z : Fin 40 → X), ‖χ (t • Z) * B Z + ↑t * (fderiv ℝ χ (t • Z)) (Pi.single 0 (0, 1)) * ψ Z‖ ^ 2) + ∫ (Z : Fin 40 → X), w Z * ‖χ (t • Z) * ψ Z‖ ^ 2
  rw [EX, KX, (sm t0).kx.2.2, one_mul]; congr 2
  --> ⊢ ∫ (Z : Fin (39 + 1) → X), kd (ξ t) Z = … + …
  refine Eq.trans ?_ ((((hasI (i1 t)).mul 1500).add ((hasI (i2 t)).mul (25 / 128))).2.trans (one_mul _))
  --> ⊢ … = ∫ (x : Fin 40 → X), (fun x => 1500 * ‖χ (t • x) * A x + ↑t * (1 / 2 * (fderiv ℝ χ (t • x)) (Pi.single 0 (1, 0)) + Complex.I / 2 * (fderiv ℝ χ (t • x)) (Pi.single 0 (Complex.I, 0))) * ψ x‖ ^ 2 + 25 / 128 * ‖χ (t • x) * B x + ↑t * (fderiv ℝ χ (t • x)) (Pi.single 0 (0, 1)) * ψ x‖ ^ 2) x
  congr 1; ext Z; cases Z using Fin.consCases with | _ x Y
  --> x : X;  Y : Fin 39 → X  ⊢ kd (ξ t) (Fin.cons x Y) = … (Fin.cons x Y)
  simp only [kd, d, sd, eA, eB, lw, dz]; congr 4; simp only [ξ, sl, Fin.cons_zero]; ring

def zn (a : ℕ) : ℝ := (2 * a - 9) * 7 / 80
def Rn (a : ℕ) : Space := toS (0, zn a)
theorem norm_Rn (a b) : ‖Rn a - Rn b‖ = 0.28 * |(a : ℝ) - b| := by
  rw [Rn, Rn, ← map_sub, ← sq_eq_sq₀ (norm_nonneg _) (by positivity), norm_toS, mul_pow, sq_abs]; simp [zn]; /-> ⊢ 64 / 25 * ((2 * ↑a - 9) * 7 / 80 - (2 * ↑b - 9) * 7 / 80) ^ 2 = 0.28 ^ 2 * (↑a - ↑b) ^ 2 -/ ring
theorem pot_eq (x : Fin 40 → Space) : (molecule 40 0 nuclei).potential x =
    ∑ i, ∑ j ∈ Iio i, 1 / ‖x i - x j‖ - 4 * ∑ i, ∑ a ∈ range 10, 1 / ‖x i - Rn a‖ + 486100 / 441 := by
  have e : nuclei = [(4, Rn 0), (4, Rn 1), (4, Rn 2), (4, Rn 3), (4, Rn 4), (4, Rn 5), (4, Rn 6), (4, Rn 7), (4, Rn 8), (4, Rn 9)] := by
    norm_num [nuclei, Rn, toS_apply, zn]
  simp only [molecule, coulomb, sum_sub_distrib, mul_sum, e]; congr 1
  --> ⊢ ∑ x_1, ∑ j < x_1, 1 / ‖x x_1 - x j‖ - ∑ x_1, (List.map (fun n => n.1 / ‖x x_1 - n.2‖) [(4, Rn 0), (4, Rn 1), (4, Rn 2), (4, Rn 3), (4, Rn 4), (4, Rn 5), (4, Rn 6), (4, Rn 7), (4, Rn 8), (4, Rn 9)]).sum = ∑ x_1, ∑ j < x_1, 1 / ‖x x_1 - x j‖ - ∑ x_1, ∑ i ∈ range 10, 4 * (1 / ‖x x_1 - Rn i‖)
  · congr 2; ext i; simp [sum_range_succ]; ring
  --> ⊢ nuclearRepulsion [(4, Rn 0), (4, Rn 1), (4, Rn 2), (4, Rn 3), (4, Rn 4), (4, Rn 5), (4, Rn 6), (4, Rn 7), (4, Rn 8), (4, Rn 9)] = 486100 / 441
  · norm_num [nuclearRepulsion, norm_Rn]
theorem sum_Iio {K : Fin n → Fin n → ℝ} (h : ∀ i j, K i j = K j i) : ∑ i, ∑ j, K i j = 2 * ∑ i, ∑ j ∈ Iio i, K i j + ∑ i, K i i := …  -- left out, as it's much like another proof
theorem exp_toS (τ : ℝ) (x y : X) : rexp (-τ * ‖toS x - toS y‖ ^ 2) = gk (τ / 750) x.1 y.1 * rexp (-(64 / 25 * τ) * (x.2 - y.2) ^ 2) := by
  rw [← map_sub, norm_toS, gk, ← exp_add]; simp only [Prod.fst_sub, Prod.snd_sub]; /-> ⊢ rexp (-τ * (‖x.1 - y.1‖ ^ 2 / 750 + 64 / 25 * (x.2 - y.2) ^ 2)) = rexp (-(τ / 750) * ‖x.1 - y.1‖ ^ 2 + -(64 / 25 * τ) * (x.2 - y.2) ^ 2) -/ ring_nf
def gsum (n : ℕ) (a τ : ℕ → ℝ) (r : ℝ) : ℝ := ∑ t ∈ range n, a t * rexp (-τ t * r ^ 2)
theorem bdd_gsum {A : Type} [MeasureSpace A] {a τ : ℕ → ℝ} (h : ∀ t, 0 < τ t) {r : A → ℝ} (hr : Measurable r) : BddR fun x => gsum n a τ (r x) :=
  .sumR fun t _ => .mulR (.constR _) (.of (by fun_prop) 1 fun x => by rw [abs_exp, exp_le_one_iff]; /-> ⊢ -τ t * r x ^ 2 ≤ 0 -/ nlinarith [h t, sq_nonneg (r x)])
theorem ae_apart : ∀ᵐ x : Fin 40 → Space, (∀ i j, i ≠ j → 0 < ‖x i - x j‖) ∧ ∀ i a, 0 < ‖x i - Rn a‖ := by
  simp only [norm_pos_iff, sub_ne_zero]
  --> ⊢ ∀ᵐ (x : Fin 40 → Space), (∀ (i j : Fin 40), i ≠ j → x i ≠ x j) ∧ ∀ (i : Fin 40) (a : ℕ), x i ≠ Rn a
  exact QM.ae_distinct.and (ae_all_iff.2 fun i => ae_all_iff.2 fun a => QM.ae_particle (volume.ae_ne (Rn a)) i)
end NS
end
end

-- Module Cn
section
namespace NS
open Finset
theorem sum_flat {E : Type*} [AddCommMonoid E] (n m : ℕ) (f : ℕ → ℕ → E) : ∑ p ∈ range (n * m), f (p / m) (p % m) = ∑ i ∈ range n, ∑ j ∈ range m, f i j := by
  induction n with
  | zero => simp
  | succ n ih =>
    rw [Nat.succ_mul, sum_range_add, ih, sum_range_succ]; congr 1; refine sum_congr rfl fun j hj => ?_
    have h := mem_range.1 hj
    rw [Nat.mul_add_mod_of_lt h, Nat.mul_comm, Nat.mul_add_div (by omega), Nat.div_eq_of_lt h]; rfl
theorem t1_num (n k n2 k2 a b s) : Numerics.t1N n k n2 k2 a b s = t1 (n, k) (n2, k2) a b s := rfl
theorem t2_num (n k n2 k2 n3 k3 n4 k4 s) : Numerics.t2N n k n2 k2 n3 k3 n4 k4 s = t2 (n, k) (n2, k2) (n3, k3) (n4, k4) s := rfl
end NS
end

-- Module Ker
section
set_option maxHeartbeats 200000
noncomputable section
namespace NS
open Finset ComplexConjugate Real
open scoped RealInnerProductSpace Nat
variable {n : ℕ}

section
variable (a z : Fin n → ℂ) {ρ : ℂ → ℂ}
def nu (ρ f : ℂ → ℂ) : ℂ := ∑ j, a j * f (z j) - ∫ y, ρ y * f y
theorem nu_cj (f) : conj (nu a z ρ f) = nu (fun j => conj (a j)) z (fun y => conj (ρ y)) fun y => conj (f y) := by simp [nu, ← integral_conj]
theorem nu_mul (c : ℂ) (f : ℂ → ℂ) : nu a z ρ (fun y => c * f y) = c * nu a z ρ f := by
  simp only [nu, mul_left_comm _ c, integral_const_mul, ← mul_sum, mul_sub]
theorem nu_bdd (hρ : Tame ρ) {F : ℂ → ℂ → ℂ} (hF : Bdd fun p : ℂ × ℂ => F p.1 p.2) : Bdd fun x => nu a z ρ (F x) := by
  simpa only [nu, neg_one_mul, sub_eq_add_neg] using (Bdd.sum (s := univ) fun j _ => (Bdd.const (a j)).mul (hF.comp (measurable_prodMk_right (y := z j)))).add
    ((Bdd.const (-1)).mul (Bdd.marg hρ hF))
theorem nu_swap (hρ : Tame ρ) {F : ℂ → ℂ → ℂ} (hF : Bdd fun p : ℂ × ℂ => F p.1 p.2) {g : ℂ → ℂ} (hg : Tame g) :
    ∫ x, g x * nu a z ρ (F x) = nu a z ρ fun y => ∫ x, g x * F x y := by
  have i (j) (_ : j ∈ univ) := (hg.mul (hF.comp (measurable_prodMk_right (y := z j)))).2.const_mul (a j)
  --> i : ∀ j ∈ univ, Integrable (fun x => a j * (g x * F (x, z j).1 (x, z j).2)) volume
  simp only [nu, mul_sub, mul_sum, mul_left_comm (g _) (a _)]
  --> ⊢ ∫ (x : ℂ), ∑ x_1, a x_1 * (g x * F x (z x_1)) - g x * ∫ (y : ℂ), ρ y * F x y = (∑ x, a x * ∫ (x_1 : ℂ), g x_1 * F x_1 (z x)) - ∫ (y : ℂ), ρ y * ∫ (x : ℂ), g x * F x y
  rw [integral_sub (integrable_finsetSum _ i) (hg.mul (Bdd.marg hρ hF)).2, integral_finsetSum _ i]
  --> ⊢ (∑ i, ∫ (a_1 : ℂ), a i * (g a_1 * F (a_1, z i).1 (a_1, z i).2)) - ∫ (a : ℂ), g a * ∫ (a_1 : ℂ), ρ a_1 * F (a, a_1).1 (a, a_1).2 = …
  simp only [← integral_const_mul]; congr 1
  --> ⊢ ∫ (a : ℂ) (a_1 : ℂ), g a * (ρ a_1 * F a a_1) = ∫ (y : ℂ) (a : ℂ), ρ y * (g a * F a y)
  refine (integral_integral_swap (μ := volume) (ν := volume) (f := fun x y => g x * (ρ y * F x y)) ?_).trans (by simp only [mul_left_comm])
  --> ⊢ Integrable (Function.uncurry fun x y => g x * (ρ y * F x y)) (volume.prod volume)
  exact (((hg.prod hρ).mul hF).congr fun p => by simp only [Function.uncurry]; ring).2
def en (ρ : ℂ → ℂ) (s : ℝ) : ℂ := nu a z ρ fun y => conj (nu a z ρ fun w => gk s y w)
def gh (s y : ℝ) : ℝ := rexp (-(1 / s) * y) / s
theorem en_fourier (hρ : Tame ρ) : ∃ w : ℂ → ℝ, (∀ k, 0 ≤ w k) ∧ ∀ s > 0, HasI π (fun k => gh s (‖k‖ ^ 2) * w k) (en a z ρ s).re := by
  let e (k y : ℂ) : ℂ := Complex.exp ((2 * ⟪y, k⟫ : ℝ) * Complex.I)
  have be : Bdd fun p : ℂ × ℂ => e p.1 p.2 := ⟨by simp only [e]; fun_prop, 1, fun _ => (Complex.norm_exp_ofReal_mul_I _).le⟩
  have b := nu_bdd a z hρ be
  --> b : Bdd fun x => nu a z ρ (e x)
  refine ⟨fun k => ‖nu a z ρ (e k)‖ ^ 2, fun _ => by positivity, fun s hs => ?_⟩
  --> s : ℝ;  hs : s > 0
  --> ⊢ HasI π (fun k => gh s (‖k‖ ^ 2) * (fun k => ‖nu a z ρ (e k)‖ ^ 2) k) (en a z ρ s).re
  have tg : Tame fun k : ℂ => gh s (‖k‖ ^ 2) := ((tame_mg (a := 0) (b := 0) (one_div_pos.2 hs)).const_mul (1 / s)).congr fun k => by
    --> k : ℂ  ⊢ ↑(gh s (‖k‖ ^ 2)) = 1 / ↑s * mg 0 0 (1 / s) k
    simp only [gh, mg]; push_cast; /-> ⊢ Complex.exp (-(1 / ↑s) * ↑‖k‖ ^ 2) / ↑s = 1 / ↑s * (k ^ 0 * (starRingEnd ℂ) k ^ 0 * Complex.exp (-(1 / ↑s) * ↑‖k‖ ^ 2)) -/ ring
  have G (y w) : ∫ k : ℂ, gh s (‖k‖ ^ 2) * e k y * conj (e k w) = π * conj (gk s y w : ℂ) := by
    have := GaussianFourier.integral_cexp_neg_mul_sq_norm_add (V := ℂ) (b := (1 / s : ℝ)) (by rw [Complex.ofReal_re]; positivity) (2 * Complex.I) (y - w)
    --> this : ∫ (v : ℂ), Complex.exp (-↑(1 / s) * ↑‖v‖ ^ 2 + 2 * Complex.I * ↑⟪y - w, v⟫) = (↑π / ↑(1 / s)) ^ (↑(Module.finrank ℝ ℂ) / 2) * Complex.exp ((2 * Complex.I) ^ 2 * ↑‖y - w‖ ^ 2 / (4 * ↑(1 / s)))
    have s0 : (s : ℂ) ≠ 0 := by simp [hs.ne']
    refine Eq.trans ?_ ((congrArg (· / (s : ℂ)) this).trans ?_)
    --> ⊢ … = (∫ (v : ℂ), Complex.exp (-↑(1 / s) * ↑‖v‖ ^ 2 + 2 * Complex.I * ↑⟪y - w, v⟫)) / ↑s
    · rw [← integral_div]; congr 1; ext k
      --> k : ℂ  ⊢ … = Complex.exp (-↑(1 / s) * ↑‖k‖ ^ 2 + 2 * Complex.I * ↑⟪y - w, k⟫) / ↑s
      simp only [gh, e, ← Complex.exp_conj, map_mul, Complex.conj_ofReal, Complex.conj_I, inner_sub_left]; push_cast
      --> ⊢ Complex.exp (-(1 / ↑s) * ↑‖k‖ ^ 2) / ↑s * Complex.exp (2 * ↑⟪y, k⟫ * Complex.I) * Complex.exp (2 * ↑⟪w, k⟫ * -Complex.I) = Complex.exp (-(1 / ↑s) * ↑‖k‖ ^ 2 + 2 * Complex.I * (↑⟪y, k⟫ - ↑⟪w, k⟫)) / ↑s
      simp only [div_mul_eq_mul_div (Complex.exp _), ← Complex.exp_add]; /-> ⊢ Complex.exp (-(1 / ↑s) * ↑‖k‖ ^ 2 + 2 * ↑⟪y, k⟫ * Complex.I + 2 * ↑⟪w, k⟫ * -Complex.I) / ↑s = … -/ ring_nf
    --> ⊢ (↑π / ↑(1 / s)) ^ (↑(Module.finrank ℝ ℂ) / 2) * Complex.exp ((2 * Complex.I) ^ 2 * ↑‖y - w‖ ^ 2 / (4 * ↑(1 / s))) / ↑s = ↑π * (starRingEnd ℂ) ↑(gk s y w)
    · simp only [Complex.conj_ofReal, gk, Complex.finrank_real_complex, mul_pow, Complex.I_sq]; push_cast; norm_num; /-> ⊢ ↑π * ↑s * Complex.exp (-(4 * ↑‖y - w‖ ^ 2) / (4 * (↑s)⁻¹)) / ↑s = ↑π * Complex.exp (-(↑s * ↑‖y - w‖ ^ 2)) -/ field_simp
  have t := (tg.mul b.cj).mul b
  --> t : Tame fun x => ↑(gh s (‖x‖ ^ 2)) * (starRingEnd ℂ) (nu a z ρ (e x)) * nu a z ρ (e x)
  have E : ∫ k, gh s (‖k‖ ^ 2) * conj (nu a z ρ (e k)) * nu a z ρ (e k) = π * en a z ρ s := by
    rw [nu_swap a z hρ be (tg.mul b.cj), en, ← nu_mul]; congr 1; ext y
    --> y : ℂ
    --> ⊢ ∫ (x : ℂ), ↑(gh s (‖x‖ ^ 2)) * (starRingEnd ℂ) (nu a z ρ (e x)) * e x y = ↑π * (starRingEnd ℂ) (nu a z ρ fun w => ↑(gk s y w))
    simp only [nu_cj, mul_right_comm _ _ (e _ y)]
    --> ⊢ (∫ (x : ℂ), ↑(gh s (‖x‖ ^ 2)) * e x y * nu (fun j => (starRingEnd ℂ) (a j)) z (fun y => (starRingEnd ℂ) (ρ y)) fun y => (starRingEnd ℂ) (e x y)) = ↑π * nu (fun j => (starRingEnd ℂ) (a j)) z (fun y => (starRingEnd ℂ) (ρ y)) fun y_1 => (starRingEnd ℂ) ↑(gk s y y_1)
    rw [nu_swap _ z hρ.cj (F := fun k y => conj (e k y)) be.cj (tg.mul (be.comp (measurable_prodMk_right (y := y)))), ← nu_mul]; /-> ⊢ (nu (fun j => (starRingEnd ℂ) (a j)) z (fun x => (starRingEnd ℂ) (ρ x)) fun y_1 => ∫ (x : ℂ), ↑(gh s (‖x‖ ^ 2)) * e (x, y).1 (x, y).2 * (starRingEnd ℂ) (e x y_1)) = nu (fun j => (starRingEnd ℂ) (a j)) z (fun y => (starRingEnd ℂ) (ρ y)) fun y_1 => ↑π * (starRingEnd ℂ) ↑(gk s y y_1) -/ simp only [G]
  have r (g : ℝ) (w : ℂ) : g * ‖w‖ ^ 2 = RCLike.re (g * conj w * w) := by rw [cnorm]; simp; /-> ⊢ g * (w.re ^ 2 + w.im ^ 2) = g * w.re * w.re + g * w.im * w.im -/ ring
  simp only [r]; /-> ⊢ HasI π (fun k => RCLike.re (↑(gh s (‖k‖ ^ 2)) * (starRingEnd ℂ) (nu a z ρ (e k)) * nu a z ρ (e k))) (en a z ρ s).re -/ exact ⟨t.2.re, by rw [integral_re t.2, E]; /-> ⊢ RCLike.re (↑π * en a z ρ s) = π * (en a z ρ s).re -/ simp⟩
theorem gk_conv {s t : ℝ} (hs : 0 < s) (ht : 0 < t) (y w) : ∫ x, (gk t x y : ℂ) * gk s x w = (π / (s + t) : ℝ) * gk (s * t / (s + t)) y w := by
  rw [← integral_add_right_eq_self _ ((t / (s + t) : ℝ) * y + (s / (s + t) : ℝ) * w)]
  --> ⊢ ∫ (x : ℂ), ↑(gk t (x + (↑(t / (s + t)) * y + ↑(s / (s + t)) * w)) y) * ↑(gk s (x + (↑(t / (s + t)) * y + ↑(s / (s + t)) * w)) w) ∂volume = …
  refine Eq.trans ?_ ((congrArg (· * (gk (s * t / (s + t)) y w : ℂ)) (int_mg (a := 0) (b := 0) (add_pos hs ht))).trans (by simp [mom, div_eq_mul_inv]))
  --> ⊢ … = (∫ (z : ℂ), mg 0 0 (s + t) z) * ↑(gk (s * t / (s + t)) y w)
  rw [← integral_mul_const]; congr 1; ext x
  --> x : ℂ  ⊢ … = mg 0 0 (s + t) x * ↑(gk (s * t / (s + t)) y w)
  simp only [mg, pow_zero, one_mul, ← Complex.ofReal_mul, gk, ← exp_add, cnorm, Complex.add_re, Complex.add_im, Complex.sub_re, Complex.sub_im, Complex.re_ofReal_mul, Complex.im_ofReal_mul]
  --> ⊢ ↑(rexp (-t * ((x.re + (t / (s + t) * y.re + s / (s + t) * w.re) - y.re) ^ 2 + (x.im + (t / (s + t) * y.im + s / (s + t) * w.im) - y.im) ^ 2) + -s * ((x.re + (t / (s + t) * y.re + s / (s + t) * w.re) - w.re) ^ 2 + (x.im + (t / (s + t) * y.im + s / (s + t) * w.im) - w.im) ^ 2))) = ↑(rexp (-(s + t) * (x.re ^ 2 + x.im ^ 2) + -(s * t / (s + t)) * ((y.re - w.re) ^ 2 + (y.im - w.im) ^ 2)))
  congr 2; field_simp; /-> ⊢ -(t * ((x.re * (s + t) + (t * y.re + s * w.re) - (s + t) * y.re) ^ 2 + ((s + t) * x.im + (t * y.im + s * w.im) - (s + t) * y.im) ^ 2)) + -(s * ((x.re * (s + t) + (t * y.re + s * w.re) - (s + t) * w.re) ^ 2 + ((s + t) * x.im + (t * y.im + s * w.im) - (s + t) * w.im) ^ 2)) = (s + t) * (-((s + t) ^ 2 * (x.re ^ 2 + x.im ^ 2)) + -(t * s * …)) -/ ring
theorem charge_le (hρ : Tame ρ) {s : ℕ → ℝ} (hs : ∀ t, 0 < s t) (T : ∀ t, Tame fun x => nu a z ρ fun w => gk (s t) x w)
    {S : Finset ℕ} {c A : ℕ → ℝ} {χ : ℝ} (h : ∀ y > 0, χ * (∑ t ∈ S, c t * gh (s t) (y ^ 2)) ^ 2 ≤ ∑ t ∈ S, A t * gh (s t) (y ^ 2)) :
    χ / π * nsq (comb S (fun t => c t) fun t x => nu a z ρ fun w => gk (s t) x w) ≤ ∑ t ∈ S, A t * (en a z ρ (s t)).re := by
  obtain ⟨w, w0, hw⟩ := en_fourier a z hρ
  --> w : ℂ → ℝ;  w0 : ∀ (k : ℂ), 0 ≤ w k
  --> hw : ∀ s > 0, HasI π (fun k => gh s (‖k‖ ^ 2) * w k) (en a z ρ s).re
  have p (t t') : 0 < s t * s t' / (s t + s t') := by have := hs t; have := hs t'; /-> this✝ : 0 < s t;  this : 0 < s t' -/ positivity
  have e (t t') : ip (fun x => nu a z ρ fun w => gk (s t) x w) (fun x => nu a z ρ fun w => gk (s t') x w) =
      (π / (s t + s t') : ℝ) * en a z ρ (s t * s t' / (s t + s t')) := by
    rw [ip, nu_swap a z hρ (F := fun x w => gk (s t') x w) (bdd_gk (hs t')) (T t).cj, en, ← nu_mul]; congr 1; ext y
    --> y : ℂ
    --> ⊢ ∫ (x : ℂ), (starRingEnd ℂ) (nu a z ρ fun w => ↑(gk (s t) x w)) * ↑(gk (s t') x y) = ↑(π / (s t + s t')) * (starRingEnd ℂ) (nu a z ρ fun w => ↑(gk (s t * s t' / (s t + s t')) y w))
    simp only [nu_cj, Complex.conj_ofReal, mul_comm (nu _ _ _ _)]
    --> ⊢ (∫ (x : ℂ), ↑(gk (s t') x y) * nu (fun j => (starRingEnd ℂ) (a j)) z (fun y => (starRingEnd ℂ) (ρ y)) fun w => ↑(gk (s t) x w)) = ↑(π / (s t + s t')) * nu (fun j => (starRingEnd ℂ) (a j)) z (fun y => (starRingEnd ℂ) (ρ y)) …
    rw [nu_swap _ z hρ.cj (F := fun x w => gk (s t) x w) (bdd_gk (hs t)) (tame_gk (hs t') y), ← nu_mul]; /-> ⊢ (nu (fun j => (starRingEnd ℂ) (a j)) z (fun x => (starRingEnd ℂ) (ρ x)) fun y_1 => ∫ (x : ℂ), ↑(gk (s t') x y) * ↑(gk (s t) x y_1)) = nu (fun j => (starRingEnd ℂ) (a j)) z (fun y => (starRingEnd ℂ) (ρ y)) fun y_1 => ↑(π / (s t + s t')) * ↑(gk (s t * s t' / (s t + s t')) y y_1) -/ simp only [gk_conv (hs t) (hs t')]
  refine le_of_eq_of_le ?_ ((HasI.sum S fun t => .sum S fun t' => (hw _ (p t t')).mul (χ * c t * c t' / (s t + s t'))).le
    (.sum S fun t => (hw _ (hs t)).mul (A t)) pi_pos ((volume.ae_ne 0).mono fun k hk => ?_))
  --> ⊢ … = ∑ i ∈ S, ∑ i_1 ∈ S, χ * c i * c i_1 / (s i + s i_1) * (en a z ρ (s i * s i_1 / (s i + s i_1))).re
  · rw [nsq_eq (tame_comb T), comb_ip (tame_comb T) T]
    --> ⊢ χ / π * (∑ i ∈ S, (starRingEnd ℂ) ↑(c i) * ip (fun x => nu a z ρ fun w => ↑(gk (s i) x w)) (comb S (fun t => ↑(c t)) fun i x => nu a z ρ fun w => ↑(gk (s i) x w))).re = …
    simp only [ip_comb (T _) T, e, Complex.conj_ofReal, Complex.re_sum, Complex.re_ofReal_mul, mul_sum]
    --> ⊢ ∑ x ∈ S, ∑ i ∈ S, χ / π * (c x * (c i * (π / (s x + s i) * (en a z ρ (s x * s i / (s x + s i))).re))) = …
    exact sum_congr rfl fun t _ => sum_congr rfl fun t' _ => by field_simp
  --> k : ℂ;  hk : k ≠ 0
  --> ⊢ ∑ i ∈ S, ∑ i_1 ∈ S, χ * c i * c i_1 / (s i + s i_1) * (gh (s i * s i_1 / (s i + s i_1)) (‖k‖ ^ 2) * w k) ≤ ∑ i ∈ S, A i * (gh (s i) (‖k‖ ^ 2) * w k)
  · simp only [← mul_assoc, ← sum_mul]; refine mul_le_mul_of_nonneg_right (le_of_eq_of_le ?_ (h _ (norm_pos_iff.2 hk))) (w0 k)
    --> ⊢ ∑ i ∈ S, ∑ i_1 ∈ S, χ * c i * c i_1 / (s i + s i_1) * … = χ * (∑ t ∈ S, c t * gh (s t) (‖k‖ ^ 2)) ^ 2
    rw [sq (∑ _ ∈ _, _), sum_mul_sum]; simp only [mul_sum]; refine sum_congr rfl fun t _ => sum_congr rfl fun t' _ => ?_
    --> t : ℕ;  x✝¹ : t ∈ S;  t' : ℕ;  x✝ : t' ∈ S
    --> ⊢ χ * c t * c t' / (s t + s t') * gh (s t * s t' / (s t + s t')) (‖k‖ ^ 2) = χ * (c t * gh (s t) (‖k‖ ^ 2) * (c t' * gh (s t') (‖k‖ ^ 2)))
    have := hs t; have := hs t'
    --> this✝ : 0 < s t;  this : 0 < s t'
    rw [gh, show -(1 / (s t * s t' / (s t + s t'))) = -(1 / s t) + -(1 / s t') by field_simp; ring, add_mul, exp_add, gh, gh]
    --> ⊢ χ * c t * c t' / (s t + s t') * (rexp (-(1 / s t) * ‖k‖ ^ 2) * rexp (-(1 / s t') * ‖k‖ ^ 2) / (s t * s t' / (s t + s t'))) = χ * (c t * (rexp (-(1 / s t) * ‖k‖ ^ 2) / s t) * (c t' * (rexp (-(1 / s t') * ‖k‖ ^ 2) / s t')))
    generalize rexp (-(1 / s t) * _) = u; generalize rexp (-(1 / s t') * _) = v; /-> u v : ℝ  ⊢ χ * c t * c t' / (s t + s t') * (u * v / (s t * s t' / (s t + s t'))) = χ * (c t * (u / s t) * (c t' * (v / s t'))) -/ field_simp
end

theorem chg_re (q x y) : (chg q x * conj (chg q y)).re = ind x.2 * ind y.2 * cos (q * (x.2 - y.2)) := by
  have : chg q x * conj (chg q y) = (ind x.2 * ind y.2 : ℝ) * ph (-q) (x.2 - y.2) := by
    simp only [chg, map_mul, Complex.conj_ofReal, ph_cj]; rw [mul_mul_mul_comm]; simp only [ph, ← Complex.exp_add]; push_cast; /-> ⊢ ↑(ind x.2) * ↑(ind y.2) * Complex.exp (-↑q * ↑x.2 * Complex.I + - -↑q * ↑y.2 * Complex.I) = ↑(ind x.2) * ↑(ind y.2) * Complex.exp (-↑q * (↑x.2 - ↑y.2) * Complex.I) -/ ring_nf
  rw [this, Complex.re_ofReal_mul, ph_re]; /-> ⊢ ind x.2 * ind y.2 * cos (↑(-q) * (x.2 - y.2)) = ind x.2 * ind y.2 * cos (↑q * (x.2 - y.2)) -/ simp
theorem chg_re' (q x) : (chg q x).re = ind x.2 * cos (q * x.2) := by simp [chg, ph_re]
def k1 (s : ℝ) (q : ℤ) (x y : X) : ℝ := gk s x.1 y.1 * (ind x.2 * ind y.2 * cos (q * (x.2 - y.2)))
theorem k1_eq (s q x y) : (chg q x * conj (chg q y * gk s x.1 y.1)).re = k1 s q x y := by
  rw [map_mul, ← mul_assoc, Complex.conj_ofReal, Complex.re_mul_ofReal, chg_re, k1, mul_comm]
theorem k1_nonneg {s} (hs : 0 < s) (q) (Z : Fin n → X) : 0 ≤ ∑ i, ∑ j, k1 s q (Z i) (Z j) := by
  obtain ⟨w, w0, hw⟩ := en_fourier (fun j => chg q (Z j)) (fun j => (Z j).1) Tame.zero
  --> w : ℂ → ℝ;  w0 : ∀ (k : ℂ), 0 ≤ w k
  --> hw : ∀ s > 0, HasI π (fun k => gh s (‖k‖ ^ 2) * w k) (en (fun j => chg q (Z j)) (fun j => (Z j).1) 0 s).re
  have := (integral_nonneg fun k => mul_nonneg (by unfold gh; positivity) (w0 k)).trans_eq (hw s hs).2
  --> this : 0 ≤ π * (en (fun j => chg q (Z j)) (fun j => (Z j).1) 0 s).re
  simp only [en, nu, Pi.zero_apply, zero_mul, integral_zero, sub_zero] at this
  --> this : 0 ≤ π * (∑ x, chg q (Z x) * (starRingEnd ℂ) (∑ x_1, chg q (Z x_1) * ↑(gk s (Z x).1 (Z x_1).1))).re
  simpa only [map_sum, mul_sum, Complex.re_sum, k1_eq] using nonneg_of_mul_nonneg_right this pi_pos
def p1 (s : ℝ) (q : ℤ) (m : ℕ) (x : X) : ℝ := hr s m x.1 * (ind x.2 * cos (q * x.2))
def td (s : ℝ) (m k : ℕ) : ℝ := t2 (0, m) (0, m) (0, k) (0, k) s
def dn (m : ℕ) (x : ℂ) : ℂ := conj (W (0, m) x) * W (0, m) x
theorem tame_dn (m) : Tame (dn m) := (tame_W _).cj.mul (tame_W _).1
theorem int_dn (m) (f : ℂ → ℂ) : ∫ x, dn m x * f x = ip (W (0, m)) fun x => f x * W (0, m) x := by unfold ip dn; congr 1; ext; /-> x✝ : ℂ  ⊢ (starRingEnd ℂ) (W (0, m) x✝) * W (0, m) x✝ * f x✝ = (starRingEnd ℂ) (W (0, m) x✝) * (fun x => f x * W (0, m) x) x✝ -/ ring

namespace Cert
variable (D : Cert)
def Rt (Z : Fin n → X) (q : ℤ) (t : ℕ) (x : ℂ) : ℂ := ∑ j, chg q (Z j) * gk (D.s t) x (Z j).1 - ∑ m ∈ range D.MT, (D.ρ m q : ℂ) * hr (D.s t) m x
theorem tame_Rt (Z : Fin n → X) (q t) : Tame (D.Rt Z q t) :=
  .sub (.sum fun _ _ => (tame_gk (D.hs t) _).const_mul _) (.sum fun m _ => (tame_hr (D.hs t) m).const_mul _)
theorem R_eq (Z : Fin n → X) (x q) : D.R Z x q = comb (range D.nt) (fun t => D.c t q) (D.Rt Z q) x := by
  simp only [R, r, mean, comb, Rt, mul_sub, sum_sub_distrib, mul_sum univ]; /-> ⊢ ∑ j, ∑ t ∈ range D.nt, ↑(D.c t q) * (chg q (Z j) * ↑(gk (D.s t) x (Z j).1)) - ∑ t ∈ range D.nt, ↑(D.c t q) * ∑ m ∈ range D.MT, ↑(D.ρ m q) * ↑(hr (D.s t) m x) = ∑ x_1 ∈ range D.nt, ∑ i, ↑(D.c x_1 q) * (chg q (Z i) * ↑(gk (D.s x_1) x (Z i).1)) - ∑ x_1 ∈ range D.nt, ↑(D.c x_1 q) * ∑ m ∈ range D.MT, ↑(D.ρ m q) * ↑(hr (D.s x_1) m x) -/ rw [sum_comm]
def dr (Z : Fin n → X) (q : ℤ) (t m : ℕ) : ℝ := ∑ j, p1 (D.s t) q m (Z j) - ∑ k ∈ range D.MT, D.ρ k q * td (D.s t) m k
theorem dn_Rt (Z : Fin n → X) (q t m) : (∫ x, dn m x * D.Rt Z q t x).re = D.dr Z q t m := by
  have i1 (j) (_ : j ∈ univ) := ((tame_dn m).mul (tame_gk (D.hs t) (Z j).1).1).2.const_mul (chg q (Z j))
  --> i1 : ∀ j ∈ univ, Integrable (fun x => chg q (Z j) * (dn m x * ↑(gk (D.s t) x (Z j).1))) volume
  have i2 (k) (_ : k ∈ range D.MT) := ((tame_dn m).mul (tame_hr (D.hs t) k).1).2.const_mul (D.ρ k q)
  --> i2 : ∀ k ∈ range D.MT, Integrable (fun x => ↑(D.ρ k q) * (dn m x * ↑(hr (D.s t) k x))) volume
  have e1 (y) : ∫ x, dn m x * gk (D.s t) x y = hr (D.s t) m y := by simp only [int_dn, hr_eq (D.hs t), hp, gk_comm y]
  have e2 (k) : ∫ x, dn m x * hr (D.s t) k x = td (D.s t) m k := by simp only [int_dn, hr_eq (D.hs t), hp, int_t2 (D.hs t), td]
  simp only [Rt, mul_sub, mul_sum, mul_left_comm (dn m _)]
  --> ⊢ (∫ (x : ℂ), ∑ x_1, chg q (Z x_1) * (dn m x * ↑(gk (D.s t) x (Z x_1).1)) - ∑ x_1 ∈ range D.MT, ↑(D.ρ x_1 q) * (dn m x * ↑(hr (D.s t) x_1 x))).re = D.dr Z q t m
  rw [integral_sub (integrable_finsetSum _ i1) (integrable_finsetSum _ i2), integral_finsetSum _ i1, integral_finsetSum _ i2]
  --> ⊢ ((∑ i, ∫ (a : ℂ), chg q (Z i) * (dn m a * ↑(gk (D.s t) a (Z i).1))) - ∑ i ∈ range D.MT, ∫ (a : ℂ), ↑(D.ρ i q) * (dn m a * ↑(hr (D.s t) i a))).re = D.dr Z q t m
  simp [integral_const_mul, e1, e2, dr, p1, chg_re', mul_comm (hr _ _ _)]
def chi (q : ℤ) : ℝ := ∑ p ∈ I D.P, D.N (p + q) p p
def ρX (m : ℕ) (q : ℤ) : ℝ := ∑ p ∈ I D.P, 2 * D.C (p + q) p * D.th m (p + q) p
def TH : ℝ := ∑ k ∈ D.IK, ∑ m ∈ range D.MT, ∑ a ∈ I D.A, D.th m k a ^ 2
theorem int_Rk (Z : Fin n → X) : ∫ x, ∑ k ∈ D.IK, D.Rk (D.R Z x) x k = ∑ q ∈ I D.Q,
    (D.chi q / π * nsq (D.R Z · q) - ∑ t ∈ range D.nt, D.c t q * ∑ m ∈ range D.MT, D.ρX m q * D.dr Z q t m) + D.TH := by
  have a (q) : HasI 1 (fun x => ‖D.R Z x q‖ ^ 2) (nsq (D.R Z · q)) := ⟨((tame_comb (D.tame_Rt Z q)).congr (D.R_eq Z · q)).sqi, (one_mul _).symm⟩
  have b (m q) : HasI 1 (fun x => ‖W (0, m) x‖ ^ 2 * (D.R Z x q).re) (∑ t ∈ range D.nt, D.c t q * D.dr Z q t m) := by
    simp only [R_eq, comb, Complex.re_sum, Complex.re_ofReal_mul, mul_sum, mul_left_comm _ (D.c _ _)]
    --> ⊢ HasI 1 (fun x => ∑ x_1 ∈ range D.nt, D.c x_1 q * (‖W (0, m) x‖ ^ 2 * (D.Rt Z q x_1 x).re)) …
    refine .sum _ fun t => .mul ?_ _
    --> t : ℕ  ⊢ HasI 1 (fun x => ‖W (0, m) x‖ ^ 2 * (D.Rt Z q t x).re) (D.dr Z q t m)
    have e (x) : ‖W (0, m) x‖ ^ 2 * (D.Rt Z q t x).re = RCLike.re (dn m x * D.Rt Z q t x) := by rw [cnorm, dn]; simp; /-> ⊢ ((W (0, m) x).re ^ 2 + (W (0, m) x).im ^ 2) * (D.Rt Z q t x).re = ((W (0, m) x).re * (W (0, m) x).re + (W (0, m) x).im * (W (0, m) x).im) * (D.Rt Z q t x).re - ((W (0, m) x).re * (W (0, m) x).im + -((W (0, m) x).im * (W (0, m) x).re)) * (D.Rt Z q t x).im -/ ring
    have i := ((tame_dn m).mul (D.tame_Rt Z q t).1).2
    --> i : Integrable (fun x => dn m x * D.Rt Z q t x) volume
    simp only [e]; /-> ⊢ HasI 1 (fun x => RCLike.re (dn m x * D.Rt Z q t x)) (D.dr Z q t m) -/ exact ⟨i.re, by rw [integral_re i, one_mul]; /-> ⊢ RCLike.re (∫ (x : ℂ), dn m x * D.Rt Z q t x) = D.dr Z q t m -/ exact D.dn_Rt ..⟩
  have c (m) : HasI 1 (fun x => ‖W (0, m) x‖ ^ 2) 1 := ⟨(tame_W _).sqi, (nsq_W _).trans (one_mul _).symm⟩
  unfold Rk
  --> ⊢ ∫ (x : ℂ), ∑ k ∈ D.IK, (∑ p ∈ I D.P, (D.N k p p / π * ‖D.R Z x (k - p)‖ ^ 2 - ∑ m ∈ range D.MT, 2 * D.C k p * D.th m k p * (‖W (0, m) x‖ ^ 2 * (D.R Z x (k - p)).re)) + ∑ m ∈ range D.MT, (∑ a ∈ I D.A, D.th m k a ^ 2) * ‖W (0, m) x‖ ^ 2) = …
  rw [(HasI.sum D.IK fun k => (HasI.sum (I D.P) fun p => ((a (k - p)).mul (D.N k p p / π)).sub (.sum (range D.MT) fun m => (b m (k - p)).mul (2 * D.C k p * D.th m k p))).add
    (.sum (range D.MT) fun m => (c m).mul (∑ a ∈ I D.A, D.th m k a ^ 2))).2, one_mul, sum_add_distrib]
  --> ⊢ ∑ x ∈ D.IK, ∑ i ∈ I D.P, ((D.N x i i / π * nsq fun x_1 => D.R Z x_1 (x - i)) - ∑ i_1 ∈ range D.MT, 2 * D.C x i * D.th i_1 x i * ∑ t ∈ range D.nt, D.c t (x - i) * D.dr Z (x - i) t i_1) + ∑ x ∈ D.IK, ∑ i ∈ range D.MT, (∑ a ∈ I D.A, D.th i x a ^ 2) * 1 = …
  simp only [mul_one]; congr 1
  --> ⊢ ∑ x ∈ D.IK, ∑ i ∈ I D.P, ((D.N x i i / π * nsq fun x_1 => D.R Z x_1 (x - i)) - ∑ i_1 ∈ range D.MT, 2 * D.C x i * D.th i_1 x i * ∑ t ∈ range D.nt, D.c t (x - i) * D.dr Z (x - i) t i_1) = ∑ q ∈ I D.Q, ((D.chi q / π * nsq fun x => D.R Z x q) - ∑ t ∈ range D.nt, D.c t q * ∑ m ∈ range D.MT, D.ρX m q * D.dr Z q t m)
  rw [sum_comm, sum_congr rfl fun p hp => sum_shift hp _ fun k hk => by simp [D.R_zero _ _ _ hk, D.c_zero _ _ hk, nsq], sum_comm]
  --> ⊢ ∑ y ∈ I D.Q, ∑ x ∈ I D.P, ((D.N (x + y) x x / π * nsq fun x_1 => D.R Z x_1 (x + y - x)) - ∑ i ∈ range D.MT, 2 * D.C (x + y) x * D.th i (x + y) x * ∑ t ∈ range D.nt, D.c t (x + y - x) * D.dr Z (x + y - x) t i) = …
  refine sum_congr rfl fun q _ => ?_
  --> q : ℤ;  x✝ : q ∈ I D.Q
  --> ⊢ ∑ x ∈ I D.P, ((D.N (x + q) x x / π * nsq fun x_1 => D.R Z x_1 (x + q - x)) - ∑ i ∈ range D.MT, 2 * D.C (x + q) x * D.th i (x + q) x * ∑ t ∈ range D.nt, D.c t (x + q - x) * D.dr Z (x + q - x) t i) = … - …
  simp only [add_sub_cancel_left, sum_sub_distrib, chi, ρX, sum_div, sum_mul]; congr 1
  --> ⊢ ∑ x ∈ I D.P, ∑ x_1 ∈ range D.MT, 2 * D.C (x + q) x * D.th x_1 (x + q) x * ∑ x ∈ range D.nt, D.c x q * D.dr Z q x x_1 = ∑ x ∈ range D.nt, D.c x q * ∑ m ∈ range D.MT, ∑ i ∈ I D.P, 2 * D.C (i + q) i * D.th m (i + q) i * D.dr Z q x m
  simp only [mul_sum, sum_comm (s := I D.P)]; rw [sum_comm]; /-> ⊢ ∑ y ∈ range D.nt, ∑ x ∈ range D.MT, ∑ x_1 ∈ I D.P, 2 * D.C (x_1 + q) x_1 * D.th x (x_1 + q) x_1 * (D.c y q * D.dr Z q y x) = ∑ x ∈ range D.nt, ∑ x_1 ∈ range D.MT, ∑ i ∈ I D.P, D.c x q * (2 * D.C (i + q) i * D.th x_1 (i + q) i * D.dr Z q x x_1) -/ simp only [mul_left_comm]

def Ker (A : ℕ → ℤ → ℝ) (x y : X) : ℝ := ∑ q ∈ I D.Q, ∑ t ∈ range D.nt, A t q * k1 (D.s t) q x y
def Pot (A : ℕ → ℕ → ℤ → ℝ) (x : X) : ℝ := ∑ q ∈ I D.Q, ∑ t ∈ range D.nt, ∑ m ∈ range D.MT, A t m q * p1 (D.s t) q m x
def uc (V : ℕ → ℤ → ℝ) (t m : ℕ) (q : ℤ) : ℝ := (V t q - D.c t q) * D.ρ m q + D.c t q * D.ρX m q
def C0 (V : ℕ → ℤ → ℝ) : ℝ := ∑ q ∈ I D.Q, ∑ t ∈ range D.nt, ∑ m ∈ range D.MT,
  (D.uc V t m q - V t q / 2 * D.ρ m q) * ∑ k ∈ range D.MT, D.ρ k q * td (D.s t) m k + D.TH
def KerOK (V : ℕ → ℤ → ℝ) : Prop := ∀ q ∈ I D.Q, ∀ y > 0, D.chi q * (∑ t ∈ range D.nt, D.c t q * gh (D.s t) (y ^ 2)) ^ 2 ≤
  ∑ t ∈ range D.nt, (V t q / 2 - D.c t q) * gh (D.s t) (y ^ 2)
theorem classical {V} (ok : D.KerOK V) (Z : Fin n → X) :
    (∫ x, ∑ k ∈ D.IK, D.Rk (D.R Z x) x k) + ∑ i, (∑ j, D.Ker D.c (Z i) (Z j) - D.Pot (fun t m q => D.c t q * D.ρ m q) (Z i)) ≤
      1 / 2 * ∑ i, ∑ j, D.Ker V (Z i) (Z j) - ∑ i, D.Pot (D.uc V) (Z i) + D.C0 V := by
  rw [int_Rk, C0, add_right_comm, ← add_assoc]; gcongr ?_ + _
  --> ⊢ ∑ q ∈ I D.Q, ((D.chi q / π * nsq fun x => D.R Z x q) - ∑ t ∈ range D.nt, D.c t q * ∑ m ∈ range D.MT, D.ρX m q * D.dr Z q t m) + … ≤ … + ∑ q ∈ I D.Q, ∑ t ∈ range D.nt, ∑ m ∈ range D.MT, (D.uc V t m q - V t q / 2 * D.ρ m q) * ∑ k ∈ range D.MT, D.ρ k q * td (D.s t) m k
  simp only [Ker, Pot, sum_sub_distrib (s := univ), sum_comm (s := univ) (t := I D.Q), sum_comm (s := univ) (t := range _), ← mul_sum univ]
  --> ⊢ … + (∑ x ∈ I D.Q, ∑ x_1 ∈ range D.nt, D.c x_1 x * ∑ i, ∑ i_1, k1 (D.s x_1) x (Z i) (Z i_1) - ∑ x ∈ I D.Q, ∑ x_1 ∈ range D.nt, ∑ x_2 ∈ range D.MT, D.c x_1 x * D.ρ x_2 x * ∑ i, p1 (D.s x_1) x x_2 (Z i)) ≤ 1 / 2 * ∑ x ∈ I D.Q, ∑ x_1 ∈ range D.nt, V x_1 x * ∑ i, ∑ i_1, k1 (D.s x_1) x (Z i) (Z i_1) - ∑ x ∈ I D.Q, ∑ x_1 ∈ range D.nt, ∑ x_2 ∈ range D.MT, D.uc V x_1 x_2 x * ∑ i, p1 (D.s x_1) x x_2 (Z i) + …
  rw [mul_sum]; simp only [← sum_sub_distrib (s := I D.Q), ← sum_add_distrib (s := I D.Q)]
  --> ⊢ ∑ x ∈ I D.Q, ((D.chi x / π * nsq fun x_1 => D.R Z x_1 x) - ∑ t ∈ range D.nt, D.c t x * ∑ m ∈ range D.MT, D.ρX m x * D.dr Z x t m + (… - …)) ≤ ∑ x ∈ I D.Q, (1 / 2 * … - … + ∑ t ∈ range D.nt, ∑ m ∈ range D.MT, (D.uc V t m x - V t x / 2 * D.ρ m x) * ∑ k ∈ range D.MT, D.ρ k x * td (D.s t) m k)
  refine sum_le_sum fun q hq => ?_
  --> q : ℤ;  hq : q ∈ I D.Q  ⊢ (long)
  let ρ := comb (range D.MT) (fun m => D.ρ m q) dn
  have l {f} (hf : Bdd f) : ∫ y, ρ y * f y = ∑ m ∈ range D.MT, D.ρ m q * ∫ y, dn m y * f y := by
    simp only [ρ, comb, sum_mul, mul_assoc]; rw [integral_finsetSum _ fun m _ => ((tame_dn m).mul hf).2.const_mul _]; /-> ⊢ ∑ i ∈ range D.MT, ∫ (a : ℂ), ↑(D.ρ i q) * (dn i a * f a) = … -/ simp only [integral_const_mul]
  have e (t x) : nu (fun j => chg q (Z j)) (fun j => (Z j).1) ρ (fun w => gk (D.s t) x w) = D.Rt Z q t x := by
    rw [nu, l (bdd_gk' (D.hs t) x)]; /-> ⊢ ∑ j, chg q (Z j) * ↑(gk (D.s t) x (Z j).1) - ∑ m ∈ range D.MT, ↑(D.ρ m q) * ∫ (y : ℂ), dn m y * ↑(gk (D.s t) x y) = D.Rt Z q t x -/ simp only [Rt, int_dn, hr_eq (D.hs t), hp]
  have h := charge_le (fun j => chg q (Z j)) (fun j => (Z j).1) (ρ := ρ) (tame_comb tame_dn) D.hs (fun t => (D.tame_Rt Z q t).congr (e t)) (ok q hq)
  --> h : D.chi q / π * nsq (comb (range D.nt) (fun t => ↑(D.c t q)) fun t x => nu (fun j => chg q (Z j)) (fun j => (Z j).1) ρ fun w => ↑(gk (D.s t) x w)) ≤ ∑ t ∈ range D.nt, (V t q / 2 - D.c t q) * (en (fun j => chg q (Z j)) (fun j => (Z j).1) ρ (D.s t)).re
  --> ⊢ (long)
  have E (t) : (en (fun j => chg q (Z j)) (fun j => (Z j).1) ρ (D.s t)).re = ∑ i, ∑ j, k1 (D.s t) q (Z i) (Z j) -
      ∑ m ∈ range D.MT, D.ρ m q * ∑ i, p1 (D.s t) q m (Z i) - ∑ m ∈ range D.MT, D.ρ m q * D.dr Z q t m := by
    simp only [en, e]; rw [nu, l (D.tame_Rt Z q t).1.cj, Complex.sub_re]; congr 1
    --> ⊢ (∑ j, chg q (Z j) * (starRingEnd ℂ) (D.Rt Z q t (Z j).1)).re = …
    · simp only [Rt, map_sub, map_sum, mul_sub, mul_sum, Complex.re_sum, Complex.sub_re, k1_eq, sum_sub_distrib]; congr 1
      --> ⊢ ∑ x, ∑ i ∈ range D.MT, (chg q (Z x) * (starRingEnd ℂ) (↑(D.ρ i q) * ↑(hr (D.s t) i (Z x).1))).re = ∑ x ∈ range D.MT, ∑ i, D.ρ x q * p1 (D.s t) q x (Z i)
      rw [sum_comm]; /-> ⊢ ∑ y ∈ range D.MT, ∑ x, (chg q (Z x) * (starRingEnd ℂ) (↑(D.ρ y q) * ↑(hr (D.s t) y (Z x).1))).re = … -/ exact sum_congr rfl fun m _ => sum_congr rfl fun i _ => by simp [chg_re', p1]; /-> m : ℕ;  x✝¹ : m ∈ range D.MT;  i : Fin n;  x✝ : i ∈ univ  ⊢ ind (Z i).2 * cos (↑q * (Z i).2) * (D.ρ m q * hr (D.s t) m (Z i).1) = D.ρ m q * (hr (D.s t) m (Z i).1 * (ind (Z i).2 * cos (↑q * (Z i).2))) -/ ring
    --> ⊢ (∑ m ∈ range D.MT, ↑(D.ρ m q) * ∫ (y : ℂ), dn m y * (starRingEnd ℂ) (D.Rt Z q t y)).re = …
    · simp only [Complex.re_sum, Complex.re_ofReal_mul, ← dn_Rt]; refine sum_congr rfl fun m _ => ?_
      --> m : ℕ;  x✝ : m ∈ range D.MT
      --> ⊢ D.ρ m q * (∫ (y : ℂ), …).re = D.ρ m q * (∫ (x : ℂ), dn m x * D.Rt Z q t x).re
      rw [← Complex.conj_re, ← integral_conj]; /-> ⊢ D.ρ m q * (∫ (x : ℂ), (starRingEnd ℂ) (dn m x * (starRingEnd ℂ) (D.Rt Z q t x))).re = … -/ simp only [dn, map_mul, Complex.conj_conj, mul_comm (W _ _)]
  simp only [e, E] at h; simp only [R_eq]
  --> h : D.chi q / π * nsq (comb (range D.nt) (fun t => ↑(D.c t q)) fun t x => D.Rt Z q t x) ≤ ∑ x ∈ range D.nt, (V x q / 2 - D.c x q) * (∑ i, ∑ j, k1 (D.s x) q (Z i) (Z j) - ∑ m ∈ range D.MT, D.ρ m q * ∑ i, p1 (D.s x) q m (Z i) - ∑ m ∈ range D.MT, D.ρ m q * D.dr Z q x m)
  --> ⊢ (long)
  refine le_trans (add_le_add (sub_le_sub_right h _) le_rfl) (le_of_eq ?_)
  rw [mul_sum]; simp only [← sum_sub_distrib (s := range D.nt), ← sum_add_distrib (s := range D.nt)]
  refine sum_congr rfl fun t _ => ?_
  --> t : ℕ;  x✝ : t ∈ range D.nt  ⊢ (long)
  simp only [dr, uc, add_mul, sub_mul, mul_sub, mul_assoc, sum_add_distrib, sum_sub_distrib, ← mul_sum]; ring

theorem phi_eq (Y : Fin n → X) (x : X) : ind x.2 * D.phi (D.R Y x.1) x.2 = ∑ j, D.Ker D.c x (Y j) - D.Pot (fun t m q => D.c t q * D.ρ m q) x := by
  simp only [phi, R_eq, comb, Ker, Pot, sum_comm (s := univ), sum_mul, Complex.re_sum, mul_sum, ← sum_sub_distrib]
  --> ⊢ ∑ x_1 ∈ I D.Q, ∑ i ∈ range D.nt, ind x.2 * (↑(D.c i x_1) * D.Rt Y x_1 i x.1 * ph x_1 x.2).re = ∑ x_1 ∈ I D.Q, ∑ x_2 ∈ range D.nt, (∑ x_3, D.c x_2 x_1 * k1 (D.s x_2) x_1 x (Y x_3) - ∑ x_3 ∈ range D.MT, D.c x_2 x_1 * D.ρ x_3 x_1 * p1 (D.s x_2) x_1 x_3 x)
  refine sum_congr rfl fun q _ => sum_congr rfl fun t _ => ?_
  --> q : ℤ;  x✝¹ : q ∈ I D.Q;  t : ℕ;  x✝ : t ∈ range D.nt
  --> ⊢ ind x.2 * (↑(D.c t q) * D.Rt Y q t x.1 * ph q x.2).re = ∑ x_1, D.c t q * k1 (D.s t) q x (Y x_1) - ∑ x_1 ∈ range D.MT, D.c t q * D.ρ x_1 q * p1 (D.s t) q x_1 x
  have im (q θ) : (ph q θ).im = sin (q * θ) := Complex.exp_ofReal_mul_I_im _
  simp only [Rt, mul_sub, sub_mul, mul_sum, sum_mul, Complex.sub_re, Complex.re_sum]
  --> ⊢ ∑ i, ind x.2 * (↑(D.c t q) * (chg q (Y i) * ↑(gk (D.s t) x.1 (Y i).1)) * ph q x.2).re - ∑ i ∈ range D.MT, ind x.2 * (↑(D.c t q) * (↑(D.ρ i q) * ↑(hr (D.s t) i x.1)) * ph q x.2).re = …
  congr 1 <;> refine sum_congr rfl fun j _ => ?_ <;> simp [chg, k1, p1, ph_re, im, mul_sub, cos_sub] <;> ring
def c0 : ℝ := ∑ q ∈ I D.Q, ∑ t ∈ range D.nt, D.c t q
theorem many {V} (ko : D.KerOK V) (ok : D.SliceOK) (hN : ∀ k ∈ D.IK, ∀ v : ℤ → Vec X, 0 ≤ QF (I D.P) (D.N' k) v)
    (pos : ∀ (Y : Fin n → X) x θ, ind θ = 1 → 0 ≤ D.phi (D.R Y x) θ + D.Φ) {ψ : (Fin (n + 1) → X) → ℂ} (ht : Tame ψ) (ha : Anti ψ)
    {w : (Fin (n + 1) → X) → ℝ} (hw : BddR w)
    (le : ∀ Z, ψ Z ≠ 0 → 1 / 2 * ∑ i, ∑ j, D.Ker V (Z i) (Z j) - ∑ i, (D.Pot (D.uc V) (Z i) + (D.c0 - D.Φ) * ind (Z i).2) + D.C0 V ≤ w Z) :
    Integrable (fun Y => ∫ x, D.Qx (sl ψ Y) x) ∧ 0 ≤ (∫ Z, w Z * ‖ψ Z‖ ^ 2) + (n + 1) * ∫ Y, ∫ x, D.Qx (sl ψ Y) x := by
  obtain ⟨i1, i2, h⟩ := D.wire ok hN pos ht ha
  --> i1 : Integrable (fun Z => (∫ (x : ℂ), ∑ k ∈ D.IK, D.Rk (D.R Z x) x k) * ‖ψ Z‖ ^ 2) volume
  --> i2 : Integrable (fun Y => ∫ (x : ℂ), D.Qx (sl ψ Y) x) volume
  --> h : 0 ≤ (∫ (Z : Fin (n + 1) → X), (∫ (x : ℂ), ∑ k ∈ D.IK, D.Rk (D.R Z x) x k) * ‖ψ Z‖ ^ 2) + (↑n + 1) * ((∫ (Y : Fin n → X) (y : X), ind y.2 * (D.phi (D.R Y y.1) y.2 + D.Φ) * ‖sl ψ Y y‖ ^ 2) + ∫ (Y : Fin n → X) (x : ℂ), D.Qx (sl ψ Y) x)
  refine ⟨i2, ?_⟩
  --> ⊢ 0 ≤ (∫ (Z : Fin (n + 1) → X), w Z * ‖ψ Z‖ ^ 2) + (↑n + 1) * ∫ (Y : Fin n → X) (x : ℂ), D.Qx (sl ψ Y) x
  have s := symm_sum (ht.vsq (Bdd.comp D.bdd_phi (e := fun Z : Fin (n + 1) → X => ((fun j : Fin n => Z j.succ, (Z 0).1), (Z 0).2)) (by fun_prop)))
  --> s : HasI 1 (fun Z => ∑ j, (fun p => ind p.2 * (D.phi (D.R p.1.1 p.1.2) p.2 + D.Φ)) ((fun j_1 => (Z ∘ ⇑(Equiv.swap 0 j)) j_1.succ, ((Z ∘ ⇑(Equiv.swap 0 j)) 0).1), ((Z ∘ ⇑(Equiv.swap 0 j)) 0).2) * ‖ψ (Z ∘ ⇑(Equiv.swap 0 j))‖ ^ 2) ((↑n + 1) * ∫ (Y : Fin n → X) (x : X), (fun p => ind p.2 * (D.phi (D.R p.1.1 p.1.2) p.2 + D.Φ)) ((fun j => Fin.cons x Y j.succ, (Fin.cons x Y 0).1), (Fin.cons x Y 0).2) * ‖ψ (Fin.cons x Y)‖ ^ 2)
  have := (HasI.add ⟨i1, (one_mul _).symm⟩ s).le ⟨ht.vsq hw, (one_mul _).symm⟩ one_pos (.of_forall fun Z => by
    --> Z : Fin (n + 1) → X
    --> ⊢ (∫ (x : ℂ), ∑ k ∈ D.IK, D.Rk (D.R Z x) x k) * ‖ψ Z‖ ^ 2 + ∑ j, (fun p => ind p.2 * (D.phi (D.R p.1.1 p.1.2) p.2 + D.Φ)) ((fun j_1 => (Z ∘ ⇑(Equiv.swap 0 j)) j_1.succ, ((Z ∘ ⇑(Equiv.swap 0 j)) 0).1), ((Z ∘ ⇑(Equiv.swap 0 j)) 0).2) * ‖ψ (Z ∘ ⇑(Equiv.swap 0 j))‖ ^ 2 ≤ w Z * ‖ψ Z‖ ^ 2
    simp only [ha.norm, ← sum_mul, ← add_mul]
    --> ⊢ (… + ∑ i, ind ((Z ∘ ⇑(Equiv.swap 0 i)) 0).2 * (D.phi (D.R (fun j => (Z ∘ ⇑(Equiv.swap 0 i)) j.succ) ((Z ∘ ⇑(Equiv.swap 0 i)) 0).1) ((Z ∘ ⇑(Equiv.swap 0 i)) 0).2 + D.Φ)) * ‖ψ Z‖ ^ 2 ≤ w Z * ‖ψ Z‖ ^ 2
    by_cases z : ψ Z = 0; /-> z : ψ Z = 0 -/ simp [z]
    --> z : ¬ψ Z = 0
    refine mul_le_mul_of_nonneg_right (le_trans ?_ (le Z z)) (by positivity)
    --> ⊢ … + … ≤ 1 / 2 * ∑ i, ∑ j, D.Ker V (Z i) (Z j) - ∑ i, (D.Pot (D.uc V) (Z i) + (D.c0 - D.Φ) * ind (Z i).2) + D.C0 V
    have e (j : Fin (n + 1)) : ind (Z j).2 * (D.phi (D.R (fun i : Fin n => Z (Equiv.swap 0 j i.succ)) (Z j).1) (Z j).2 + D.Φ) =
        (∑ i, D.Ker D.c (Z j) (Z i) - D.Pot (fun t m q => D.c t q * D.ρ m q) (Z j)) - (D.c0 - D.Φ) * ind (Z j).2 := by
      have : D.Ker D.c (Z j) (Z j) = D.c0 * ind (Z j).2 := by rcases ind_cases (Z j).2 with h | h <;> simp [Ker, c0, k1, gk, h]
      rw [mul_add, phi_eq, ← Equiv.sum_comp (Equiv.swap 0 j), Fin.sum_univ_succ, Equiv.swap_apply_left, this]; /-> ⊢ ∑ j_1, D.Ker D.c (Z j) (Z ((Equiv.swap 0 j) j_1.succ)) - … + ind (Z j).2 * D.Φ = D.c0 * ind (Z j).2 + ∑ i, D.Ker D.c (Z j) (Z ((Equiv.swap 0 j) i.succ)) - D.Pot (fun t m q => D.c t q * D.ρ m q) (Z j) - (D.c0 - D.Φ) * ind (Z j).2 -/ ring
    simp only [Function.comp_apply, Equiv.swap_apply_left, e]; rw [sum_sub_distrib, sum_add_distrib]
    --> ⊢ … + (∑ x, (∑ i, D.Ker D.c (Z x) (Z i) - D.Pot (fun t m q => D.c t q * D.ρ m q) (Z x)) - ∑ x, (D.c0 - D.Φ) * ind (Z x).2) ≤ … - (∑ x, D.Pot (D.uc V) (Z x) + ∑ x, (D.c0 - D.Φ) * ind (Z x).2) + D.C0 V
    linarith [D.classical ko Z])
  --> this : (∫ (x : Fin (n + 1) → X), (∫ (x_1 : ℂ), ∑ k ∈ D.IK, D.Rk (D.R x x_1) x_1 k) * ‖ψ x‖ ^ 2) + (↑n + 1) * ∫ (Y : Fin n → X) (x : X), (fun p => ind p.2 * (D.phi (D.R p.1.1 p.1.2) p.2 + D.Φ)) ((fun j => Fin.cons x Y j.succ, (Fin.cons x Y 0).1), (Fin.cons x Y 0).2) * ‖ψ (Fin.cons x Y)‖ ^ 2 ≤ ∫ (x : Fin (n + 1) → X), w x * ‖ψ x‖ ^ 2
  simp only [Fin.cons_zero, Fin.cons_succ] at this
  --> this : … + (↑n + 1) * ∫ (Y : Fin n → X) (x : X), ind x.2 * (D.phi (D.R (fun j => Y j) x.1) x.2 + D.Φ) * ‖ψ (Fin.cons x Y)‖ ^ 2 ≤ …
  simp only [sl] at h; /-> h : 0 ≤ … + (↑n + 1) * ((∫ (Y : Fin n → X) (y : X), … * ‖ψ (Fin.cons y Y)‖ ^ 2) + …) -/ linarith
end Cert
end NS
end
end

-- Module La
section
set_option maxHeartbeats 200000
noncomputable section
namespace NS
open Finset ComplexConjugate Real
open scoped RealInnerProductSpace
variable {u : X → ℂ}

theorem hasSum_fc (hu : Tame u) (S : Finset ℤ) {d : ℕ → ℤ → ℝ} {R : ℤ → ℝ} (h : ∀ a, HasSum (fun i : ℕ × ℕ => d i.1 a * ‖ip (W i) (fc u a)‖ ^ 2) (R a)) :
    HasSum (fun i : Ix => (if i.2 ∈ S then d i.1.1 i.2 else 0) * ‖ip (bb i) u‖ ^ 2) (∑ a ∈ S, R a) := by
  have (a) (_ : a ∈ S) : HasSum (fun i : Ix => if i.2 = a then d i.1.1 a * ‖ip (bb i) u‖ ^ 2 else 0) (R a) :=
    ((Prod.mk_left_injective a).hasSum_iff fun i hi => if_neg fun e => hi ⟨i.1, by rw [← e]⟩).1 (by simpa [Function.comp_def, ip_fc hu] using h a)
  simpa using hasSum_sum this

namespace Cert
variable (D : Cert)
def lm (n : ℕ) : ℕ → ℝ
  | 0 => 1
  | 1 => lam 0 n
  | t + 2 => lam (D.s t) n
theorem lm_le {n m} (h : n ≤ m) (t) : |D.lm m t| ≤ D.lm n t := by
  have k {s : ℝ} (hs : 0 ≤ s) : |lam s m| ≤ lam s n := by
    unfold lam; rw [abs_of_nonneg (by positivity)]; gcongr ?_ / _
    --> ⊢ (s / (1 + s)) ^ m ≤ (s / (1 + s)) ^ n
    exact pow_le_pow_of_le_one (by positivity) ((div_le_one (by positivity)).2 (by linarith)) h
  rcases t with _ | _ | t; /-> ⊢ |D.lm m 0| ≤ D.lm n 0 -/ exacts [by simp [lm], k le_rfl, k (D.hs t).le]
theorem F_spec (hu : Tame u) (k) : ∀ t, Tame (D.F u k t) ∧ ∀ i, ip (W i) (D.F u k t) = D.lm i.1 t * ip (W i) (fc u k)
  | 0 => ⟨tame_fc hu k, by simp [lm, F]⟩
  | 1 => ⟨tame_sm le_rfl (tame_fc hu k), ip_sm le_rfl (tame_fc hu k)⟩
  | t + 2 => ⟨tame_sm (D.hs t).le (tame_fc hu k), ip_sm (D.hs t).le (tame_fc hu k)⟩
def dR (n : ℕ) (k : ℤ) : ℝ := ∑ t ∈ range (D.nt + 2), ∑ t' ∈ range (D.nt + 2), D.Res k t t' * (D.lm n t * D.lm n t')
def s0 (k : ℤ) : ℝ := ∑ t ∈ range (D.nt + 2), D.sk k t * D.lm 0 t
def FK (b p : ℤ) (t m : ℕ) : ℝ := ∑ a ∈ I D.A, D.c t (a - b) * (D.C (p + (a - b)) p * D.th m (p + (a - b)) a)
def fs (f : ℤ → ℤ → ℕ → ℕ → ℝ) : ℝ := ∑ b ∈ I (D.Q + D.A), ∑ p ∈ I D.P, ∑ t ∈ range D.nt, ∑ m ∈ range D.MT, f b p t m
def hole (c : Ix → ℂ) (m : ℕ) : ℝ := ∑ k ∈ D.IK, ∑ a ∈ I D.A, D.s0 k * D.th m k a * ⟪c ((0, m), k), c ((0, m), a)⟫
theorem int_Qx (hu : Tame u) : ∃ R, HasSum (fun i : Ix => (if i.2 ∈ D.IK then D.dR i.1.1 i.2 else 0) * ‖ip (bb i) u‖ ^ 2) R ∧
    ∫ x, D.Qx u x = R - 2 * ∑ m ∈ range D.MT, D.hole (fun i => ip (bb i) u) m +
      2 * D.fs fun b p t m => D.FK b p t m * (ip (xop (D.s t) m (fc u b)) (sm 0 (fc u p))).re := by
  have I2 {f g : ℂ → ℂ} (hf : Tame f) (hg : Tame g) : HasI 1 (fun x => ⟪f x, g x⟫) (ip g f).re := ⟨hf.inn hg.1, by rw [ip_re_comm, ip_re hf hg.1, one_mul]⟩
  have tF (k t) := (D.F_spec hu k t).1
  --> tF : ∀ (k : ℤ) (t : ℕ), Tame (D.F u k t)
  refine ⟨∑ k ∈ D.IK, ∑ t ∈ range (D.nt + 2), ∑ t' ∈ range (D.nt + 2), D.Res k t t' * (ip (D.F u k t') (D.F u k t)).re, hasSum_fc hu _ fun k => ?_, ?_⟩
  --> k : ℤ
  --> ⊢ HasSum (fun i => D.dR i.1 k * ‖ip (W i) (fc u k)‖ ^ 2) (∑ t ∈ range (D.nt + 2), ∑ t' ∈ range (D.nt + 2), D.Res k t t' * (ip (D.F u k t') (D.F u k t)).re)
  · simp only [dR, sum_mul]; refine hasSum_sum fun t _ => hasSum_sum fun t' _ => ((parseval_re (tF k t') (tF k t)).mul_left _).congr_fun fun i => ?_
    --> t : ℕ;  x✝¹ : t ∈ range (D.nt + 2);  t' : ℕ;  x✝ : t' ∈ range (D.nt + 2);  i : ℕ × ℕ
    --> ⊢ D.Res k t t' * (D.lm i.1 t * D.lm i.1 t') * ‖ip (W i) (fc u k)‖ ^ 2 = D.Res k t t' * ⟪ip (W i) (D.F u k t'), ip (W i) (D.F u k t)⟫
    simp only [(D.F_spec hu k _).2, ← Complex.real_smul, real_inner_smul_left, real_inner_smul_right, real_inner_self_eq_norm_sq]; /-> ⊢ … = D.Res k t t' * (D.lm i.1 t * (D.lm i.1 t' * ‖ip (W i) (fc u k)‖ ^ 2)) -/ ring
  --> ⊢ ∫ (x : ℂ), D.Qx u x = ∑ k ∈ D.IK, ∑ t ∈ range (D.nt + 2), ∑ t' ∈ range (D.nt + 2), D.Res k t t' * (ip (D.F u k t') (D.F u k t)).re - … + …
  have f (k p) : HasI 1 (fun x => ⟪D.F u p 1 x, D.fk u k p x⟫) (∑ m ∈ range D.MT, ∑ a ∈ I D.A, ∑ t ∈ range D.nt,
      D.th m k a * D.c t (k - p) * (ip (xop (D.s t) m (fc u (a - (k - p)))) (sm 0 (fc u p))).re) := by
    simp only [fk, inner_sum, cin_mul]; /-> ⊢ HasI 1 (fun x => ∑ x_1 ∈ range D.MT, ∑ x_2 ∈ I D.A, ∑ x_3 ∈ range D.nt, D.th x_1 k x_2 * D.c x_3 (k - p) * ⟪D.F u p 1 x, xop (D.s x_3) x_1 (fc u (x_2 - (k - p))) x⟫) … -/ exact .sum _ fun m => .sum _ fun a => .sum _ fun t => (I2 (tF p 1) (tame_xop (D.hs t) m (tame_fc hu _))).mul _
  refine (HasI.sum D.IK fun k => ((HasI.sum (range (D.nt + 2)) fun t => .sum (range (D.nt + 2)) fun t' => (I2 (tF k t) (tF k t')).mul (D.Res k t t')).sub
    ((HasI.sum (range (D.nt + 2)) fun t => (I2 (g := D.sg u k) (tF k t) (tame_comb fun _ => tame_W _)).mul (D.sk k t)).mul 2)).add
    ((HasI.sum (I D.P) fun p => (f k p).mul (D.C k p)).mul 2)).2.trans ?_
  --> ⊢ 1 * ∑ i ∈ D.IK, (∑ i_1 ∈ range (D.nt + 2), ∑ i_2 ∈ range (D.nt + 2), D.Res i i_1 i_2 * (ip (D.F u i i_2) (D.F u i i_1)).re - 2 * ∑ i_1 ∈ range (D.nt + 2), D.sk i i_1 * (ip (D.sg u i) (D.F u i i_1)).re + 2 * ∑ i_1 ∈ I D.P, D.C i i_1 * ∑ m ∈ range D.MT, ∑ a ∈ I D.A, ∑ t ∈ range D.nt, D.th m i a * D.c t (i - i_1) * (ip (xop (D.s t) m (fc u (a - (i - i_1)))) (sm 0 (fc u i_1))).re) = …
  rw [one_mul, sum_add_distrib, sum_sub_distrib, ← mul_sum, ← mul_sum]; congr 2
  --> ⊢ 2 * ∑ i ∈ D.IK, … = …
  · congr 1; simp only [hole]; rw [sum_comm (s := range _)]; refine sum_congr rfl fun k _ => ?_
    --> k : ℤ;  x✝ : k ∈ D.IK
    --> ⊢ ∑ i ∈ range (D.nt + 2), D.sk k i * (ip (D.sg u k) (D.F u k i)).re = ∑ x ∈ range D.MT, ∑ x_1 ∈ I D.A, D.s0 k * D.th x k x_1 * ⟪ip (bb ((0, x), k)) u, ip (bb ((0, x), x_1)) u⟫
    simp only [sg, comb_ip_re (tF k _) fun m => tame_W (0, m), (D.F_spec hu k _).2, ip_fc hu, sum_inner, ← Complex.real_smul, real_inner_smul_left, real_inner_smul_right,
      s0, sum_mul, mul_sum]
    --> ⊢ ∑ x ∈ range (D.nt + 2), ∑ x_1 ∈ range D.MT, ∑ i ∈ I D.A, D.sk k x * (D.lm 0 x * (D.th x_1 k i * ⟪ip (bb ((0, x_1), i)) u, ip (bb ((0, x_1), k)) u⟫)) = ∑ x ∈ range D.MT, ∑ x_1 ∈ I D.A, ∑ i ∈ range (D.nt + 2), D.sk k i * D.lm 0 i * D.th x k x_1 * …
    rw [sum_comm]; refine sum_congr rfl fun m _ => ?_
    --> m : ℕ;  x✝ : m ∈ range D.MT
    --> ⊢ ∑ x ∈ range (D.nt + 2), ∑ i ∈ I D.A, D.sk k x * (D.lm 0 x * (D.th m k i * ⟪ip (bb ((0, m), i)) u, ip (bb ((0, m), k)) u⟫)) = ∑ x ∈ I D.A, ∑ i ∈ range (D.nt + 2), D.sk k i * D.lm 0 i * D.th m k x * ⟪ip (bb ((0, m), k)) u, ip (bb ((0, m), x)) u⟫
    rw [sum_comm]; /-> ⊢ ∑ y ∈ I D.A, ∑ x ∈ range (D.nt + 2), D.sk k x * (D.lm 0 x * (D.th m k y * ⟪ip (bb ((0, m), y)) u, ip (bb ((0, m), k)) u⟫)) = … -/ exact sum_congr rfl fun a _ => sum_congr rfl fun t _ => by rw [real_inner_comm]; /-> a : ℤ;  x✝¹ : a ∈ I D.A;  t : ℕ;  x✝ : t ∈ range (D.nt + 2)  ⊢ D.sk k t * (D.lm 0 t * (D.th m k a * ⟪ip (bb ((0, m), k)) u, ip (bb ((0, m), a)) u⟫)) = D.sk k t * D.lm 0 t * D.th m k a * ⟪ip (bb ((0, m), k)) u, ip (bb ((0, m), a)) u⟫ -/ ring
  --> ⊢ ∑ i ∈ D.IK, … = …
  · simp only [fs, FK, mul_sum, sum_mul]; rw [sum_comm, sum_comm (s := I (D.Q + D.A))]; refine sum_congr rfl fun p hp => ?_
    --> p : ℤ;  hp : p ∈ I D.P
    --> ⊢ ∑ x ∈ D.IK, ∑ x_1 ∈ range D.MT, ∑ x_2 ∈ I D.A, ∑ i ∈ range D.nt, D.C x p * (D.th x_1 x x_2 * D.c i (x - p) * (ip (xop (D.s i) x_1 (fc u (x_2 - (x - p)))) (sm 0 (fc u p))).re) = ∑ x ∈ I (D.Q + D.A), ∑ x_1 ∈ range D.nt, ∑ m ∈ range D.MT, ∑ i ∈ I D.A, D.c x_1 (i - x) * (D.C (p + (i - x)) p * D.th m (p + (i - x)) i) * (ip (xop (D.s x_1) m (fc u x)) (sm 0 (fc u p))).re
    simp only [sum_comm (s := range D.nt) (t := range D.MT), sum_comm (s := range D.nt) (t := I D.A)]; simp only [sum_comm (s := D.IK), sum_comm (s := I (D.Q + D.A))]
    --> ⊢ ∑ x ∈ range D.MT, ∑ x_1 ∈ I D.A, ∑ y ∈ range D.nt, ∑ x_2 ∈ D.IK, D.C x_2 p * (D.th x x_2 x_1 * D.c y (x_2 - p) * (ip (xop (D.s y) x (fc u (x_1 - (x_2 - p)))) (sm 0 (fc u p))).re) = ∑ x ∈ range D.MT, ∑ x_1 ∈ I D.A, ∑ y ∈ range D.nt, ∑ x_2 ∈ I (D.Q + D.A), D.c y (x_1 - x_2) * (D.C (p + (x_1 - x_2)) p * D.th x (p + (x_1 - x_2)) x_1) * (ip (xop (D.s y) x (fc u x_2)) (sm 0 (fc u p))).re
    refine sum_congr rfl fun m _ => sum_congr rfl fun a ha => sum_congr rfl fun t _ => ?_
    --> m : ℕ;  x✝¹ : m ∈ range D.MT;  a : ℤ;  ha : a ∈ I D.A;  t : ℕ;  x✝ : t ∈ range D.nt
    --> ⊢ ∑ x ∈ D.IK, D.C x p * (D.th m x a * D.c t (x - p) * (ip (xop (D.s t) m (fc u (a - (x - p)))) (sm 0 (fc u p))).re) = ∑ x ∈ I (D.Q + D.A), D.c t (a - x) * (D.C (p + (a - x)) p * D.th m (p + (a - x)) a) * (ip (xop (D.s t) m (fc u x)) (sm 0 (fc u p))).re
    rw [sum_shift hp _ fun k hk => by simp [D.c_zero _ _ hk], sum_shift ha _ fun k hk => by rw [← neg_sub k a, D.c_even, D.c_zero _ _ hk]; /-> k : ℤ;  hk : k - a ∉ I D.Q  ⊢ 0 * (D.C (p + -(k - a)) p * D.th m (p + -(k - a)) a) * (ip (xop (D.s t) m (fc u k)) (sm 0 (fc u p))).re = 0 -/ simp]
    --> ⊢ ∑ q ∈ I D.Q, D.C (p + q) p * (D.th m (p + q) a * D.c t (p + q - p) * (ip (xop (D.s t) m (fc u (a - (p + q - p)))) (sm 0 (fc u p))).re) = ∑ q ∈ I D.Q, D.c t (a - (a + q)) * (D.C (p + (a - (a + q))) p * D.th m (p + (a - (a + q))) a) * (ip (xop (D.s t) m (fc u (a + q))) (sm 0 (fc u p))).re
    exact sum_equiv (Equiv.neg ℤ) (by simp [mem_I]) fun q _ => by simp [← sub_eq_add_neg]; /-> q : ℤ;  x✝ : q ∈ I D.Q  ⊢ D.C (p + q) p * (D.th m (p + q) a * D.c t q * (ip (xop (D.s t) m (fc u (a - q))) (sm 0 (fc u p))).re) = D.c t q * (D.C (p + q) p * D.th m (p + q) a) * (ip (xop (D.s t) m (fc u (a - q))) (sm 0 (fc u p))).re -/ ring

variable (M : ℕ) (nl : ℤ → ℕ) (α : ℕ → ℕ → ℕ → ℝ)
def FA (b : ℤ) : ℝ := ∑ p ∈ I D.P, ∑ t ∈ range D.nt, ∑ m ∈ range D.MT, |D.FK b p t m| * α t m (nl b)
def FE (b : ℤ) : ℝ := ∑ p ∈ I D.P, ∑ t ∈ range D.nt, ∑ m ∈ range D.MT, |D.FK b p t m| * xeps m M
def FB (p : ℤ) : ℝ := ∑ b ∈ I (D.Q + D.A), ∑ t ∈ range D.nt, ∑ m ∈ range D.MT, |D.FK b p t m| * (xrho (D.s t) m M (nl b) / α t m (nl b) + xeps m M)
def dd (n : ℕ) (a : ℤ) : ℝ := (if a ∈ D.IK then D.dR n a else 0) + (if a ∈ I (D.Q + D.A) then (if nl a ≤ n then D.FA nl α a else 0) + D.FE M a else 0) +
  if a ∈ I D.P then D.FB M nl α a else 0
def FX (n l : ℕ) (b p : ℤ) : ℝ := ∑ t ∈ range D.nt, ∑ m ∈ range D.MT, D.FK b p t m * xk (D.s t) m n l
def fock (c : Ix → ℂ) (n : ℕ) : ℝ := ∑ b ∈ I (D.Q + D.A), ∑ l ∈ range (nl b), ∑ p ∈ I D.P, D.FX n l b p * ⟪c ((l, l + n), b), c ((0, n), p)⟫
theorem Qx_le (hα : ∀ t m l, 0 < α t m l) (hu : Tame u) : ∃ R, HasSum (fun i : Ix => D.dd M nl α i.1.1 i.2 * ‖ip (bb i) u‖ ^ 2) R ∧
    ∫ x, D.Qx u x ≤ R - 2 * ∑ m ∈ range D.MT, D.hole (fun i => ip (bb i) u) m + 2 * ∑ n ∈ range M, D.fock nl (fun i => ip (bb i) u) n := by
  obtain ⟨R, hR, e⟩ := D.int_Qx hu
  --> R : ℝ;  hR : HasSum (fun i => (if i.2 ∈ D.IK then D.dR i.1.1 i.2 else 0) * ‖ip (bb i) u‖ ^ 2) R
  --> e : ∫ (x : ℂ), D.Qx u x = R - 2 * ∑ m ∈ range D.MT, D.hole (fun i => ip (bb i) u) m + 2 * D.fs fun b p t m => D.FK b p t m * (ip (xop (D.s t) m (fc u b)) (sm 0 (fc u p))).re
  have (b : ℤ) : Summable fun i : ℕ × ℕ => if nl b ≤ i.1 then ‖ip (W i) (fc u b)‖ ^ 2 else 0 :=
    (parseval_W (tame_fc hu b)).summable.of_nonneg_of_le (fun _ => by positivity) fun _ => by split_ifs; rfl; /-> b : ℤ;  x✝ : ℕ × ℕ;  h✝ : ¬nl b ≤ x✝.1  ⊢ 0 ≤ ‖ip (W x✝) (fc u b)‖ ^ 2 -/ positivity
  choose r hr using this
  --> r : ℤ → ℝ;  hr : ∀ (b : ℤ), HasSum (fun i => if nl b ≤ i.1 then ‖ip (W i) (fc u b)‖ ^ 2 else 0) (r b)
  have h1 := hasSum_fc hu (I (D.Q + D.A)) (d := fun n a => (if nl a ≤ n then D.FA nl α a else 0) + D.FE M a) fun a =>
    (((hr a).mul_left (D.FA nl α a)).add ((parseval_W (tame_fc hu a)).mul_left (D.FE M a))).congr_fun fun i => by split_ifs <;> ring
  --> h1 : HasSum (fun i => (if i.2 ∈ I (D.Q + D.A) then (if nl i.2 ≤ i.1.1 then D.FA nl α i.2 else 0) + D.FE M i.2 else 0) * ‖ip (bb i) u‖ ^ 2) (∑ a ∈ I (D.Q + D.A), (D.FA nl α a * r a + D.FE M a * nsq (fc u a)))
  have h2 := hasSum_fc hu (I D.P) (d := fun _ a => D.FB M nl α a) fun a => (parseval_W (tame_fc hu a)).mul_left _
  --> h2 : HasSum (fun i => (if i.2 ∈ I D.P then D.FB M nl α i.2 else 0) * ‖ip (bb i) u‖ ^ 2) (∑ a ∈ I D.P, D.FB M nl α a * nsq (fc u a))
  refine ⟨_, ((hR.add h1).add h2).congr_fun fun i => by simp only [dd, add_mul], ?_⟩
  --> ⊢ ∫ (x : ℂ), D.Qx u x ≤ R + ∑ a ∈ I (D.Q + D.A), (D.FA nl α a * r a + D.FE M a * nsq (fc u a)) + ∑ a ∈ I D.P, D.FB M nl α a * nsq (fc u a) - … + …
  have le : D.fs (fun b p t m => 2 * (D.FK b p t m * (ip (xop (D.s t) m (fc u b)) (sm 0 (fc u p))).re)) ≤ D.fs fun b p t m =>
      (|D.FK b p t m| * α t m (nl b) * r b + |D.FK b p t m| * xeps m M * nsq (fc u b)) + |D.FK b p t m| * (xrho (D.s t) m M (nl b) / α t m (nl b) + xeps m M) * nsq (fc u p) +
      2 * (D.FK b p t m * ∑ n ∈ range M, ∑ l ∈ range (nl b), xk (D.s t) m n l * ⟪ip (W (l, l + n)) (fc u b), ip (W (0, n)) (fc u p)⟫) := by
    refine sum_le_sum fun b _ => sum_le_sum fun p _ => sum_le_sum fun t _ => sum_le_sum fun m _ => ?_
    --> b : ℤ;  x✝³ : b ∈ I (D.Q + D.A);  p : ℤ;  x✝² : p ∈ I D.P;  t : ℕ;  x✝¹ : t ∈ range D.nt;  m : ℕ
    --> x✝ : m ∈ range D.MT  ⊢ (fun b p t m => …) b p t m ≤ (fun b p t m => …) b p t m
    have := mul_le_mul_of_nonneg_left (exchange_le (D.hs t) m M (nl b) (tame_fc hu p) (tame_fc hu b) (hα t m (nl b)) (hr b)) (abs_nonneg (D.FK b p t m))
    --> this : |D.FK b p t m| * (2 * |(ip (xop (D.s t) m (fc u b)) (sm 0 (fc u p))).re - ∑ n ∈ range M, ∑ l ∈ range (nl b), xk (D.s t) m n l * ⟪ip (W (l, l + n)) (fc u b), ip (W (0, n)) (fc u p)⟫|) ≤ |D.FK b p t m| * (α t m (nl b) * r b + xrho (D.s t) m M (nl b) / α t m (nl b) * nsq (fc u p) + xeps m M * (nsq (fc u b) + nsq (fc u p)))
    rw [mul_left_comm, ← abs_mul] at this
    --> this : 2 * |D.FK b p t m * (… - …)| ≤ …
    have := (mul_le_mul_of_nonneg_left (le_abs_self _) zero_le_two).trans this
    --> this : 2 * (D.FK b p t m * …) ≤ …
    linarith
  have fa (f g : ℤ → ℤ → ℕ → ℕ → ℝ) : D.fs (fun b p t m => f b p t m + g b p t m) = D.fs f + D.fs g := by simp only [fs, sum_add_distrib]
  have fm (f : ℤ → ℤ → ℕ → ℕ → ℝ) : D.fs (fun b p t m => 2 * f b p t m) = 2 * D.fs f := by simp only [fs, mul_sum]
  rw [fa, fa, fm, fm] at le
  --> le : (2 * D.fs fun b p t m => D.FK b p t m * …) ≤ ((D.fs fun b p t m => …) + D.fs fun b p t m => …) + 2 * D.fs fun b p t m => D.FK b p t m * …
  have k {R H x a b c a' b' c' : ℝ} (l : x ≤ a + b + 2 * c) (ha : a = a') (hb : b = b') (hc : c = c') : R - H + x ≤ R + a' + b' - H + 2 * c' := by linarith
  rw [e]; refine k le ?_ ?_ ?_
  --> ⊢ (D.fs fun b p t m => |D.FK b p t m| * α t m (nl b) * r b + |D.FK b p t m| * xeps m M * nsq (fc u b)) = …
  · simp only [fs, FA, FE, sum_add_distrib, sum_mul]
  --> ⊢ (D.fs fun b p t m => |D.FK b p t m| * (xrho (D.s t) m M (nl b) / α t m (nl b) + xeps m M) * nsq (fc u p)) = …
  · simp only [fs, FB, sum_mul]; /-> ⊢ ∑ x ∈ I (D.Q + D.A), ∑ x_1 ∈ I D.P, ∑ x_2 ∈ range D.nt, ∑ x_3 ∈ range D.MT, |D.FK x x_1 x_2 x_3| * (xrho (D.s x_2) x_3 M (nl x) / α x_2 x_3 (nl x) + xeps x_3 M) * nsq (fc u x_1) = ∑ a ∈ I D.P, ∑ x ∈ I (D.Q + D.A), ∑ x_1 ∈ range D.nt, ∑ i ∈ range D.MT, |D.FK x a x_1 i| * (xrho (D.s x_1) i M (nl x) / α x_1 i (nl x) + xeps i M) * nsq (fc u a) -/ exact sum_comm
  --> ⊢ (D.fs fun b p t m => D.FK b p t m * ∑ n ∈ range M, ∑ l ∈ range (nl b), xk (D.s t) m n l * ⟪ip (W (l, l + n)) (fc u b), ip (W (0, n)) (fc u p)⟫) = …
  · simp only [fs, fock, FX, sum_mul, mul_sum, ip_fc hu, mul_assoc, sum_comm (t := range M)]
    refine sum_congr rfl fun n _ => sum_congr rfl fun b _ => ?_
    --> n : ℕ;  x✝¹ : n ∈ range M;  b : ℤ;  x✝ : b ∈ I (D.Q + D.A)
    --> ⊢ ∑ x ∈ I D.P, ∑ x_1 ∈ range D.nt, ∑ x_2 ∈ range D.MT, ∑ i ∈ range (nl b), D.FK b x x_1 x_2 * (xk (D.s x_1) x_2 n i * ⟪ip (bb ((i, i + n), b)) u, ip (bb ((0, n), x)) u⟫) = ∑ x ∈ range (nl b), ∑ p ∈ I D.P, ∑ x_1 ∈ range D.nt, ∑ x_2 ∈ range D.MT, D.FK b p x_1 x_2 * (xk (D.s x_1) x_2 n x * ⟪ip (bb ((x, x + n), b)) u, ip (bb ((0, n), p)) u⟫)
    simp only [sum_comm (t := range (nl b))]
theorem Qx_congr {v : X → ℂ} (h : ∀ x, ind x.2 = 1 → u x = v x) : D.Qx u = D.Qx v ∧ ∀ i, ip (bb i) u = ip (bb i) v := by
  have a : fc u = fc v := by ext a z; simp only [fc, ip]; congr 1; ext θ; rcases ind_cases θ with k | k; simp [ee, k]; /-> a : ℤ;  z : ℂ;  θ : ℝ;  k : ind θ = 1  ⊢ (starRingEnd ℂ) (ee a θ) * u (z, θ) = (starRingEnd ℂ) (ee a θ) * v (z, θ) -/ rw [h _ k]
  have b (i) : ip (bb i) u = ip (bb i) v := by unfold ip; congr 1; ext x; rcases ind_cases x.2 with k | k; simp [bb, ten, ee, k]; /-> x : X;  k : ind x.2 = 1  ⊢ (starRingEnd ℂ) (bb i x) * u x = (starRingEnd ℂ) (bb i x) * v x -/ rw [h _ k]
  have c : D.F u = D.F v := by ext k (_ | _ | t) <;> simp only [F, a]
  refine ⟨?_, b⟩; ext x; /-> x : ℂ  ⊢ D.Qx u x = D.Qx v x -/ simp only [Qx, sg, fk, a, b, c]
end Cert

/-- The angle of the localisation. -/
theorem exists_angle : ∃ f f' : ℝ → ℝ, (∀ θ, HasDerivAt f (f' θ) θ) ∧ BddR f' ∧ (∀ θ, 2.1 ≤ |θ| → cos (f θ) = 0) ∧
    (∀ θ, |θ| ≤ 1.2 → f θ = 0 ∧ f' θ = 0) ∧ ∀ θ, 25 / 128 * f' θ ^ 2 ≤ 0.6 := by
  let g (θ : ℝ) : ℝ := max 0 (min 1 (min (1000 * (|θ| - 1.2)) (1000 * (2.1 - |θ|))))
  have c : Continuous g := by fun_prop
  let F (θ) := ∫ t in 0..θ, g t
  have d (θ) : HasDerivAt F (g θ) θ := (c.integral_hasStrictDerivAt 0 θ).hasDerivAt
  have g0 (θ) : 0 ≤ g θ := le_max_left _ _
  have g1 (θ) : |g θ| ≤ 1 := by rw [abs_of_nonneg (g0 θ)]; /-> ⊢ g θ ≤ 1 -/ simp [g]
  have mono := monotone_of_hasDerivAt_nonneg d g0
  --> mono : Monotone F
  have step (a b v : ℝ) (l : a ≤ b) (h : ∀ t, a ≤ t → t ≤ b → g t = v) : F b - F a = (b - a) * v := by
    simp only [F]
    --> ⊢ (∫ (t : ℝ) in 0..b, g t) - ∫ (t : ℝ) in 0..a, g t = (b - a) * v
    rw [intervalIntegral.integral_interval_sub_left (c.intervalIntegrable _ _) (c.intervalIntegrable _ _),
      intervalIntegral.integral_congr (g := fun _ => v) fun t ht => by rw [Set.uIcc_of_le l] at ht; exact h t ht.1 ht.2]; /-> ⊢ ∫ (x : ℝ) in a..b, v = (b - a) * v -/ simp
  have odd (θ) : F (-θ) = -F θ := by
    have := intervalIntegral.integral_comp_neg (a := θ) (b := 0) g
    --> this : ∫ (x : ℝ) in θ..0, g (-x) = ∫ (x : ℝ) in -0..-θ, g x
    rw [neg_zero, intervalIntegral.integral_symm] at this; /-> this : -∫ (x : ℝ) in 0..θ, g (-x) = ∫ (x : ℝ) in 0..-θ, g x -/ simpa only [g, F, abs_neg] using this.symm
  have F0 : F 0 = 0 := by simp [F]
  clear_value F
  have big : 0.898 ≤ F 2.1 := by
    have := step 1.201 2.099 1 (by norm_num) fun t a b => by
      --> t : ℝ;  a : 1.201 ≤ t;  b : t ≤ 2.099  ⊢ g t = 1
      simp only [g]; /-> ⊢ max 0 (min 1 (min (1000 * (|t| - 1.2)) (1000 * (2.1 - |t|)))) = 1 -/ rw [abs_of_nonneg (by linarith), min_eq_left (le_min (by linarith) (by linarith)), max_eq_right zero_le_one]
    --> this : F 2.099 - F 1.201 = (2.099 - 1.201) * 1
    linarith [mono (show (0 : ℝ) ≤ 1.201 by norm_num), mono (show (2.099 : ℝ) ≤ 2.1 by norm_num)]
  have p : 0 < F 2.1 := by linarith
  refine ⟨fun θ => π / 2 / F 2.1 * F θ, fun θ => π / 2 / F 2.1 * g θ, fun θ => (d θ).const_mul _, .mulR (.constR _) (.of c.measurable 1 g1), fun θ h => ?_, fun θ h => ?_, fun θ => ?_⟩
  --> θ : ℝ;  h : 2.1 ≤ |θ|  ⊢ cos ((fun θ => π / 2 / F 2.1 * F θ) θ) = 0
  · have := step 2.1 |θ| 0 h fun t a b => max_eq_left (min_le_of_right_le (min_le_of_right_le (by linarith [le_abs_self t])))
    --> this : F |θ| - F 2.1 = (|θ| - 2.1) * 0
    rw [mul_zero, sub_eq_zero] at this
    --> this : F |θ| = F 2.1
    rcases abs_choice θ with e | e <;> rw [e] at this
    --> this : F θ = F 2.1;  e : |θ| = θ
    · simp [this, p.ne']
    --> this : F (-θ) = F 2.1;  e : |θ| = -θ
    · rw [odd, neg_eq_iff_eq_neg] at this; /-> this : F θ = -F 2.1 -/ simp [this, p.ne']
  --> θ : ℝ;  h : |θ| ≤ 1.2  ⊢ (fun θ => π / 2 / F 2.1 * F θ) θ = 0 ∧ (fun θ => π / 2 / F 2.1 * g θ) θ = 0
  · have := step 0 |θ| 0 (abs_nonneg _) fun t a b => max_eq_left (min_le_of_right_le (min_le_of_left_le (by rw [abs_of_nonneg a]; /-> t : ℝ;  a : 0 ≤ t;  b : t ≤ |θ|  ⊢ 1000 * (t - 1.2) ≤ 0 -/ linarith)))
    --> this : F |θ| - F 0 = (|θ| - 0) * 0
    refine ⟨mul_eq_zero_of_right _ ?_, mul_eq_zero_of_right _ (max_eq_left (min_le_of_right_le (min_le_of_left_le (by linarith))))⟩
    --> ⊢ F θ = 0
    rw [F0, mul_zero, sub_zero] at this
    --> this : F |θ| = 0
    rcases abs_choice θ with e | e <;> rw [e] at this; /-> this : F θ = 0;  e : |θ| = θ -/ exacts [this, by rwa [odd, neg_eq_zero] at this]
  --> θ : ℝ  ⊢ 25 / 128 * (fun θ => π / 2 / F 2.1 * g θ) θ ^ 2 ≤ 0.6
  · dsimp only; grw [mul_pow, ← sq_abs (g θ), g1, ← big, pi_lt_d4]; /-> ⊢ 25 / 128 * ((3.1416 / 2 / 0.898) ^ 2 * 1 ^ 2) ≤ 0.6 -/ norm_num
end NS
end
end

-- Module L1
def L1.Facts : Prop :=
  (∀ «k» : ℕ, «k» < (((2 : ℕ) * Numerics.«nK») + (1 : ℕ)) → (Numerics.psd ((((2 : ℕ) * Numerics.«nP») + (1 : ℕ)) + (Numerics.«nt» + (2 : ℕ))) fun «i» «j» : ℕ => (Numerics.«SLN» «k» «i» «j»))) ∧
  (((Numerics.«meshK» (0 : ℕ)) = (0 : ℝ)) ∧ (((Numerics.«meshK» ((Numerics.«lsz» … (the rest restates the numerics in Lean)
section
set_option maxHeartbeats 200000
noncomputable section
namespace NS
open Finset Real Numerics
open scoped RealInnerProductSpace

theorem tauV_ge (t) : 0.4 ≤ tauV t := le_add_of_nonneg_right (abs_nonneg _)
theorem sV_pos (t) : 0 < sV t := by unfold sV tauV; /-> ⊢ 0 < (0.4 + |tauD t|) / 750 -/ positivity
abbrev DC : Cert where
  nt := nt
  P := nP
  Q := nQ
  A := nA
  MT := MT
  s := sV
  c t q := cN t q.natAbs
  ρ m q := rhoD m q.natAbs
  pr p := prD (p + nP).toNat
  sk k t := skD (k + nK).toNat t
  C k p := CD (k + nK).toNat (p + nP).toNat
  gg k p := ggD (k + nP).toNat (p + nP).toNat
  N' k p r := ND (k + nK).toNat (max (p + nP).toNat (r + nP).toNat) (min (p + nP).toNat (r + nP).toNat)
  th m k a := if k ∈ I nA then thD m (k + nA).toNat (a + nA).toNat else 0
  Res k := ResD (k + nK).toNat
  Φ := Phi
  hs := sV_pos
  c_even := by simp
  ρ_even := by simp
  c_zero t q h := if_neg (mem_I.not.1 h)
  N_symm k p r := by rw [max_comm, min_comm]
  PA := Nat.le_add_right _ _
macro "om" : tactic => `(tactic| ((try simp only [mem_I, mem_range, adN, ad, nK, nZ, nA, Cert.IK, eq_iff_iff] at *); omega))
theorem tn (i n : ℕ) : ((i : ℤ) - n + n).toNat = i := by omega
def VV (t : ℕ) (q : ℤ) : ℝ := VN t q.natAbs
theorem N_num {k : ℤ} {j : ℕ} (h : k + nK + 2 * nP = j) (p r : ℕ) : DC.N k (p - nP) (r - nP) = NN j p r := by
  simp only [Cert.N, NN, tn, show (k + nK).toNat = j - 2 * nP by omega]; /-> ⊢ (if k ∈ DC.IK then CD (j - 2 * nP) p * CD (j - 2 * nP) r + ND (j - 2 * nP) (max p r) (min p r) else 0) = if 2 * nP ≤ j ∧ j ≤ 2 * nP + 2 * nK then CD (j - 2 * nP) p * CD (j - 2 * nP) r + ND (j - 2 * nP) (max p r) (min p r) else 0 -/ exact if_congr (by om) rfl rfl
theorem th_num {k a : ℤ} {i j : ℕ} (h : k + nK = i) (h' : a + nA = j) (m) : DC.th m k a = thN m i j := by
  simp only [thN, show (k + nA).toNat = i + nA - nK by omega, h', Int.toNat_natCast]; /-> ⊢ (if k ∈ I nA then thD m (i + nA - nK) j else 0) = if adN i nK ≤ nA then thD m (i + nA - nK) j else 0 -/ exact if_congr (by om) rfl rfl
theorem C_num {k : ℤ} {i : ℕ} (h : k + nK = i) (p : ℕ) : DC.C k (p - nP) = CD i p := by simp only [tn, h, Int.toNat_natCast]
theorem c_num {q : ℤ} {i : ℕ} (h : q.natAbs = i) (t) : DC.c t q = cN t i := by simp only [h]
theorem prk_num (k : ℕ) : DC.prk (k - nK) = prkN k := if_congr (by om) (congrArg prD (by om)) rfl
theorem H_num {k : ℕ} (hk : k < 2 * nK + 1) (p t : ℕ) : DC.H (k - nK) (p - nP) t = HN k p t := by
  rcases t with _ | _ | t
  --> ⊢ DC.H (↑k - ↑nK) (↑p - ↑nP) 0 = HN k p 0
  · simp [Cert.H, HN]
  --> ⊢ DC.H (↑k - ↑nK) (↑p - ↑nP) (0 + 1) = HN k p (0 + 1)
  · have : ((k : ℤ) - nK + nP).toNat = k - nQ ∧ ((k : ℤ) - nK ∈ I nP ↔ adN k nK ≤ nP) := by om
    simp [Cert.H, HN, prk_num, Cert.ga, this]
  --> ⊢ DC.H (↑k - ↑nK) (↑p - ↑nP) (t + 1 + 1) = HN k p (t + 1 + 1)
  · rw [Cert.H, HN, if_neg (by omega), if_neg (by omega), sum_I]
    --> ⊢ ∑ i ∈ range (2 * DC.P + 1), DC.N (↑i - ↑DC.P + (↑p - ↑nP) - (↑k - ↑nK)) (↑i - ↑DC.P) (↑p - ↑nP) * DC.c t (↑i - ↑DC.P - (↑k - ↑nK)) = ∑ r ∈ range (2 * nP + 1), NN (r + p + 2 * nK - k) r p * cN (t + 1 + 1 - 2) (adN (r + nQ) k)
    exact sum_congr rfl fun r hr => congrArg₂ _ (N_num (by om) r p) (c_num (by om) t)
theorem slice_psd (h : L1.Facts) {V : Type*} [SeminormedAddCommGroup V] [InnerProductSpace ℝ V] {k} (hk0 : k ∈ DC.IK) (z : ℤ → V) (F : ℕ → V) :
    ‖∑ t ∈ range (nt + 2), DC.sk k t • F t‖ ^ 2 + 2 * ⟪∑ p ∈ I nP, DC.C k p • z p, ∑ t ∈ range (nt + 2), DC.sk k t • F t⟫ - 2 * Phi * DC.prk k * ⟪F 0, F 1⟫ + Phi * DC.prk k ^ 2 * ‖F 1‖ ^ 2 ≤
    QF (I nP) (DC.N' k) z + 2 * ∑ p ∈ I nP, ∑ t ∈ range (nt + 2), DC.H k p t * ⟪z p, F t⟫ + QF (range nt) (DC.E1 k) (fun t => F (t + 2)) + QF (range (nt + 2)) (DC.Res k) F := by
  obtain ⟨k, hk, rfl⟩ := ex_I (n := nK) hk0
  --> k : ℕ;  hk : k < 2 * nK + 1;  hk0 : ↑k - ↑nK ∈ DC.IK  ⊢ (long)
  have a := QF_psd (v := fun i => if i < 2 * nP + 1 then z (i - nP) else F (i - (2 * nP + 1))) (h.1 k hk)
  --> a : 0 ≤ QF (range (2 * nP + 1 + (nt + 2))) (fun i j => SLN k i j) fun i => if i < 2 * nP + 1 then z (↑i - ↑nP) else F (i - (2 * nP + 1))
  --> ⊢ (long)
  have b : QF (range (nt + 2)) (FFN k) F = QF (range (nt + 2)) (ResD k) F - ‖∑ t ∈ range (nt + 2), skD k t • F t‖ ^ 2 + QF (range nt) (DC.E1 (k - nK)) (fun t => F (t + 2)) +
      (2 * Phi * prkN k * ⟪F 0, F 1⟫ - Phi * prkN k ^ 2 * ‖F 1‖ ^ 2) := by
    unfold FFN; rw [QF_add, QF_add, QF_sub, QF_outer, real_inner_self_eq_norm_sq]; congr 1
    --> ⊢ QF (range (nt + 2)) (ResD k) F - ‖∑ x ∈ range (nt + 2), skD k x • F x‖ ^ 2 + QF (range (nt + 2)) (fun t u => if 2 ≤ t ∧ 2 ≤ u then ∑ p ∈ range (2 * nP + 1), cN (t - 2) (adN (p + nQ) k) * HN k p u else 0) F = … + …
    · congr 1
      --> ⊢ QF (range (nt + 2)) (fun t u => if 2 ≤ t ∧ 2 ≤ u then ∑ p ∈ range (2 * nP + 1), cN (t - 2) (adN (p + nQ) k) * HN k p u else 0) F = QF (range nt) (DC.E1 (↑k - ↑nK)) fun t => F (t + 2)
      have (p : ℕ) : ((p : ℤ) - nP - (k - nK)).natAbs = adN (p + nQ) k := by clear a; om
      simp only [QF, Cert.E1, sum_I, H_num hk, this]; generalize 2 * nP + 1 = n; /-> n : ℕ  ⊢ ∑ x ∈ range (nt + 2), ∑ x_1 ∈ range (nt + 2), (if 2 ≤ x ∧ 2 ≤ x_1 then ∑ p ∈ range n, cN (x - 2) (adN (p + nQ) k) * HN k p x_1 else 0) * ⟪F x, F x_1⟫ = ∑ x ∈ range nt, ∑ x_1 ∈ range nt, (∑ x_2 ∈ range n, cN x (adN (x_2 + nQ) k) * HN k x_2 (x_1 + 2)) * ⟪F (x + 2), F (x_1 + 2)⟫ -/ simp [sum_range_succ']
    --> ⊢ QF (range (nt + 2)) (fun t u => if u = 1 then if t = 0 then 2 * Phi * prkN k else if t = 1 then -(Phi * prkN k ^ 2) else 0 else 0) F = 2 * Phi * prkN k * ⟪F 0, F 1⟫ - Phi * prkN k ^ 2 * ‖F 1‖ ^ 2
    · simp [QF, sum_range_succ']; /-> ⊢ -(Phi * prkN k ^ 2 * ‖F 1‖ ^ 2) + 2 * Phi * prkN k * ⟪F 0, F 1⟫ = … -/ ring
  simp only [QF, sum_I, tn, H_num hk, prk_num, SLN] at a b ⊢; generalize 2 * nP + 1 = n at a ⊢; generalize nt + 2 = m at a b ⊢
  --> n m : ℕ
  --> a : 0 ≤ ∑ x ∈ range (n + m), ∑ y ∈ range (n + m), (if x < n then if y < n then ND k (max x y) (min x y) else 2 * (HN k x (y - n) - CD k x * skD k (y - n)) else if y < n then 0 else FFN k (x - n) (y - n)) * ⟪if x < n then z (↑x - ↑nP) else F (x - n), if y < n then z (↑y - ↑nP) else F (y - n)⟫
  --> b : ∑ x ∈ range m, ∑ y ∈ range m, FFN k x y * ⟪F x, F y⟫ = ∑ x ∈ range m, ∑ y ∈ range m, ResD k x y * ⟪F x, F y⟫ - ‖∑ t ∈ range m, skD k t • F t‖ ^ 2 + ∑ x ∈ range nt, ∑ x_1 ∈ range nt, DC.E1 (↑k - ↑nK) x x_1 * ⟪F (x + 2), F (x_1 + 2)⟫ + …
  --> ⊢ (long)
  have e (x) : ¬n + x < n := by omega
  simp only [sum_range_add, sum_add_distrib, e, if_false, Nat.add_sub_cancel_left] at a
  --> a : 0 ≤ ∑ x ∈ range n, ∑ y ∈ range n, … + ∑ x ∈ range m, ∑ x_1 ∈ range n, (if x_1 < n then 0 else FFN k x (x_1 - n)) * ⟪F x, if x_1 < n then z (↑x_1 - ↑nP) else F (x_1 - n)⟫ + (∑ x ∈ range n, ∑ x_1 ∈ range m, (if x < n then 2 * (HN k x x_1 - CD k x * skD k x_1) else FFN k (x - n) x_1) * ⟪if x < n then z (↑x - ↑nP) else F (x - n), F x_1⟫ + ∑ x ∈ range m, ∑ x_1 ∈ range m, FFN k x x_1 * ⟪F x, F x_1⟫)
  --> ⊢ (long)
  simp +contextual only [← mem_range (n := n), if_true, zero_mul, sum_const_zero] at a
  --> a : 0 ≤ ∑ x ∈ range n, ∑ x_1 ∈ range n, ND k (max x x_1) (min x x_1) * ⟪z (↑x - ↑nP), z (↑x_1 - ↑nP)⟫ + 0 + (∑ x ∈ range n, ∑ x_1 ∈ range m, … * ⟪z (↑x - ↑nP), F x_1⟫ + …)
  --> ⊢ (long)
  rw [sum_inner]; simp only [real_inner_smul_left]; simp only [inner_sum, real_inner_smul_right]
  simp only [mul_assoc, sub_mul, ← mul_sum, sum_sub_distrib] at a
  --> a : 0 ≤ … + (2 * (∑ x ∈ range n, ∑ x_1 ∈ range m, HN k x x_1 * ⟪z (↑x - ↑nP), F x_1⟫ - ∑ x ∈ range n, CD k x * ∑ i ∈ range m, skD k i * ⟪z (↑x - ↑nP), F i⟫) + …)
  --> ⊢ (long)
  linarith
theorem slice_ok (h : L1.Facts) : DC.SliceOK := fun _ hk => slice_psd h hk
theorem N_ok (h : L1.Facts) : ∀ k ∈ DC.IK, ∀ v : ℤ → Vec X, 0 ≤ QF (I DC.P) (DC.N' k) v := fun k hk v => by
  --> ⊢ 0 ≤ QF (I DC.P) (DC.N' k) v
  simpa [QF] using slice_psd h hk v fun _ => 0
theorem ker_ok (h : L1.Facts) : DC.KerOK VV := fun q hq y hy => by
  --> ⊢ DC.chi q * (∑ t ∈ range DC.nt, DC.c t q * gh (DC.s t) (y ^ 2)) ^ 2 ≤ ∑ t ∈ range DC.nt, (VV t q / 2 - DC.c t q) * gh (DC.s t) (y ^ 2)
  obtain ⟨-, ⟨g0, g1, sl⟩, ck, -⟩ := h
  --> g0 : meshK 0 = 0;  g1 : meshK (lsz 6 + 1) = 0;  sl : ∀ t < nt1, sV t ≤ sV nt1
  --> ck : ∀ q < nQ + 1, ∀ i < lsz 6 + 1, -AKN q nt1 ≤ PKN q (meshK i) (meshK (i + 1)) 0 + ∑ k ∈ range 4, min 0 (PKN q (meshK i) (meshK (i + 1)) (k + 1))
  have c : DC.chi q ≤ chiM q.natAbs := by
    have e (i : ℕ) (hi : q = i - nQ) : DC.chi q = chiN i := by rw [Cert.chi, sum_I]; /-> ⊢ ∑ i ∈ range (2 * DC.P + 1), DC.N (↑i - ↑DC.P + q) (↑i - ↑DC.P) (↑i - ↑DC.P) = chiN i -/ exact sum_congr rfl fun p _ => N_num (by clear ck; om) p p
    rcases le_total 0 q with l | l
    --> l : 0 ≤ q
    exacts [le_max_of_le_left (e _ (by omega)).le, le_max_of_le_right (e _ (by clear ck; om)).le]
  have iv (t) (ht : t < nt) : 1 / sV nt1 ≤ 1 / sV t := one_div_le_one_div_of_le (sV_pos t) (by rcases Nat.lt_succ_iff_lt_or_eq.1 ht with l | rfl; /-> t : ℕ;  ht : t < nt;  l : t < nt1  ⊢ sV t ≤ sV nt1 -/ exacts [sl t l, le_rfl])
  have m := ((QM.Minorant.sum fun t (ht : t < nt1) => QM.minorant_gaussian (AKN q.natAbs t) (sub_nonneg.2 (iv t (Nat.lt_succ_of_lt ht)))).add
    (.sum fun t (ht : t < nt) => .sum fun u (_ : u < nt) => QM.minorant_gaussian (-(chiM q.natAbs * (cN t q.natAbs / sV t) * (cN u q.natAbs / sV u)))
      (show 0 ≤ 1 / sV t + 1 / sV u - 1 / sV nt1 by linarith [iv t ht, one_div_pos.2 (sV_pos u)]))).le (g := meshK) (ck _ (Nat.lt_succ_of_le (mem_I.1 hq)))
      (Nat.succ_pos _) g0.ge hy (by linarith) (.inl g1)
  --> m : -AKN q.natAbs nt1 ≤ ∑ j ∈ range nt1, AKN q.natAbs j * rexp (-(1 / sV j - 1 / sV nt1) * y ^ 2) + ∑ j ∈ range nt, ∑ j_1 ∈ range nt, -(chiM q.natAbs * (cN j q.natAbs / sV j) * (cN j_1 q.natAbs / sV j_1)) * rexp (-(1 / sV j + 1 / sV j_1 - 1 / sV nt1) * y ^ 2)
  have m := mul_le_mul_of_nonneg_right m (exp_pos (-(1 / sV nt1) * y ^ 2)).le
  --> m : -AKN q.natAbs nt1 * rexp (-(1 / sV nt1) * y ^ 2) ≤ (… + …) * rexp (-(1 / sV nt1) * y ^ 2)
  have e (c a : ℝ) : c * rexp (-(a - 1 / sV nt1) * y ^ 2) * rexp (-(1 / sV nt1) * y ^ 2) = c * rexp (-a * y ^ 2) := by rw [mul_assoc, ← exp_add]; /-> ⊢ c * rexp (-(a - 1 / sV nt1) * y ^ 2 + -(1 / sV nt1) * y ^ 2) = c * rexp (-a * y ^ 2) -/ ring_nf
  simp only [add_mul, sum_mul, e] at m
  --> m : … ≤ ∑ x ∈ range nt1, AKN q.natAbs x * rexp (-(1 / sV x) * y ^ 2) + ∑ x ∈ range nt, ∑ x_1 ∈ range nt, -(chiM q.natAbs * (cN x q.natAbs / sV x) * (cN x_1 q.natAbs / sV x_1)) * rexp (-(1 / sV x + 1 / sV x_1) * y ^ 2)
  grw [c]
  --> ⊢ chiM q.natAbs * … ≤ …
  have e1 : ∑ t ∈ range DC.nt, (VV t q / 2 - DC.c t q) * gh (DC.s t) (y ^ 2) = ∑ t ∈ range (nt1 + 1), AKN q.natAbs t * rexp (-(1 / sV t) * y ^ 2) :=
    sum_congr rfl fun t _ => by simp only [VV, AKN, gh]; /-> t : ℕ;  x✝ : t ∈ range (nt1 + 1)  ⊢ (VN t q.natAbs / 2 - cN t q.natAbs) * (rexp (-(1 / sV t) * y ^ 2) / sV t) = (VN t q.natAbs / 2 - cN t q.natAbs) / sV t * rexp (-(1 / sV t) * y ^ 2) -/ ring
  have e2 : -(chiM q.natAbs * (∑ t ∈ range DC.nt, DC.c t q * gh (DC.s t) (y ^ 2)) ^ 2) = ∑ t ∈ range nt, ∑ u ∈ range nt,
      -(chiM q.natAbs * (cN t q.natAbs / sV t) * (cN u q.natAbs / sV u)) * rexp (-(1 / sV t + 1 / sV u) * y ^ 2) := by
    rw [sq (∑ _ ∈ _, _), sum_mul_sum, ← neg_mul]; simp only [mul_sum]; refine sum_congr rfl fun t _ => sum_congr rfl fun u _ => ?_
    --> t : ℕ;  x✝¹ : t ∈ range nt;  u : ℕ;  x✝ : u ∈ range nt
    --> ⊢ -chiM q.natAbs * (cN t q.natAbs * gh (sV t) (y ^ 2) * (cN u q.natAbs * gh (sV u) (y ^ 2))) = …
    simp only [gh, neg_add, add_mul, exp_add]; /-> ⊢ -chiM q.natAbs * (cN t q.natAbs * (rexp (-(1 / sV t) * y ^ 2) / sV t) * (cN u q.natAbs * (rexp (-(1 / sV u) * y ^ 2) / sV u))) = … * (rexp (-(1 / sV t) * y ^ 2) * rexp (-(1 / sV u) * y ^ 2)) -/ ring
  rw [e1, sum_range_succ]; /-> ⊢ … ≤ ∑ x ∈ range nt1, AKN q.natAbs x * rexp (-(1 / sV x) * y ^ 2) + AKN q.natAbs nt1 * rexp (-(1 / sV nt1) * y ^ 2) -/ linarith
theorem uc_num {q : ℤ} {i : ℕ} (h : q = i - nQ) (t m) : DC.uc VV t m q = ucN t m i := by
  have e : DC.ρX m q = ∑ p ∈ range (2 * nP + 1), 2 * CD (p + i) p * thN m (p + i) (p + lsz 3) := by
    rw [Cert.ρX, sum_I]; /-> ⊢ ∑ i ∈ range (2 * DC.P + 1), 2 * DC.C (↑i - ↑DC.P + q) (↑i - ↑DC.P) * DC.th m (↑i - ↑DC.P + q) (↑i - ↑DC.P) = … -/ exact sum_congr rfl fun p _ => congrArg₂ (2 * · * ·) (C_num (by om) p) (th_num (by om) (by om) m)
  simp only [Cert.uc, e, VV, show q.natAbs = adN i nQ by clear e; om]; /-> ⊢ (VN t (adN i nQ) - cN t (adN i nQ)) * rhoD m (adN i nQ) + cN t (adN i nQ) * ∑ p ∈ range (2 * nP + 1), 2 * CD (p + i) p * thN m (p + i) (p + lsz 3) = ucN t m i -/ rfl
theorem C0_num : DC.C0 VV = C0N := by
  unfold Cert.C0 C0N; congr 1
  --> ⊢ ∑ q ∈ I DC.Q, ∑ t ∈ range DC.nt, ∑ m ∈ range DC.MT, (DC.uc VV t m q - VV t q / 2 * DC.ρ m q) * ∑ k ∈ range DC.MT, DC.ρ k q * td (DC.s t) m k = ∑ q ∈ range (2 * nQ + 1), ∑ t ∈ range nt, ∑ m ∈ range MT, (ucN t m q - VN t (adN q nQ) / 2 * rhoD m (adN q nQ)) * ∑ k ∈ range MT, rhoD k (adN q nQ) * tdN t m k
  · have (i : ℕ) : ((i : ℤ) - nQ).natAbs = adN i nQ := by om
    simp only [sum_I, uc_num rfl, VV, this]; /-> ⊢ ∑ x ∈ range (2 * nQ + 1), ∑ x_1 ∈ range nt, ∑ x_2 ∈ range MT, (ucN x_1 x_2 x - VN x_1 (adN x nQ) / 2 * rhoD x_2 (adN x nQ)) * ∑ x_3 ∈ range MT, rhoD x_3 (adN x nQ) * td (sV x_1) x_2 x_3 = … -/ rfl
  --> ⊢ DC.TH = ∑ k ∈ range (2 * nK + 1), ∑ m ∈ range MT, ∑ a ∈ range (2 * nA + 1), thN m k a ^ 2
  · rw [Cert.TH, sum_I]; refine sum_congr rfl fun k _ => sum_congr rfl fun m _ => ?_
    --> k : ℕ;  x✝¹ : k ∈ range (2 * nK + 1);  m : ℕ;  x✝ : m ∈ range MT
    --> ⊢ ∑ a ∈ I DC.A, DC.th m (↑k - ↑(DC.Q + DC.P)) a ^ 2 = ∑ a ∈ range (2 * nA + 1), thN m k a ^ 2
    rw [sum_I]; /-> ⊢ ∑ i ∈ range (2 * DC.A + 1), DC.th m (↑k - ↑(DC.Q + DC.P)) (↑i - ↑DC.A) ^ 2 = … -/ exact sum_congr rfl fun a _ => congrArg (· ^ 2) (th_num (by om) (by om) m)

theorem sig_H {x} (h : x < nH) : sigN x = sV (x / MT) / (1 + sV (x / MT)) := by
  simp only [sigN, clsN, sigC, if_pos h, if_pos (Nat.div_lt_of_lt_mul (h.trans_eq (mul_comm _ _)))]
theorem sig_ok (x) : 0 ≤ sigN x ∧ (powN x = 0 ∨ 0 < sigN x) := by
  refine ⟨by unfold sigN sigC sV tauV tauS tauB; positivity, ?_⟩
  --> ⊢ powN x = 0 ∨ 0 < sigN x
  by_cases h : x < nH; swap; /-> h : ¬x < nH -/ exact .inl (if_neg h)
  --> h : x < nH
  right; rw [sig_H h]; have := sV_pos (x / MT); /-> this : 0 < sV (x / MT)  ⊢ 0 < sV (x / MT) / (1 + sV (x / MT)) -/ positivity
theorem grid_ok (h : L1.Facts) (w) (hw : w < 4) {z : ℂ} (hz : |gmesh w 0| ≤ ‖z‖ ^ 2) (θ) :
    (-1) ^ w * ∑ t ∈ range (gn w), rg (ga w t) (gs w t) z * tp (gd w) (gA w t) θ ≤ gB w := by
  obtain ⟨-, -, -, -, ⟨a, b, c, d⟩, -, -, ⟨e, -⟩, -⟩ := h
  --> a : gridN 0 ≤ 0;  b : gridN 1 ≤ 0;  c : gridN 2 ≤ 0;  d : gridN 3 ≤ 0
  --> e : ∀ w < 4, gmesh w (gsz w 0 + 1) = 0
  have g : gridN w ≤ 0 := by interval_cases w <;> assumption
  refine grid_le (nr := gsz w 0) (nθ := gsz w 1) (g := fun i => |gmesh w i|) (by simp) (fun t _ => ?_) (fun _ => abs_nonneg _) (by simp [e w hw]) (fun j hj i hi => ?_) hz θ
  --> t : ℕ;  x✝ : t < gn w  ⊢ 0 ≤ gs w t ∧ (ga w t = 0 ∨ 0 < gs w t)
  · unfold gs ga; split_ifs; /-> h✝ : w = 3  ⊢ 0 ≤ sV t ∧ (0 = 0 ∨ 0 < sV t) -/ exacts [⟨(sV_pos t).le, .inl rfl⟩, sig_ok t]
  --> j : ℕ;  hj : j < gsz w 1 + 2;  i : ℕ;  hi : i < gsz w 0 + 1
  --> ⊢ (∑ t ∈ range (gn w), have c := (-1) ^ w * tp (gd w) (gA w t) (↑j * π / (↑(gsz w 1) + 1)) + (∑ d ∈ range (gd w), |gA w t d| * ↑d) * (π / (↑(gsz w 1) + 1)); max (plo (ga w t) (gs w t) |gmesh w i| |gmesh w (i + 1)| * c) (phi (ga w t) (gs w t) |gmesh w i| |gmesh w (i + 1)| * c)) ≤ gB w
  simp only [gridN] at g
  have g := (single_le_sum (fun _ _ => by positivity) (mem_range.2 hj)).trans g
  have g := (single_le_sum (fun _ _ => by positivity) (mem_range.2 hi)).trans g
  split_ifs at g with k; /-> g : 0 ≤ 0 -/ exacts [k, by linarith]
theorem Pot_eq (h : L1.Facts) {A : ℕ → ℕ → ℤ → ℝ} (w) (hw : w < 2) (e : ∀ t m, ∀ d ≤ nQ, (if d = 0 then A t m 0 else A t m d + A t m (-d)) = ufN w t m d) (x : X) :
    DC.Pot A x = ind x.2 * ∑ k ∈ range nH, rg (powN k) (sigN k) x.1 * tp nD (coH w (k / MT) (k % MT)) x.2 := by
  obtain ⟨-, -, -, ⟨l, z⟩, -⟩ := h
  --> l : nD ≤ nQ + 1;  z : ∀ w < 2, ∀ t < nt, ∀ m < MT, ∀ d < nQ + 1 - nD, ufN w t m (nD + d) = 0
  rw [sum_congr (s₁ := range nH) rfl fun k hk => by rw [sig_H (mem_range.1 hk), powN, if_pos (mem_range.1 hk)], nH,
    sum_flat nt MT fun t j => rg j (sV t / (1 + sV t)) x.1 * tp nD (coH w t j) x.2, Cert.Pot, sum_comm, mul_sum]
  --> ⊢ ∑ y ∈ range DC.nt, ∑ x_1 ∈ I DC.Q, ∑ m ∈ range DC.MT, A y m x_1 * p1 (DC.s y) x_1 m x = ∑ i ∈ range nt, ind x.2 * ∑ j ∈ range MT, rg j (sV i / (1 + sV i)) x.1 * tp nD (coH w i j) x.2
  refine sum_congr rfl fun t ht => ?_
  --> t : ℕ;  ht : t ∈ range nt
  --> ⊢ ∑ x_1 ∈ I DC.Q, ∑ m ∈ range DC.MT, A t m x_1 * p1 (DC.s t) x_1 m x = ind x.2 * ∑ j ∈ range MT, rg j (sV t / (1 + sV t)) x.1 * tp nD (coH w t j) x.2
  have a (j) : tp nD (coH w t j) x.2 = ∑ m ∈ range MT, (if j ≤ m then hc (sV t) m m (m - j) else 0) * tp nD (ufN w t m) x.2 := by
    simp only [tp, coH, sum_mul, mul_sum, mul_assoc]; /-> ⊢ ∑ d ∈ range nD, ∑ x_1 ∈ range MT, (if j ≤ x_1 then hcN (sV t) x_1 x_1 (x_1 - j) else 0) * (ufN w t x_1 d * cos (↑d * x.2)) = ∑ m ∈ range MT, ∑ i ∈ range nD, … * (ufN w t m i * cos (↑i * x.2)) -/ exact sum_comm
  simp only [a, mul_sum]; rw [sum_comm, sum_comm (s := range MT) (t := range MT)]; refine sum_congr rfl fun m hm => ?_
  --> m : ℕ;  hm : m ∈ range MT
  --> ⊢ ∑ x_1 ∈ I nQ, A t m x_1 * p1 (sV t) x_1 m x = ∑ x_1 ∈ range MT, ind x.2 * (rg x_1 (sV t / (1 + sV t)) x.1 * ((if x_1 ≤ m then hc (sV t) m m (m - x_1) else 0) * tp nD (ufN w t m) x.2))
  have b : ∑ q ∈ I nQ, A t m q * cos (q * x.2) = tp nD (ufN w t m) x.2 := by
    rw [sum_I_cos, tp, sum_congr rfl fun d hd => by rw [e t m d (mem_range_succ_iff.1 hd)], ← Nat.add_sub_cancel' l, sum_range_add,
      sum_eq_zero (s := range (_ - _)) fun d hd => by rw [z w hw t (mem_range.1 ht) m (mem_range.1 hm) d (mem_range.1 hd), zero_mul], add_zero, tp]
  have c : hr (sV t) m x.1 = ∑ j ∈ range MT, (if j ≤ m then hc (sV t) m m (m - j) else 0) * rg j (sV t / (1 + sV t)) x.1 := by
    simp only [ite_mul, zero_mul, ← sum_filter]; rw [mem_range] at hm
    --> hm : m < MT
    --> ⊢ hr (sV t) m x.1 = ∑ a ∈ range MT with a ≤ m, hc (sV t) m m (m - a) * rg a (sV t / (1 + sV t)) x.1
    refine sum_nbij' (m - ·) (m - ·) ?_ ?_ ?_ ?_ fun j hj => by rw [Nat.sub_sub_self (mem_range_succ_iff.1 hj)]
    --> ⊢ ∀ a ∈ range (m + 1), m - a ∈ {a ∈ range MT | a ≤ m}
    all_goals intro a; simp only [mem_filter, mem_range]; omega
  trans ind x.2 * hr (sV t) m x.1 * tp nD (ufN w t m) x.2
  --> ⊢ ∑ x_1 ∈ I nQ, A t m x_1 * p1 (sV t) x_1 m x = ind x.2 * hr (sV t) m x.1 * tp nD (ufN w t m) x.2
  · rw [← b, mul_sum]; /-> ⊢ … = ∑ i ∈ I nQ, ind x.2 * hr (sV t) m x.1 * (A t m i * cos (↑i * x.2)) -/ exact sum_congr rfl fun q _ => by unfold p1; /-> q : ℤ;  x✝ : q ∈ I nQ  ⊢ A t m q * (hr (sV t) m x.1 * (ind x.2 * cos (↑q * x.2))) = ind x.2 * hr (sV t) m x.1 * (A t m q * cos (↑q * x.2)) -/ ring
  --> ⊢ ind x.2 * hr (sV t) m x.1 * tp nD (ufN w t m) x.2 = …
  · rw [c, mul_sum, sum_mul]; /-> ⊢ ∑ i ∈ range MT, ind x.2 * ((if i ≤ m then hc (sV t) m m (m - i) else 0) * rg i (sV t / (1 + sV t)) x.1) * tp nD (ufN w t m) x.2 = … -/ exact sum_congr rfl fun q _ => by ring
theorem pos_ok (h : L1.Facts) (Y : Fin 39 → X) (x θ) (i : ind θ = 1) : 0 ≤ DC.phi (DC.R Y x) θ + DC.Φ := by
  have ⟨_, _, _, _, _, ⟨b0, b1⟩, _, ⟨_, m2, m3⟩, _⟩ := h
  --> left✝⁶ : ∀ k < 2 * nK + 1, psd (2 * nP + 1 + (nt + 2)) fun i j => SLN k i j
  --> left✝⁵ : meshK 0 = 0 ∧ meshK (lsz 6 + 1) = 0 ∧ ∀ t < nt1, sV t ≤ sV nt1
  --> left✝⁴ : ∀ q < nQ + 1, ∀ i < lsz 6 + 1, -AKN q nt1 ≤ PKN q (meshK i) (meshK (i + 1)) 0 + ∑ k ∈ range 4, min 0 (PKN q (meshK i) (meshK (i + 1)) (k + 1))
  --> left✝³ : nD ≤ nQ + 1 ∧ ∀ w < 2, ∀ t < nt, ∀ m < MT, ∀ d < nQ + 1 - nD, ufN w t m (nD + d) = 0
  --> left✝² : gridN 0 ≤ 0 ∧ gridN 1 ≤ 0 ∧ gridN 2 ≤ 0 ∧ gridN 3 ≤ 0;  b0 : 0 ≤ gB 3
  --> b1 : 39 * gB 3 + gB 2 ≤ Phi
  --> left✝¹ : ∀ j < 10501, (if 5999 ≤ j then 0.6 else 0) + imsL * (1 / 5000) ≤ ∑ d ∈ range nD, imsD d * cos (↑d * (↑j / 5000))
  --> left✝ : ∀ w < 4, gmesh w (gsz w 0 + 1) = 0;  m2 : gmesh 2 0 = 0;  m3 : gmesh 3 0 = 0;  right✝ : True
  have e := DC.phi_eq Y (x, θ)
  --> e : ind (x, θ).2 * DC.phi (DC.R Y (x, θ).1) (x, θ).2 = ∑ j, DC.Ker DC.c (x, θ) (Y j) - DC.Pot (fun t m q => DC.c t q * DC.ρ m q) (x, θ)
  rw [Pot_eq h 1 (by simp) fun t m d _ => by by_cases z : d = 0 <;> simp [ufN, z, two_mul]] at e
  --> e : … = ∑ j, DC.Ker DC.c (x, θ) (Y j) - ind (x, θ).2 * ∑ k ∈ range nH, rg (powN k) (sigN k) (x, θ).1 * tp nD (coH 1 (k / MT) (k % MT)) (x, θ).2
  have a : (-1) ^ 2 * ∑ k ∈ range nH, rg (powN k) (sigN k) x * tp nD (coH 1 (k / MT) (k % MT)) θ ≤ gB 2 := grid_ok h 2 (by simp) (by simp [m2]) θ
  have b (y : X) : -gB 3 ≤ DC.Ker DC.c (x, θ) y := by
    rcases ind_cases y.2 with k | k; /-> k : ind y.2 = 0 -/ simpa [Cert.Ker, k1, k]
    --> k : ind y.2 = 1
    have g : (-1) ^ 3 * ∑ t ∈ range nt, rg 0 (sV t) (x - y.1) * tp (nQ + 1) (gA 3 t) (θ - y.2) ≤ gB 3 := grid_ok h 3 (by simp) (by simp [m3]) _
    refine le_of_le_of_eq (b := ∑ t ∈ range nt, rg 0 (sV t) (x - y.1) * tp (nQ + 1) (gA 3 t) (θ - y.2)) (by linarith) ?_
    --> ⊢ ∑ t ∈ range nt, rg 0 (sV t) (x - y.1) * tp (nQ + 1) (gA 3 t) (θ - y.2) = DC.Ker DC.c (x, θ) y
    rw [Cert.Ker, sum_comm]; refine sum_congr rfl fun t _ => ?_
    --> t : ℕ;  x✝ : t ∈ range DC.nt
    --> ⊢ rg 0 (sV t) (x - y.1) * tp (nQ + 1) (gA 3 t) (θ - y.2) = ∑ x_1 ∈ I DC.Q, DC.c t x_1 * k1 (DC.s t) x_1 (x, θ) y
    simp only [k1, i, k, one_mul, mul_left_comm _ (gk _ _ _), ← mul_sum, sum_I_cos, rg, pow_zero]; congr 2; ext d
    --> d : ℕ  ⊢ gA 3 t d = if d = 0 then cN t (Int.natAbs 0) else cN t (↑d).natAbs + cN t (-↑d).natAbs
    by_cases z : d = 0 <;> simp [gA, z, two_mul]
  have c := sum_le_sum fun j (_ : j ∈ univ) => b (Y j)
  --> c : ∑ i, -gB 3 ≤ ∑ i, DC.Ker DC.c (x, θ) (Y i)
  simp only [sum_const, card_univ, Fintype.card_fin, nsmul_eq_mul, i, one_mul, Nat.cast_ofNat] at c e ⊢; /-> c : 39 * -gB 3 ≤ ∑ x_1, DC.Ker (fun t q => cN t q.natAbs) (x, θ) (Y x_1);  e : DC.phi (DC.R Y x) θ = ∑ x_1, DC.Ker (fun t q => cN t q.natAbs) (x, θ) (Y x_1) - ∑ x_1 ∈ range nH, rg (powN x_1) (sigN x_1) x * tp nD (coH 1 (x_1 / MT) (x_1 % MT)) θ  ⊢ 0 ≤ DC.phi (DC.R Y x) θ + Phi -/ linarith
theorem ims_ok (h : L1.Facts) {θ : ℝ} (l : |θ| ≤ 2.1) : (if |θ| ≤ 1.2 then 0 else 0.6) ≤ tp nD imsD θ := by
  have e : tp nD imsD θ = tp nD imsD |θ| := by rcases abs_choice θ with k | k <;> simp [k, tp]
  have a := Nat.floor_le (show 0 ≤ |θ| * 5000 by positivity); have b := Nat.lt_floor_add_one (|θ| * 5000)
  --> a : ↑⌊|θ| * 5000⌋₊ ≤ |θ| * 5000;  b : |θ| * 5000 < ↑⌊|θ| * 5000⌋₊ + 1
  have c := h.2.2.2.2.2.2.1 ⌊|θ| * 5000⌋₊ (Nat.lt_succ_of_le (Nat.floor_le_of_le (by push_cast; /-> ⊢ |θ| * 5000 ≤ 10500 -/ linarith)))
  --> c : (if 5999 ≤ ⌊|θ| * 5000⌋₊ then 0.6 else 0) + imsL * (1 / 5000) ≤ ∑ d ∈ range nD, imsD d * cos (↑d * (↑⌊|θ| * 5000⌋₊ / 5000))
  generalize ⌊|θ| * 5000⌋₊ = j at *
  --> j : ℕ;  a : ↑j ≤ |θ| * 5000;  b : |θ| * 5000 < ↑j + 1
  --> c : (if 5999 ≤ j then 0.6 else 0) + imsL * (1 / 5000) ≤ ∑ d ∈ range nD, imsD d * cos (↑d * (↑j / 5000))
  have n := (abs_le.1 ((tp_near nD imsD |θ| (j / 5000)).trans (mul_le_mul_of_nonneg_left (abs_le.2 ⟨by linarith, by linarith⟩ : _ ≤ (1 / 5000 : ℝ)) (by positivity)))).1
  --> n : -((∑ d ∈ range nD, |imsD d| * ↑d) * (1 / 5000)) ≤ tp nD imsD |θ| - tp nD imsD (↑j / 5000)
  rw [← tp, imsL] at c; rw [e]
  --> c : (if 5999 ≤ j then 0.6 else 0) + (∑ d ∈ range nD, |imsD d| * ↑d) * (1 / 5000) ≤ tp nD imsD (↑j / 5000)
  --> ⊢ (if |θ| ≤ 1.2 then 0 else 0.6) ≤ tp nD imsD |θ|
  split_ifs at * with p q q <;> try linarith
  --> p : ¬|θ| ≤ 1.2;  q : ¬5999 ≤ j
  --> c : 0 + (∑ d ∈ range nD, |imsD d| * ↑d) * (1 / 5000) ≤ tp nD imsD (↑j / 5000)  ⊢ 0.6 ≤ tp nD imsD |θ|
  have : (j : ℝ) < 5999 := by exact_mod_cast not_le.1 ‹¬5999 ≤ j›
  linarith

def vA (x : X) : ℝ := ∑ k ∈ range nU, rg (powN k) (sigN k) x.1 * tp nD (coA k) x.2
def nuc (n : ℕ) (a τ : ℕ → ℝ) (x : X) : ℝ := ∑ t ∈ range n, 4 * a t * (rg 0 (τ t / 750) x.1 * cb (64 / 25 * τ t) x.2)
theorem nuc_eq (n a τ x) : 4 * ∑ i ∈ range 10, gsum n a τ ‖toS x - Rn i‖ = nuc n a τ x := by
  simp only [gsum, Rn, exp_toS, nuc, cb, mul_sum]; rw [sum_comm]
  --> ⊢ ∑ y ∈ range n, ∑ x_1 ∈ range 10, 4 * (a y * (gk (τ y / 750) x.1 0 * rexp (-(64 / 25 * τ y) * (x.2 - zn x_1) ^ 2))) = ∑ x_1 ∈ range n, ∑ i ∈ range 10, 4 * a x_1 * (rg 0 (τ x_1 / 750) x.1 * rexp (-(64 / 25 * τ x_1) * (x.2 - zz i) ^ 2))
  exact sum_congr rfl fun t _ => sum_congr rfl fun i _ => by simp only [gk, rg, sub_zero, zn, zz]; /-> t : ℕ;  x✝¹ : t ∈ range n;  i : ℕ;  x✝ : i ∈ range 10  ⊢ 4 * (a t * (rexp (-(τ t / 750) * ‖x.1‖ ^ 2) * rexp (-(64 / 25 * τ t) * (x.2 - (2 * ↑i - 9) * 7 / 80) ^ 2))) = 4 * a t * ((‖x.1‖ ^ 2) ^ 0 * rexp (-(τ t / 750) * ‖x.1‖ ^ 2) * rexp (-(64 / 25 * τ t) * (x.2 - (2 * ↑i - 9) * 7 / 80) ^ 2)) -/ ring
theorem vA_le (h : L1.Facts) {x : X} (l : |x.2| ≤ 2.1) (i : ind x.2 = 1) : vA x ≤ DC.Pot (DC.uc VV) x - nuc nS aS tauS x - tp nD imsD x.2 := by
  rw [Pot_eq h 0 (by simp) fun t m d _ => by
    --> t m d : ℕ;  x✝ : d ≤ nQ
    --> ⊢ (if d = 0 then DC.uc VV t m 0 else DC.uc VV t m ↑d + DC.uc VV t m (-↑d)) = ufN 0 t m d
    rw [uc_num (q := 0) (i := nQ) (by omega), uc_num (q := d) (i := nQ + d) (by omega), uc_num (q := -d) (i := nQ - d) (by omega)]; /-> ⊢ (if d = 0 then ucN t m nQ else ucN t m (nQ + d) + ucN t m (nQ - d)) = ufN 0 t m d -/ rfl,
    vA, nU, sum_range_add, sum_range_succ, i, one_mul, sub_sub, sub_eq_add_neg, neg_add, nuc, ← sum_neg_distrib]
  refine add_le_add (le_of_eq (sum_congr rfl fun k hk => by unfold coA; simp only [mem_range.1 hk, if_true])) (add_le_add (sum_le_sum fun t ht => ?_)
    (by simp [powN, sigN, clsN, sigC, tp, coA, rg]))
  --> t : ℕ;  ht : t ∈ range nS
  --> ⊢ rg (powN (nH + t)) (sigN (nH + t)) x.1 * tp nD (coA (nH + t)) x.2 ≤ -(4 * aS t * (rg 0 (tauS t / 750) x.1 * cb (64 / 25 * tauS t) x.2))
  rw [mem_range] at ht
  --> ht : t < nS
  have e : rg (powN (nH + t)) (sigN (nH + t)) x.1 * tp nD (coA (nH + t)) x.2 = -(4 * aS t * (rg 0 (tauS t / 750) x.1 * tp nD (coS (64 / 25 * tauS t)) x.2)) := by
    simp [powN, sigN, clsN, sigC, tp, coA, ht, mul_assoc, ← mul_sum]; /-> ⊢ rg 0 (tauS t / 750) x.1 * (4 * (aS t * ∑ i ∈ range nD, coS (64 / 25 * tauS t) i * cos (↑i * x.2))) = 4 * (aS t * (rg 0 (tauS t / 750) x.1 * ∑ d ∈ range nD, coS (64 / 25 * tauS t) d * cos (↑d * x.2))) -/ ring
  rw [e]; unfold aS rg; gcongr
  --> ⊢ cb (64 / 25 * tauS t) x.2 ≤ tp nD (coS (64 / 25 * tauS t)) x.2
  have hb : 1 ≤ 64 / 25 * tauS t := by unfold tauS; /-> ⊢ 1 ≤ 64 / 25 * (0.4 + |tauSD t|) -/ linarith [abs_nonneg (tauSD t)]
  generalize 64 / 25 * tauS t = b at hb
  --> b : ℝ;  hb : 1 ≤ b  ⊢ cb b x.2 ≤ tp nD (coS b) x.2
  refine (sum_le_sum fun a ha => gauss_le_tp hb (by linarith [abs_sub x.2 (zz a), zz_le (mem_range.1 ha)]) (lsz 5)).trans_eq ?_
  --> ⊢ ∑ i ∈ range 10, (tp (lsz 5 + 1) (gt b) (x.2 - zz i) + (1 + 4 * rexp (-b * 9) - ∑ d ∈ range (lsz 5 + 1), gt b d)) = tp nD (coS b) x.2
  simp only [tp, coS, add_mul, sum_add_distrib]; congr 1
  --> ⊢ ∑ x_1 ∈ range 10, ∑ d ∈ range (lsz 5 + 1), gt b d * cos (↑d * (x.2 - zz x_1)) = ∑ x_1 ∈ range nD, (gtN b x_1 * ∑ a ∈ range 10, cos (↑x_1 * zzN a)) * cos (↑x_1 * x.2)
  · rw [sum_comm]; refine sum_congr rfl fun d _ => ?_
    --> d : ℕ;  x✝ : d ∈ range nD
    --> ⊢ ∑ x_1 ∈ range 10, gt b d * cos (↑d * (x.2 - zz x_1)) = (gtN b d * ∑ a ∈ range 10, cos (↑d * zzN a)) * cos (↑d * x.2)
    have s := zz_symm fun z => sin (d * z)
    --> s : ∑ a ∈ range 10, sin (↑d * -zz a) = ∑ a ∈ range 10, sin (↑d * zz a)
    simp only [mul_neg, sin_neg, sum_neg_distrib, neg_eq_self] at s
    --> s : ∑ x ∈ range 10, sin (↑d * zz x) = 0
    simp only [mul_sub, cos_sub, ← mul_sum, sum_add_distrib, s]; rw [show gtN = gt from rfl, show zzN = zz from rfl]; /-> ⊢ gt b d * (cos (↑d * x.2) * ∑ i ∈ range 10, cos (↑d * zz i) + sin (↑d * x.2) * 0) = (gt b d * ∑ a ∈ range 10, cos (↑d * zz a)) * cos (↑d * x.2) -/ ring
  --> ⊢ ∑ x ∈ range 10, … = ∑ x_1 ∈ range nD, (if x_1 = 0 then 10 * (1 + 4 * rexp (-b * 9) - ∑ e ∈ range nD, gtN b e) else 0) * cos (↑x_1 * x.2)
  · rw [sum_eq_single_of_mem 0 (mem_range.2 (show 0 < nD from Nat.succ_pos _)) (by simp +contextual)]; simp only [sum_const, card_range, nsmul_eq_mul, if_true, Nat.cast_zero, zero_mul, cos_zero, mul_one]; /-> ⊢ ↑10 * (1 + 4 * rexp (-b * 9) - ∑ d ∈ range (lsz 5 + 1), gt b d) = 10 * (1 + 4 * rexp (-b * 9) - ∑ e ∈ range nD, gtN b e) -/ rfl
end NS
end
end

-- Module M1
section
set_option maxHeartbeats 400000
noncomputable section
namespace NS
open Finset ComplexConjugate Real
open scoped RealInnerProductSpace
/-- The one-particle estimate, with the states `E` treated exactly. -/
theorem one_body' {u : X → ℂ} {v : X → ℝ} {V V2 : Ix → Ix → ℝ} (hv : BddR v) (hV : ∀ i j, ip (bb i) (fun x => v x * bb j x) = V i j)
    (hV2 : ∀ i j, ip (bb i) (fun x => (v x * v x : ℝ) * bb j x) = V2 i j) (sel : ∀ i j, ang i ≠ ang j → V i j = 0)
    (M : ℕ) (E : Finset Ix) (hE : ∀ i ∈ E, 0 ≤ ang i ∧ ang i < M) {Γ ν : ℝ} (hΓ : 0 < Γ) (hν : 0 < ν) (w : ℕ → ℝ)
    (G : Finset Ix) (o : Ix → ℝ) (o0 : ∀ i, 0 ≤ o i) (oG : ∀ i ∉ G, 0 ≤ ang i → ang i < M → o i = 0)
    (low : ∀ S c, -∑ i ∈ S, w i.1.1 * ‖c i‖ ^ 2 ≤ ∫ x, v x * ‖comb S c bb x‖ ^ 2)
    (far : ∀ S c, (∀ i ∈ S, i.1.1 = 0 ∧ M ≤ i.1.2) → ∫ x, v x * v x * ‖comb S c bb x‖ ^ 2 ≤ ν ^ 2 * ∑ i ∈ S, ‖c i‖ ^ 2)
    (t d : Ix → ℝ) (h2 : ∀ i : Ix, i.1.1 = 0 → M ≤ i.1.2 → ν + ν ^ 2 / 50 ≤ t i - d i)
    (h3 : ∀ i : Ix, i.1.1 ≠ 0 → w i.1.1 + 50 ≤ t i - d i)
    (h4 : ∀ i ∉ E, 0 ≤ ang i → ang i < M → w i.1.1 + 50 + (Γ⁻¹ + o i)⁻¹ ≤ t i - d i)
    (hu : Tame u) (hi : ∀ x, ind x.2 = 0 → u x = 0) {T D : ℝ} (hT : ∀ S, ∑ i ∈ S, t i * ‖ip (bb i) u‖ ^ 2 ≤ T)
    (hD : HasSum (fun i => d i * ‖ip (bb i) u‖ ^ 2) D) :
    ∑ i ∈ E, (t i - d i) * ‖ip (bb i) u‖ ^ 2 + QF E (fun i j => V i j - (V2 i j - ∑ k ∈ E, V k i * V k j) / Γ) (fun i => ip (bb i) u) -
      ∑ k ∈ G, o k * ‖∑ j ∈ E, V k j • ip (bb j) u‖ ^ 2 ≤ T - D + ∫ x, v x * ‖u x‖ ^ 2 := …  -- left out, as it's much like another proof
end NS
end
end

-- Module L2
def L2.Facts : Prop :=
  (((Numerics.«meshB» (0 : ℕ)) = (0 : ℝ)) ∧ (((Numerics.«meshB» ((Numerics.«lsz» (14 : ℕ)) + (1 : ℕ))) = (0 : ℝ)) ∧ (((0 : ℝ) < Numerics.«tB») ∧ (∀ «i» : ℕ, «i» < ((Numerics.«lsz» (14 : ℕ)) + (1 : ℕ)) → ((-(1 : ℝ)) ≤ ((Numerics.«PBN» (Numerics.«meshB» «i») (Numerics.«meshB» … (the rest restates the numerics in Lean)
section
set_option maxHeartbeats 200000
noncomputable section
namespace NS
open Finset Real Numerics
open scoped RealInnerProductSpace

def nlZ (b : ℤ) : ℕ := if b ∈ I KB then nL else 0
theorem nl_num (b : ℕ) : nlZ (b - nZ) = nlN b := if_congr (by om) rfl rfl
theorem lm_num (n t) : DC.lm n t = lmN n t := by rcases t with _ | _ | t <;> rfl
theorem FK_num (b p t m : ℕ) : DC.FK (b - nZ) (p - nP) t m = FKN b p t m := by
  rw [Cert.FK, sum_I]; refine sum_congr rfl fun a _ => ?_
  --> a : ℕ;  x✝ : a ∈ range (2 * nA + 1)
  --> ⊢ DC.c t (↑a - ↑DC.A - (↑b - ↑nZ)) * (DC.C (↑p - ↑nP + (↑a - ↑DC.A - (↑b - ↑nZ))) (↑p - ↑nP) * DC.th m (↑p - ↑nP + (↑a - ↑DC.A - (↑b - ↑nZ))) (↑a - ↑DC.A)) = if adN (a + nQ) b ≤ nQ ∧ adN (p + a + 2 * nQ - b) nK ≤ nA then cN t (adN (a + nQ) b) * (CD (p + a + 2 * nQ - b) p * thN m (p + a + 2 * nQ - b) a) else 0
  rw [c_num (i := adN (a + nQ) b) (by om)]
  --> ⊢ cN t (adN (a + nQ) b) * … = …
  by_cases h : adN (a + nQ) b ≤ nQ; swap; /-> h : ¬adN (a + nQ) b ≤ nQ -/ simp [h, cN]
  --> h : adN (a + nQ) b ≤ nQ
  rw [C_num (i := p + a + 2 * nQ - b) (by om), th_num (i := p + a + 2 * nQ - b) (j := a) (by om) (by om)]
  --> ⊢ … = if adN (a + nQ) b ≤ nQ ∧ adN (p + a + 2 * nQ - b) nK ≤ nA then cN t (adN (a + nQ) b) * (CD (p + a + 2 * nQ - b) p * thN m (p + a + 2 * nQ - b) a) else 0
  split_ifs with k; rfl; rw [thN, if_neg (by tauto)]; /-> k : ¬(adN (a + nQ) b ≤ nQ ∧ adN (p + a + 2 * nQ - b) nK ≤ nA)  ⊢ cN t (adN (a + nQ) b) * (CD (p + a + 2 * nQ - b) p * 0) = 0 -/ simp
def lev (n : ℕ) (a : ℤ) : ℝ := etaN * (1500 * n + 25 / 128 * (a : ℝ) ^ 2) - (DC.dd nM nlZ alN n a + (muN - kap0))
theorem lev_num (n : ℕ) {b : ℕ} (hb : b < 2 * nZ + 1) : lev n (b - nZ) = levN n b := by
  have a1 : DC.FA nlZ alN (b - nZ) = FAN b := by simp only [Cert.FA, sum_I, FK_num, nl_num]; /-> ⊢ ∑ x ∈ range (2 * nP + 1), ∑ x_1 ∈ range nt, ∑ x_2 ∈ range MT, |FKN b x x_1 x_2| * alN x_1 x_2 (nlN b) = FAN b -/ rfl
  have a2 : DC.FE nM (b - nZ) = FEN b := by simp only [Cert.FE, sum_I, FK_num]; /-> ⊢ ∑ x ∈ range (2 * nP + 1), ∑ x_1 ∈ range nt, ∑ x_2 ∈ range MT, |FKN b x x_1 x_2| * xeps x_2 nM = FEN b -/ rfl
  have a3 (p : ℕ) : DC.FB nM nlZ alN (p - nP) = FBN p := by simp only [Cert.FB, show nQ + nA = nZ from rfl, sum_I, FK_num, nl_num]; /-> ⊢ ∑ x ∈ range (2 * nZ + 1), ∑ x_1 ∈ range nt, ∑ x_2 ∈ range MT, |FKN x p x_1 x_2| * (xrho (sV x_1) x_2 nM (nlN x) / alN x_1 x_2 (nlN x) + xeps x_2 nM) = FBN p -/ rfl
  have a4 : DC.dR n (b - nZ) = dRN n (b - lsz 3) := by simp only [Cert.dR, lm_num, show ((b : ℤ) - nZ + nK).toNat = b - lsz 3 by clear a1 a2 a3; om]; /-> ⊢ ∑ x ∈ range (nt + 2), ∑ x_1 ∈ range (nt + 2), ResD (b - lsz 3) x x_1 * (lmN n x * lmN n x_1) = dRN n (b - lsz 3) -/ rfl
  have a5 : (if (b : ℤ) - nZ ∈ I DC.P then DC.FB nM nlZ alN (b - nZ) else 0) = if adN b nZ ≤ nP then FBN (b + nP - nZ) else 0 :=
    if_ctx_congr (by clear a1 a2 a3 a4; om) (fun h => by rw [← a3]; congr 1; clear a1 a2 a3 a4; om) fun _ => rfl
  have a6 : ((b : ℤ) - nZ ∈ DC.IK ↔ adN b nZ ≤ nK) ∧ (b : ℤ) - nZ ∈ I (DC.Q + DC.A) := by clear a1 a2 a3 a4 a5; om
  rw [lev, Cert.dd, a1, a2, a4, a5, if_congr a6.1 rfl rfl, if_pos a6.2, nl_num, levN, baseN]; push_cast; /-> ⊢ etaN * (1500 * ↑n + 25 / 128 * (↑b - ↑nZ) ^ 2) - (((if adN b nZ ≤ nK then dRN n (b - lsz 3) else 0) + ((if nlN b ≤ n then FAN b else 0) + FEN b) + if adN b nZ ≤ nP then FBN (b + nP - nZ) else 0) + (muN - kap0)) = (etaN * (1500 * ↑n + 25 / 128 * (↑b - ↑nZ) ^ 2) + kap0 - muN - ((if nlN b ≤ n then FAN b else 0) + FEN b) - if adN b nZ ≤ nP then FBN (b + nP - nZ) else 0) - if adN b nZ ≤ nK then dRN n (b - lsz 3) else 0 -/ ring
def oo (n : ℕ) (a : ℤ) : ℝ := if a ∈ I nZ then omN n (a + nZ).toNat else 0
theorem oo_num (n) {b : ℕ} (hb : b < 2 * nZ + 1) : oo n (b - nZ) = omN n b := by rw [oo, tn, if_pos (by rw [mem_I]; /-> ⊢ (↑b - ↑nZ).natAbs ≤ nZ -/ omega)]
theorem oo_pos (n a) : 0 ≤ oo n a := by unfold oo omN; /-> ⊢ 0 ≤ if a ∈ I nZ then if n < nL2 then |omD n (a + ↑nZ).toNat| else 0 else 0 -/ positivity
theorem Gam2_ge : 1 ≤ Gam2 := le_add_of_nonneg_right (abs_nonneg _)
theorem oo_le (n a) : 0 < (Gam2⁻¹ + oo n a)⁻¹ ∧ (Gam2⁻¹ + oo n a)⁻¹ ≤ Gam2 := by
  have := oo_pos n a; have := Gam2_ge
  --> this✝ : 0 ≤ oo n a;  this : 1 ≤ Gam2
  exact ⟨by positivity, inv_le_of_inv_le₀ (by positivity) (by linarith)⟩
theorem lev_ge (h : L2.Facts) (n a) : (if nlZ a ≤ n then wN n + 50 + (Gam2⁻¹ + oo n a)⁻¹ else if n = 0 then nuN + nuN ^ 2 / 50 else wN n + 50) ≤ lev n a := by
  obtain ⟨-, -, ⟨kb, ln, e0, -, sl, out⟩, c1, c2, -⟩ := h
  --> kb : KB ≤ nK;  ln : nL ≤ nN;  e0 : 0 ≤ etaN;  sl : 2 * (cB + 1) * tB ≤ 1500 * etaN
  --> out : wN 0 + 50 + Gam2 ≤ etaN * (25 / 128 * ↑nZ ^ 2) + kap0 - muN
  --> c1 : ∀ b < 2 * nZ + 1, ∀ n < nN, needN n b ≤ levN n b
  --> c2 : ∀ b < 2 * nZ + 1, wN nN + 50 + Gam2 ≤ baseN nN b - if adN b nZ ≤ nK then dAN (b - lsz 3) else 0
  have ol := (oo_le n a).2
  --> ol : (Gam2⁻¹ + oo n a)⁻¹ ≤ Gam2
  by_cases ha : a ∈ I nZ
  --> ha : a ∈ I nZ
  · obtain ⟨b, hb, rfl⟩ := ex_I ha
    --> b : ℕ;  hb : b < 2 * nZ + 1;  ol : (Gam2⁻¹ + oo n (↑b - ↑nZ))⁻¹ ≤ Gam2;  ha : ↑b - ↑nZ ∈ I nZ
    --> ⊢ (if nlZ (↑b - ↑nZ) ≤ n then wN n + 50 + (Gam2⁻¹ + oo n (↑b - ↑nZ))⁻¹ else …) ≤ lev n (↑b - ↑nZ)
    rw [lev_num n hb, nl_num]
    --> ⊢ (if nlN b ≤ n then … else …) ≤ levN n b
    rcases lt_or_ge n nN with l | l; /-> l : n < nN -/ simpa only [needN, one_div, oo_num n hb] using c1 b hb n l
    --> l : nN ≤ n
    have k : nlN b ≤ nN := by unfold nlN; /-> ⊢ (if adN b nZ ≤ KB then nL else 0) ≤ nN -/ split_ifs <;> omega
    have d : (if adN b nZ ≤ nK then dRN n (b - lsz 3) else 0) ≤ if adN b nZ ≤ nK then dAN (b - lsz 3) else 0 := by
      split_ifs; swap; /-> h✝ : ¬adN b nZ ≤ nK  ⊢ 0 ≤ 0 -/ rfl
      --> h✝ : adN b nZ ≤ nK  ⊢ dRN n (b - lsz 3) ≤ dAN (b - lsz 3)
      refine sum_le_sum fun t _ => sum_le_sum fun u _ => (le_abs_self _).trans ?_
      --> t : ℕ;  x✝¹ : t ∈ range (nt + 2);  u : ℕ;  x✝ : u ∈ range (nt + 2)
      --> ⊢ |ResD (b - lsz 3) t u * (lmN n t * lmN n u)| ≤ |ResD (b - lsz 3) t u| * (lmN nN t * lmN nN u)
      simp only [abs_mul, ← lm_num]; gcongr _ * ?_
      --> ⊢ |DC.lm n t| * |DC.lm n u| ≤ DC.lm nN t * DC.lm nN u
      exact mul_le_mul (DC.lm_le l t) (DC.lm_le l u) (abs_nonneg _) ((abs_nonneg _).trans (DC.lm_le l t))
    have := c2 b hb
    --> this : wN nN + 50 + Gam2 ≤ baseN nN b - if adN b nZ ≤ nK then dAN (b - lsz 3) else 0
    simp only [levN, baseN, if_pos k, if_pos (k.trans l), wN] at this ⊢
    --> this : supA + supB + 1 + (cB + 1) * (tB * (2 * ↑nN + 1) + 2 / tB) + 50 + Gam2 ≤ (etaN * (1500 * ↑nN + 25 / 128 * (↑b - ↑nZ) ^ 2) + kap0 - muN - (FAN b + FEN b) - if adN b nZ ≤ nP then FBN (b + nP - nZ) else 0) - …
    --> ⊢ supA + supB + 1 + (cB + 1) * (tB * (2 * ↑n + 1) + 2 / tB) + 50 + (Gam2⁻¹ + oo n (↑b - ↑nZ))⁻¹ ≤ (etaN * (1500 * ↑n + 25 / 128 * (↑b - ↑nZ) ^ 2) + kap0 - muN - (FAN b + FEN b) - if adN b nZ ≤ nP then FBN (b + nP - nZ) else 0) - if adN b nZ ≤ nK then dRN n (b - lsz 3) else 0
    linarith [mul_le_mul_of_nonneg_right sl (sub_nonneg.2 (Nat.cast_le (α := ℝ).2 l))]
  --> ha : a ∉ I nZ
  · clear c1 c2
    have k : a ∉ I KB ∧ a ∉ DC.IK ∧ a ∉ I DC.P ∧ nZ ≤ a.natAbs := by clear out sl ol; om
    have s : (nZ : ℝ) ^ 2 ≤ (a : ℝ) ^ 2 := by grw [k.2.2.2]; /-> ⊢ ↑a.natAbs ^ 2 ≤ ↑a ^ 2 -/ simp
    rw [lev, Cert.dd, if_neg k.2.1, if_neg k.2.2.1, if_neg (c := a ∈ I (DC.Q + DC.A)) ha, nlZ, if_neg k.1, if_pos n.zero_le]
    --> ⊢ wN n + 50 + (Gam2⁻¹ + oo n a)⁻¹ ≤ etaN * (1500 * ↑n + 25 / 128 * ↑a ^ 2) - (0 + 0 + 0 + (muN - kap0))
    simp only [wN, Nat.cast_zero] at out ⊢
    --> out : supA + supB + 1 + (cB + 1) * (tB * (2 * 0 + 1) + 2 / tB) + 50 + Gam2 ≤ …
    --> ⊢ supA + supB + 1 + (cB + 1) * (tB * (2 * ↑n + 1) + 2 / tB) + 50 + (Gam2⁻¹ + oo n a)⁻¹ ≤ …
    linarith [mul_le_mul_of_nonneg_right sl (n.cast_nonneg (α := ℝ)), mul_le_mul_of_nonneg_left s e0]

def vv (x : X) : ℝ := vA x - nuc nB aB tauB x
def coo (k d : ℕ) : ℝ := if d < nD then (if k < nU then coA k d else 0) else if k = nU + (d - nD) then -4 * aB (d - nD) else 0
theorem sum_coo {d} (hd : d ∈ range nE) (f : ℕ → ℝ) :
    ∑ k ∈ range nT, coo k d * f k = if d < nD then ∑ k ∈ range nU, coA k d * f k else -4 * aB (d - nD) * f (nU + (d - nD)) := by
  unfold coo nT; split_ifs with h
  --> h : d < nD
  --> ⊢ ∑ x ∈ range (nU + nB), (if x < nU then coA x d else 0) * f x = ∑ k ∈ range nU, coA k d * f k
  · rw [sum_range_add, sum_congr rfl fun k hk => by rw [if_pos (mem_range.1 hk)]]; /-> ⊢ ∑ k ∈ range nU, coA k d * f k + ∑ x ∈ range nB, (if nU + x < nU then coA (nU + x) d else 0) * f (nU + x) = ∑ k ∈ range nU, coA k d * f k -/ simp
  --> h : ¬d < nD  ⊢ ∑ x ∈ range (nU + nB), (if x = nU + (d - nD) then -4 * aB (d - nD) else 0) * f x = …
  · simp only [ite_mul, zero_mul, sum_ite_eq']; /-> ⊢ (if nU + (d - nD) ∈ range (nU + nB) then … else 0) = -4 * aB (d - nD) * f (nU + (d - nD)) -/ exact if_pos (by simp only [mem_range, nE] at *; /-> hd : d < nD + nB  ⊢ nU + (d - nD) < nU + nB -/ omega)
theorem bB_ge (t) : 40 ≤ bB t := by unfold bB tauB; /-> ⊢ 40 ≤ 64 / 25 * (28 + |tauBD t|) -/ linarith [abs_nonneg (tauBD t)]
theorem sB_pos (t) : 0 < tauB t / 750 := by unfold tauB; /-> ⊢ 0 < (28 + |tauBD t|) / 750 -/ positivity
theorem vv_eq (x : X) : vv x = ∑ d ∈ range nE, (∑ k ∈ range nT, coo k d * rg (powN k) (sigN k) x.1) * DD nD bB d x.2 := by
  rw [sum_congr rfl fun d hd => by rw [sum_coo hd], nE, sum_range_add, vv, sub_eq_add_neg, nuc, ← sum_neg_distrib]; congr 1
  --> ⊢ vA x = ∑ x_1 ∈ range nD, (if x_1 < nD then ∑ k ∈ range nU, coA k x_1 * rg (powN k) (sigN k) x.1 else -4 * aB (x_1 - nD) * rg (powN (nU + (x_1 - nD))) (sigN (nU + (x_1 - nD))) x.1) * DD nD bB x_1 x.2
  · simp only [vA, tp, mul_sum]; rw [sum_comm]; refine sum_congr rfl fun d hd => ?_
    --> d : ℕ;  hd : d ∈ range nD
    --> ⊢ ∑ x_1 ∈ range nU, rg (powN x_1) (sigN x_1) x.1 * (coA x_1 d * cos (↑d * x.2)) = (if d < nD then ∑ k ∈ range nU, coA k d * rg (powN k) (sigN k) x.1 else -4 * aB (d - nD) * rg (powN (nU + (d - nD))) (sigN (nU + (d - nD))) x.1) * DD nD bB d x.2
    simp only [DD, mem_range.1 hd, if_true, sum_mul]; /-> ⊢ … = ∑ i ∈ range nU, coA i d * rg (powN i) (sigN i) x.1 * cos (↑d * x.2) -/ exact sum_congr rfl fun _ _ => by ring
  --> ⊢ ∑ x_1 ∈ range nB, -(4 * aB x_1 * (rg 0 (tauB x_1 / 750) x.1 * cb (64 / 25 * tauB x_1) x.2)) = ∑ x_1 ∈ range nB, (if nD + x_1 < nD then ∑ k ∈ range nU, coA k (nD + x_1) * rg (powN k) (sigN k) x.1 else -4 * aB (nD + x_1 - nD) * rg (powN (nU + (nD + x_1 - nD))) (sigN (nU + (nD + x_1 - nD))) x.1) * DD nD bB (nD + x_1) x.2
  · exact sum_congr rfl fun t _ => by simp [DD, powN, sigN, clsN, sigC, nU, add_assoc, bB, show nt + (nS + (1 + t)) - (nt + (nS + 1)) = t by omega]; /-> t : ℕ;  x✝ : t ∈ range nB  ⊢ 4 * aB t * (rg 0 (tauB t / 750) x.1 * cb (64 / 25 * tauB t) x.2) = 4 * aB t * rg 0 (tauB t / 750) x.1 * cb (64 / 25 * tauB t) x.2 -/ ring
theorem bdd_vv : BddR vv := by
  rw [funext vv_eq]; /-> ⊢ BddR fun x => ∑ d ∈ range nE, (∑ k ∈ range nT, coo k d * rg (powN k) (sigN k) x.1) * DD nD bB d x.2 -/ exact .sumR fun d _ => .mulR (.sumR fun k _ => .mulR (.constR _) (Bdd.comp (bdd_rg' (sig_ok k)) measurable_fst)) (Bdd.comp (bdd_DD bB_ge d) measurable_snd)
def V1 (i j : Ix) : ℝ := ∑ d ∈ range nE, (∑ k ∈ range nT, coo k d * t1 i.1 j.1 (powN k) (powN k) (sigN k)) * jj (DD nD bB d) (j.2 - i.2).natAbs
def V2 (i j : Ix) : ℝ := ∑ d ∈ range nE ×ˢ range nE, (∑ k ∈ range nT ×ˢ range nT, coo k.1 d.1 * coo k.2 d.2 * t1 i.1 j.1 (powN k.1 + powN k.2) (powN k.1 + powN k.2) (sigN k.1 + sigN k.2)) *
  jj (fun θ => DD nD bB d.1 θ * DD nD bB d.2 θ) (j.2 - i.2).natAbs
theorem V1_eq (i j) : ip (bb i) (fun x => vv x * bb j x) = V1 i j := by
  simp only [vv_eq]; /-> ⊢ (ip (bb i) fun x => ↑(∑ d ∈ range nE, (∑ k ∈ range nT, coo k d * rg (powN k) (sigN k) x.1) * DD nD bB d x.2) * bb j x) = ↑(V1 i j) -/ exact ip_sep _ _ (fun k => (sig_ok k).1) (fun k => bdd_rg' (sig_ok k)) (cont_DD _ _) (DD_even _ _) (bdd_DD bB_ge) _ i j
theorem V2_eq (i j) : ip (bb i) (fun x => (vv x * vv x : ℝ) * bb j x) = V2 i j := by
  refine Eq.trans ?_ (ip_sep (range nT ×ˢ range nT) (range nE ×ˢ range nE) (a := fun k => powN k.1 + powN k.2) (D := fun d θ => DD nD bB d.1 θ * DD nD bB d.2 θ)
    (fun k => add_nonneg (sig_ok k.1).1 (sig_ok k.2).1) (fun k => by simpa only [rg_mul] using (bdd_rg' (sig_ok k.1)).mulR (bdd_rg' (sig_ok k.2))) (by fun_prop) (by simp [DD_even])
    (fun d => (bdd_DD bB_ge _).mulR (bdd_DD bB_ge _)) (fun k d => coo k.1 d.1 * coo k.2 d.2) i j)
  --> ⊢ … = ip (bb i) fun x => ↑(∑ d ∈ range nE ×ˢ range nE, (∑ k ∈ range nT ×ˢ range nT, coo k.1 d.1 * coo k.2 d.2 * rg (powN k.1 + powN k.2) (sigN k.1 + sigN k.2) x.1) * (DD nD bB d.1 x.2 * DD nD bB d.2 x.2)) * bb j x
  congr 1; ext x; congr 2; rw [vv_eq, sum_mul_sum, sum_product]; refine sum_congr rfl fun d _ => sum_congr rfl fun e _ => ?_
  --> x : X;  d : ℕ;  x✝¹ : d ∈ range nE;  e : ℕ;  x✝ : e ∈ range nE
  --> ⊢ (∑ k ∈ range nT, coo k d * rg (powN k) (sigN k) x.1) * DD nD bB d x.2 * ((∑ k ∈ range nT, coo k e * rg (powN k) (sigN k) x.1) * DD nD bB e x.2) = (∑ k ∈ range nT ×ˢ range nT, coo k.1 (d, e).1 * coo k.2 (d, e).2 * …) * (DD nD bB (d, e).1 x.2 * DD nD bB (d, e).2 x.2)
  rw [mul_mul_mul_comm, sum_mul_sum, sum_product]; /-> ⊢ (∑ i ∈ range nT, ∑ j ∈ range nT, coo i d * rg (powN i) (sigN i) x.1 * (coo j e * rg (powN j) (sigN j) x.1)) * (DD nD bB d x.2 * DD nD bB e x.2) = (∑ x_1 ∈ range nT, ∑ y ∈ range nT, coo (x_1, y).1 (d, e).1 * coo (x_1, y).2 (d, e).2 * rg (powN (x_1, y).1 + powN (x_1, y).2) (sigN (x_1, y).1 + sigN (x_1, y).2) x.1) * … -/ simp only [mul_mul_mul_comm (coo _ _), rg_mul]
theorem V1_sel (i j) (h : ang i ≠ ang j) : V1 i j = 0 ∧ V2 i j = 0 := by
  have this (a s) : t1 i.1 j.1 a a s = 0 := t1_zero (by unfold ang at h; /-> h : ↑i.1.2 - ↑i.1.1 ≠ ↑j.1.2 - ↑j.1.1;  a : ℕ;  s : ℝ  ⊢ a + i.1.2 + j.1.1 ≠ a + i.1.1 + j.1.2 -/ omega)
  simp [V1, V2, this]
theorem V_symm {v : X → ℝ} {V : Ix → Ix → ℝ} (hV : ∀ i j, ip (bb i) (fun x => v x * bb j x) = V i j) (i j) : V i j = V j i := by
  apply Complex.ofReal_injective; rw [← Complex.conj_ofReal, ← hV, ← hV, ip_cj]; unfold ip; congr 1; ext; simp; ring
theorem rg_pos (a s z) : 0 ≤ rg a s z := by unfold rg; /-> ⊢ 0 ≤ (‖z‖ ^ 2) ^ a * rexp (-s * ‖z‖ ^ 2) -/ positivity
theorem rg_le {s} (h : 0 < s) (z) : rg 0 s z ≤ 1 := by simp [rg]; /-> ⊢ 0 ≤ s * ‖z‖ ^ 2 -/ positivity
theorem abs_vA (x) : |vA x| ≤ supA := (abs_sum_le_sum_abs _ _).trans (sum_le_sum fun k _ => by
  --> ⊢ |rg (powN k) (sigN k) x.1 * tp nD (coA k) x.2| ≤ phiN (powN k) (sigN k) 0 0 * ∑ d ∈ range nD, |coA k d|
  have := (pe_mem (R := 0) (sig_ok k).1 (sig_ok k).2 le_rfl (sq_nonneg ‖x.1‖) (by simp)).2
  --> this : pe (powN k) (sigN k) (‖x.1‖ ^ 2) ≤ phi (powN k) (sigN k) 0 0
  rw [abs_mul, abs_of_nonneg (rg_pos ..)]; /-> ⊢ rg (powN k) (sigN k) x.1 * |tp nD (coA k) x.2| ≤ phiN (powN k) (sigN k) 0 0 * ∑ d ∈ range nD, |coA k d| -/ exact mul_le_mul this (abs_tp ..) (abs_nonneg _) ((rg_pos ..).trans this))
theorem norm_I (S c) : HasI 1 (fun x => ‖comb S c bb x‖ ^ 2) (∑ i ∈ S, ‖c i‖ ^ 2) := ⟨(tame_comb tame_bb).sqi, ((orth_bb S).nsq_comb tame_bb).trans (one_mul _).symm⟩
theorem low_ok (h : L2.Facts) (S c) : -∑ i ∈ S, wN i.1.1 * ‖c i‖ ^ 2 ≤ ∫ x, vv x * ‖comb S c bb x‖ ^ 2 := by
  obtain ⟨⟨g0, g1, t0, ck⟩, -⟩ := h
  --> g0 : meshB 0 = 0;  g1 : meshB (lsz 14 + 1) = 0;  t0 : 0 < tB
  --> ck : ∀ i < lsz 14 + 1, -1 ≤ PBN (meshB i) (meshB (i + 1)) 0 + ∑ k ∈ range 3, min 0 (PBN (meshB i) (meshB (i + 1)) (k + 1))
  have c0 : 0 < cB := by unfold cB; /-> ⊢ 0 < 1 + |lpar 5| -/ positivity
  have a0 (t) : 0 ≤ 4 * aB t := by unfold aB; /-> ⊢ 0 ≤ 4 * |aBD t| -/ positivity
  let g (z : ℂ) := ∑ t ∈ range nB, 4 * aB t * rg 0 (tauB t / 750) z
  obtain ⟨ε, ε0, hε⟩ := exists_pos_mul_lt one_pos (∑ t ∈ range nB, 4 * aB t)
  --> ε : ℝ;  ε0 : 0 < ε;  hε : (∑ t ∈ range nB, 4 * aB t) * ε < 1
  have bg : BddR fun z => (cB + 1)⁻¹ * (g z + -1) := .mulR (.constR _) (.addR (.sumR fun t _ => .mulR (.constR _) (bdd_rg 0 (sB_pos t))) (.constR _))
  have L := lift_comb bg (fun _ => True) _ (fun s c _ => coulomb_comb ε0 t0 bg (fun z => by
    --> s : Finset (ℕ × ℕ);  c : ℕ × ℕ → ℂ;  x✝ : ∀ i ∈ s, True;  z : ℂ
    --> ⊢ (cB + 1)⁻¹ * (g z + -1) ≤ 1 / (‖z‖ + ε)
    have a : g z ≤ ∑ t ∈ range nB, 4 * aB t := sum_le_sum fun t _ => mul_le_of_le_one_right (a0 t) (rg_le (sB_pos t) z)
    have b : (g z - 1) * ‖z‖ ≤ cB := by
      rcases (norm_nonneg z).eq_or_lt with e | l; /-> e : 0 = ‖z‖ -/ simp [← e, c0.le]
      --> l : 0 < ‖z‖
      have := ((QM.minorant_poles 0 cB (.inr ⟨rfl, c0.le⟩)).add (.sum fun t (_ : t < nB) => QM.minorant_gaussian (-(4 * aB t)) (sB_pos t).le)).le (g := meshB) ck
        (Nat.succ_pos _) g0.ge l (by linarith) (.inl g1)
      --> this : -1 ≤ 0 / ‖z‖ ^ 2 + cB / ‖z‖ + ∑ j ∈ range nB, -(4 * aB j) * rexp (-(tauB j / 750) * ‖z‖ ^ 2)
      simp only [neg_mul (4 * aB _), sum_neg_distrib, zero_div] at this
      --> this : -1 ≤ 0 + cB / ‖z‖ + -∑ x ∈ range nB, 4 * aB x * rexp (-(tauB x / 750) * ‖z‖ ^ 2)
      rw [← le_div_iff₀ l]; simp only [g, rg, pow_zero, one_mul]; /-> ⊢ ∑ x ∈ range nB, 4 * aB x * rexp (-(tauB x / 750) * ‖z‖ ^ 2) - 1 ≤ cB / ‖z‖ -/ linarith
    rw [inv_mul_eq_div, div_le_div_iff₀ (by positivity) (by positivity)]; linear_combination b + ε * a + hε + ε0) s c) S (by simp) c
  --> L : ∫ (x : X), (cB + 1)⁻¹ * (g x.1 + -1) * ‖comb S c bb x‖ ^ 2 ≤ ∑ i ∈ S, (tB * (2 * ↑i.1.1 + 1) + 2 / tB) * ‖c i‖ ^ 2
  have tc := tame_comb (s := S) (c := c) tame_bb
  --> tc : Tame (comb S c bb)
  have P := (((norm_I S c).mul (-(supA + supB + 1))).sub ((hasI (tc.vsq (v := fun x => (cB + 1)⁻¹ * (g x.1 + -1)) (Bdd.comp bg measurable_fst))).mul (cB + 1))).le
    (hasI (tc.vsq bdd_vv)) one_pos (.of_forall fun x => by
      --> x : X
      --> ⊢ -(supA + supB + 1) * ‖comb S c bb x‖ ^ 2 - (cB + 1) * ((cB + 1)⁻¹ * (g x.1 + -1) * ‖comb S c bb x‖ ^ 2) ≤ vv x * ‖comb S c bb x‖ ^ 2
      have : nuc nB aB tauB x ≤ g x.1 + supB := by
        rw [supB, ← sum_add_distrib]; refine sum_le_sum fun t _ => ?_
        --> t : ℕ;  x✝ : t ∈ range nB
        --> ⊢ 4 * aB t * (rg 0 (tauB t / 750) x.1 * cb (64 / 25 * tauB t) x.2) ≤ 4 * aB t * rg 0 (tauB t / 750) x.1 + 4 * aB t * (10 * rexp (-bB t * (49 / 6400)))
        have := a0 t; have := rg_pos 0 (tauB t / 750) x.1
        --> this✝ : 0 ≤ 4 * aB t;  this : 0 ≤ rg 0 (tauB t / 750) x.1
        rw [← mul_add]; gcongr; grw [← bB, cb_le (by linarith [bB_ge t]), mul_add, mul_one]; gcongr _ + ?_
        --> ⊢ rg 0 (tauB t / 750) x.1 * (10 * rexp (-bB t * (49 / 6400))) ≤ 10 * rexp (-bB t * (49 / 6400))
        exact mul_le_of_le_one_left (by positivity) (rg_le (sB_pos t) _)
      rw [mul_assoc, mul_inv_cancel_left₀ (by positivity), vv]; /-> ⊢ … - (g x.1 + -1) * ‖comb S c bb x‖ ^ 2 ≤ (vA x - nuc nB aB tauB x) * ‖comb S c bb x‖ ^ 2 -/ linear_combination ‖comb S c bb x‖ ^ 2 * (this + (abs_le.1 (abs_vA x)).1))
  --> P : -(supA + supB + 1) * ∑ i ∈ S, ‖c i‖ ^ 2 - (cB + 1) * ∫ (x : X), (cB + 1)⁻¹ * (g x.1 + -1) * ‖comb S c bb x‖ ^ 2 ≤ ∫ (x : X), vv x * ‖comb S c bb x‖ ^ 2
  simp only [wN, add_mul (supA + supB + 1), sum_add_distrib, mul_assoc (cB + 1), ← mul_sum]
  --> ⊢ -((supA + supB + 1) * ∑ i ∈ S, ‖c i‖ ^ 2 + (cB + 1) * ∑ i ∈ S, (tB * (2 * ↑i.1.1 + 1) + 2 / tB) * ‖c i‖ ^ 2) ≤ …
  linear_combination P + (cB + 1) * L
theorem far_ok (h1 : L1.Facts) (h : L2.Facts) (S c) (hS : ∀ i ∈ S, i.1.1 = 0 ∧ nM ≤ i.1.2) : ∫ x, vv x * vv x * ‖comb S c bb x‖ ^ 2 ≤ nuN ^ 2 * ∑ i ∈ S, ‖c i‖ ^ 2 := by
  obtain ⟨-, ⟨s0, -, ck⟩, -⟩ := h
  --> s0 : 0 < sgF
  --> ck : 1.1 * max (gB 0) (gB 1) ^ 2 + 1.1 * supA ^ 2 * rexp (sgF * R0) * (1 / (1 + sgF) ^ nM) + ∑ t ∈ range nB, ∑ u ∈ range nB, 17600 * aB t * aB u * (1 / (1 + (tauB t / 750 + tauB u / 750)) ^ nM) ≤ nuN ^ 2
  have tc := tame_comb (s := S) (c := c) tame_bb
  --> tc : Tame (comb S c bb)
  have I {s} (hs : 0 < s) := hasI (tc.vsq (v := fun x => rg 0 s x.1) (Bdd.comp (bdd_rg 0 hs) measurable_fst))
  --> I : ∀ {s : ℝ}, 0 < s → HasI 1 (fun x => rg 0 s x.1 * ‖comb S c bb x‖ ^ 2) (∫ (x : X), rg 0 s x.1 * ‖comb S c bb x‖ ^ 2)
  have L {s} (hs : 0 < s) := (lift_comb (bdd_rg 0 hs) _ _ (far_comb hs nM) S hS c).trans_eq (mul_sum ..).symm
  --> L : ∀ {s : ℝ}, 0 < s → ∫ (x : X), rg 0 s x.1 * ‖comb S c bb x‖ ^ 2 ≤ 1 / (1 + s) ^ nM * ∑ i ∈ S, ‖c i‖ ^ 2
  have p (t u) := add_pos (sB_pos t) (sB_pos u)
  --> p : ∀ (t u : ℕ), 0 < tauB t / 750 + tauB u / 750
  refine ((hasI (tc.vsq (bdd_vv.mulR bdd_vv))).le ((((norm_I S c).mul (1.1 * max (gB 0) (gB 1) ^ 2)).add ((I s0).mul (1.1 * supA ^ 2 * rexp (sgF * R0)))).add
    (.sum (range nB) fun t => .sum (range nB) fun u => (I (p t u)).mul (17600 * aB t * aB u))) one_pos (.of_forall fun x => ?_)).trans ?_
  --> x : X
  --> ⊢ vv x * vv x * ‖comb S c bb x‖ ^ 2 ≤ 1.1 * max (gB 0) (gB 1) ^ 2 * ‖comb S c bb x‖ ^ 2 + 1.1 * supA ^ 2 * rexp (sgF * R0) * (rg 0 sgF x.1 * ‖comb S c bb x‖ ^ 2) + ∑ i ∈ range nB, ∑ i_1 ∈ range nB, 17600 * aB i * aB i_1 * (rg 0 (tauB i / 750 + tauB i_1 / 750) x.1 * ‖comb S c bb x‖ ^ 2)
  · simp only [← mul_assoc, ← sum_mul, ← add_mul]; gcongr
    --> ⊢ vv x * vv x ≤ 1.1 * max (gB 0) (gB 1) ^ 2 + 1.1 * supA ^ 2 * rexp (sgF * R0) * rg 0 sgF x.1 + ∑ i ∈ range nB, ∑ i_1 ∈ range nB, 17600 * aB i * aB i_1 * …
    have a : vA x ^ 2 ≤ max (gB 0) (gB 1) ^ 2 + supA ^ 2 * (rexp (sgF * R0) * rg 0 sgF x.1) := by
      rw [← sq_abs]; rcases le_total R0 (‖x.1‖ ^ 2) with l | l
      --> l : R0 ≤ ‖x.1‖ ^ 2
      --> ⊢ |vA x| ^ 2 ≤ max (gB 0) (gB 1) ^ 2 + supA ^ 2 * (rexp (sgF * R0) * rg 0 sgF x.1)
      · have a : (-1) ^ 0 * vA x ≤ gB 0 := grid_ok h1 0 (by simp) ((le_max_left _ _).trans l) x.2
        have b : (-1) ^ 1 * vA x ≤ gB 1 := grid_ok h1 1 (by simp) ((le_max_right _ _).trans l) x.2
        refine le_add_of_le_of_nonneg ?_ (by unfold rg; positivity); gcongr
        --> ⊢ |vA x| ≤ max (gB 0) (gB 1)
        exact abs_le.2 ⟨by linarith [le_max_right (gB 0) (gB 1)], by linarith [le_max_left (gB 0) (gB 1)]⟩
      --> l : ‖x.1‖ ^ 2 ≤ R0
      --> ⊢ |vA x| ^ 2 ≤ max (gB 0) (gB 1) ^ 2 + supA ^ 2 * (rexp (sgF * R0) * rg 0 sgF x.1)
      · grw [abs_vA]; refine le_add_of_nonneg_of_le (by positivity) (le_mul_of_one_le_right (by positivity) ?_)
        --> ⊢ 1 ≤ rexp (sgF * R0) * rg 0 sgF x.1
        rw [rg, pow_zero, one_mul, ← exp_add, one_le_exp_iff]; /-> ⊢ 0 ≤ sgF * R0 + -sgF * ‖x.1‖ ^ 2 -/ linear_combination sgF * l
    have b : nuc nB aB tauB x ^ 2 ≤ (∑ t ∈ range nB, 4 * aB t * (rg 0 (tauB t / 750) x.1 * 10)) ^ 2 := by
      unfold nuc aB rg cb; gcongr with t
      --> t : ℕ;  a✝ : t ∈ range nB  ⊢ ∑ a ∈ range 10, rexp (-(64 / 25 * tauB t) * (x.2 - zz a) ^ 2) ≤ 10
      exact (sum_le_sum fun a _ => exp_le_one_iff.2 (by rw [neg_mul, neg_nonpos]; unfold tauB; positivity)).trans (by simp)
    have e : ∑ t ∈ range nB, ∑ u ∈ range nB, 17600 * aB t * aB u * rg 0 (tauB t / 750 + tauB u / 750) x.1 = 11 * (∑ t ∈ range nB, 4 * aB t * (rg 0 (tauB t / 750) x.1 * 10)) ^ 2 := by
      rw [sq, sum_mul_sum]; simp only [mul_sum]; /-> ⊢ … = ∑ x_1 ∈ range nB, ∑ i ∈ range nB, 11 * (4 * aB x_1 * (rg 0 (tauB x_1 / 750) x.1 * 10) * (4 * aB i * (rg 0 (tauB i / 750) x.1 * 10))) -/ exact sum_congr rfl fun t _ => sum_congr rfl fun u _ => by rw [← rg_mul 0 0]; /-> t : ℕ;  x✝¹ : t ∈ range nB;  u : ℕ;  x✝ : u ∈ range nB  ⊢ 17600 * aB t * aB u * (rg 0 (tauB t / 750) x.1 * rg 0 (tauB u / 750) x.1) = 11 * (4 * aB t * (rg 0 (tauB t / 750) x.1 * 10) * (4 * aB u * (rg 0 (tauB u / 750) x.1 * 10))) -/ ring
    rw [e, vv]; /-> ⊢ (vA x - nuc nB aB tauB x) * (vA x - nuc nB aB tauB x) ≤ … + 11 * (∑ t ∈ range nB, 4 * aB t * (rg 0 (tauB t / 750) x.1 * 10)) ^ 2 -/ linarith [sq_nonneg (vA x + 10 * nuc nB aB tauB x)]
  --> ⊢ (1.1 * max (gB 0) (gB 1) ^ 2 * ∑ i ∈ S, ‖c i‖ ^ 2 + 1.1 * supA ^ 2 * rexp (sgF * R0) * ∫ (x : X), rg 0 sgF x.1 * ‖comb S c bb x‖ ^ 2) + ∑ i ∈ range nB, ∑ i_1 ∈ range nB, 17600 * aB i * aB i_1 * ∫ (x : X), rg 0 (tauB i / 750 + tauB i_1 / 750) x.1 * ‖comb S c bb x‖ ^ 2 ≤ nuN ^ 2 * ∑ i ∈ S, ‖c i‖ ^ 2
  · grw [← ck, add_mul, add_mul, L s0, mul_assoc _ (1 / _), sum_mul]; gcongr with t
    --> t : ℕ;  a✝ : t ∈ range nB
    --> ⊢ ∑ i ∈ range nB, 17600 * aB t * aB i * ∫ (x : X), rg 0 (tauB t / 750 + tauB i / 750) x.1 * ‖comb S c bb x‖ ^ 2 ≤ (∑ u ∈ range nB, 17600 * aB t * aB u * (1 / (1 + (tauB t / 750 + tauB u / 750)) ^ nM)) * ∑ i ∈ S, ‖c i‖ ^ 2
    rw [sum_mul]; refine sum_le_sum fun u _ => ?_; rw [mul_assoc _ (1 / _)]; /-> u : ℕ;  x✝ : u ∈ range nB  ⊢ 17600 * aB t * aB u * ∫ (x : X), rg 0 (tauB t / 750 + tauB u / 750) x.1 * ‖comb S c bb x‖ ^ 2 ≤ 17600 * aB t * aB u * (1 / … * ∑ i ∈ S, ‖c i‖ ^ 2) -/ exact mul_le_mul_of_nonneg_left (L (p t u)) (by unfold aB; /-> ⊢ 0 ≤ 17600 * |aBD t| * |aBD u| -/ positivity)

def mo (i : ℕ) : ℤ := (i % nb : ℕ) - KB
def em (m i : ℕ) : Ix := ((i / nb, i / nb + m), mo i)
def EE : Finset Ix := (range nM ×ˢ range nL ×ˢ I KB).image fun x => ((x.2.1, x.2.1 + x.1), x.2.2)
theorem sum_mo (f : ℕ → ℤ → ℝ) : ∑ i ∈ range (nL * nb), f (i / nb) (mo i) = ∑ l ∈ range nL, ∑ b ∈ I KB, f l b := by
  simp only [sum_I]; /-> ⊢ ∑ i ∈ range (nL * nb), f (i / nb) (mo i) = ∑ x ∈ range nL, ∑ i ∈ range (2 * KB + 1), f x (↑i - ↑KB) -/ exact sum_flat nL nb fun l b => f l (b - KB)
theorem sum_EE (f : Ix → ℝ) : ∑ i ∈ EE, f i = ∑ m ∈ range nM, ∑ i ∈ range (nL * nb), f (em m i) := by
  rw [EE, sum_image (by intro a _ b _; simp only [Prod.ext_iff]; omega)]; simp only [sum_product]
  --> ⊢ ∑ x ∈ range nM, ∑ x_1 ∈ range nL, ∑ x_2 ∈ I KB, f ((x_1, x_1 + x), x_2) = …
  exact sum_congr rfl fun m _ => (sum_mo fun l b => f ((l, l + m), b)).symm
theorem ang_em (m i) : ang (em m i) = m := by simp [ang, em]
theorem sum_EE' {m} (hm : m ∈ range nM) (f : Ix → ℝ) (h : ∀ i, ang i ≠ m → f i = 0) : ∑ i ∈ EE, f i = ∑ i ∈ range (nL * nb), f (em m i) := by
  rw [sum_EE, sum_eq_single_of_mem m hm fun k _ ne => sum_eq_zero fun i _ => h _ (by rw [ang_em]; /-> k : ℕ;  x✝¹ : k ∈ range nM;  ne : k ≠ m;  i : ℕ;  x✝ : i ∈ range (nL * nb)  ⊢ ↑k ≠ ↑m -/ omega)]
theorem sum_sub_I {n k : ℕ} (l : n ≤ k) (f : ℤ → ℝ) : ∑ a ∈ I k, (if a ∈ I n then f a else 0) = ∑ a ∈ I n, f a := by
  rw [sum_ite_mem, inter_eq_right.2 fun a => by simp only [mem_I]; /-> a : ℤ  ⊢ a.natAbs ≤ n → a.natAbs ≤ k -/ omega]
theorem QF_em (F : ℕ → ℤ → ℕ → ℤ → ℝ) (c : Ix → ℂ) (m) : QF (range (nL * nb)) (fun i j => F (i / nb) (mo i) (j / nb) (mo j)) (fun i => c (em m i)) =
    ∑ l ∈ range nL, ∑ b ∈ I KB, ∑ k ∈ range nL, ∑ a ∈ I KB, F l b k a * ⟪c ((l, l + m), b), c ((k, k + m), a)⟫ := by
  rw [← sum_mo]; /-> ⊢ … = ∑ i ∈ range (nL * nb), ∑ k ∈ range nL, ∑ a ∈ I KB, F (i / nb) (mo i) k a * ⟪c ((i / nb, i / nb + m), mo i), c ((k, k + m), a)⟫ -/ exact sum_congr rfl fun i _ => by rw [← sum_mo]; /-> i : ℕ;  x✝ : i ∈ range (nL * nb)  ⊢ ∑ y ∈ range (nL * nb), … i y * ⟪(fun i => c (em m i)) i, (fun i => c (em m i)) y⟫ = ∑ i_1 ∈ range (nL * nb), F (i / nb) (mo i) (i_1 / nb) (mo i_1) * ⟪c ((i / nb, i / nb + m), mo i), c ((i_1 / nb, i_1 / nb + m), mo i_1)⟫ -/ rfl
theorem hole_eq (kb : KB ≤ nK) (c m) : DC.hole c m = QF (range (nL * nb)) (HON m) fun i => c (em m i) := by
  have ka : nA ≤ KB := Nat.le_add_right _ _
  refine Eq.trans ?_ ((QF_em (fun l b k a => if l = 0 then if k = 0 then if a ∈ I nA then DC.s0 b * DC.th m b a else 0 else 0 else 0) c m).symm.trans (QF_congr fun i _ j _ => ?_))
  --> ⊢ DC.hole c m = ∑ l ∈ range nL, ∑ b ∈ I KB, ∑ k ∈ range nL, ∑ a ∈ I KB, (if l = 0 then if k = 0 then if a ∈ I nA then DC.s0 b * DC.th m b a else 0 else 0 else 0) * ⟪c ((l, l + m), b), c ((k, k + m), a)⟫
  · simp only [Cert.hole, ite_mul, mul_ite, zero_mul, mul_zero, sum_ite_irrel, sum_const_zero, sum_ite_eq', show 0 ∈ range nL by simp [nL], if_true, sum_sub_I ka, zero_add]
    --> ⊢ (∑ x ∈ DC.IK, if x ∈ I nA then ∑ x_1 ∈ I nA, DC.s0 x * thD m (x + ↑nA).toNat (x_1 + ↑nA).toNat * ⟪c ((0, m), x), c ((0, m), x_1)⟫ else 0) = ∑ x ∈ I nA, ∑ x_1 ∈ I nA, DC.s0 x * thD m (x + ↑nA).toNat (x_1 + ↑nA).toNat * ⟪c ((0, m), x), c ((0, m), x_1)⟫
    exact sum_sub_I (ka.trans kb) _
  --> i : ℕ;  x✝¹ : i ∈ range (nL * nb);  j : ℕ;  x✝ : j ∈ range (nL * nb)
  --> ⊢ (if i / nb = 0 then if j / nb = 0 then if mo j ∈ I nA then DC.s0 (mo i) * DC.th m (mo i) (mo j) else 0 else 0 else 0) = HON m i j
  · rw [← ite_and, ← ite_and]; unfold mo HON; generalize i % nb = a; generalize j % nb = b
    --> a b : ℕ
    --> ⊢ (if (i / nb = 0 ∧ j / nb = 0) ∧ ↑b - ↑KB ∈ I nA then DC.s0 (↑a - ↑KB) * DC.th m (↑a - ↑KB) (↑b - ↑KB) else 0) = if i / nb = 0 ∧ j / nb = 0 ∧ adN b KB ≤ nA then (∑ t ∈ range (nt + 2), skD (a + nK - KB) t * lmN 0 t) * thN m (a + nK - KB) (b + nA - KB) else 0
    refine if_ctx_congr (by om) (fun h => congrArg₂ _ ?_ (th_num (by om) (by om) m)) fun _ => rfl
    --> h : i / nb = 0 ∧ j / nb = 0 ∧ adN b KB ≤ nA
    --> ⊢ DC.s0 (↑a - ↑KB) = ∑ t ∈ range (nt + 2), skD (a + nK - KB) t * lmN 0 t
    simp only [Cert.s0, lm_num, show ((a : ℤ) - KB + nK).toNat = a + nK - KB by omega]
theorem fock_eq (kb : KB ≤ nK) (c m) : DC.fock nlZ c m = QF (range (nL * nb)) (FON m) fun i => c (em m i) := by
  have ka : nP ≤ KB := by unfold KB; /-> ⊢ nP ≤ nA + lsz 11 -/ om
  have kz : KB ≤ nZ := by om
  refine Eq.trans ?_ ((QF_em (fun l b k a => if k = 0 then if a ∈ I nP then DC.FX m l b a else 0 else 0) c m).symm.trans (QF_congr fun i _ j _ => ?_))
  --> ⊢ DC.fock nlZ c m = ∑ l ∈ range nL, ∑ b ∈ I KB, ∑ k ∈ range nL, ∑ a ∈ I KB, (if k = 0 then if a ∈ I nP then DC.FX m l b a else 0 else 0) * ⟪c ((l, l + m), b), c ((k, k + m), a)⟫
  · simp only [Cert.fock, ite_mul, zero_mul, sum_ite_irrel, sum_const_zero, sum_ite_eq', show 0 ∈ range nL by simp [nL], if_true, sum_sub_I ka, zero_add]
    --> ⊢ ∑ x ∈ I (nQ + nA), ∑ x_1 ∈ range (nlZ x), ∑ p ∈ I nP, DC.FX m x_1 x p * ⟪c ((x_1, x_1 + m), x), c ((0, m), p)⟫ = ∑ x ∈ range nL, ∑ x_1 ∈ I KB, ∑ x_2 ∈ I nP, DC.FX m x x_1 x_2 * ⟪c ((x, x + m), x_1), c ((0, m), x_2)⟫
    rw [sum_comm, ← sum_sub_I kz]; /-> ⊢ … = ∑ a ∈ I nZ, if a ∈ I KB then ∑ x ∈ range nL, ∑ x_1 ∈ I nP, DC.FX m x a x_1 * ⟪c ((x, x + m), a), c ((0, m), x_1)⟫ else 0 -/ exact sum_congr rfl fun b _ => by unfold nlZ; /-> b : ℤ;  x✝ : b ∈ I nZ  ⊢ ∑ x ∈ range (if b ∈ I KB then nL else 0), ∑ p ∈ I nP, DC.FX m x b p * ⟪c ((x, x + m), b), c ((0, m), p)⟫ = if b ∈ I KB then ∑ x ∈ range nL, ∑ x_1 ∈ I nP, DC.FX m x b x_1 * ⟪c ((x, x + m), b), c ((0, m), x_1)⟫ else 0 -/ split_ifs <;> rfl
  --> i : ℕ;  x✝¹ : i ∈ range (nL * nb);  j : ℕ;  x✝ : j ∈ range (nL * nb)
  --> ⊢ (if j / nb = 0 then if mo j ∈ I nP then DC.FX m (i / nb) (mo i) (mo j) else 0 else 0) = FON m i j
  · rw [← ite_and]; unfold mo FON; generalize i % nb = a; generalize j % nb = b
    --> a b : ℕ
    --> ⊢ (if j / nb = 0 ∧ ↑b - ↑KB ∈ I nP then DC.FX m (i / nb) (↑a - ↑KB) (↑b - ↑KB) else 0) = if j / nb = 0 ∧ adN b KB ≤ nP then FXN m (i / nb) a (b + nP - KB) else 0
    refine if_ctx_congr (by om) (fun h => ?_) fun _ => rfl
    --> h : j / nb = 0 ∧ adN b KB ≤ nP
    --> ⊢ DC.FX m (i / nb) (↑a - ↑KB) (↑b - ↑KB) = FXN m (i / nb) a (b + nP - KB)
    rw [show (a : ℤ) - KB = (a + nZ - KB : ℕ) - nZ by omega, show (b : ℤ) - KB = (b + nP - KB : ℕ) - nP by om]; simp only [Cert.FX, FK_num]; /-> ⊢ ∑ x ∈ range nt, ∑ x_1 ∈ range MT, FKN (a + nZ - KB) (b + nP - KB) x x_1 * xk (sV x) x_1 m (i / nb) = FXN m (i / nb) a (b + nP - KB) -/ rfl
theorem V_near (h : L2.Facts) {m i j} (hm : m < nM) (hi : i < nL * nb) (hj : j < nL * nb) : |V1 (em m i) (em m j) - M1N m i j| ≤ 1 / 10 ^ 20 ∧ |M1N m i j| ≤ 10000 ∧
    (j ≤ i → |V2 (em m i) (em m j) - V2N m (i / nb) (j / nb) (adN (j % nb) (i % nb))| ≤ 1 / 10 ^ 20) := by
  obtain ⟨a, b, c⟩ := h.2.2.2.2.2.1.2 m hm (i / nb) (Nat.div_lt_of_lt_mul (by linarith)) (j / nb) (Nat.div_lt_of_lt_mul (by linarith))
  --> a : ∑ d ∈ range nE, |g1N m (i / nb) (j / nb) d| ≤ 10 ^ 38
  --> b : ∑ d ∈ range nE, ∑ e ∈ range nE, |g2N m (i / nb) (j / nb) d e| ≤ 10 ^ 38
  --> c : ∀ n < nb, |V1N m (i / nb) (j / nb) n| ≤ 10000
  have e : ((em m j).2 - (em m i).2).natAbs = adN (j % nb) (i % nb) := by simp only [em, mo, adN]; /-> ⊢ (↑(j % nb) - ↑KB - (↑(i % nb) - ↑KB)).natAbs = j % nb - i % nb + (i % nb - j % nb) -/ omega
  have p : 0 < nb := Nat.succ_pos _
  refine ⟨?_, c _ (by have := Nat.mod_lt i p; have := Nat.mod_lt j p; unfold adN; omega), fun l => ?_⟩
  --> ⊢ |V1 (em m i) (em m j) - M1N m i j| ≤ 1 / 10 ^ 20
  · rw [V1, e, sum_congr rfl fun d hd => by rw [sum_coo hd]]
    --> ⊢ |∑ d ∈ range nE, (if d < nD then ∑ k ∈ range nU, coA k d * t1 (em m i).1 (em m j).1 (powN k) (powN k) (sigN k) else -4 * aB (d - nD) * t1 (em m i).1 (em m j).1 (powN (nU + (d - nD))) (powN (nU + (d - nD))) (sigN (nU + (d - nD)))) * jj (DD nD bB d) ↑(adN (j % nb) (i % nb)) - M1N m i j| ≤ 1 / 10 ^ 20
    exact (near_sum (c := g1N m (i / nb) (j / nb)) fun d _ => J1_near (nD := nD) bB_ge d _).trans (by linarith)
  --> l : j ≤ i  ⊢ |V2 (em m i) (em m j) - V2N m (i / nb) (j / nb) (adN (j % nb) (i % nb))| ≤ 1 / 10 ^ 20
  · have l := Nat.div_le_div_right (c := nb) l
    --> l : j / nb ≤ i / nb
    have k (d) (hd : d ∈ range nE ×ˢ range nE) : ∑ k ∈ range nT ×ˢ range nT, coo k.1 d.1 * coo k.2 d.2 * t1 (em m i).1 (em m j).1 (powN k.1 + powN k.2) (powN k.1 + powN k.2) (sigN k.1 + sigN k.2) =
        g2N m (i / nb) (j / nb) d.1 d.2 := by
      rw [mem_product] at hd; rw [sum_product_right]; simp only [mul_comm (coo _ d.1) (coo _ d.2), mul_assoc (coo _ d.2), ← mul_sum]
      --> hd : d.1 ∈ range nE ∧ d.2 ∈ range nE
      --> ⊢ ∑ x ∈ range nT, coo x d.2 * ∑ i_1 ∈ range nT, coo i_1 d.1 * t1 (em m i).1 (em m j).1 (powN i_1 + powN x) (powN i_1 + powN x) (sigN i_1 + sigN x) = g2N m (i / nb) (j / nb) d.1 d.2
      simp only [sum_coo hd.1, sum_coo hd.2, g2N, h2N, G2N, if_pos l]; rfl
    rw [V2, e, sum_congr rfl fun d hd => by rw [k d hd], V2N, if_pos l, ← sum_product']; rw [← sum_product'] at b
    --> b : ∑ x ∈ range nE ×ˢ range nE, |g2N m (i / nb) (j / nb) x.1 x.2| ≤ 10 ^ 38
    --> ⊢ |∑ d ∈ range nE ×ˢ range nE, g2N m (i / nb) (j / nb) d.1 d.2 * jj (fun θ => DD nD bB d.1 θ * DD nD bB d.2 θ) ↑(adN (j % nb) (i % nb)) - ∑ x ∈ range nE ×ˢ range nE, g2N m (i / nb) (j / nb) x.1 x.2 * J2N (adN (j % nb) (i % nb)) x.1 x.2| ≤ 1 / 10 ^ 20
    exact (near_sum (c := fun d : ℕ × ℕ => g2N m (i / nb) (j / nb) d.1 d.2) fun d _ => J2_near (nD := nD) bB_ge d.1 d.2 _).trans (by linarith)
def GG : Finset Ix := (range nM ×ˢ range nL2 ×ˢ range (2 * nZ + 1)).image fun x => ((x.2.1, x.2.1 + x.1), (x.2.2 : ℤ) - nZ)
def gm (m l b : ℕ) : Ix := ((l, l + m), b - nZ)
def ST (m i j : ℕ) : ℝ := ∑ l ∈ range nL2, ∑ b ∈ range (2 * nZ + 1), √(omN l b) * V1 (gm m l b) (em m i) * (√(omN l b) * V1 (gm m l b) (em m j))
theorem om_pos (l b) : 0 ≤ omN l b := by unfold omN; /-> ⊢ 0 ≤ if l < nL2 then |omD l b| else 0 -/ positivity
theorem ST_eq (m) (v : ℕ → ℂ) : QF (range (nL * nb)) (ST m) v = ∑ l ∈ range nL2, ∑ b ∈ range (2 * nZ + 1), omN l b * ‖∑ j ∈ range (nL * nb), V1 (gm m l b) (em m j) • v j‖ ^ 2 := by
  unfold ST; /-> ⊢ QF (range (nL * nb)) (fun i j => ∑ l ∈ range nL2, ∑ b ∈ range (2 * nZ + 1), √(omN l b) * V1 (gm m l b) (em m i) * (√(omN l b) * V1 (gm m l b) (em m j))) v = … -/ simp only [mul_mul_mul_comm √(omN _ _) (V1 _ _), mul_self_sqrt (om_pos _ _), QF_sum, QF_mul, QF_outer, real_inner_self_eq_norm_sq]
theorem sum_GG (c : Ix → ℂ) : ∑ k ∈ GG, oo k.1.1 k.2 * ‖∑ j ∈ EE, V1 k j • c j‖ ^ 2 = ∑ m ∈ range nM, QF (range (nL * nb)) (ST m) fun i => c (em m i) := by
  rw [GG, sum_image (by intro a _ b _; simp only [Prod.ext_iff]; omega)]; simp only [sum_product, ST_eq]
  --> ⊢ ∑ x ∈ range nM, ∑ x_1 ∈ range nL2, ∑ x_2 ∈ range (2 * nZ + 1), oo x_1 (↑x_2 - ↑nZ) * ‖∑ x_3 ∈ EE, V1 ((x_1, x_1 + x), ↑x_2 - ↑nZ) x_3 • c x_3‖ ^ 2 = ∑ x ∈ range nM, ∑ l ∈ range nL2, ∑ b ∈ range (2 * nZ + 1), omN l b * ‖∑ j ∈ range (nL * nb), V1 (gm x l b) (em x j) • c (em x j)‖ ^ 2
  refine sum_congr rfl fun m hm => sum_congr rfl fun l _ => sum_congr rfl fun b hb => ?_
  --> m : ℕ;  hm : m ∈ range nM;  l : ℕ;  x✝ : l ∈ range nL2;  b : ℕ;  hb : b ∈ range (2 * nZ + 1)
  --> ⊢ oo l (↑b - ↑nZ) * ‖∑ x ∈ EE, V1 ((l, l + m), ↑b - ↑nZ) x • c x‖ ^ 2 = omN l b * ‖∑ j ∈ range (nL * nb), V1 (gm m l b) (em m j) • c (em m j)‖ ^ 2
  rw [oo_num _ (mem_range.1 hb)]; congr 3; refine ext_inner_left ℝ fun v => ?_
  --> v : ℂ  ⊢ ⟪v, …⟫ = ⟪v, …⟫
  simp only [inner_sum]; /-> ⊢ ∑ i ∈ EE, ⟪v, V1 ((l, l + m), ↑b - ↑nZ) i • c i⟫ = ∑ i ∈ range (nL * nb), ⟪v, V1 (gm m l b) (em m i) • c (em m i)⟫ -/ exact sum_EE' hm _ fun i hi => by rw [(V1_sel _ i (by simpa [ang] using hi.symm)).1, zero_smul, inner_zero_right]
theorem ST_le (h : L2.Facts) (m) (v : ℕ → ℂ) : QF (range (nL * nb)) (ST m) v ≤ (Gam⁻¹ - Gam2⁻¹) * (QF (range (nL * nb)) (fun i j => V2 (em m i) (em m j)) v -
    QF (range (nL * nb)) (fun i j => ∑ k ∈ range (nL * nb), V1 (em m k) (em m i) * V1 (em m k) (em m j)) v) := by
  obtain ⟨-, o, g, -⟩ := h.2.2.2.2.2.2.2.1
  --> o : ∀ l < nL2, ∀ b < 2 * nZ + 1, 1 / Gam2 + omN l b ≤ 1 / Gam ∧ (nlN b ≤ l ∨ omN l b = 0)
  --> g : Gam ≤ Gam2
  have g : 0 ≤ Gam⁻¹ - Gam2⁻¹ := sub_nonneg.2 (inv_anti₀ (by unfold Gam; positivity) g)
  let f (k : Ix) := ‖∑ j ∈ range (nL * nb), V1 k (em m j) • v j‖ ^ 2
  have te (i) := tame_bb (em m i)
  --> te : ∀ (i : ℕ), Tame (bb (em m i))
  have b := (orth_bb ((range nL ×ˢ I KB).image (fun x => ((x.1, x.1 + m), x.2)) ∪ {x ∈ range nL2 ×ˢ range (2 * nZ + 1) | nlN x.2 ≤ x.1}.image fun x => gm m x.1 x.2)).bessel tame_bb
    (Bdd.mul_tame bdd_vv (tame_comb (s := range (nL * nb)) (c := v) te))
  --> b : ∑ i ∈ image (fun x => ((x.1, x.1 + m), x.2)) (range nL ×ˢ I KB) ∪ image (fun x => gm m x.1 x.2) ({x ∈ range nL2 ×ˢ range (2 * nZ + 1) | nlN x.2 ≤ x.1}), ‖ip (bb i) fun x => ↑(vv x) * comb (range (nL * nb)) v (fun i => bb (em m i)) x‖ ^ 2 ≤ nsq fun x => ↑(vv x) * comb (range (nL * nb)) v (fun i => bb (em m i)) x
  have e (k) : ‖ip (bb k) fun x => vv x * comb (range (nL * nb)) v (fun i => bb (em m i)) x‖ ^ 2 = f k := by
    simp only [f, ip_mul_comb (tame_bb k) bdd_vv te, V1_eq, Complex.real_smul, mul_comm (v _)]
  simp only [e] at b; simp only [nsq, norm_mul, mul_pow, Complex.norm_real, norm_eq_abs, sq_abs, sq (vv _)] at b
  --> b : ∑ x ∈ …, f x ≤ ∫ (x : X), vv x * vv x * ‖…‖ ^ 2
  rw [int_pot te (bdd_vv.mulR bdd_vv) fun i j => V2_eq _ _, sum_union, sum_image (by intro a _ b _; simp only [Prod.ext_iff]; /-> b✝ : ∑ x ∈ image (fun x => ((x.1, x.1 + m), x.2)) (range nL ×ˢ I KB), f x + ∑ x ∈ image (fun x => gm m x.1 x.2) ({x ∈ range nL2 ×ˢ range (2 * nZ + 1) | nlN x.2 ≤ x.1}), f x ≤ QF (range (nL * nb)) (fun i j => V2 (em m i) (em m j)) v;  a : ℕ × ℤ;  a✝¹ : a ∈ ↑(range nL ×ˢ I KB);  b : ℕ × ℤ;  a✝ : b ∈ ↑(range nL ×ˢ I KB)  ⊢ (a.1 = b.1 ∧ a.1 + m = b.1 + m) ∧ a.2 = b.2 → a.1 = b.1 ∧ a.2 = b.2 -/ omega),
    sum_image (by intro a _ b _; simp only [gm, Prod.ext_iff]; omega), sum_filter, sum_product, sum_product, ← sum_mo fun l b => f ((l, l + m), b)] at b; swap
  --> b : … ≤ QF (range (nL * nb)) (fun i j => V2 (em m i) (em m j)) v
  --> ⊢ Disjoint (image (fun x => ((x.1, x.1 + m), x.2)) (range nL ×ˢ I KB)) (image (fun x => gm m x.1 x.2) ({x ∈ range nL2 ×ˢ range (2 * nZ + 1) | nlN x.2 ≤ x.1}))
  · refine disjoint_left.2 fun k a b => ?_
    --> k : Ix;  a : k ∈ image (fun x => ((x.1, x.1 + m), x.2)) (range nL ×ˢ I KB)
    --> b : k ∈ image (fun x => gm m x.1 x.2) ({x ∈ range nL2 ×ˢ range (2 * nZ + 1) | nlN x.2 ≤ x.1})
    --> ⊢ False
    obtain ⟨x, hx, rfl⟩ := mem_image.1 a; obtain ⟨y, hy, e⟩ := mem_image.1 b
    --> x : ℕ × ℤ;  hx : x ∈ range nL ×ˢ I KB
    --> a : ((x.1, x.1 + m), x.2) ∈ image (fun x => ((x.1, x.1 + m), x.2)) (range nL ×ˢ I KB)
    --> b : ((x.1, x.1 + m), x.2) ∈ image (fun x => gm m x.1 x.2) ({x ∈ range nL2 ×ˢ range (2 * nZ + 1) | nlN x.2 ≤ x.1})
    --> y : ℕ × ℕ;  hy : y ∈ {x ∈ range nL2 ×ˢ range (2 * nZ + 1) | nlN x.2 ≤ x.1}
    --> e : gm m y.1 y.2 = ((x.1, x.1 + m), x.2)
    clear * - hx hy e; simp only [mem_filter, mem_product, mem_range, mem_I, gm, Prod.ext_iff] at hx hy e
    --> hx : x.1 < nL ∧ x.2.natAbs ≤ KB;  hy : (y.1 < nL2 ∧ y.2 < 2 * nZ + 1) ∧ nlN y.2 ≤ y.1
    --> e : (y.1 = x.1 ∧ y.1 + m = x.1 + m) ∧ ↑y.2 - ↑nZ = x.2
    rw [nlN, if_pos (by unfold adN; omega)] at hy; /-> hy : (y.1 < nL2 ∧ y.2 < 2 * nZ + 1) ∧ nL ≤ y.1 -/ omega
  --> b : (∑ i ∈ range (nL * nb), f ((i / nb, i / nb + m), mo i) + ∑ x ∈ range nL2, ∑ y ∈ range (2 * nZ + 1), if nlN (x, y).2 ≤ (x, y).1 then f (gm m (x, y).1 (x, y).2) else 0) ≤ QF (range (nL * nb)) (fun i j => V2 (em m i) (em m j)) v
  simp only [ST_eq, QF_sum, QF_outer, real_inner_self_eq_norm_sq]
  --> ⊢ ∑ l ∈ range nL2, ∑ b ∈ range (2 * nZ + 1), omN l b * ‖∑ j ∈ range (nL * nb), V1 (gm m l b) (em m j) • v j‖ ^ 2 ≤ (Gam⁻¹ - Gam2⁻¹) * (… - ∑ x ∈ range (nL * nb), ‖∑ x_1 ∈ range (nL * nb), V1 (em m x) (em m x_1) • v x_1‖ ^ 2)
  refine le_trans ?_ (mul_le_mul_of_nonneg_left (le_sub_iff_add_le'.2 b) g); simp only [mul_sum]
  --> ⊢ … ≤ ∑ x ∈ range nL2, ∑ i ∈ range (2 * nZ + 1), (Gam⁻¹ - Gam2⁻¹) * if nlN i ≤ x then f (gm m x i) else 0
  refine sum_le_sum fun l hl => sum_le_sum fun k hk => ?_
  --> l : ℕ;  hl : l ∈ range nL2;  k : ℕ;  hk : k ∈ range (2 * nZ + 1)
  --> ⊢ omN l k * ‖∑ j ∈ range (nL * nb), V1 (gm m l k) (em m j) • v j‖ ^ 2 ≤ (Gam⁻¹ - Gam2⁻¹) * if nlN k ≤ l then f (gm m l k) else 0
  obtain ⟨a, b⟩ := o l (mem_range.1 hl) k (mem_range.1 hk)
  --> a : 1 / Gam2 + omN l k ≤ 1 / Gam;  b : nlN k ≤ l ∨ omN l k = 0
  split_ifs with c; swap; /-> c : ¬nlN k ≤ l  ⊢ omN l k * ‖∑ j ∈ range (nL * nb), V1 (gm m l k) (em m j) • v j‖ ^ 2 ≤ (Gam⁻¹ - Gam2⁻¹) * 0 -/ simp [b.resolve_left c]
  --> c : nlN k ≤ l
  --> ⊢ omN l k * ‖∑ j ∈ range (nL * nb), V1 (gm m l k) (em m j) • v j‖ ^ 2 ≤ (Gam⁻¹ - Gam2⁻¹) * f (gm m l k)
  exact mul_le_mul_of_nonneg_right (by linear_combination a) (sq_nonneg _)
theorem near_mul {a b x y : ℝ} (h : |a - x| ≤ 1 / 10 ^ 20) (k : |b - y| ≤ 1 / 10 ^ 20) (p : |x| ≤ 10000) (q : |y| ≤ 10000) : |a * b - x * y| ≤ 1 / 10 ^ 15 := by
  grw [show a * b - x * y = (a - x) * (b - y) + x * (b - y) + (a - x) * y by ring, abs_add_three, abs_mul, abs_mul, abs_mul, h, k, p, q]; /-> ⊢ 1 / 10 ^ 20 * (1 / 10 ^ 20) + 10000 * (1 / 10 ^ 20) + 1 / 10 ^ 20 * 10000 ≤ 1 / 10 ^ 15 -/ norm_num
theorem ST_near (h : L2.Facts) {m i j} (hm : m < Mw) (hi : i < nL * nb) (le : j ≤ i) : |ST m i j - STN m i j| ≤ 5 / 10 ^ 11 := by
  obtain ⟨sz, o, -, g, b, -⟩ := (and_assoc.trans (and_congr_right' (and_assoc.trans (and_congr_right' (and_assoc.trans (and_congr_right' and_assoc)))))).1 h.2.2.2.2.2.2.2
  --> sz : nL2 * (2 * nZ + 1) ≤ 50000
  --> o : ∀ l < nL2, ∀ b < 2 * nZ + 1, 1 / Gam2 + omN l b ≤ 1 / Gam ∧ (nlN b ≤ l ∨ omN l b = 0)
  --> g : ∀ m < Mw, ∀ l < nL2, ∀ k < nL, ∑ d ∈ range nE, |g3N m l k d| ≤ 10 ^ 38
  --> b : ∀ m < Mw, ∀ i < nL * nb, ∀ l < nL2, ∀ b < 2 * nZ + 1, |M3N m i l b| ≤ 10000
  rw [STN, if_pos le]
  --> ⊢ |ST m i j - ∑ l ∈ range nL2, ∑ b ∈ range (2 * nZ + 1), M3N m i l b * M3N m j l b| ≤ 5 / 10 ^ 11
  refine (near_range fun l hl => near_range (e := 1 / 10 ^ 15) fun k hk => ?_).trans (by grw [← mul_assoc, ← Nat.cast_mul, sz]; /-> ⊢ ↑50000 * (1 / 10 ^ 15) ≤ 5 / 10 ^ 11 -/ norm_num)
  --> l : ℕ;  hl : l < nL2;  k : ℕ;  hk : k < 2 * nZ + 1
  --> ⊢ |√(omN l k) * V1 (gm m l k) (em m i) * (√(omN l k) * V1 (gm m l k) (em m j)) - M3N m i l k * M3N m j l k| ≤ 1 / 10 ^ 15
  have n {i} (hi : i < nL * nb) : |√(omN l k) * V1 (gm m l k) (em m i) - M3N m i l k| ≤ 1 / 10 ^ 20 := by
    have o1 : omN l k ≤ 1 := by
      have : 1 / Gam ≤ 1 := div_le_self zero_le_one (le_add_of_nonneg_right (abs_nonneg _))
      linarith [(o l hl k hk).1, one_div_pos.2 (one_pos.trans_le Gam2_ge)]
    have a := g m hm l hl (i / nb) (Nat.div_lt_of_lt_mul (by linarith))
    --> a : ∑ d ∈ range nE, |g3N m l (i / nb) d| ≤ 10 ^ 38
    have e : ((em m i).2 - (gm m l k).2).natAbs = adN (i % nb + nZ) (k + KB) := by simp only [em, gm, mo, adN]; /-> ⊢ (↑(i % nb) - ↑KB - (↑k - ↑nZ)).natAbs = i % nb + nZ - (k + KB) + (k + KB - (i % nb + nZ)) -/ omega
    rw [M3N, ← mul_sub, abs_mul, abs_of_nonneg (sqrt_nonneg _), V1, e, sum_congr rfl fun d hd => by rw [sum_coo hd]]
    --> ⊢ √(omN l k) * |∑ d ∈ range nE, (if d < nD then ∑ k_1 ∈ range nU, coA k_1 d * t1 (gm m l k).1 (em m i).1 (powN k_1) (powN k_1) (sigN k_1) else -4 * aB (d - nD) * t1 (gm m l k).1 (em m i).1 (powN (nU + (d - nD))) (powN (nU + (d - nD))) (sigN (nU + (d - nD)))) * jj (DD nD bB d) ↑(adN (i % nb + nZ) (k + KB)) - V3N m l (i / nb) (adN (i % nb + nZ) (k + KB))| ≤ 1 / 10 ^ 20
    exact (mul_le_of_le_one_left (abs_nonneg _) (sqrt_le_one.2 o1)).trans ((near_sum (c := g3N m l (i / nb)) fun d _ => J1_near (nD := nD) bB_ge d _).trans (by linarith))
  exact near_mul (n hi) (n (le.trans_lt hi)) (b m hm i hi l hl k hk) (b m hm j (le.trans_lt hi) l hl k hk)
def fil (c : Ix → ℂ) : ℝ := ∑ m ∈ range nM, ∑ k ∈ range (nfD m), ‖∑ i ∈ range (nL * nb), fD m k i • c (em m i)‖ ^ 2
theorem blocks_ok (h : L2.Facts) (c : Ix → ℂ) : ∑ k ∈ GG, oo k.1.1 k.2 * ‖∑ j ∈ EE, V1 k j • c j‖ ^ 2 - fil c ≤ ∑ i ∈ EE, lev i.1.1 i.2 * ‖c i‖ ^ 2 + QF EE (fun i j => V1 i j - (V2 i j - ∑ k ∈ EE, V1 k i * V1 k j) / Gam2) c +
    2 * ∑ m ∈ range MT, DC.hole c m - 2 * ∑ n ∈ range nM, DC.fock nlZ c n := by
  have ⟨_, _, ⟨kb, _⟩, _, _, ⟨sz, _⟩, ps, _⟩ := h
  --> left✝³ : meshB 0 = 0 ∧ meshB (lsz 14 + 1) = 0 ∧ 0 < tB ∧ ∀ i < lsz 14 + 1, -1 ≤ PBN (meshB i) (meshB (i + 1)) 0 + ∑ k ∈ range 3, min 0 (PBN (meshB i) (meshB (i + 1)) (k + 1))
  --> left✝² : 0 < sgF ∧ 0 < nuN ∧ 1.1 * max (gB 0) (gB 1) ^ 2 + 1.1 * supA ^ 2 * rexp (sgF * R0) * (1 / (1 + sgF) ^ nM) + ∑ t ∈ range nB, ∑ u ∈ range nB, 17600 * aB t * aB u * (1 / (1 + (tauB t / 750 + tauB u / 750)) ^ nM) ≤ nuN ^ 2
  --> kb : KB ≤ nK
  --> right✝² : nL ≤ nN ∧ 0 ≤ etaN ∧ nuN + nuN ^ 2 / 50 ≤ wN 0 ∧ 2 * (cB + 1) * tB ≤ 1500 * etaN ∧ wN 0 + 50 + Gam2 ≤ etaN * (25 / 128 * ↑nZ ^ 2) + kap0 - muN
  --> left✝¹ : ∀ b < 2 * nZ + 1, ∀ n < nN, needN n b ≤ levN n b
  --> left✝ : ∀ b < 2 * nZ + 1, wN nN + 50 + Gam2 ≤ baseN nN b - if adN b nZ ≤ nK then dAN (b - lsz 3) else 0
  --> sz : nL * nb ≤ 10000
  --> right✝¹ : ∀ m < nM, ∀ l < nL, ∀ k < nL, ∑ d ∈ range nE, |g1N m l k d| ≤ 10 ^ 38 ∧ ∑ d ∈ range nE, ∑ e ∈ range nE, |g2N m l k d e| ≤ 10 ^ 38 ∧ ∀ n < nb, |V1N m l k n| ≤ 10000
  --> ps : ∀ m < nM, psd (nL * nb) fun i j => ((if i = j then levN (i / nb) (i % nb + nZ - KB) - 1e-6 else 0) + MMN m (max i j) (min i j) + 2 * if m < MT then HON m i j else 0) - 2 * FON m i j + ∑ k ∈ range (nfD m), fD m k i * fD m k j
  --> right✝ : (nL2 * (2 * nZ + 1) ≤ 50000 ∧ (∀ l < nL2, ∀ b < 2 * nZ + 1, 1 / Gam2 + omN l b ≤ 1 / Gam ∧ (nlN b ≤ l ∨ omN l b = 0)) ∧ Gam ≤ Gam2 ∧ (∀ m < Mw, ∀ l < nL2, ∀ k < nL, ∑ d ∈ range nE, |g3N m l k d| ≤ 10 ^ 38) ∧ ∀ m < Mw, ∀ i < nL * nb, ∀ l < nL2, ∀ b < 2 * nZ + 1, |M3N m i l b| ≤ 10000) ∧ True
  have G : 1 ≤ Gam := le_add_of_nonneg_right (abs_nonneg _)
  have e : ∑ m ∈ range MT, DC.hole c m = ∑ m ∈ range nM, if m < MT then DC.hole c m else 0 := by rw [← sum_filter]; congr 1; ext; simp [nM]; /-> a✝ : ℕ  ⊢ a✝ < MT → a✝ < MT + lsz 9 -/ omega
  rw [e, sum_EE, QF, sum_EE, mul_sum, mul_sum, ← sum_add_distrib, ← sum_add_distrib, ← sum_sub_distrib, fil, sum_GG, ← sum_sub_distrib]; refine sum_le_sum fun m hm => ?_
  --> m : ℕ;  hm : m ∈ range nM
  --> ⊢ (QF (range (nL * nb)) (ST m) fun i => c (em m i)) - ∑ k ∈ range (nfD m), ‖∑ i ∈ range (nL * nb), fD m k i • c (em m i)‖ ^ 2 ≤ (∑ i ∈ range (nL * nb), lev (em m i).1.1 (em m i).2 * ‖c (em m i)‖ ^ 2 + ∑ i ∈ range (nL * nb), ∑ y ∈ EE, (V1 (em m i) y - (V2 (em m i) y - ∑ k ∈ EE, V1 k (em m i) * V1 k y) / Gam2) * ⟪c (em m i), c y⟫ + 2 * if m < MT then DC.hole c m else 0) - 2 * DC.fock nlZ c m
  have p := QF_psd (v := fun i => c (em m i)) (ps m (mem_range.1 hm))
  --> p : 0 ≤ QF (range (nL * nb)) (fun i j => ((if i = j then levN (i / nb) (i % nb + nZ - KB) - 1e-6 else 0) + MMN m (max i j) (min i j) + 2 * if m < MT then HON m i j else 0) - 2 * FON m i j + ∑ k ∈ range (nfD m), fD m k i * fD m k j) fun i => c (em m i)
  rw [QF_add, QF_sum, QF_sub, QF_add, QF_add, QF_mul, QF_mul, QF_diag, ← fock_eq kb] at p
  --> p : 0 ≤ ((∑ x ∈ range (nL * nb), (levN (x / nb) (x % nb + nZ - KB) - 1e-6) * ‖c (em m x)‖ ^ 2 + QF (range (nL * nb)) (fun i j => MMN m (max i j) (min i j)) fun i => c (em m i)) + 2 * QF (range (nL * nb)) (fun i j => if m < MT then HON m i j else 0) fun i => c (em m i)) - 2 * DC.fock nlZ c m + ∑ b ∈ range (nfD m), QF (range (nL * nb)) (fun i j => fD m b i * fD m b j) fun i => c (em m i)
  simp only [QF_outer, real_inner_self_eq_norm_sq] at p
  --> p : 0 ≤ … + ∑ x ∈ range (nfD m), ‖∑ x_1 ∈ range (nL * nb), fD m x x_1 • c (em m x_1)‖ ^ 2
  have e1 : QF (range (nL * nb)) (fun i j => if m < MT then HON m i j else 0) (fun i => c (em m i)) = if m < MT then DC.hole c m else 0 := by
    split_ifs; /-> h✝ : m < MT  ⊢ (QF (range (nL * nb)) (fun i j => HON m i j) fun i => c (em m i)) = DC.hole c m -/ exacts [(hole_eq kb c m).symm, QF_zero]
  have e2 (i) : lev (em m i).1.1 (em m i).2 = levN (i / nb) (i % nb + nZ - KB) := by
    have : i % nb < 2 * KB + 1 := Nat.mod_lt i (Nat.succ_pos _)
    have kz : KB ≤ nZ := kb.trans (by unfold nK nZ nA; /-> ⊢ nQ + nP ≤ nQ + (nP + lsz 3) -/ omega)
    rw [← lev_num _ (by omega)]; congr 1; simp only [em, mo]; /-> ⊢ ↑(i % nb) - ↑KB = ↑(i % nb + nZ - KB) - ↑nZ -/ omega
  let S (i j) := ∑ k ∈ range (nL * nb), V1 (em m k) (em m i) * V1 (em m k) (em m j)
  let F (i j) := V1 (em m i) (em m j) - (V2 (em m i) (em m j) - if m < Mv then S i j else 0) / (if m < Mw then Gam2 else Gam) - if m < Mw then ST m i j else 0
  have e3 : QF (range (nL * nb)) F (fun i => c (em m i)) + QF (range (nL * nb)) (ST m) (fun i => c (em m i)) ≤ ∑ i ∈ range (nL * nb), ∑ j ∈ EE, (V1 (em m i) j - (V2 (em m i) j - ∑ k ∈ EE, V1 k (em m i) * V1 k j) / Gam2) * ⟪c (em m i), c j⟫ := by
    trans QF (range (nL * nb)) (fun i j => V1 (em m i) (em m j) - (V2 (em m i) (em m j) - S i j) / Gam2) fun i => c (em m i)
    --> ⊢ … ≤ QF (range (nL * nb)) (fun i j => V1 (em m i) (em m j) - (V2 (em m i) (em m j) - S i j) / Gam2) fun i => c (em m i)
    · have s : 0 ≤ QF (range (nL * nb)) S fun i => c (em m i) := by simp only [S, QF_sum, QF_outer]; /-> ⊢ 0 ≤ ∑ x ∈ range (nL * nb), ⟪∑ x_1 ∈ range (nL * nb), V1 (em m x) (em m x_1) • c (em m x_1), ∑ x_1 ∈ range (nL * nb), V1 (em m x) (em m x_1) • c (em m x_1)⟫ -/ exact sum_nonneg fun _ _ => real_inner_self_nonneg
      have s1 := mul_nonneg (inv_pos.2 (one_pos.trans_le G)).le s; have s2 := mul_nonneg (inv_pos.2 (one_pos.trans_le Gam2_ge)).le s
      --> s1 : 0 ≤ Gam⁻¹ * QF (range (nL * nb)) S fun i => c (em m i)
      --> s2 : 0 ≤ Gam2⁻¹ * QF (range (nL * nb)) S fun i => c (em m i)
      have t := ST_le h m fun i => c (em m i)
      --> t : (QF (range (nL * nb)) (ST m) fun i => c (em m i)) ≤ (Gam⁻¹ - Gam2⁻¹) * ((QF (range (nL * nb)) (fun i j => V2 (em m i) (em m j)) fun i => c (em m i)) - QF (range (nL * nb)) (fun i j => ∑ k ∈ range (nL * nb), V1 (em m k) (em m i) * V1 (em m k) (em m j)) fun i => c (em m i))
      simp only [F]; /-> ⊢ ((QF (range (nL * nb)) (fun i j => (V1 (em m i) (em m j) - (V2 (em m i) (em m j) - if m < Mv then S i j else 0) / if m < Mw then Gam2 else Gam) - if m < Mw then ST m i j else 0) fun i => c (em m i)) + …) ≤ … -/ split_ifs <;> simp only [S, div_eq_inv_mul, QF_sub, QF_mul, QF_zero] at s1 s2 ⊢ <;> linarith only [s1, s2, t]
    --> ⊢ (QF (range (nL * nb)) (fun i j => V1 (em m i) (em m j) - (V2 (em m i) (em m j) - S i j) / Gam2) fun i => c (em m i)) ≤ …
    refine le_of_eq (sum_congr rfl fun i _ => ?_)
    --> i : ℕ;  x✝ : i ∈ range (nL * nb)
    --> ⊢ ∑ y ∈ range (nL * nb), … i y * ⟪(fun i => c (em m i)) i, (fun i => c (em m i)) y⟫ = …
    have this (j) := sum_EE' hm (fun k => V1 k (em m i) * V1 k j) fun k hk => by rw [(V1_sel _ _ (by rwa [ang_em])).1, zero_mul]
    --> this : ∀ (j : Ix), ∑ i_1 ∈ EE, V1 i_1 (em m i) * V1 i_1 j = ∑ i_1 ∈ range (nL * nb), V1 (em m i_1) (em m i) * V1 (em m i_1) j
    simp only [this]; /-> ⊢ ∑ x ∈ range (nL * nb), (V1 (em m i) (em m x) - (V2 (em m i) (em m x) - S i x) / Gam2) * ⟪c (em m i), c (em m x)⟫ = ∑ x ∈ EE, (V1 (em m i) x - (V2 (em m i) x - ∑ i_1 ∈ range (nL * nb), V1 (em m i_1) (em m i) * V1 (em m i_1) x) / Gam2) * ⟪c (em m i), c x⟫ -/ rw [sum_EE' hm _ fun j hj => by simp [fun k => V1_sel (em m k) j (by rw [ang_em]; /-> j : Ix;  hj : ang j ≠ ↑m;  k : ℕ  ⊢ ↑m ≠ ang j -/ exact hj.symm)]]
  have n (i j) (hi : i < nL * nb) (l : j ≤ i) : |F i j - MMN m i j| ≤ 1 / 10 ^ 10 := by
    have N {i j} := @V_near h m i j (mem_range.1 hm)
    --> N : ∀ {i j : ℕ}, i < nL * nb → j < nL * nb → |V1 (em m i) (em m j) - M1N m i j| ≤ 1 / 10 ^ 20 ∧ |M1N m i j| ≤ 10000 ∧ (j ≤ i → |V2 (em m i) (em m j) - V2N m (i / nb) (j / nb) (adN (j % nb) (i % nb))| ≤ 1 / 10 ^ 20)
    have hj := l.trans_lt hi
    --> hj : j < nL * nb
    have s : |(if m < Mv then S i j else 0) - if m < Mv then SQN m i j else 0| ≤ 1 / 10 ^ 11 := by
      split_ifs; swap; /-> h✝ : ¬m < Mv  ⊢ |0 - 0| ≤ 1 / 10 ^ 11 -/ simp
      --> h✝ : m < Mv  ⊢ |S i j - SQN m i j| ≤ 1 / 10 ^ 11
      rw [SQN, if_pos l]; refine (near_range (e := 1 / 10 ^ 15) fun k hk => ?_).trans (by grw [sz]; /-> ⊢ ↑10000 * (1 / 10 ^ 15) ≤ 1 / 10 ^ 11 -/ norm_num)
      --> k : ℕ;  hk : k < nL * nb
      --> ⊢ |V1 (em m k) (em m i) * V1 (em m k) (em m j) - M1N m k i * M1N m k j| ≤ 1 / 10 ^ 15
      have this (a b x y : ℝ) : a * b - x * y = (a - x) * (b - y) + x * (b - y) + (a - x) * y := by ring
      grw [this, abs_add_three, abs_mul, abs_mul, abs_mul, (N hk hi).1, (N hk hj).1, (N hk hi).2.1, (N hk hj).2.1]; norm_num
    have this (a b c d x y z w g : ℝ) : a - (b - c) / g - d - (x - (y - z) / g - w) = a - x - (b - y - (c - z)) / g - (d - w) := by ring
    have G : 1 ≤ if m < Mw then Gam2 else Gam := by split_ifs; /-> h✝ : m < Mw  ⊢ 1 ≤ Gam2 -/ exacts [Gam2_ge, G]
    simp only [F, MMN]; rw [this]
    --> ⊢ |(V1 (em m i) (em m j) - M1N m i j - (V2 (em m i) (em m j) - V2N m (i / nb) (j / nb) (adN (j % nb) (i % nb)) - ((if m < Mv then S i j else 0) - if m < Mv then SQN m i j else 0)) / if m < Mw then Gam2 else Gam) - ((if m < Mw then ST m i j else 0) - if m < Mw then STN m i j else 0)| ≤ 1 / 10 ^ 10
    refine (abs_sub _ _).trans ((add_le_add ?_ ?_).trans (by norm_num : (5 / 10 ^ 11 + 5 / 10 ^ 11 : ℝ) ≤ _)); swap
    --> ⊢ |(if m < Mw then ST m i j else 0) - if m < Mw then STN m i j else 0| ≤ 5 / 10 ^ 11
    · split_ifs with k; exact ST_near h k hi l; /-> k : ¬m < Mw  ⊢ |0 - 0| ≤ 5 / 10 ^ 11 -/ norm_num
    --> ⊢ |V1 (em m i) (em m j) - M1N m i j - …| ≤ 5 / 10 ^ 11
    refine (abs_sub _ _).trans ((add_le_add (N hi hj).1 ?_).trans (by norm_num : (1 / 10 ^ 20 + (1 / 10 ^ 20 + 1 / 10 ^ 11) : ℝ) ≤ _))
    --> ⊢ |…| ≤ 1 / 10 ^ 20 + 1 / 10 ^ 11
    rw [abs_div]; /-> ⊢ |… - …| / |if m < Mw then Gam2 else Gam| ≤ 1 / 10 ^ 20 + 1 / 10 ^ 11 -/ exact (div_le_self (abs_nonneg _) (G.trans (le_abs_self _))).trans ((abs_sub _ _).trans (add_le_add ((N hi hj).2.2 l) s))
  have e4 := QF_near (s := range (nL * nb)) (M := F) (N := fun i j => MMN m (max i j) (min i j)) (v := fun i => c (em m i)) (fun _ _ => 1 / 10 ^ 10) (fun _ => 1) (by simp) (by simp)
    fun i hi j hj => by
      --> i : ℕ;  hi : i ∈ range (nL * nb);  j : ℕ;  hj : j ∈ range (nL * nb)
      --> ⊢ |F i j - MMN m (max i j) (min i j)| ≤ 1 / 10 ^ 10
      rcases le_total j i with l | l
      --> l : j ≤ i
      · rw [max_eq_left l, min_eq_right l]; /-> ⊢ |F i j - MMN m i j| ≤ 1 / 10 ^ 10 -/ exact n i j (mem_range.1 hi) l
      --> l : i ≤ j
      · rw [max_eq_right l, min_eq_left l, show F i j = F j i by simp only [F, S, ST, mul_comm (_ * V1 _ (em m i)), V_symm V1_eq (em m i) (em m j), V_symm V2_eq (em m i) (em m j), mul_comm (V1 _ (em m i))]]
        --> ⊢ |F j i - MMN m j i| ≤ 1 / 10 ^ 10
        exact n j i (mem_range.1 hj) l
  --> e4 : (QF (range (nL * nb)) (fun i j => MMN m (max i j) (min i j)) fun i => c (em m i)) - ∑ x ∈ range (nL * nb), (∑ y ∈ range (nL * nb), 1 / 10 ^ 10 * 1) / 1 * ‖c (em m x)‖ ^ 2 ≤ QF (range (nL * nb)) F fun i => c (em m i)
  have e5 : (∑ y ∈ range (nL * nb), 1 / 10 ^ 10 * 1) / 1 ≤ (0.000001 : ℝ) := by grw [sum_const, card_range, nsmul_eq_mul, sz]; /-> ⊢ ↑10000 * (1 / 10 ^ 10 * 1) / 1 ≤ 1e-6 -/ norm_num
  rw [← mul_sum] at e4; rw [e1] at p; simp only [sub_mul, sum_sub_distrib, ← mul_sum] at p; simp only [e2]
  --> e4 : … - … * ∑ i ∈ range (nL * nb), ‖c (em m i)‖ ^ 2 ≤ …
  --> p : 0 ≤ ((∑ x ∈ range (nL * nb), levN (x / nb) (x % nb + nZ - KB) * ‖c (em m x)‖ ^ 2 - 1e-6 * ∑ i ∈ range (nL * nb), ‖c (em m i)‖ ^ 2 + …) + 2 * if m < MT then DC.hole c m else 0) - 2 * DC.fock nlZ c m + …
  --> ⊢ … ≤ (∑ x ∈ range (nL * nb), levN (x / nb) (x % nb + nZ - KB) * ‖c (em m x)‖ ^ 2 + … + …) - 2 * DC.fock nlZ c m
  linarith [mul_le_mul_of_nonneg_right e5 (show 0 ≤ ∑ i ∈ range (nL * nb), ‖c (em m i)‖ ^ 2 by positivity)]
theorem one_ok (h1 : L1.Facts) (h : L2.Facts) {u : X → ℂ} (hu : Tame u) (hi : ∀ x, ind x.2 = 0 → u x = 0) {T : ℝ}
    (hT : ∀ S : Finset Ix, ∑ i ∈ S, (1500 * i.1.1 + 25 / 128 * (i.2 : ℝ) ^ 2) * ‖ip (bb i) u‖ ^ 2 ≤ T) :
    (∫ x, DC.Qx u x) - fil (fun i => ip (bb i) u) ≤ etaN * T + (kap0 - muN) * nsq u + ∫ x, vv x * ‖u x‖ ^ 2 := by
  have ⟨_, ⟨_, n0, _⟩, ⟨_, _, e0, nw, _⟩, _⟩ := h
  --> left✝³ : meshB 0 = 0 ∧ meshB (lsz 14 + 1) = 0 ∧ 0 < tB ∧ ∀ i < lsz 14 + 1, -1 ≤ PBN (meshB i) (meshB (i + 1)) 0 + ∑ k ∈ range 3, min 0 (PBN (meshB i) (meshB (i + 1)) (k + 1))
  --> left✝² : 0 < sgF;  n0 : 0 < nuN
  --> right✝² : 1.1 * max (gB 0) (gB 1) ^ 2 + 1.1 * supA ^ 2 * rexp (sgF * R0) * (1 / (1 + sgF) ^ nM) + ∑ t ∈ range nB, ∑ u ∈ range nB, 17600 * aB t * aB u * (1 / (1 + (tauB t / 750 + tauB u / 750)) ^ nM) ≤ nuN ^ 2
  --> left✝¹ : KB ≤ nK;  left✝ : nL ≤ nN;  e0 : 0 ≤ etaN;  nw : nuN + nuN ^ 2 / 50 ≤ wN 0
  --> right✝¹ : 2 * (cB + 1) * tB ≤ 1500 * etaN ∧ wN 0 + 50 + Gam2 ≤ etaN * (25 / 128 * ↑nZ ^ 2) + kap0 - muN
  obtain ⟨R, hR, le⟩ := DC.Qx_le nM nlZ alN (fun _ _ _ => exp_pos _) hu
  --> R : ℝ;  hR : HasSum (fun i => DC.dd nM nlZ alN i.1.1 i.2 * ‖ip (bb i) u‖ ^ 2) R
  --> le : ∫ (x : ℂ), DC.Qx u x ≤ R - 2 * ∑ m ∈ range DC.MT, DC.hole (fun i => ip (bb i) u) m + 2 * ∑ n ∈ range nM, DC.fock nlZ (fun i => ip (bb i) u) n
  have G := one_pos.trans_le Gam2_ge
  --> G : 0 < Gam2
  have o := one_body' bdd_vv V1_eq V2_eq (fun i j k => (V1_sel i j k).1) nM EE (fun i hi => by
      --> i : Ix;  hi : i ∈ EE  ⊢ 0 ≤ ang i ∧ ang i < ↑nM
      obtain ⟨x, hx, rfl⟩ := mem_image.1 hi; have := mem_range.1 (mem_product.1 hx).1; simp [ang, this]) G n0 wN GG (fun i => oo i.1.1 i.2) (fun _ => oo_pos _ _)
    (fun i ne a b => by
      --> i : Ix;  ne : i ∉ GG;  a : 0 ≤ ang i;  b : ang i < ↑nM  ⊢ oo i.1.1 i.2 = 0
      unfold oo omN; split_ifs with k l <;> try rfl
      --> k : i.2 ∈ I nZ;  l : i.1.1 < nL2  ⊢ |omD i.1.1 (i.2 + ↑nZ).toNat| = 0
      unfold ang at a b; rw [mem_I] at k
      --> a : 0 ≤ ↑i.1.2 - ↑i.1.1;  b : ↑i.1.2 - ↑i.1.1 < ↑nM;  k : i.2.natAbs ≤ nZ
      exact (ne (mem_image.2 ⟨(i.1.2 - i.1.1, i.1.1, (i.2 + nZ).toNat), by simp only [mem_product, mem_range]; omega, by simp only [Prod.ext_iff, true_and]; omega⟩)).elim) (low_ok h) (far_ok h1 h)
    (fun i => etaN * (1500 * i.1.1 + 25 / 128 * (i.2 : ℝ) ^ 2)) (fun i => DC.dd nM nlZ alN i.1.1 i.2 + (muN - kap0))
    (fun i z _ => le_trans (by simp only [z, if_true]; split_ifs <;> linarith [(oo_le i.1.1 i.2).1, (oo_le 0 i.2).1]) (lev_ge h i.1.1 i.2))
    (fun i z => le_trans (by simp only [z, if_false]; split_ifs <;> linarith [(oo_le i.1.1 i.2).1, (oo_le 0 i.2).1]) (lev_ge h i.1.1 i.2))
    (fun i ne a b => (if_pos (by
      --> i : Ix;  ne : i ∉ EE;  a : 0 ≤ ang i;  b : ang i < ↑nM  ⊢ nlZ i.2 ≤ i.1.1
      contrapose! ne; unfold nlZ at ne; unfold ang at a b; split_ifs at ne with k; swap; /-> a : 0 ≤ ↑i.1.2 - ↑i.1.1;  b : ↑i.1.2 - ↑i.1.1 < ↑nM;  k : i.2 ∉ I KB;  ne : i.1.1 < 0  ⊢ i ∈ EE -/ omega
      --> a : 0 ≤ ↑i.1.2 - ↑i.1.1;  b : ↑i.1.2 - ↑i.1.1 < ↑nM;  k : i.2 ∈ I KB;  ne : i.1.1 < nL  ⊢ i ∈ EE
      exact mem_image.2 ⟨(i.1.2 - i.1.1, i.1.1, i.2), by simp only [mem_product, mem_range, k, and_true]; omega, by simp [Prod.ext_iff]; omega⟩)).ge.trans (lev_ge h i.1.1 i.2))
    hu hi (T := etaN * T) (fun S => by simp only [mul_assoc etaN, ← mul_sum]; /-> S : Finset Ix  ⊢ etaN * ∑ i ∈ S, (1500 * ↑i.1.1 + 25 / 128 * ↑i.2 ^ 2) * ‖ip (bb i) u‖ ^ 2 ≤ etaN * T -/ exact mul_le_mul_of_nonneg_left (hT S) e0)
    ((hR.add ((parseval_bb hu hi).mul_left (muN - kap0))).congr_fun fun i => add_mul ..)
  --> o : (∑ i ∈ EE, (etaN * (1500 * ↑i.1.1 + 25 / 128 * ↑i.2 ^ 2) - (DC.dd nM nlZ alN i.1.1 i.2 + (muN - kap0))) * ‖ip (bb i) u‖ ^ 2 + QF EE (fun i j => V1 i j - (V2 i j - ∑ k ∈ EE, V1 k i * V1 k j) / Gam2) fun i => ip (bb i) u) - ∑ k ∈ GG, oo k.1.1 k.2 * ‖∑ j ∈ EE, V1 k j • ip (bb j) u‖ ^ 2 ≤ etaN * T - (R + (muN - kap0) * nsq u) + ∫ (x : X), vv x * ‖u x‖ ^ 2
  have b := blocks_ok h fun i => ip (bb i) u
  --> b : (∑ k ∈ GG, oo k.1.1 k.2 * ‖∑ j ∈ EE, V1 k j • ip (bb j) u‖ ^ 2 - fil fun i => ip (bb i) u) ≤ (∑ i ∈ EE, lev i.1.1 i.2 * ‖ip (bb i) u‖ ^ 2 + QF EE (fun i j => V1 i j - (V2 i j - ∑ k ∈ EE, V1 k i * V1 k j) / Gam2) fun i => ip (bb i) u) + 2 * ∑ m ∈ range MT, DC.hole (fun i => ip (bb i) u) m - 2 * ∑ n ∈ range nM, DC.fock nlZ (fun i => ip (bb i) u) n
  simp only [lev] at b le; /-> le : ∫ (x : ℂ), DC.Qx u x ≤ R - 2 * ∑ m ∈ range MT, DC.hole (fun i => ip (bb i) u) m + …;  b : … ≤ (∑ i ∈ EE, (etaN * (1500 * ↑i.1.1 + 25 / 128 * ↑i.2 ^ 2) - (DC.dd nM nlZ alN i.1.1 i.2 + (muN - kap0))) * ‖ip (bb i) u‖ ^ 2 + …) + … - … -/ linarith
end NS
end
end

-- Module L3
def L3.Facts : Prop :=
  (((Numerics.«meshV» (0 : ℕ)) = (0 : ℝ)) ∧ (((Numerics.«meshV» ((Numerics.«lsz» (15 : ℕ)) + (1 : ℕ))) = (0 : ℝ)) ∧ (∀ «i» : ℕ, «i» < ((Numerics.«lsz» (15 : ℕ)) + (1 : ℕ)) → ((-(Numerics.«lpar» (9 : ℕ))) ≤ ((Numerics.«PVN» (Numerics.«meshV» «i») (Numerics.«meshV» («i» + (1 : … (the rest restates the numerics in Lean)
section
set_option maxHeartbeats 200000
noncomputable section
namespace NS
open Finset Real Numerics
open scoped RealInnerProductSpace

theorem ind_of {θ : ℝ} (h : |θ| ≤ 2.1) : ind θ = 1 := if_pos (by have := pi_gt_d2; have := abs_le.1 h; /-> this✝ : 3.14 < π;  this : -2.1 ≤ θ ∧ θ ≤ 2.1  ⊢ θ ∈ Set.Ioc (-π) π -/ constructor <;> linarith)
theorem on_ring {θ} (h : ind θ = 1) (f) : fold θ = θ ∧ cut f θ = cos (f θ) := by
  have : θ ∈ Set.Ioc (-π) π := by by_contra c; rw [ind, if_neg c] at h; /-> h : 0 = 1;  c : θ ∉ Set.Ioc (-π) π  ⊢ False -/ simp at h
  exact ⟨by rw [fold, if_neg this.2.not_gt, if_neg this.1.not_ge], if_pos this⟩
def Vee (x y : X) : ℝ := gsum nt aV tauV ‖toS x - toS y‖
theorem Ker_le (Z : Fin 40 → X) (hZ : ∀ j, ind (Z j).2 = 1 → |(Z j).2| ≤ 2.1) : 1 / 2 * ∑ i, ∑ j, DC.Ker VV (Z i) (Z j) ≤
    ∑ i, ∑ j ∈ Iio i, Vee (foldX (Z i)) (foldX (Z j)) + (∑ t ∈ range nt, aV t) / 2 * ∑ i, ind (Z i).2 + 800 * wrapN := by
  have a : ∑ i, ∑ j, DC.Ker VV (Z i) (Z j) ≤ ∑ i, ∑ j, (ind (Z i).2 * ind (Z j).2 * Vee (Z i) (Z j) + wrapN) := by
    simp only [Cert.Ker, Vee, gsum, wrapN, mul_sum, ← sum_add_distrib, sum_comm (t := range nt)]; refine sum_le_sum fun t _ => ?_
    --> t : ℕ;  x✝ : t ∈ range nt
    --> ⊢ ∑ x, ∑ x_1, ∑ x_2 ∈ I nQ, VV t x_2 * k1 (sV t) x_2 (Z x) (Z x_1) ≤ ∑ x, ∑ x_1, (ind (Z x).2 * ind (Z x_1).2 * (aV t * rexp (-tauV t * ‖toS (Z x) - toS (Z x_1)‖ ^ 2)) + aV t * (4 * rexp (-(64 / 25 * tauV t) * 2.08 ^ 2)))
    have hb : 1 ≤ 64 / 25 * tauV t := by linarith [tauV_ge t]
    have a0 : 0 ≤ aV t := abs_nonneg _
    have e (q) : VV t q = aV t * gq (64 / 25 * tauV t) q := by simp [VV, VN, gqN, gq]
    have this (i j) : ∃ S, HasSum (fun q => VV t q * k1 (sV t) q (Z i) (Z j)) S ∧ S ≤ ind (Z i).2 * ind (Z j).2 * (aV t * rexp (-tauV t * ‖toS (Z i) - toS (Z j)‖ ^ 2)) +
        aV t * (4 * rexp (-(64 / 25 * tauV t) * 2.08 ^ 2)) := by
      rcases ind_cases (Z i).2 with a | a; /-> a : ind (Z i).2 = 0 -/ exact ⟨0, by simp [k1, a], by rw [a]; simp; /-> ⊢ 0 ≤ aV t * (4 * rexp (-(64 / 25 * tauV t * 2.08 ^ 2))) -/ positivity⟩
      --> a : ind (Z i).2 = 1
      rcases ind_cases (Z j).2 with b | b; /-> b : ind (Z j).2 = 0 -/ exact ⟨0, by simp [k1, b], by rw [b]; simp; positivity⟩
      --> b : ind (Z j).2 = 1
      obtain ⟨S, s, -, l⟩ := poisson (g := 2.08) (Δ := (Z i).2 - (Z j).2) hb (by norm_num) (by linarith [hZ i a, hZ j b, abs_sub (Z i).2 (Z j).2, pi_gt_d2])
      --> S : ℝ;  s : HasSum (fun q => gq (64 / 25 * tauV t) ↑q * cos (↑q * ((Z i).2 - (Z j).2))) S
      --> l : S ≤ rexp (-(64 / 25 * tauV t) * ((Z i).2 - (Z j).2) ^ 2) + 4 * rexp (-(64 / 25 * tauV t) * 2.08 ^ 2)
      refine ⟨_, (s.mul_left (aV t * gk (sV t) (Z i).1 (Z j).1)).congr_fun fun q => by rw [e, k1, a, b]; ring, ?_⟩
      --> ⊢ aV t * gk (sV t) (Z i).1 (Z j).1 * S ≤ …
      have g0 : 0 ≤ gk (sV t) (Z i).1 (Z j).1 := (exp_pos _).le
      have g1 : gk (sV t) (Z i).1 (Z j).1 ≤ 1 := by simpa only [rg, pow_zero, one_mul, gk] using rg_le (sV_pos t) ((Z i).1 - (Z j).1)
      rw [a, b, exp_toS, ← sV]; /-> ⊢ … ≤ 1 * 1 * (aV t * (gk (sV t) (Z i).1 (Z j).1 * rexp (-(64 / 25 * tauV t) * ((Z i).2 - (Z j).2) ^ 2))) + … -/ linear_combination aV t * gk (sV t) (Z i).1 (Z j).1 * l + aV t * (4 * rexp (-(64 / 25 * tauV t) * 2.08 ^ 2)) * g1
    choose S s l using this
    --> S : Fin 40 → Fin 40 → ℝ
    --> s : ∀ (i j : Fin 40), HasSum (fun q => VV t q * k1 (sV t) q (Z i) (Z j)) (S i j)
    --> l : ∀ (i j : Fin 40), S i j ≤ ind (Z i).2 * ind (Z j).2 * (aV t * rexp (-tauV t * ‖toS (Z i) - toS (Z j)‖ ^ 2)) + aV t * (4 * rexp (-(64 / 25 * tauV t) * 2.08 ^ 2))
    simp only [sum_comm (t := I nQ)]
    --> ⊢ ∑ y ∈ I nQ, ∑ x, ∑ x_1, VV t y * k1 (sV t) y (Z x) (Z x_1) ≤ …
    refine (sum_le_hasSum _ (fun q _ => ?_) (hasSum_sum fun i _ => hasSum_sum fun j _ => s i j)).trans (sum_le_sum fun i _ => sum_le_sum fun j _ => l i j)
    --> q : ℤ;  x✝ : q ∉ I nQ  ⊢ 0 ≤ ∑ i, ∑ i_1, VV t q * k1 (sV t) q (Z i) (Z i_1)
    simp only [← mul_sum, e]; /-> ⊢ 0 ≤ aV t * gq (64 / 25 * tauV t) ↑q * ∑ i, ∑ i_1, k1 (sV t) q (Z i) (Z i_1) -/ exact mul_nonneg (mul_nonneg a0 (gq_pos (by linarith) _).le) (k1_nonneg (sV_pos t) q Z)
  simp only [sum_add_distrib, sum_const, card_univ, Fintype.card_fin, nsmul_eq_mul, Nat.cast_ofNat] at a
  --> a : ∑ i, ∑ j, DC.Ker VV (Z i) (Z j) ≤ ∑ x, ∑ x_1, ind (Z x).2 * ind (Z x_1).2 * Vee (Z x) (Z x_1) + 40 * (40 * wrapN)
  rw [sum_Iio (K := fun i j => ind (Z i).2 * ind (Z j).2 * Vee (Z i) (Z j)) fun i j => by rw [Vee, Vee, norm_sub_rev]; ring] at a
  --> a : ∑ i, ∑ j, DC.Ker VV (Z i) (Z j) ≤ 2 * ∑ i, ∑ j < i, ind (Z i).2 * ind (Z j).2 * Vee (Z i) (Z j) + ∑ i, ind (Z i).2 * ind (Z i).2 * Vee (Z i) (Z i) + 40 * (40 * wrapN)
  have b : ∑ i, ind (Z i).2 * ind (Z i).2 * Vee (Z i) (Z i) = (∑ t ∈ range nt, aV t) * ∑ i, ind (Z i).2 := by
    rw [mul_sum]; /-> ⊢ ∑ i, ind (Z i).2 * ind (Z i).2 * Vee (Z i) (Z i) = ∑ i, (∑ t ∈ range nt, aV t) * ind (Z i).2 -/ exact sum_congr rfl fun i _ => by rcases ind_cases (Z i).2 with a | a <;> simp [a, Vee, gsum]
  have c (x y : X) : ind x.2 * ind y.2 * Vee x y ≤ Vee (foldX x) (foldX y) := by
    have : 0 ≤ Vee (foldX x) (foldX y) := by unfold Vee gsum aV; /-> ⊢ 0 ≤ ∑ t ∈ range nt, |aVD t| * rexp (-tauV t * ‖toS (foldX x) - toS (foldX y)‖ ^ 2) -/ positivity
    rcases ind_cases x.2 with a | a; /-> a : ind x.2 = 0 -/ simpa [a]
    --> a : ind x.2 = 1
    rcases ind_cases y.2 with b | b; /-> b : ind y.2 = 0 -/ simpa [b]
    --> b : ind y.2 = 1
    simp [a, b, foldX, (on_ring a id).1, (on_ring b id).1]
  linarith [sum_le_sum fun i (_ : i ∈ univ) => sum_le_sum fun j (_ : j ∈ Iio i) => c (Z i) (Z j)]
theorem nuc_out {n} {a τ : ℕ → ℝ} (ha : ∀ t, 0 ≤ a t) (hτ : ∀ t, 0 < τ t) {x : X} (h : 1.2 ≤ |x.2|) : nuc n a τ x ≤ ∑ t ∈ range n, 4 * a t * cbN (64 / 25 * τ t) := by
  refine sum_le_sum fun t _ => ?_
  --> t : ℕ;  x✝ : t ∈ range n
  --> ⊢ 4 * a t * (rg 0 (τ t / 750) x.1 * cb (64 / 25 * τ t) x.2) ≤ 4 * a t * cbN (64 / 25 * τ t)
  have := ha t; have := hτ t
  --> this✝ : 0 ≤ a t;  this : 0 < τ t
  gcongr; refine (mul_le_of_le_one_left (cb_pos _ _) (rg_le (by positivity) _)).trans ?_
  --> ⊢ cb (64 / 25 * τ t) x.2 ≤ cbN (64 / 25 * τ t)
  rw [show cb _ x.2 = cb (64 / 25 * τ t) |x.2| by rcases abs_choice x.2 with e | e <;> simp only [e, cb_even]]
  --> ⊢ cb (64 / 25 * τ t) |x.2| ≤ cbN (64 / 25 * τ t)
  refine sum_le_sum fun i hi => ?_
  --> i : ℕ;  hi : i ∈ range 10
  --> ⊢ rexp (-(64 / 25 * τ t) * (|x.2| - zz i) ^ 2) ≤ rexp (-(64 / 25 * τ t) * (1.2 - zzN i) ^ 2)
  have := (abs_le.1 (zz_le (mem_range.1 hi))).2
  --> this : zz i ≤ 1.05
  rw [neg_mul, neg_mul, show zzN i = zz i from rfl]; gcongr; /-> ⊢ 0 ≤ 1.2 - zz i -/ linarith
theorem tauS_pos (t) : 0 < tauS t := by unfold tauS; /-> ⊢ 0 < 0.4 + |tauSD t| -/ positivity
theorem tauB_pos (t) : 0 < tauB t := by unfold tauB; /-> ⊢ 0 < 28 + |tauBD t| -/ positivity
def vN (x : X) : ℝ := -1 * (nuc nS aS tauS x + nuc nB aB tauB x + muN)
theorem bdd_vN : BddR vN := by
  unfold vN; simp only [← nuc_eq]
  --> ⊢ BddR fun x => -1 * (4 * ∑ i ∈ range 10, gsum nS aS tauS ‖toS x - Rn i‖ + 4 * ∑ i ∈ range 10, gsum nB aB tauB ‖toS x - Rn i‖ + muN)
  exact .mulR (.constR _) (.addR (.addR (.mulR (.constR _) (.sumR fun _ _ => bdd_gsum tauS_pos (by fun_prop))) (.mulR (.constR _) (.sumR fun _ _ => bdd_gsum tauB_pos (by fun_prop)))) (.constR _))
def UU (x : X) : ℝ := DC.Pot (DC.uc VV) x + kap0 * ind x.2
theorem bdd_UU : BddR UU := by
  have i : BddR fun x : X => ind x.2 := tame_ind.1.comp measurable_snd
  exact .addR (.sumR fun q _ => .sumR fun t _ => .sumR fun m _ => .mulR (.constR _) (.mulR ((tame_hr (sV_pos t) m).1.comp measurable_fst)
    (.mulR i (.of (by fun_prop) 1 fun _ => abs_cos_le_one _)))) (.mulR (.constR _) i)
theorem kin_mul {u} (h : Sm u) (c : ℝ) : kin (fun x => c * u x) = c ^ 2 * kin u := by
  have a (x) : lw (fun x => c * u x) x = c * lw u x := by simp [lw, fderiv_const_mul (h.diff x)]; /-> ⊢ 2⁻¹ * (↑c * (fderiv ℝ u x) (1, 0)) + Complex.I / 2 * (↑c * (fderiv ℝ u x) (Complex.I, 0)) + x.1 / 2 * (↑c * u x) = ↑c * (2⁻¹ * (fderiv ℝ u x) (1, 0) + Complex.I / 2 * (fderiv ℝ u x) (Complex.I, 0) + x.1 / 2 * u x) -/ ring
  have b (x) : dz (fun x => c * u x) x = c * dz u x := by simp [dz, fderiv_const_mul (h.diff x)]
  simp [kin, nsq, a, b, mul_pow, integral_const_mul]; /-> ⊢ 1500 * (c ^ 2 * ∫ (a : X), ‖lw u a‖ ^ 2) + 25 / 128 * (c ^ 2 * ∫ (a : X), ‖dz u a‖ ^ 2) = c ^ 2 * ((1500 * ∫ (x : X), ‖lw u x‖ ^ 2) + 25 / 128 * ∫ (x : X), ‖dz u x‖ ^ 2) -/ ring
theorem bdd_Vee : BddR fun Z : Fin 40 → X => ∑ i, ∑ j ∈ Iio i, Vee (Z i) (Z j) :=
  .sumR fun _ _ => .sumR fun _ _ => bdd_gsum (fun t => by linarith [tauV_ge t]) (by fun_prop)
theorem fil_ok {ψ : (Fin 40 → X) → ℂ} (t : Tame ψ) (a : Anti ψ) : ∃ F, 40 * F ≤ filN * nsq ψ ∧ HasI 1 (fun Y => fil fun i => ip (bb i) (sl ψ Y)) F := by
  have this (m k : ℕ) : ∃ F, 40 * F ≤ (∑ i ∈ range (nL * nb), fD m k i ^ 2) * nsq ψ ∧ HasI 1 (fun Y => ‖∑ i ∈ range (nL * nb), fD m k i • ip (bb (em m i)) (sl ψ Y)‖ ^ 2) F := by
    have te (i) := tame_bb (em m i)
    --> te : ∀ (i : ℕ), Tame (bb (em m i))
    have o : Orth (range (nL * nb)) fun i => bb (em m i) := fun i _ j _ => (orth_bb {em m i, em m j} _ (by simp) _ (by simp)).trans (if_congr ⟨fun e => by
      --> i : ℕ;  x✝¹ : i ∈ range (nL * nb);  j : ℕ;  x✝ : j ∈ range (nL * nb);  e : em m i = em m j  ⊢ i = j
      simp only [em, mo, Prod.ext_iff] at e; rw [← Nat.div_add_mod i nb, ← Nat.div_add_mod j nb, e.1.1]; omega, congrArg _⟩ rfl rfl)
    obtain ⟨x, y, l, p, q⟩ := pauli_gen (A := X) (n := 39) {()} (fun _ _ => 1) (fun _ _ => ∑ i ∈ range (nL * nb), fD m k i ^ 2) (by simp [QF])
      (v := fun _ => comb (range (nL * nb)) (fun i => fD m k i) fun i => bb (em m i)) (fun _ => tame_comb te) (fun _ => t) (fun _ => a) fun _ _ _ _ => by
        --> x✝³ : Unit;  x✝² : x✝³ ∈ {()};  x✝¹ : Unit;  x✝ : x✝¹ ∈ {()}
        --> ⊢ ip (comb (range (nL * nb)) (fun i => ↑(fD m k i)) fun i => bb (em m i)) (comb (range (nL * nb)) (fun i => ↑(fD m k i)) fun i => bb (em m i)) = ↑…
        rw [comb_ip (tame_comb te) te, sum_congr rfl fun i hi => by rw [o.ip_comb te hi]]; /-> ⊢ ∑ i ∈ range (nL * nb), (starRingEnd ℂ) ↑(fD m k i) * ↑(fD m k i) = ↑(∑ i ∈ range (nL * nb), fD m k i ^ 2) -/ simp [sq]
    --> x y : ℝ;  l : x ≤ y
    --> p : HasI (↑(Nat.factorial 39)) (fun Y => ∑ a ∈ {()}, ∑ b ∈ {()}, 1 * ⟪ip (comb (range (nL * nb)) (fun i => ↑(fD m k i)) fun i => bb (em m i)) (sl ψ Y), ip (comb (range (nL * nb)) (fun i => ↑(fD m k i)) fun i => bb (em m i)) (sl ψ Y)⟫) x
    --> q : HasI (↑(39 + 1).factorial) (fun Z => ∑ a ∈ {()}, ∑ b ∈ {()}, 1 * ((∑ i ∈ range (nL * nb), fD m k i ^ 2) * ⟪ψ Z, ψ Z⟫)) y
    have e (Y) : ip (comb (range (nL * nb)) (fun i => fD m k i) fun i => bb (em m i)) (sl ψ Y) = ∑ i ∈ range (nL * nb), fD m k i • ip (bb (em m i)) (sl ψ Y) := by
      simp only [ip, comb, map_sum, sum_mul, sl]; rw [integral_finsetSum _ fun i _ => ((te i).const_mul _).ipi (t.slice Y)]; /-> ⊢ ∑ i ∈ range (nL * nb), ∫ (a : X), (starRingEnd ℂ) (↑(fD m k i) * bb (em m i) a) * ψ (Fin.cons a Y) = ∑ i ∈ range (nL * nb), fD m k i • ∫ (x : X), (starRingEnd ℂ) (bb (em m i) x) * ψ (Fin.cons x Y) -/ simp [mul_assoc, integral_const_mul]
    simp only [sum_singleton, one_mul, real_inner_self_eq_norm_sq, e] at p q
    --> p : HasI (↑(Nat.factorial 39)) (fun Y => ‖∑ i ∈ range (nL * nb), fD m k i • ip (bb (em m i)) (sl ψ Y)‖ ^ 2) x
    --> q : HasI (↑(39 + 1).factorial) (fun Z => (∑ i ∈ range (nL * nb), fD m k i ^ 2) * ‖ψ Z‖ ^ 2) y
    refine ⟨_, ?_, hasI p.1⟩; rw [p.2, nsq, ← integral_const_mul, q.2]; simp only [Nat.factorial]; push_cast; /-> ⊢ 40 * (20397882081197443358640281739902897356800000000 * x) ≤ 815915283247897734345611269596115894272000000000 * y -/ linarith
  choose F l i using this
  --> F : ℕ → ℕ → ℝ;  l : ∀ (m k : ℕ), 40 * F m k ≤ (∑ i ∈ range (nL * nb), fD m k i ^ 2) * nsq ψ
  --> i : ∀ (m k : ℕ), HasI 1 (fun Y => ‖∑ i ∈ range (nL * nb), fD m k i • ip (bb (em m i)) (sl ψ Y)‖ ^ 2) (F m k)
  refine ⟨_, ?_, .sum _ fun m => .sum _ (i m)⟩
  --> ⊢ 40 * ∑ i ∈ range nM, ∑ i_1 ∈ range (nfD i), F i i_1 ≤ filN * nsq ψ
  simp only [filN, mul_sum, sum_mul (range nM), sum_mul (range (nfD _))]; /-> ⊢ ∑ x ∈ range nM, ∑ i ∈ range (nfD x), 40 * F x i ≤ ∑ x ∈ range nM, ∑ i ∈ range (nfD x), (∑ i_1 ∈ range (nL * nb), fD x i i_1 ^ 2) * nsq ψ -/ exact sum_le_sum fun m _ => sum_le_sum fun k _ => l m k
theorem core_ok (h1 : L1.Facts) (h2 : L2.Facts) (h3 : L3.Facts) {ψ : (Fin 40 → X) → ℂ} (h : Sm ψ) (ha : Anti ψ) :
    0 ≤ (∫ Z, (∑ i, ∑ j ∈ Iio i, Vee (Z i) (Z j) + (800 * wrapN + C0N + filN)) * ‖ψ Z‖ ^ 2) + ((39 : ℕ) + 1) * ∫ Y, (etaN * kin (sl ψ Y) + ∫ x, vN x * ‖sl ψ Y x‖ ^ 2) := by
  obtain ⟨f, f', d, bf, fc, f0, fb⟩ := exists_angle
  --> f f' : ℝ → ℝ;  d : ∀ (θ : ℝ), HasDerivAt f (f' θ) θ;  bf : BddR f'
  --> fc : ∀ (θ : ℝ), 2.1 ≤ |θ| → cos (f θ) = 0;  f0 : ∀ (θ : ℝ), |θ| ≤ 1.2 → f θ = 0 ∧ f' θ = 0
  --> fb : ∀ (θ : ℝ), 25 / 128 * f' θ ^ 2 ≤ 0.6
  have cf : Continuous f := continuous_iff_continuousAt.2 fun θ => (d θ).continuousAt
  have sup {θ} (k : cos (f θ) ≠ 0) : |θ| ≤ 2.1 := (not_le.1 (mt (fc θ) k)).le
  have hc (θ) (k : ind θ = 0) : cos (f θ) = 0 := by by_contra c; /-> c : ¬cos (f θ) = 0  ⊢ False -/ simp [ind_of (sup c)] at k
  refine localise (Q := fun u => (∫ x, DC.Qx u x) - fil fun i => ip (bb i) u) cf.measurable hc h ha (bdd_Vee.addR (.constR _)) bdd_UU
    ((h.kx.2.1.const_mul _).add (cons_int (h.tame.vsq (v := fun Z => vN (Z 0)) (Bdd.comp bdd_vN (measurable_pi_apply 0)))).1) (fun ξ t a s => ?_) fun Y c => ?_
  --> ξ : (Fin (39 + 1) → X) → ℂ;  t : Tame ξ;  a : Anti ξ
  --> s : ∀ (Z : Fin (39 + 1) → X), ξ Z ≠ 0 → ∀ (j : Fin (39 + 1)), cut f (Z j).2 ≠ 0
  --> ⊢ Integrable (fun Y => (∫ (x : ℂ), DC.Qx (fun x => ξ (Fin.cons x Y)) x) - fil fun i => ip (bb i) fun x => ξ (Fin.cons x Y)) volume ∧ 0 ≤ (∫ (Z : Fin (39 + 1) → X), (∑ i, ∑ j < i, Vee ((foldX ∘ Z) i) ((foldX ∘ Z) j) + (800 * wrapN + C0N + filN) - ∑ j, UU (Z j)) * ‖ξ Z‖ ^ 2) + (↑39 + 1) * ∫ (Y : Fin 39 → X), (∫ (x : ℂ), DC.Qx (fun x => ξ (Fin.cons x Y)) x) - fil fun i => ip (bb i) fun x => ξ (Fin.cons x Y)
  · have bw : BddR fun Z : Fin 40 → X => ∑ i, ∑ j ∈ Iio i, Vee ((foldX ∘ Z) i) ((foldX ∘ Z) j) + (800 * wrapN + C0N) - ∑ j, UU (Z j) := by
      simp only [sub_eq_add_neg, neg_eq_neg_one_mul (∑ _, _)]
      --> ⊢ BddR fun Z => ∑ i, ∑ j < i, Vee ((foldX ∘ Z) i) ((foldX ∘ Z) j) + (800 * wrapN + C0N) + -1 * ∑ j, UU (Z j)
      exact .addR (.addR (Bdd.comp bdd_Vee (e := fun Z : Fin 40 → X => foldX ∘ Z) (by simp only [Function.comp_def]; fun_prop)) (.constR _))
        (.mulR (.constR _) (.sumR fun j _ => Bdd.comp bdd_UU (measurable_pi_apply j)))
    obtain ⟨F, l, i⟩ := fil_ok t a
    --> F : ℝ;  l : 40 * F ≤ filN * nsq ξ;  i : HasI 1 (fun Y => fil fun i => ip (bb i) (sl ξ Y)) F
    refine (DC.many (ker_ok h1) (slice_ok h1) (N_ok h1) (pos_ok h1) t a bw fun Z hZ => ?_).elim fun i2 m => ⟨i2.sub i.1, ?_⟩
    swap
    --> i2 : Integrable (fun Y => ∫ (x : ℂ), DC.Qx (sl ξ Y) x) volume
    --> m : 0 ≤ (∫ (Z : Fin (39 + 1) → X), (∑ i, ∑ j < i, Vee ((foldX ∘ Z) i) ((foldX ∘ Z) j) + (800 * wrapN + C0N) - ∑ j, UU (Z j)) * ‖ξ Z‖ ^ 2) + (↑39 + 1) * ∫ (Y : Fin 39 → X) (x : ℂ), DC.Qx (sl ξ Y) x
    --> ⊢ 0 ≤ (∫ (Z : Fin (39 + 1) → X), (∑ i, ∑ j < i, Vee ((foldX ∘ Z) i) ((foldX ∘ Z) j) + (800 * wrapN + C0N + filN) - ∑ j, UU (Z j)) * ‖ξ Z‖ ^ 2) + (↑39 + 1) * ∫ (Y : Fin 39 → X), (∫ (x : ℂ), DC.Qx (fun x => ξ (Fin.cons x Y)) x) - fil fun i => ip (bb i) fun x => ξ (Fin.cons x Y)
    · have e (a b d x : ℝ) : (a + (b + filN) - d) * x = (a + b - d) * x + filN * x := by ring
      have k := ((hasI i2).sub i).2
      --> k : ∫ (x : Fin 39 → X), (fun x => (∫ (x_1 : ℂ), DC.Qx (sl ξ x) x_1) - fil fun i => ip (bb i) (sl ξ x)) x = 1 * ((∫ (x : Fin 39 → X) (x_1 : ℂ), DC.Qx (sl ξ x) x_1) - F)
      simp only [e]; rw [((hasI (t.vsq bw)).add ((hasI t.sqi).mul filN)).2]; unfold sl at k m; rw [k]; unfold nsq at l; push_cast at m ⊢; linarith
    --> Z : Fin (39 + 1) → X;  hZ : ξ Z ≠ 0
    --> ⊢ 1 / 2 * ∑ i, ∑ j, DC.Ker VV (Z i) (Z j) - ∑ i, (DC.Pot (DC.uc VV) (Z i) + (DC.c0 - DC.Φ) * ind (Z i).2) + DC.C0 VV ≤ … + (800 * wrapN + C0N) - ∑ j, UU (Z j)
    have k := Ker_le Z fun j i => sup ((on_ring i f).2 ▸ s Z hZ j)
    --> k : 1 / 2 * ∑ i, ∑ j, DC.Ker VV (Z i) (Z j) ≤ ∑ i, ∑ j < i, Vee (foldX (Z i)) (foldX (Z j)) + (∑ t ∈ range nt, aV t) / 2 * ∑ i, ind (Z i).2 + 800 * wrapN
    have e : kap0 = DC.c0 - Phi - (∑ t ∈ range nt, aV t) / 2 := by
      have this (i : ℕ) : ((i : ℤ) - nQ).natAbs = adN i nQ := by unfold adN; /-> ⊢ (↑i - ↑nQ).natAbs = i - nQ + (nQ - i) -/ omega
      simp only [Cert.c0, sum_I, this]; /-> ⊢ kap0 = ∑ x ∈ range (2 * nQ + 1), ∑ x_1 ∈ range nt, cN x_1 (adN x nQ) - Phi - (∑ t ∈ range nt, aV t) / 2 -/ rfl
    simp only [UU, sum_add_distrib, ← mul_sum, C0_num, e, Function.comp_apply]; /-> ⊢ … - (∑ x, DC.Pot (DC.uc VV) (Z x) + (DC.c0 - Phi) * ∑ i, ind (Z i).2) + C0N ≤ ∑ x, ∑ x_1 < x, Vee (foldX (Z x)) (foldX (Z x_1)) + (800 * wrapN + C0N) - (∑ x, DC.Pot (DC.uc VV) (Z x) + (DC.c0 - Phi - (∑ t ∈ range nt, aV t) / 2) * ∑ i, ind (Z i).2) -/ linarith
  --> Y : Fin 39 → X;  c : ℝ
  --> ⊢ ((∫ (x : ℂ), DC.Qx (fun x => ↑(cut f x.2) * (↑c * ψ (Fin.cons (foldX x) Y))) x) - fil fun i => ip (bb i) fun x => ↑(cut f x.2) * (↑c * ψ (Fin.cons (foldX x) Y))) ≤ c ^ 2 * (etaN * kin (sl ψ Y) + ∫ (x : X), vN x * ‖sl ψ Y x‖ ^ 2) + ∫ (x : X), UU x * ‖↑(cut f x.2) * (↑c * ψ (Fin.cons (foldX x) Y))‖ ^ 2
  have s0 : Sm (sl ψ Y) := h.slice Y
  have su : Sm fun x => c * sl ψ Y x := s0.mul contDiff_const
  have bc {g : ℝ → ℝ} (m : Measurable g) (b : ∀ θ, |g θ| ≤ 1) : BddR fun x : X => g x.2 := .of (by fun_prop) 1 fun _ => b _
  have tw := Bdd.mul_tame (bc (g := fun θ => cos (f θ)) (by fun_prop) fun _ => abs_cos_le_one _) su.tame
  --> tw : Tame fun x => ↑((fun x => cos (f x.2)) x) * (↑c * sl ψ Y x)
  have p2 : (2.1 : ℝ) ≤ |π| := by rw [abs_of_pos pi_pos]; /-> ⊢ 2.1 ≤ π -/ linarith [pi_gt_d2]
  have o := one_ok h1 h2 tw (fun x k => by simp only [hc _ k]; simp) (ims_ring d bf (fc _ p2) (fc _ (by rwa [abs_neg])) su)
  --> o : ((∫ (x : ℂ), DC.Qx (fun x => ↑((fun x => cos (f x.2)) x) * (↑c * sl ψ Y x)) x) - fil fun i => ip (bb i) fun x => ↑((fun x => cos (f x.2)) x) * (↑c * sl ψ Y x)) ≤ (etaN * ((kin fun x => ↑c * sl ψ Y x) + 25 / 128 * ∫ (x : X), f' x.2 ^ 2 * ‖↑c * sl ψ Y x‖ ^ 2) + (kap0 - muN) * nsq fun x => ↑((fun x => cos (f x.2)) x) * (↑c * sl ψ Y x)) + ∫ (x : X), vv x * ‖↑((fun x => cos (f x.2)) x) * (↑c * sl ψ Y x)‖ ^ 2
  simp only [DC.Qx_congr (u := fun x => cut f x.2 * (c * ψ (Fin.cons (foldX x) Y))) (v := fun x => cos (f x.2) * (c * sl ψ Y x)) fun x i => by simp only [foldX, on_ring i f, sl]]
  --> ⊢ ((∫ (x : ℂ), DC.Qx (fun x => ↑(cos (f x.2)) * (↑c * sl ψ Y x)) x) - fil fun i => ip (bb i) fun x => ↑(cos (f x.2)) * (↑c * sl ψ Y x)) ≤ …
  have e (x : X) : UU x * ‖cut f x.2 * (c * ψ (Fin.cons (foldX x) Y))‖ ^ 2 = UU x * ‖cos (f x.2) * (c * sl ψ Y x)‖ ^ 2 := by
    rcases ind_cases x.2 with i | i; simp [UU, Cert.Pot, p1, i]; /-> i : ind x.2 = 1 -/ simp only [foldX, on_ring i f, sl]
  simp only [e]; rw [kin_mul s0] at o
  --> o : … ≤ (etaN * (c ^ 2 * kin (sl ψ Y) + …) + …) + …
  --> ⊢ … ≤ … + ∫ (x : X), UU x * ‖↑(cos (f x.2)) * (↑c * sl ψ Y x)‖ ^ 2
  have m := ((((hasI (su.tame.vsq (v := fun x => f' x.2 * f' x.2) (Bdd.comp (bf.mulR bf) measurable_snd))).mul (etaN * (25 / 128))).add ((hasI tw.sqi).mul (kap0 - muN))).add (hasI (tw.vsq bdd_vv))).le
    (((hasI (s0.tame.vsq bdd_vN)).mul (c ^ 2)).add (hasI (tw.vsq bdd_UU))) one_pos (.of_forall fun x => by
      --> x : X
      --> ⊢ etaN * (25 / 128) * (f' x.2 * f' x.2 * ‖↑c * sl ψ Y x‖ ^ 2) + (kap0 - muN) * ‖↑((fun x => cos (f x.2)) x) * (↑c * sl ψ Y x)‖ ^ 2 + vv x * ‖↑((fun x => cos (f x.2)) x) * (↑c * sl ψ Y x)‖ ^ 2 ≤ c ^ 2 * (vN x * ‖sl ψ Y x‖ ^ 2) + UU x * ‖↑((fun x => cos (f x.2)) x) * (↑c * sl ψ Y x)‖ ^ 2
      suffices etaN * (25 / 128 * f' x.2 ^ 2) + cos (f x.2) ^ 2 * (kap0 - muN + vv x - UU x) ≤ vN x by
        --> this : etaN * (25 / 128 * f' x.2 ^ 2) + cos (f x.2) ^ 2 * (kap0 - muN + vv x - UU x) ≤ vN x
        simp only [norm_mul, Complex.norm_real, mul_pow, norm_eq_abs, sq_abs]; /-> ⊢ etaN * (25 / 128) * (f' x.2 * f' x.2 * (c ^ 2 * ‖sl ψ Y x‖ ^ 2)) + (kap0 - muN) * (cos (f x.2) ^ 2 * (c ^ 2 * ‖sl ψ Y x‖ ^ 2)) + vv x * (cos (f x.2) ^ 2 * (c ^ 2 * ‖sl ψ Y x‖ ^ 2)) ≤ c ^ 2 * (vN x * ‖sl ψ Y x‖ ^ 2) + UU x * (cos (f x.2) ^ 2 * (c ^ 2 * ‖sl ψ Y x‖ ^ 2)) -/ linear_combination c ^ 2 * ‖sl ψ Y x‖ ^ 2 * this
      have a : cos (f x.2) ^ 2 * (kap0 - muN + vv x - UU x) ≤ cos (f x.2) ^ 2 * (vN x - if |x.2| ≤ 1.2 then 0 else 0.6) := by
        by_cases z : cos (f x.2) = 0; /-> z : cos (f x.2) = 0 -/ simp [z]
        --> z : ¬cos (f x.2) = 0
        refine mul_le_mul_of_nonneg_left ?_ (sq_nonneg _)
        --> ⊢ kap0 - muN + vv x - UU x ≤ vN x - if |x.2| ≤ 1.2 then 0 else 0.6
        rw [vv, UU, vN, ind_of (sup z)]; /-> ⊢ kap0 - muN + (vA x - nuc nB aB tauB x) - (DC.Pot (DC.uc VV) x + kap0 * 1) ≤ -1 * (nuc nS aS tauS x + nuc nB aB tauB x + muN) - if |x.2| ≤ 1.2 then 0 else 0.6 -/ linarith [vA_le h1 (sup z) (ind_of (sup z)), ims_ok h1 (sup z)]
      grw [a]; split_ifs with l; /-> l : |x.2| ≤ 1.2  ⊢ etaN * (25 / 128 * f' x.2 ^ 2) + cos (f x.2) ^ 2 * (vN x - 0) ≤ vN x -/ simp [f0 _ l]
      --> l : ¬|x.2| ≤ 1.2  ⊢ etaN * (25 / 128 * f' x.2 ^ 2) + cos (f x.2) ^ 2 * (vN x - 0.6) ≤ vN x
      have b : 0.6 ≤ vN x := by
        rw [vN]; /-> ⊢ 0.6 ≤ -1 * (nuc nS aS tauS x + nuc nB aB tauB x + muN) -/ linarith [h3.2.2.1, nuc_out (n := nS) (a := aS) (fun _ => abs_nonneg _) tauS_pos (not_le.1 l).le, nuc_out (n := nB) (a := aB) (fun _ => abs_nonneg _) tauB_pos (not_le.1 l).le]
      grw [cos_sq_le_one, show etaN ≤ 1 from sub_le_self _ (by unfold yH; positivity), fb] <;> linarith)
  --> m : ((etaN * (25 / 128) * ∫ (x : X), f' x.2 * f' x.2 * ‖↑c * sl ψ Y x‖ ^ 2) + (kap0 - muN) * ∫ (x : X), ‖↑((fun x => cos (f x.2)) x) * (↑c * sl ψ Y x)‖ ^ 2) + ∫ (x : X), vv x * ‖↑((fun x => cos (f x.2)) x) * (↑c * sl ψ Y x)‖ ^ 2 ≤ (c ^ 2 * ∫ (x : X), vN x * ‖sl ψ Y x‖ ^ 2) + ∫ (x : X), UU x * ‖↑((fun x => cos (f x.2)) x) * (↑c * sl ψ Y x)‖ ^ 2
  simp only [nsq, ← sq] at o m; linarith
theorem lower_ok (h1 : L1.Facts) (h2 : L2.Facts) (h3 : L3.Facts) : ∀ e ∈ ES, lowerN + 30000 ≤ e := by
  have ⟨⟨v0, v1, vc⟩, ⟨n0, n1, y0, nc⟩, _⟩ := h3
  --> v0 : meshV 0 = 0;  v1 : meshV (lsz 15 + 1) = 0
  --> vc : ∀ i < lsz 15 + 1, -lpar 9 ≤ PVN (meshV i) (meshV (i + 1)) 0 + ∑ k ∈ range 8, min 0 (PVN (meshV i) (meshV (i + 1)) (k + 1))
  --> n0 : meshN 0 = 0;  n1 : meshN (lsz 16 + 1) = 0;  y0 : 0 < yH
  --> nc : ∀ i < lsz 16 + 1, -lpar 10 ≤ PNN (meshN i) (meshN (i + 1)) 0 + ∑ k ∈ range 8, min 0 (PNN (meshN i) (meshN (i + 1)) (k + 1))
  --> right✝ : muN + 0.6 + ∑ t ∈ range nS, 4 * aS t * cbN (64 / 25 * tauS t) + ∑ t ∈ range nB, 4 * aB t * cbN (64 / 25 * tauB t) ≤ 0 ∧ -1400 ≤ lowerN ∧ True
  have A {r : ℝ} (hr : 0 < r) : gsum nt aV tauV r + QM.softCoulomb t0N r - lpar 9 ≤ 1 / r := by
    have := (((QM.minorant_poles 0 1 (by simp)).add (QM.minorant_soft (-1) t0N)).add (.sum fun t (_ : t < nt) => QM.minorant_gaussian (-aV t) (show 0 ≤ tauV t by linarith [tauV_ge t]))).le
      (g := meshV) vc (Nat.succ_pos _) v0.ge hr (by linarith) (.inl v1)
    --> this : -lpar 9 ≤ 0 / r ^ 2 + 1 / r + -1 * QM.softCoulomb t0N r + ∑ j ∈ range nt, -aV j * rexp (-tauV j * r ^ 2)
    simp only [neg_mul (aV _), sum_neg_distrib, zero_div] at this; unfold gsum; /-> this : -lpar 9 ≤ 0 + 1 / r + -1 * QM.softCoulomb t0N r + -∑ x ∈ range nt, aV x * rexp (-tauV x * r ^ 2)  ⊢ ∑ t ∈ range nt, aV t * rexp (-tauV t * r ^ 2) + QM.softCoulomb t0N r - lpar 9 ≤ 1 / r -/ linarith
  have B {r : ℝ} (hr : 0 < r) : 1 / r ≤ gsum nS aS tauS r + gsum nB aB tauB r + QM.softCoulomb t0N r + yH * (1 / r ^ 2) + lpar 10 := by
    have := ((((QM.minorant_poles yH (-1) (.inl y0)).add (QM.minorant_soft 1 t0N)).add (.sum fun t (_ : t < nS) => QM.minorant_gaussian (aS t) (tauS_pos t).le)).add
      (.sum fun t (_ : t < nB) => QM.minorant_gaussian (aB t) (tauB_pos t).le)).le (g := meshN) nc (Nat.succ_pos _) n0.ge hr (by linarith) (.inl n1)
    --> this : -lpar 10 ≤ yH / r ^ 2 + -1 / r + 1 * QM.softCoulomb t0N r + ∑ j ∈ range nS, aS j * rexp (-tauS j * r ^ 2) + ∑ j ∈ range nB, aB j * rexp (-tauB j * r ^ 2)
    unfold gsum; /-> ⊢ 1 / r ≤ ∑ t ∈ range nS, aS t * rexp (-tauS t * r ^ 2) + ∑ t ∈ range nB, aB t * rexp (-tauB t * r ^ 2) + QM.softCoulomb t0N r + yH * (1 / r ^ 2) + lpar 10 -/ linear_combination this
  have bN : BddR fun Z : Fin 40 → X => ∑ i, vN (Z i) := .sumR fun j _ => Bdd.comp bdd_vN (measurable_pi_apply j)
  intro e he
  --> e : ℝ;  he : e ∈ ES
  refine le_of_eq_of_le (by rw [lowerN]; ring) (master_lower (E := CLN + 40 * muN - filN - C0N - 800 * wrapN) ((bdd_Vee.addR bN).addR (.constR (CLN + 40 * muN))) y0.le Rn ?_ (fun ψ h ha => ?_) e he)
  --> ⊢ ∀ᵐ (x : Fin 40 → Space), ∑ i, ∑ j < i, Vee (toN.symm x i) (toN.symm x j) + ∑ i, vN (toN.symm x i) + (CLN + 40 * muN) ≤ (molecule 40 0 nuclei).potential x + 4 * yH * ∑ i, ∑ a ∈ range 10, 1 / ‖x i - Rn a‖ ^ 2
  · filter_upwards [ae_apart] with x hx
    --> x : Fin 40 → Space
    --> hx : (∀ (i j : Fin 40), i ≠ j → 0 < ‖x i - x j‖) ∧ ∀ (i : Fin 40) (a : ℕ), 0 < ‖x i - Rn a‖
    have a := sum_le_sum fun i (_ : i ∈ univ) => sum_le_sum fun j (hj : j ∈ Iio i) => A (hx.1 i j (mem_Iio.1 hj).ne')
    --> a : ∑ i, ∑ i_1 < i, (gsum nt aV tauV ‖x i - x i_1‖ + QM.softCoulomb t0N ‖x i - x i_1‖ - lpar 9) ≤ ∑ i, ∑ i_1 < i, 1 / ‖x i - x i_1‖
    have b := sum_le_sum fun i (_ : i ∈ univ) => sum_le_sum fun j (_ : j ∈ range 10) => B (hx.2 i j)
    --> b : ∑ i, ∑ i_1 ∈ range 10, 1 / ‖x i - Rn i_1‖ ≤ ∑ i, ∑ i_1 ∈ range 10, (gsum nS aS tauS ‖x i - Rn i_1‖ + gsum nB aB tauB ‖x i - Rn i_1‖ + QM.softCoulomb t0N ‖x i - Rn i_1‖ + yH * (1 / ‖x i - Rn i_1‖ ^ 2) + lpar 10)
    have c := (QM.posKernel_softCoulomb (μ := t0N) (abs_nonneg _)).onsager x (range 10) (fun _ => 4) Rn
    --> c : ∑ i, (∑ a ∈ range 10, 4 * QM.softCoulomb t0N ‖x i - Rn a‖ - QM.softCoulomb t0N ‖x i - x i‖ / 2) - (∑ a ∈ range 10, ∑ b ∈ range 10, 4 * QM.softCoulomb t0N ‖Rn a - Rn b‖ * 4) / 2 ≤ ∑ i, ∑ j < i, QM.softCoulomb t0N ‖x i - x j‖
    have n : ∑ i : Fin 40, ∑ j ∈ Iio i, lpar 9 = 780 * lpar 9 := by
      simp only [sum_const, Fin.card_Iio, nsmul_eq_mul, ← sum_mul]; congr 1; /-> ⊢ ∑ i, ↑↑i = 780 -/ norm_cast
    have s (r) : softN r = QM.softCoulomb t0N r := (QM.softCoulomb_eq_boys _ _).symm
    have t (i) : toS (toN.symm x i) = x i := toS.apply_symm_apply _
    simp only [sum_sub_distrib, sum_add_distrib, n] at a
    --> a : ∑ x_1, ∑ x_2 < x_1, gsum nt aV tauV ‖x x_1 - x x_2‖ + ∑ x_1, ∑ x_2 < x_1, QM.softCoulomb t0N ‖x x_1 - x x_2‖ - 780 * lpar 9 ≤ ∑ i, ∑ i_1 < i, 1 / ‖x i - x i_1‖
    simp only [pot_eq, Vee, vN, ← nuc_eq, t, CLN, s, sum_sub_distrib, sum_add_distrib, ← mul_sum, ← sum_mul, sub_self, norm_zero, norm_Rn,
      sum_const, card_univ, Fintype.card_fin, card_range, nsmul_eq_mul, Nat.cast_ofNat] at b c ⊢
    --> b : … ≤ ∑ x_1, ∑ x_2 ∈ range 10, gsum nS aS tauS ‖x x_1 - Rn x_2‖ + ∑ x_1, ∑ x_2 ∈ range 10, gsum nB aB tauB ‖x x_1 - Rn x_2‖ + ∑ x_1, ∑ x_2 ∈ range 10, QM.softCoulomb t0N ‖x x_1 - Rn x_2‖ + yH * ∑ i, ∑ i_1 ∈ range 10, 1 / ‖x i - Rn i_1‖ ^ 2 + 10 * (40 * lpar 10)
    --> c : 4 * ∑ i, ∑ i_1 ∈ range 10, QM.softCoulomb t0N ‖x i - Rn i_1‖ - 40 * (QM.softCoulomb t0N 0 / 2) - (4 * ∑ i ∈ range 10, ∑ i_1 ∈ range 10, QM.softCoulomb t0N (0.28 * |↑i - ↑i_1|)) * 4 / 2 ≤ …
    --> ⊢ (long)
    linarith
  --> ψ : (Fin 40 → X) → ℂ;  h : Sm ψ;  ha : Anti ψ
  --> ⊢ (CLN + 40 * muN - filN - C0N - 800 * wrapN) * nsq ψ ≤ EX (1 - 320 * yH) (fun x => ∑ i, ∑ j < i, Vee (x i) (x j) + ∑ i, vN (x i) + (CLN + 40 * muN)) ψ
  · have c := core_ok h1 h2 h3 h ha
    --> c : 0 ≤ (∫ (Z : Fin 40 → X), (∑ i, ∑ j < i, Vee (Z i) (Z j) + (800 * wrapN + C0N + filN)) * ‖ψ Z‖ ^ 2) + (↑39 + 1) * ∫ (Y : Fin 39 → X), etaN * kin (sl ψ Y) + ∫ (x : X), vN x * ‖sl ψ Y x‖ ^ 2
    have i := h.tame.vsq (v := fun Z => vN (Z 0)) (Bdd.comp bdd_vN (measurable_pi_apply 0))
    --> i : Integrable (fun x => vN (x 0) * ‖ψ x‖ ^ 2) volume
    have s := symm_sum i
    --> s : HasI 1 (fun Z => ∑ j, vN ((Z ∘ ⇑(Equiv.swap 0 j)) 0) * ‖ψ (Z ∘ ⇑(Equiv.swap 0 j))‖ ^ 2) ((↑39 + 1) * ∫ (Y : Fin 39 → X) (x : X), vN (Fin.cons x Y 0) * ‖ψ (Fin.cons x Y)‖ ^ 2)
    have k := (((hasI h.kx.2.1).mul etaN).add (hasI (cons_int i).1)).2
    --> k : ∫ (x : Fin 39 → X), (fun x => etaN * kin (sl ψ x) + ∫ (x_1 : X), vN (Fin.cons x_1 x 0) * ‖ψ (Fin.cons x_1 x)‖ ^ 2) x = 1 * ((etaN * ∫ (x : Fin 39 → X), kin (sl ψ x)) + ∫ (x : Fin 39 → X) (x_1 : X), vN (Fin.cons x_1 x 0) * ‖ψ (Fin.cons x_1 x)‖ ^ 2)
    simp only [ha.norm, Function.comp_apply, Equiv.swap_apply_left, ← sum_mul, Fin.cons_zero] at s k
    --> s : HasI 1 (fun Z => (∑ i, vN (Z i)) * ‖ψ Z‖ ^ 2) ((↑39 + 1) * ∫ (Y : Fin 39 → X) (x : X), vN x * ‖ψ (Fin.cons x Y)‖ ^ 2)
    --> k : ∫ (x : Fin 39 → X), etaN * kin (sl ψ x) + ∫ (x_1 : X), vN x_1 * ‖ψ (Fin.cons x_1 x)‖ ^ 2 = 1 * (… + ∫ (x : Fin 39 → X) (x_1 : X), vN x_1 * ‖ψ (Fin.cons x_1 x)‖ ^ 2)
    simp only [EX, add_mul _ _ (‖ψ _‖ ^ 2)]
    --> ⊢ … ≤ 40 * (1 - 320 * yH) * KX ψ + ∫ (Z : Fin 40 → X), (∑ i, ∑ j < i, Vee (Z i) (Z j)) * ‖ψ Z‖ ^ 2 + (∑ i, vN (Z i)) * ‖ψ Z‖ ^ 2 + (CLN * ‖ψ Z‖ ^ 2 + 40 * muN * ‖ψ Z‖ ^ 2)
    simp only [add_mul (∑ _, _)] at c
    --> c : 0 ≤ (∫ (Z : Fin 40 → X), (∑ i, ∑ j < i, Vee (Z i) (Z j)) * ‖ψ Z‖ ^ 2 + (800 * wrapN + C0N + filN) * ‖ψ Z‖ ^ 2) + …
    rw [((hasI (h.tame.vsq bdd_Vee)).add ((hasI h.tame.sqi).mul _)).2] at c; erw [k] at c
    --> c : 0 ≤ 1 * ((∫ (x : Fin 40 → X), (∑ i, ∑ j < i, Vee (x i) (x j)) * ‖ψ x‖ ^ 2) + (800 * wrapN + C0N + filN) * ∫ (x : Fin 40 → X), ‖ψ x‖ ^ 2) + (↑39 + 1) * (1 * ((etaN * ∫ (x : Fin 39 → X), kin (sl ψ x)) + ∫ (x : Fin 39 → X) (x_1 : X), vN x_1 * ‖ψ (Fin.cons x_1 x)‖ ^ 2))
    rw [(((hasI (h.tame.vsq bdd_Vee)).add s).add (((hasI h.tame.sqi).mul _).add ((hasI h.tame.sqi).mul _))).2, KX, nsq, ← etaN]
    --> ⊢ … * ∫ (x : Fin 40 → X), ‖ψ x‖ ^ 2 ≤ (40 * etaN * ∫ (Y : Fin 39 → X), kin (sl ψ Y)) + 1 * (((∫ (x : Fin 40 → X), (∑ i, ∑ j < i, Vee (x i) (x j)) * ‖ψ x‖ ^ 2) + (↑39 + 1) * ∫ (Y : Fin 39 → X) (x : X), vN x * ‖ψ (Fin.cons x Y)‖ ^ 2) + ((CLN * ∫ (x : Fin 40 → X), ‖ψ x‖ ^ 2) + 40 * muN * ∫ (x : Fin 40 → X), ‖ψ x‖ ^ 2))
    push_cast at c ⊢; /-> c : 0 ≤ … + (39 + 1) * …  ⊢ … ≤ … + 1 * ((… + (39 + 1) * …) + …) -/ linarith
end NS
end
end

-- Module Cid
section
set_option maxHeartbeats 400000
noncomputable section
namespace NS
open Finset
open scoped RealInnerProductSpace
variable {V : Type*} [SeminormedAddCommGroup V] [InnerProductSpace ℝ V] {n : ℕ}

structure Car (V : Type*) [SeminormedAddCommGroup V] [InnerProductSpace ℝ V] (n : ℕ) where
  (a c : ℕ → Module.End ℝ V)
  adj p u w : ⟪c p u, w⟫ = ⟪u, a p w⟫
  aa {p q} (hp : p < n) (hq : q < n) u : a p (a q u) = -a q (a p u)
  cc {p q} (hp : p < n) (hq : q < n) u : c p (c q u) = -c q (c p u)
  ac {p q} (hp : p < n) (hq : q < n) u : a p (c q u) = (if p = q then 1 else 0 : ℝ) • u - c q (a p u)
def dl (p q : ℕ) : ℝ := if p = q then 1 else 0
def gam1 (N : ℝ) (g1 : ℕ → ℕ → ℝ) (p q : ℕ) : ℝ :=
  if p < 40 then (if q < 40 then dl p q * N - g1 q p else 0) else if q < 40 then 0 else g1 p q
def gamx (g1 : ℕ → ℕ → ℝ) (g2 : ℕ → ℕ → ℕ → ℕ → ℝ) (i a j b : ℕ) : ℝ := dl i j * g1 a b - g2 a j b i
def gam2 (N : ℝ) (g1 : ℕ → ℕ → ℝ) (g2 T : ℕ → ℕ → ℕ → ℕ → ℝ) (p q r s : ℕ) : ℝ :=
  if p < 40 ∧ q < 40 then (if r < 40 ∧ s < 40 then (dl p r * dl q s - dl p s * dl q r) * N - dl p r * g1 s q - dl q s * g1 r p + dl p s * g1 r q + dl q r * g1 s p + g2 r s p q
      else if r < 40 ∨ s < 40 then 0 else T r s q p)
  else if r < 40 ∧ s < 40 then (if p < 40 ∨ q < 40 then 0 else T p q s r)
  else if p < 40 then (if r < 40 then gamx g1 g2 p q r s else if s < 40 then -gamx g1 g2 p q s r else 0)
  else if q < 40 then (if r < 40 then -gamx g1 g2 q p r s else if s < 40 then gamx g1 g2 q p s r else 0)
  else if r < 40 ∨ s < 40 then 0 else g2 p q r s
namespace Car
variable (C : Car V n)
theorem adj' (p u w) : ⟪u, C.c p w⟫ = ⟪C.a p u, w⟫ := by rw [real_inner_comm, C.adj, real_inner_comm]
/-- Particles and holes. -/
def flip : Car V n where
  a p := if p < 40 then C.c p else C.a p
  c p := if p < 40 then C.a p else C.c p
  adj p u w := by split_ifs; /-> h✝ : p < 40  ⊢ ⟪(C.a p) u, w⟫ = ⟪u, (C.c p) w⟫ -/ exacts [(C.adj' ..).symm, C.adj ..]
  aa {p q} hp hq u := by
    --> ⊢ (if p < 40 then C.c p else C.a p) ((if q < 40 then C.c q else C.a q) u) = -(if q < 40 then C.c q else C.a q) ((if p < 40 then C.c p else C.a p) u)
    split_ifs; /-> h✝¹ : p < 40;  h✝ : q < 40  ⊢ (C.c p) ((C.c q) u) = -(C.c q) ((C.c p) u) -/ exacts [C.cc hp hq u, by simp [C.ac hq hp, show q ≠ p by omega], by simp [C.ac hp hq, show p ≠ q by omega], C.aa hp hq u]
  cc {p q} hp hq u := by
    --> ⊢ (if p < 40 then C.a p else C.c p) ((if q < 40 then C.a q else C.c q) u) = -(if q < 40 then C.a q else C.c q) ((if p < 40 then C.a p else C.c p) u)
    split_ifs; /-> h✝¹ : p < 40;  h✝ : q < 40  ⊢ (C.a p) ((C.a q) u) = -(C.a q) ((C.a p) u) -/ exacts [C.aa hp hq u, by simp [C.ac hp hq, show p ≠ q by omega], by simp [C.ac hq hp, show q ≠ p by omega], C.cc hp hq u]
  ac {p q} hp hq u := by
    --> ⊢ (if p < 40 then C.c p else C.a p) ((if q < 40 then C.a q else C.c q) u) = (if p = q then 1 else 0) • u - (if q < 40 then C.a q else C.c q) ((if p < 40 then C.c p else C.a p) u)
    by_cases a : p < 40 <;> by_cases b : q < 40 <;> simp only [a, b, if_true, if_false]
    --> a : p < 40;  b : q < 40  ⊢ (C.c p) ((C.a q) u) = (if p = q then 1 else 0) • u - (C.a q) ((C.c p) u)
    exacts [by simp [C.ac hq hp, eq_comm], by simp [C.cc hp hq, show p ≠ q by omega], by simp [C.aa hp hq, show p ≠ q by omega], C.ac hp hq u]
def fill (Ω : V) : ℕ → V
  | 0 => Ω
  | k + 1 => C.c k (fill Ω k)
theorem fill_spec {Ω : V} (h0 : ∀ p, C.a p Ω = 0) (h1 : ⟪Ω, Ω⟫ = 1) {k} (hk : k ≤ n) :
    ⟪C.fill Ω k, C.fill Ω k⟫ = 1 ∧ (∀ p < k, C.c p (C.fill Ω k) = 0) ∧ ∀ p < n, k ≤ p → C.a p (C.fill Ω k) = 0 := by
  induction k with
  --> hk : 0 ≤ n
  --> ⊢ ⟪C.fill Ω 0, C.fill Ω 0⟫ = 1 ∧ (∀ p < 0, (C.c p) (C.fill Ω 0) = 0) ∧ ∀ p < n, 0 ≤ p → (C.a p) (C.fill Ω 0) = 0
  | zero => exact ⟨h1, by simp, fun p _ _ => h0 p⟩
  | succ k ih =>
    --> ih : k ≤ n → ⟪C.fill Ω k, C.fill Ω k⟫ = 1 ∧ (∀ p < k, (C.c p) (C.fill Ω k) = 0) ∧ ∀ p < n, k ≤ p → (C.a p) (C.fill Ω k) = 0
    --> hk : k + 1 ≤ n
    --> ⊢ ⟪C.fill Ω (k + 1), C.fill Ω (k + 1)⟫ = 1 ∧ (∀ p < k + 1, (C.c p) (C.fill Ω (k + 1)) = 0) ∧ ∀ p < n, k + 1 ≤ p → (C.a p) (C.fill Ω (k + 1)) = 0
    obtain ⟨a, b, c⟩ := ih (by omega)
    --> a : ⟪C.fill Ω k, C.fill Ω k⟫ = 1;  b : ∀ p < k, (C.c p) (C.fill Ω k) = 0
    --> c : ∀ p < n, k ≤ p → (C.a p) (C.fill Ω k) = 0
    refine ⟨by rw [fill, C.adj, C.ac hk hk, c k hk le_rfl]; simpa using a, fun p hp => ?_, fun p hp l => by simp [fill, C.ac hp hk, c p hp (by omega), show p ≠ k by omega]⟩
    --> p : ℕ;  hp : p < k + 1  ⊢ (C.c p) (C.fill Ω (k + 1)) = 0
    have := C.cc (p := p) (by omega) hk (C.fill Ω k)
    --> this : (C.c p) ((C.c k) (C.fill Ω k)) = -(C.c k) ((C.c p) (C.fill Ω k))
    rcases Nat.lt_succ_iff_lt_or_eq.1 hp with l | rfl
    --> l : p < k
    · simpa [b p l, fill] using this
    --> ih : p ≤ n → ⟪C.fill Ω p, C.fill Ω p⟫ = 1 ∧ (∀ p_1 < p, (C.c p_1) (C.fill Ω p) = 0) ∧ ∀ p_1 < n, p ≤ p_1 → (C.a p_1) (C.fill Ω p) = 0
    --> hk : p + 1 ≤ n;  a : ⟪C.fill Ω p, C.fill Ω p⟫ = 1;  b : ∀ p_1 < p, (C.c p_1) (C.fill Ω p) = 0
    --> c : ∀ p_1 < n, p ≤ p_1 → (C.a p_1) (C.fill Ω p) = 0;  hp : p < p + 1
    --> this : (C.c p) ((C.c p) (C.fill Ω p)) = -(C.c p) ((C.c p) (C.fill Ω p))
    --> ⊢ (C.c p) (C.fill Ω (p + 1)) = 0
    · rw [fill]; /-> ⊢ (C.c p) ((C.c p) (C.fill Ω p)) = 0 -/ linear_combination (norm := module) (1 / 2 : ℝ) • this
def St (Φ : V) : ℕ → (List ℕ → ℝ) → V
  | 0, T => T [] • Φ
  | k + 1, T => (k + 1 : ℝ)⁻¹ • ∑ p ∈ range n, C.c p (St Φ k fun l => T (p :: l))
theorem St_neg (Φ k) (T : List ℕ → ℝ) : C.St Φ k (fun l => -T l) = -C.St Φ k T := by
  induction k generalizing T <;> simp [St, *]
def Alt (T : List ℕ → ℝ) : Prop := ∀ l p q m, T (l ++ p :: q :: m) = -T (l ++ q :: p :: m)
theorem Alt.cons {T} (h : Alt T) (p) : Alt fun l => T (p :: l) := fun l => h (p :: l)
variable {Φ : V} (h0 : ∀ p < n, C.a p Φ = 0)
include h0
theorem a_St (k) {T} (h : Alt T) {p} (hp : p < n) : C.a p (C.St Φ (k + 1) T) = C.St Φ k fun l => T (p :: l) := by
  induction k generalizing T with
  --> ⊢ (C.a p) (C.St Φ (0 + 1) T) = C.St Φ 0 fun l => T (p :: l)
  | zero => rw [St.eq_2, map_smul, map_sum, sum_congr rfl fun q hq => C.ac hp (mem_range.1 hq) _]; /-> ⊢ (↑0 + 1)⁻¹ • ∑ q ∈ range n, (((if p = q then 1 else 0) • C.St Φ 0 fun l => T (q :: l)) - (C.c q) ((C.a p) (C.St Φ 0 fun l => T (q :: l)))) = C.St Φ 0 fun l => T (p :: l) -/ simp [St, h0 p hp, hp]
  | succ k ih =>
    --> ih : ∀ {T : List ℕ → ℝ}, Alt T → (C.a p) (C.St Φ (k + 1) T) = C.St Φ k fun l => T (p :: l)
    --> ⊢ (C.a p) (C.St Φ (k + 1 + 1) T) = C.St Φ (k + 1) fun l => T (p :: l)
    have e (q) (hq : q ∈ range n) : C.a p (C.c q (C.St Φ (k + 1) fun l => T (q :: l))) =
        (if p = q then C.St Φ (k + 1) fun l => T (q :: l) else 0) + C.c q (C.St Φ k fun l => T (p :: q :: l)) := by
      rw [C.ac hp (mem_range.1 hq), ih (h.cons q)]; /-> ⊢ ((if p = q then 1 else 0) • C.St Φ (k + 1) fun l => T (q :: l)) - (C.c q) (C.St Φ k fun l => T (q :: p :: l)) = … -/ simp [show ∀ l, T (q :: p :: l) = -T (p :: q :: l) from h [] q p, St_neg]
    rw [St, map_smul, map_sum, sum_congr rfl e, sum_add_distrib, sum_ite_eq, if_pos (mem_range.2 hp), St]
    --> ⊢ (↑(k + 1) + 1)⁻¹ • ((↑k + 1)⁻¹ • ∑ p_1 ∈ range n, (C.c p_1) (C.St Φ k fun l => T (p :: p_1 :: l)) + ∑ x ∈ range n, (C.c x) (C.St Φ k fun l => T (p :: x :: l))) = (↑k + 1)⁻¹ • ∑ p_1 ∈ range n, (C.c p_1) (C.St Φ k fun l => T (p :: p_1 :: l))
    match_scalars; field_simp; /-> ⊢ 1 + (↑k + 1) = ↑k + 1 + 1 -/ ring
def dot (n : ℕ) : ℕ → (List ℕ → ℝ) → (List ℕ → ℝ) → ℝ
  | 0, T, U => T [] * U []
  | k + 1, T, U => (k + 1 : ℝ)⁻¹ * ∑ p ∈ range n, dot n k (fun l => T (p :: l)) fun l => U (p :: l)
theorem inner_St (h1 : ⟪Φ, Φ⟫ = 1) (k j) (T) {U} (h : Alt U) : ⟪C.St Φ k T, C.St Φ j U⟫ = if k = j then dot n k T U else 0 := by
  induction k generalizing j T U with
  --> ⊢ ⟪C.St Φ 0 T, C.St Φ j U⟫ = if 0 = j then dot n 0 T U else 0
  | zero => cases j
            --> ⊢ ⟪C.St Φ 0 T, C.St Φ 0 U⟫ = if 0 = 0 then dot n 0 T U else 0
            · simp only [St, real_inner_smul_left, real_inner_smul_right, h1, dot, if_true]; /-> ⊢ U [] * (T [] * 1) = T [] * U [] -/ ring
            --> ⊢ ⟪C.St Φ 0 T, C.St Φ (n✝ + 1) U⟫ = if 0 = n✝ + 1 then dot n 0 T U else 0
            · simp only [St, real_inner_smul_right, inner_sum, C.adj']; rw [sum_eq_zero fun p hp => by simp [h0 p (mem_range.1 hp)]]; /-> ⊢ (↑n✝ + 1)⁻¹ * 0 = if 0 = n✝ + 1 then dot n 0 T U else 0 -/ simp
  | succ k ih =>
    --> ih : ∀ (j : ℕ) (T : List ℕ → ℝ) {U : List ℕ → ℝ}, Alt U → ⟪C.St Φ k T, C.St Φ j U⟫ = if k = j then dot n k T U else 0
    --> ⊢ ⟪C.St Φ (k + 1) T, C.St Φ j U⟫ = if k + 1 = j then dot n (k + 1) T U else 0
    rw [St, real_inner_smul_left, sum_inner]; simp only [C.adj]
    --> ⊢ (↑k + 1)⁻¹ * ∑ x ∈ range n, ⟪C.St Φ k fun l => T (x :: l), (C.a x) (C.St Φ j U)⟫ = …
    cases j with
    --> ⊢ (↑k + 1)⁻¹ * ∑ x ∈ range n, ⟪C.St Φ k fun l => T (x :: l), (C.a x) (C.St Φ 0 U)⟫ = if k + 1 = 0 then dot n (k + 1) T U else 0
    | zero => rw [sum_eq_zero fun p hp => by simp [St.eq_1, h0 p (mem_range.1 hp)]]; /-> ⊢ (↑k + 1)⁻¹ * 0 = if k + 1 = 0 then dot n (k + 1) T U else 0 -/ simp
    | succ j =>
      --> ⊢ (↑k + 1)⁻¹ * ∑ x ∈ range n, ⟪C.St Φ k fun l => T (x :: l), (C.a x) (C.St Φ (j + 1) U)⟫ = if k + 1 = j + 1 then dot n (k + 1) T U else 0
      rw [sum_congr rfl fun p hp => by rw [C.a_St h0 j h (mem_range.1 hp), ih _ _ (h.cons p)]]
      --> ⊢ ((↑k + 1)⁻¹ * ∑ p ∈ range n, if k = j then dot n k (fun l => T (p :: l)) fun l => U (p :: l) else 0) = …
      by_cases e : k = j <;> simp [e, dot]
omit h0

/-- The density matrices of a determinant with double excitations. -/
theorem cid (hn : 40 ≤ n) {Ω : V} (h0 : ∀ p, C.a p Ω = 0) (h1 : ⟪Ω, Ω⟫ = 1) (L : ℤ → Submodule ℝ V) (l0 : Ω ∈ L 0)
    (lc : ∀ p < n, ∀ z, ∀ u ∈ L z, C.c p u ∈ L (z + 1)) (la : ∀ p < n, ∀ z, ∀ u ∈ L z, C.a p u ∈ L (z + -1))
    {T : ℕ → ℕ → ℕ → ℕ → ℝ} (t1 : ∀ p q r s, T p q r s = -T q p r s) (t2 : ∀ p q r s, T p q r s = -T p r q s) (t3 : ∀ p q r s, T p q r s = -T p q s r)
    (tz : ∀ p < n, ∀ q < n, ∀ r < n, ∀ s < n, let f (p : ℕ) : ℤ := if p < 40 then -1 else 1; f p + f q + f r + f s ≠ 0 → T p q r s = 0)
    {N g1 g2} (e2 : ∀ p < n, ∀ q < n, ∀ r s, g2 p q r s = (∑ x ∈ range n, ∑ y ∈ range n, T p q x y * T r s x y) / 2)
    (e1 : ∀ p < n, ∀ r, g1 p r = (∑ q ∈ range n, g2 p q r q) / 3) (e0 : N = 1 + (∑ p ∈ range n, g1 p p) / 4) :
    ∃ Ψ ∈ L 40, ⟪Ψ, Ψ⟫ = N ∧ (∀ p < n, ∀ q < n, ⟪C.a p Ψ, C.a q Ψ⟫ = gam1 N g1 p q) ∧
      ∀ p < n, ∀ q < n, ∀ r < n, ∀ s < n, ⟪C.a q (C.a p Ψ), C.a s (C.a r Ψ)⟫ = gam2 N g1 g2 T p q r s := by
  obtain ⟨f1, f2, f3⟩ := C.fill_spec h0 h1 hn
  --> f1 : ⟪C.fill Ω 40, C.fill Ω 40⟫ = 1;  f2 : ∀ p < 40, (C.c p) (C.fill Ω 40) = 0
  --> f3 : ∀ p < n, 40 ≤ p → (C.a p) (C.fill Ω 40) = 0
  have lΦ (k) (hk : k ≤ n) : C.fill Ω k ∈ L k := by
    induction k with
    --> hk : 0 ≤ n  ⊢ C.fill Ω 0 ∈ L ↑0
    | zero => exact l0
    --> ih : k ≤ n → C.fill Ω k ∈ L ↑k;  hk : k + 1 ≤ n  ⊢ C.fill Ω (k + 1) ∈ L ↑(k + 1)
    | succ k ih => exact lc k hk _ _ (ih (by omega))
  have lΦ := lΦ 40 hn
  --> lΦ : C.fill Ω 40 ∈ L ↑40
  generalize C.fill Ω 40 = Φ at *
  --> Φ : V;  f1 : ⟪Φ, Φ⟫ = 1;  f2 : ∀ p < 40, (C.c p) Φ = 0;  f3 : ∀ p < n, 40 ≤ p → (C.a p) Φ = 0
  --> lΦ : Φ ∈ L ↑40
  have f0 (p) (hp : p < n) : C.flip.a p Φ = 0 := by simp only [flip]; split_ifs with h; /-> h : p < 40  ⊢ (C.c p) Φ = 0 -/ exacts [f2 p h, f3 p hp (by omega)]
  let U : List ℕ → ℝ := fun | [p, q, r, s] => T p q r s | _ => 0
  have hU : Alt U := by
    rintro (_ | ⟨a, _ | ⟨b, _ | ⟨c, _ | ⟨d, _ | ⟨e, l⟩⟩⟩⟩⟩) p q (_ | ⟨r, _ | ⟨s, _ | ⟨t, m⟩⟩⟩) <;>
      first | exact t1 .. | exact t2 .. | exact t3 .. | exact neg_zero.symm
  have hO : Alt fun l => if l = [] then 1 else 0 := by simp [Alt]
  have I := C.flip.inner_St f0 f1
  --> I : ∀ (k j : ℕ) (T : List ℕ → ℝ) {U : List ℕ → ℝ}, Alt U → ⟪C.flip.St Φ k T, C.flip.St Φ j U⟫ = if k = j then dot n k T U else 0
  have I0 (k T) : ⟪C.flip.St Φ (k + 1) T, Φ⟫ = 0 := by simpa [St.eq_1] using I (k + 1) 0 T hO
  have I1 (k T) : ⟪Φ, C.flip.St Φ (k + 1) T⟫ = 0 := by rw [real_inner_comm, I0]
  obtain ⟨Ψ, hΨ⟩ : ∃ Ψ, Ψ = Φ + C.flip.St Φ 4 U := ⟨_, rfl⟩
  have lΨ : Ψ ∈ L 40 := by
    have k (p) (hp : p ∈ range n) {z u} (h : u ∈ L (z - if p < 40 then -1 else 1)) : C.flip.c p u ∈ L z := by
      simp only [flip]; split_ifs at *; /-> tz : ∀ p < n, ∀ q < n, ∀ r < n, ∀ s < n, have f := fun p => if p < 40 then -1 else 1; …;  h✝ : p < 40;  h : u ∈ L (z - -1)  ⊢ (C.a p) u ∈ L z -/ exacts [by simpa using la p (mem_range.1 hp) _ _ h, by simpa using lc p (mem_range.1 hp) _ _ h]
    rw [hΨ]; simp only [St]
    --> ⊢ Φ + (↑3 + 1)⁻¹ • ∑ p ∈ range n, (C.flip.c p) ((↑2 + 1)⁻¹ • ∑ p_1 ∈ range n, (C.flip.c p_1) ((↑1 + 1)⁻¹ • ∑ p_2 ∈ range n, (C.flip.c p_2) ((↑0 + 1)⁻¹ • ∑ p_3 ∈ range n, (C.flip.c p_3) (U [p, p_1, p_2, p_3] • Φ)))) ∈ L 40
    refine add_mem lΦ (Submodule.smul_mem _ _ (sum_mem fun p hp => k p hp (Submodule.smul_mem _ _ (sum_mem fun q hq => k q hq
      (Submodule.smul_mem _ _ (sum_mem fun r hr => k r hr (Submodule.smul_mem _ _ (sum_mem fun s hs => k s hs ?_))))))))
    --> p : ℕ;  hp : p ∈ range n;  q : ℕ;  hq : q ∈ range n;  r : ℕ;  hr : r ∈ range n;  s : ℕ
    --> hs : s ∈ range n
    --> ⊢ U [p, q, r, s] • Φ ∈ L ((((40 - if p < 40 then -1 else 1) - if q < 40 then -1 else 1) - if r < 40 then -1 else 1) - if s < 40 then -1 else 1)
    by_cases z : T p q r s = 0; /-> z : T p q r s = 0 -/ simp [U, z]
    --> z : ¬T p q r s = 0
    have := not_imp_comm.1 (tz p (mem_range.1 hp) q (mem_range.1 hq) r (mem_range.1 hr) s (mem_range.1 hs)) z
    --> this : (fun p => if p < 40 then -1 else 1) p + (fun p => if p < 40 then -1 else 1) q + (fun p => if p < 40 then -1 else 1) r + (fun p => if p < 40 then -1 else 1) s = 0
    refine Submodule.smul_mem _ _ ?_; convert lΦ using 2; dsimp only at this; /-> this : ((((if p < 40 then -1 else 1) + if q < 40 then -1 else 1) + if r < 40 then -1 else 1) + if s < 40 then -1 else 1) = 0  ⊢ ((((40 - if p < 40 then -1 else 1) - if q < 40 then -1 else 1) - if r < 40 then -1 else 1) - if s < 40 then -1 else 1) = ↑40 -/ omega
  have A1 {p} (hp : p < n) : C.flip.a p Ψ = C.flip.St Φ 3 fun l => U (p :: l) := by rw [hΨ, map_add, f0 p hp, zero_add, C.flip.a_St f0 3 hU hp]
  have A2 {p q} (hp : p < n) (hq : q < n) : C.flip.a q (C.flip.a p Ψ) = C.flip.St Φ 2 fun l => U (p :: q :: l) := by rw [A1 hp, C.flip.a_St f0 2 (hU.cons p) hq]
  have A3 {p q r} (hp : p < n) (hq : q < n) (hr : r < n) : C.flip.a r (C.flip.a q (C.flip.a p Ψ)) = C.flip.St Φ 1 fun l => U (p :: q :: r :: l) := by
    rw [A2 hp hq, C.flip.a_St f0 1 ((hU.cons p).cons q) hr]
  have d2 {p q} (hp : p < n) (hq : q < n) (r s) : dot n 2 (fun l => U (p :: q :: l)) (fun l => U (r :: s :: l)) = g2 p q r s := by
    rw [e2 p hp q hq]; norm_num [dot, U]; /-> ⊢ 1 / 2 * ∑ p_1 ∈ range n, ∑ p_2 ∈ range n, T p q p_1 p_2 * T r s p_1 p_2 = (∑ p_1 ∈ range n, ∑ p_2 ∈ range n, T p q p_1 p_2 * T r s p_1 p_2) / 2 -/ ring
  have d1 {p} (hp : p < n) (r) : dot n 3 (fun l => U (p :: l)) (fun l => U (r :: l)) = g1 p r := by
    rw [dot, e1 p hp, sum_congr rfl fun q hq => d2 hp (mem_range.1 hq) r q]; push_cast; /-> ⊢ (2 + 1)⁻¹ * ∑ q ∈ range n, g2 p q r q = (∑ q ∈ range n, g2 p q r q) / 3 -/ ring
  have G0 : ⟪Ψ, Ψ⟫ = N := by
    rw [hΨ, inner_add_left, inner_add_right, inner_add_right, f1, I0, I1, I _ _ _ hU, if_pos rfl, dot, sum_congr rfl fun p hp => d1 (mem_range.1 hp) p, e0]; push_cast; /-> ⊢ 1 + 0 + (0 + (3 + 1)⁻¹ * ∑ p ∈ range n, g1 p p) = 1 + (∑ p ∈ range n, g1 p p) / 4 -/ ring
  have G1 {p r} (hp : p < n) (hr : r < n) : ⟪C.flip.a p Ψ, C.flip.a r Ψ⟫ = g1 p r := by rw [A1 hp, A1 hr, I _ _ _ (hU.cons r), if_pos rfl, d1 hp]
  have G2 {p q r s} (hp : p < n) (hq : q < n) (hr : r < n) (hs : s < n) : ⟪C.flip.a q (C.flip.a p Ψ), C.flip.a s (C.flip.a r Ψ)⟫ = g2 p q r s := by
    rw [A2 hp hq, A2 hr hs, I _ _ _ ((hU.cons r).cons s), if_pos rfl, d2 hp hq]
  have Z1 {p q} (hp : p < n) (hq : q < n) : ⟪C.flip.a q (C.flip.a p Ψ), Ψ⟫ = 0 := by rw [A2 hp hq, hΨ, inner_add_right, I0, I _ _ _ hU]; /-> ⊢ (0 + if 2 = 4 then dot n 2 (fun l => U (p :: q :: l)) U else 0) = 0 -/ simp
  have Z2 {p q r s} (hp : p < n) (hq : q < n) (hr : r < n) (hs : s < n) : ⟪C.flip.a r (C.flip.a q (C.flip.a p Ψ)), C.flip.a s Ψ⟫ = 0 := by
    rw [A3 hp hq hr, A1 hs, I _ _ _ (hU.cons s)]; /-> ⊢ (if 1 = 3 then dot n 1 (fun l => U (p :: q :: r :: l)) fun l => U (s :: l) else 0) = 0 -/ simp
  have Z3 {p q r s} (hp : p < n) (hq : q < n) (hr : r < n) (hs : s < n) : ⟪C.flip.a s (C.flip.a r (C.flip.a q (C.flip.a p Ψ))), Ψ⟫ = T p q r s := by
    rw [A3 hp hq hr, C.flip.a_St f0 0 (((hU.cons p).cons q).cons r) hs, St, real_inner_smul_left, hΨ, inner_add_right, I1, f1]; /-> ⊢ U [p, q, r, s] * (1 + 0) = T p q r s -/ simp [U]
  have ea (p) : C.a p = if p < 40 then C.flip.c p else C.flip.a p := by simp only [flip]; /-> ⊢ C.a p = if p < 40 then if p < 40 then C.a p else C.c p else if p < 40 then C.c p else C.a p -/ split_ifs <;> rfl
  clear hΨ A1 A2 A3 I I0 I1 f0; generalize C.flip = F at *
  --> F : Car V n;  G1 : ∀ {p r : ℕ}, p < n → r < n → ⟪(F.a p) Ψ, (F.a r) Ψ⟫ = g1 p r
  --> G2 : ∀ {p q r s : ℕ}, p < n → q < n → r < n → s < n → ⟪(F.a q) ((F.a p) Ψ), (F.a s) ((F.a r) Ψ)⟫ = g2 p q r s
  --> Z1 : ∀ {p q : ℕ}, p < n → q < n → ⟪(F.a q) ((F.a p) Ψ), Ψ⟫ = 0
  --> Z2 : ∀ {p q r s : ℕ}, p < n → q < n → r < n → s < n → ⟪(F.a r) ((F.a q) ((F.a p) Ψ)), (F.a s) Ψ⟫ = 0
  --> Z3 : ∀ {p q r s : ℕ}, p < n → q < n → r < n → s < n → ⟪(F.a s) ((F.a r) ((F.a q) ((F.a p) Ψ))), Ψ⟫ = T p q r s
  --> ea : ∀ (p : ℕ), C.a p = if p < 40 then F.c p else F.a p
  have Y1 {p q} (hp : p < n) (hq : q < n) := (real_inner_comm _ _).trans (Z1 hp hq)
  --> Y1 : ∀ {p q : ℕ}, p < n → q < n → ⟪Ψ, (F.a q) ((F.a p) Ψ)⟫ = 0
  have Y2 {p q r s} (hp : p < n) (hq : q < n) (hr : r < n) (hs : s < n) := (real_inner_comm _ _).trans (Z2 hp hq hr hs)
  --> Y2 : ∀ {p q r s : ℕ}, p < n → q < n → r < n → s < n → ⟪(F.a s) Ψ, (F.a r) ((F.a q) ((F.a p) Ψ))⟫ = 0
  have Y3 {p q r s} (hp : p < n) (hq : q < n) (hr : r < n) (hs : s < n) := (real_inner_comm _ _).trans (Z3 hp hq hr hs)
  --> Y3 : ∀ {p q r s : ℕ}, p < n → q < n → r < n → s < n → ⟪Ψ, (F.a s) ((F.a r) ((F.a q) ((F.a p) Ψ)))⟫ = T p q r s
  have S1 {p q r s} (hp : p < n) (hq : q < n) (hr : r < n) (hs : s < n) : g2 p q r s = -g2 q p r s := by rw [← G2 hp hq hr hs, ← G2 hq hp hr hs, F.aa hq hp, inner_neg_left]
  have S2 {p q r s} (hp : p < n) (hq : q < n) (hr : r < n) (hs : s < n) : g2 p q r s = -g2 p q s r := by rw [← G2 hp hq hr hs, ← G2 hp hq hs hr, F.aa hs hr, inner_neg_right]
  refine ⟨Ψ, lΨ, G0, fun p hp q hq => ?_, fun p hp q hq r hr s hs => ?_⟩
  --> p : ℕ;  hp : p < n;  q : ℕ;  hq : q < n  ⊢ ⟪(C.a p) Ψ, (C.a q) Ψ⟫ = gam1 N g1 p q
  · by_cases a : p < 40 <;> by_cases b : q < 40 <;>
      simp only [ea, gam1, a, b, if_true, if_false, F.adj, F.adj', F.ac, hp, hq, inner_sub_left, inner_sub_right, real_inner_smul_left, real_inner_smul_right, G0, G1, Z1, Y1, dl]
    all_goals grind
  --> p : ℕ;  hp : p < n;  q : ℕ;  hq : q < n;  r : ℕ;  hr : r < n;  s : ℕ;  hs : s < n
  · have := S1 hr hs hp hq; have := S2 hr hs hp hq; have := S2 hs hr hp hq
    --> this✝¹ : g2 r s p q = -g2 s r p q;  this✝ : g2 r s p q = -g2 r s q p;  this : g2 s r p q = -g2 s r q p
    by_cases a : p < 40 <;> by_cases b : q < 40 <;> by_cases c : r < 40 <;> by_cases d : s < 40 <;>
      simp only [ea, gam2, gamx, a, b, c, d, if_true, if_false, and_self, and_true, and_false, or_self, or_true, or_false, F.adj, F.adj', F.ac, hp, hq, hr, hs, map_sub, map_smul,
        inner_sub_left, inner_sub_right, real_inner_smul_left, real_inner_smul_right, G0, G1, G2, Z1, Y1, Z2, Y2, Z3, Y3, dl] <;>
      (try simp (disch := omega) only [if_neg]) <;> (try simp only [eq_comm (a := r) (b := p), eq_comm (a := s) (b := p), eq_comm (a := r) (b := q), eq_comm (a := s) (b := q)]) <;> linarith
end Car
end NS
end
end

-- Module U1
section
set_option maxHeartbeats 200000
noncomputable section
namespace NS
open Finset ComplexConjugate Real
open scoped RealInnerProductSpace Nat

structure Orbs (n : ℕ) where
  o : ℕ → X → ℂ
  tame : ∀ p, Tame (o p)
  smooth : ∀ p, ContDiff ℝ (⊤ : ℕ∞) (o p)
  orth : Orth (range n) o
namespace Orbs
variable {n m : ℕ} (O : Orbs n)
def car : Car (Vec X) n where
  a p := remove fun x => conj (O.o p x)
  c p := add (O.o p)
  adj p u w := inner_add u w (O.tame p)
  aa _ _ u := remove_remove u _ _
  cc _ _ u := add_add u _ _
  ac {p q} hp hq u := remove_add u (O.tame q) (O.tame p).cj ((O.orth p (mem_range.2 hp) q (mem_range.2 hq)).trans (by split_ifs <;> simp))
def Sp (m : ℕ) : Submodule ℂ ((Fin m → X) → ℂ) := .span ℂ {f | ∃ k : Fin m → ℕ, (∀ i, k i < n) ∧ f = fun Z => ∏ i, O.o (k i) (Z i)}
theorem Sp_smooth {f} (h : f ∈ O.Sp m) : ContDiff ℝ (⊤ : ℕ∞) f := by
  induction h using Submodule.span_induction with
  --> h : f ∈ {f | ∃ k, (∀ (i : Fin m), k i < n) ∧ f = fun Z => ∏ i, O.o (k i) (Z i)}
  | mem f h => obtain ⟨k, -, rfl⟩ := h; /-> k : Fin m → ℕ  ⊢ ContDiff ℝ ↑⊤ fun Z => ∏ i, O.o (k i) (Z i) -/ exact contDiff_prod fun i _ => (O.smooth _).comp (contDiff_apply ℝ X i)
  --> ⊢ ContDiff ℝ (↑⊤) 0
  | zero => exact contDiff_const
  --> hx✝ : x✝ ∈ Submodule.span ℂ {f | ∃ k, (∀ (i : Fin m), k i < n) ∧ f = fun Z => ∏ i, O.o (k i) (Z i)}
  --> hy✝ : y✝ ∈ Submodule.span ℂ {f | ∃ k, (∀ (i : Fin m), k i < n) ∧ f = fun Z => ∏ i, O.o (k i) (Z i)}
  --> a : ContDiff ℝ (↑⊤) x✝;  b : ContDiff ℝ (↑⊤) y✝  ⊢ ContDiff ℝ (↑⊤) (x✝ + y✝)
  | add _ _ _ _ a b => exact a.add b
  --> c : ℂ
  --> hx✝ : x✝ ∈ Submodule.span ℂ {f | ∃ k, (∀ (i : Fin m), k i < n) ∧ f = fun Z => ∏ i, O.o (k i) (Z i)}
  --> a : ContDiff ℝ (↑⊤) x✝  ⊢ ContDiff ℝ (↑⊤) (c • x✝)
  | smul c _ _ a => exact a.const_smul c
theorem Sp_raise {f} (h : f ∈ O.Sp m) {p} (hp : p < n) : raise (O.o p) f ∈ O.Sp (m + 1) := by
  have (σ : Equiv.Perm (Fin (m + 1))) : (fun Z => tensor (O.o p) f (Z ∘ σ)) ∈ O.Sp (m + 1) := by
    induction h using Submodule.span_induction with
    | mem f h =>
      --> h : f ∈ {f | ∃ k, (∀ (i : Fin m), k i < n) ∧ f = fun Z => ∏ i, O.o (k i) (Z i)}
      obtain ⟨k, hk, rfl⟩ := h
      --> k : Fin m → ℕ;  hk : ∀ (i : Fin m), k i < n
      --> ⊢ (fun Z => tensor (O.o p) (fun Z => ∏ i, O.o (k i) (Z i)) (Z ∘ ⇑σ)) ∈ O.Sp (m + 1)
      refine Submodule.subset_span ⟨fun i => (Fin.cons p k : Fin (m + 1) → ℕ) (σ.symm i), fun i => ?_, funext fun Z => ?_⟩
      --> i : Fin (m + 1)  ⊢ (fun i => Fin.cons p k ((Equiv.symm σ) i)) i < n
      · dsimp only; /-> ⊢ Fin.cons p k ((Equiv.symm σ) i) < n -/ cases σ.symm i using Fin.cases <;> simp [hp, hk]
      --> Z : Fin (m + 1) → X  ⊢ … = ∏ i, O.o ((fun i => Fin.cons p k ((Equiv.symm σ) i)) i) (Z i)
      · rw [← Equiv.prod_comp σ]; /-> ⊢ … = ∏ i, O.o (… (σ i)) (Z (σ i)) -/ simp [Fin.prod_univ_succ, tensor, Fin.tail]
    --> ⊢ (fun Z => tensor (O.o p) 0 (Z ∘ ⇑σ)) ∈ O.Sp (m + 1)
    | zero => simp only [tensor, Pi.zero_apply, mul_zero]; /-> ⊢ (fun Z => 0) ∈ O.Sp (m + 1) -/ exact (O.Sp (m + 1)).zero_mem
    --> hx✝ : x✝ ∈ Submodule.span ℂ {f | ∃ k, (∀ (i : Fin m), k i < n) ∧ f = fun Z => ∏ i, O.o (k i) (Z i)}
    --> hy✝ : y✝ ∈ Submodule.span ℂ {f | ∃ k, (∀ (i : Fin m), k i < n) ∧ f = fun Z => ∏ i, O.o (k i) (Z i)}
    --> a : (fun Z => tensor (O.o p) x✝ (Z ∘ ⇑σ)) ∈ O.Sp (m + 1)
    --> b : (fun Z => tensor (O.o p) y✝ (Z ∘ ⇑σ)) ∈ O.Sp (m + 1)
    --> ⊢ (fun Z => tensor (O.o p) (x✝ + y✝) (Z ∘ ⇑σ)) ∈ O.Sp (m + 1)
    | add _ _ _ _ a b => convert add_mem a b using 1; ext; /-> hx✝ : x✝¹ ∈ Submodule.span ℂ {f | ∃ k, (∀ (i : Fin m), k i < n) ∧ f = fun Z => ∏ i, O.o (k i) (Z i)};  a : (fun Z => tensor (O.o p) x✝¹ (Z ∘ ⇑σ)) ∈ O.Sp (m + 1);  x✝ : Fin (m + 1) → X  ⊢ tensor (O.o p) (x✝¹ + y✝) (x✝ ∘ ⇑σ) = ((fun Z => tensor (O.o p) x✝¹ (Z ∘ ⇑σ)) + fun Z => tensor (O.o p) y✝ (Z ∘ ⇑σ)) x✝ -/ simp [tensor, mul_add]
    --> c : ℂ
    --> hx✝ : x✝ ∈ Submodule.span ℂ {f | ∃ k, (∀ (i : Fin m), k i < n) ∧ f = fun Z => ∏ i, O.o (k i) (Z i)}
    --> a : (fun Z => tensor (O.o p) x✝ (Z ∘ ⇑σ)) ∈ O.Sp (m + 1)
    --> ⊢ (fun Z => tensor (O.o p) (c • x✝) (Z ∘ ⇑σ)) ∈ O.Sp (m + 1)
    | smul c _ _ a => convert Submodule.smul_mem _ c a using 1; ext; /-> hx✝ : x✝¹ ∈ Submodule.span ℂ {f | ∃ k, (∀ (i : Fin m), k i < n) ∧ f = fun Z => ∏ i, O.o (k i) (Z i)};  a : (fun Z => tensor (O.o p) x✝¹ (Z ∘ ⇑σ)) ∈ O.Sp (m + 1);  x✝ : Fin (m + 1) → X  ⊢ tensor (O.o p) (c • x✝¹) (x✝ ∘ ⇑σ) = (c • fun Z => tensor (O.o p) x✝¹ (Z ∘ ⇑σ)) x✝ -/ simp [tensor, mul_left_comm]
  convert sum_mem fun j (_ : j ∈ univ) => Submodule.smul_mem _ (parity (Equiv.swap 0 j)) (this (Equiv.swap 0 j)); ext; /-> x✝ : Fin (m + 1) → X  ⊢ raise (O.o p) f x✝ = (∑ c, parity (Equiv.swap 0 c) • fun Z => tensor (O.o p) f (Z ∘ ⇑(Equiv.swap 0 c))) x✝ -/ simp [raise]
theorem Sp_lower {f} (h : f ∈ O.Sp (m + 1)) : (∀ p < n, lower (fun x => conj (O.o p x)) f ∈ O.Sp m) ∧
    ∀ x Y, f (Fin.cons x Y) = comb (range n) (fun p => lower (fun x => conj (O.o p x)) f Y) O.o x := by
  obtain ⟨b, hb, e⟩ : ∃ b : ℕ → (Fin m → X) → ℂ, (∀ p, b p ∈ O.Sp m) ∧ ∀ x Y, f (Fin.cons x Y) = comb (range n) (b · Y) O.o x := by
    induction h using Submodule.span_induction with
    | mem f h =>
      --> h : f ∈ {f | ∃ k, (∀ (i : Fin (m + 1)), k i < n) ∧ f = fun Z => ∏ i, O.o (k i) (Z i)}
      obtain ⟨k, hk, rfl⟩ := h
      --> k : Fin (m + 1) → ℕ;  hk : ∀ (i : Fin (m + 1)), k i < n
      --> ⊢ ∃ b, (∀ (p : ℕ), b p ∈ O.Sp m) ∧ ∀ (x : X) (Y : Fin m → X), (fun Z => ∏ i, O.o (k i) (Z i)) (Fin.cons x Y) = …
      exact ⟨fun p => (if p = k 0 then 1 else 0 : ℂ) • fun Y => ∏ i, O.o (k i.succ) (Y i), fun p => Submodule.smul_mem _ _ (Submodule.subset_span ⟨_, fun _ => hk _, rfl⟩),
        fun x Y => by simp only [comb, Pi.smul_apply]; /-> x : X;  Y : Fin m → X  ⊢ ∏ i, O.o (k i) (Fin.cons x Y i) = ∑ x_1 ∈ range n, ((if x_1 = k 0 then 1 else 0) • ∏ i, O.o (k i.succ) (Y i)) * O.o x_1 x -/ simp [hk, Fin.prod_univ_succ, mul_comm]⟩
    --> ⊢ ∃ b, (∀ (p : ℕ), b p ∈ O.Sp m) ∧ ∀ (x : X) (Y : Fin m → X), 0 (Fin.cons x Y) = …
    | zero => exact ⟨0, by simp [comb]⟩
    --> hx✝ : x✝ ∈ Submodule.span ℂ {f | ∃ k, (∀ (i : Fin (m + 1)), k i < n) ∧ f = fun Z => ∏ i, O.o (k i) (Z i)}
    --> hy✝ : y✝ ∈ Submodule.span ℂ {f | ∃ k, (∀ (i : Fin (m + 1)), k i < n) ∧ f = fun Z => ∏ i, O.o (k i) (Z i)}
    --> a : ∃ b, (∀ (p : ℕ), b p ∈ O.Sp m) ∧ ∀ (x : X) (Y : Fin m → X), x✝ (Fin.cons x Y) = comb (range n) (fun x => b x Y) O.o x
    --> b : ∃ b, (∀ (p : ℕ), b p ∈ O.Sp m) ∧ ∀ (x : X) (Y : Fin m → X), y✝ (Fin.cons x Y) = comb (range n) (fun x => b x Y) O.o x
    --> ⊢ ∃ b, (∀ (p : ℕ), b p ∈ O.Sp m) ∧ ∀ (x : X) (Y : Fin m → X), (x✝ + y✝) (Fin.cons x Y) = …
    | add _ _ _ _ a b => obtain ⟨a, ha, ea⟩ := a; obtain ⟨b, hb, eb⟩ := b; /-> a : ℕ → (Fin m → X) → ℂ;  ha : ∀ (p : ℕ), a p ∈ O.Sp m;  ea : ∀ (x : X) (Y : Fin m → X), x✝ (Fin.cons x Y) = comb (range n) (fun x => a x Y) O.o x;  b : ℕ → (Fin m → X) → ℂ;  hb : ∀ (p : ℕ), b p ∈ O.Sp m;  eb : ∀ (x : X) (Y : Fin m → X), y✝ (Fin.cons x Y) = comb (range n) (fun x => b x Y) O.o x -/ exact ⟨a + b, fun p => add_mem (ha p) (hb p), by simp [ea, eb, comb, add_mul, sum_add_distrib]⟩
    --> c : ℂ
    --> hx✝ : x✝ ∈ Submodule.span ℂ {f | ∃ k, (∀ (i : Fin (m + 1)), k i < n) ∧ f = fun Z => ∏ i, O.o (k i) (Z i)}
    --> a : ∃ b, (∀ (p : ℕ), b p ∈ O.Sp m) ∧ ∀ (x : X) (Y : Fin m → X), x✝ (Fin.cons x Y) = comb (range n) (fun x => b x Y) O.o x
    --> ⊢ ∃ b, (∀ (p : ℕ), b p ∈ O.Sp m) ∧ ∀ (x : X) (Y : Fin m → X), (c • x✝) (Fin.cons x Y) = …
    | smul c _ _ a => obtain ⟨a, ha, ea⟩ := a; /-> a : ℕ → (Fin m → X) → ℂ;  ha : ∀ (p : ℕ), a p ∈ O.Sp m;  ea : ∀ (x : X) (Y : Fin m → X), x✝ (Fin.cons x Y) = comb (range n) (fun x => a x Y) O.o x -/ exact ⟨c • a, fun p => Submodule.smul_mem _ _ (ha p), by simp [ea, comb, mul_sum, mul_assoc]⟩
  have k (p) (hp : p < n) : lower (fun x => conj (O.o p x)) f = b p := by ext Y; simp only [lower, e]; /-> Y : Fin m → X  ⊢ ∫ (y : X), (starRingEnd ℂ) (O.o p y) * comb (range n) (fun x => b x Y) O.o y = b p Y -/ exact O.orth.ip_comb O.tame (mem_range.2 hp)
  exact ⟨fun p hp => k p hp ▸ hb p, fun x Y => (e x Y).trans (sum_congr rfl fun p hp => by simp only [k p (mem_range.1 hp)])⟩
def L (z : ℤ) : Submodule ℝ (Vec X) where
  carrier := {Φ | ∀ m : ℕ, Φ.part m ∈ O.Sp m ∧ (m ≠ z → Φ.part m = 0)}
  zero_mem' _ := ⟨zero_mem _, fun _ => rfl⟩
  add_mem' a b m := ⟨add_mem (a m).1 (b m).1, fun h => by ext; /-> x✝ : Fin m → X  ⊢ (a✝ + b✝).part m x✝ = 0 x✝ -/ simp [(a m).2 h, (b m).2 h]⟩
  smul_mem' c _ a m := ⟨Submodule.smul_mem _ (c : ℂ) (a m).1, fun h => by ext; /-> a : x✝¹ ∈ {Φ | ∀ (m : ℕ), Φ.part m ∈ O.Sp m ∧ (↑m ≠ z → Φ.part m = 0)};  x✝ : Fin m → X  ⊢ (c • x✝¹).part m x✝ = 0 x✝ -/ simp [(a m).2 h]⟩
theorem vac : ∃ Ω ∈ O.L 0, (∀ p, O.car.a p Ω = 0) ∧ ⟪Ω, Ω⟫ = 1 := by
  obtain ⟨Ω, l, e⟩ := exists_lev (A := X) (n := 0) (ψ := fun _ => 1) ⟨.const 1, by rw [Measure.volume_pi_eq_dirac]; simp⟩ fun σ z => by simp [Subsingleton.elim σ 1, parity]
  --> Ω : Vec X;  l : Lev Ω 0;  e : Ω.part 0 = fun x => 1
  refine ⟨Ω, fun m => ⟨?_, fun h => l m (by omega)⟩, fun p => ?_, ?_⟩
  --> m : ℕ  ⊢ Ω.part m ∈ O.Sp m
  · cases m; /-> ⊢ Ω.part 0 ∈ O.Sp 0 -/ exacts [e ▸ Submodule.subset_span ⟨0, by simp⟩, by simp [l _ (Nat.succ_ne_zero _)]]
  --> p : ℕ  ⊢ (O.car.a p) Ω = 0
  · ext m z; /-> m : ℕ;  z : Fin m → X  ⊢ ((O.car.a p) Ω).part m z = Vec.part 0 m z -/ simp [car, part_remove _ (O.tame p).cj, l _ (Nat.succ_ne_zero _), lower]
  --> ⊢ ⟪Ω, Ω⟫ = 1
  · have := (l.inner Ω).2; rw [Measure.volume_pi_eq_dirac, e] at this; /-> this : (∫ (x : Fin 0 → X), (fun z => ⟪(fun x => 1) z, (fun x => 1) z⟫) x ∂Measure.dirac fun a => isEmptyElim a) = ↑0! * ⟪Ω, Ω⟫ -/ simpa using this.symm
theorem L_c (p) (hp : p < n) (z) (u) (h : u ∈ O.L z) : O.car.c p u ∈ O.L (z + 1)
  | 0 => by simp [car, part_add_zero _ (O.tame p)]
  | m + 1 => by
    --> ⊢ ((O.car.c p) u).part (m + 1) ∈ O.Sp (m + 1) ∧ (↑(m + 1) ≠ z + 1 → ((O.car.c p) u).part (m + 1) = 0)
    simp only [car, part_add_succ _ (O.tame p)]
    --> ⊢ raise (O.o p) (u.part m) ∈ O.Sp (m + 1) ∧ (↑(m + 1) ≠ z + 1 → raise (O.o p) (u.part m) = 0)
    exact ⟨O.Sp_raise (h m).1 hp, fun k => by ext; /-> k : ↑(m + 1) ≠ z + 1;  x✝ : Fin (m + 1) → X  ⊢ raise (O.o p) (u.part m) x✝ = 0 x✝ -/ simp [(h m).2 (by omega), raise, tensor]⟩
theorem L_a (p) (hp : p < n) (z) (u) (h : u ∈ O.L z) : O.car.a p u ∈ O.L (z + -1) := fun m => by
  --> ⊢ ((O.car.a p) u).part m ∈ O.Sp m ∧ (↑m ≠ z + -1 → ((O.car.a p) u).part m = 0)
  simp only [car, part_remove _ (O.tame p).cj]
  --> ⊢ lower (fun x => (starRingEnd ℂ) (O.o p x)) (u.part (m + 1)) ∈ O.Sp m ∧ (↑m ≠ z + -1 → lower (fun x => (starRingEnd ℂ) (O.o p x)) (u.part (m + 1)) = 0)
  exact ⟨(O.Sp_lower (h _).1).1 p hp, fun k => by ext; /-> k : ↑m ≠ z + -1;  x✝ : Fin m → X  ⊢ lower (fun x => (starRingEnd ℂ) (O.o p x)) (u.part (m + 1)) x✝ = 0 x✝ -/ simp [(h (m + 1)).2 (by omega), lower]⟩
theorem expand {z u} (h : u ∈ O.L z) (x) (Y : Fin m → X) : u.part (m + 1) (Fin.cons x Y) = comb (range n) (fun p => (O.car.a p u).part m Y) O.o x := by
  simp only [car, part_remove _ (O.tame _).cj]; /-> ⊢ u.part (m + 1) (Fin.cons x Y) = comb (range n) (fun p => lower (fun x => (starRingEnd ℂ) (O.o p x)) (u.part (m + 1)) Y) O.o x -/ exact (O.Sp_lower (h _).1).2 x Y
end Orbs

theorem d_comb {ι : Type} {e : ι → X → ℂ} (h : ∀ i, ContDiff ℝ (⊤ : ℕ∞) (e i)) (s c) :
    lw (comb s c e) = comb s c (fun i => lw (e i)) ∧ dz (comb s c e) = comb s c fun i => dz (e i) := by
  have (x v : X) : fderiv ℝ (comb s c e) x v = ∑ i ∈ s, c i * fderiv ℝ (e i) x v := by
    unfold comb; rw [(HasFDerivAt.fun_sum fun i _ => (((h i).differentiable (by simp)) x).hasFDerivAt.const_mul (c i)).fderiv]; /-> ⊢ (∑ i ∈ s, c i • fderiv ℝ (e i) x) v = ∑ i ∈ s, c i * (fderiv ℝ (e i) x) v -/ simp
  constructor <;> ext x <;> simp only [lw, dz, this] <;> simp only [comb, dz, lw, mul_sum, ← sum_add_distrib]
  --> x : X
  --> ⊢ ∑ x_1 ∈ s, (1 / 2 * (c x_1 * (fderiv ℝ (e x_1) x) (1, 0)) + Complex.I / 2 * (c x_1 * (fderiv ℝ (e x_1) x) (Complex.I, 0)) + x.1 / 2 * (c x_1 * e x_1 x)) = ∑ i ∈ s, c i * (1 / 2 * (fderiv ℝ (e i) x) (1, 0) + Complex.I / 2 * (fderiv ℝ (e i) x) (Complex.I, 0) + x.1 / 2 * e i x)
  exact sum_congr rfl fun _ _ => by ring
theorem up_energy {n} (O : Orbs n) {Ψ} (hΨ : Ψ ∈ O.L 40) {v : X → ℝ} {w : X × X → ℝ} (hv : BddR v) (hw : BddR w) (tl : ∀ p, Tame (lw (O.o p))) (tz : ∀ p, Tame (dz (O.o p)))
    {A B V : ℕ → ℕ → ℝ} {U : ℕ × ℕ → ℕ × ℕ → ℝ} (hA : ∀ p q, ip (lw (O.o p)) (fun x => (1 : ℝ) * lw (O.o q) x) = A p q)
    (hB : ∀ p q, ip (dz (O.o p)) (fun x => (1 : ℝ) * dz (O.o q) x) = B p q) (hV : ∀ p q, ip (O.o p) (fun x => v x * O.o q x) = V p q)
    (hU : ∀ p q : ℕ × ℕ, ip (ten (O.o p.1) (O.o p.2)) (fun x => w x * ten (O.o q.1) (O.o q.2) x) = U p q) {η c : ℝ}
    (H : QF (range n) (fun p q => η * (1500 * A p q + 25 / 128 * B p q) + V p q) (fun p => O.car.a p Ψ) +
      QF (range n ×ˢ range n) U (fun p => O.car.a p.2 (O.car.a p.1 Ψ)) / 2 + c * ⟪Ψ, Ψ⟫ < 0) :
    BddR (fun Z : Fin 40 → X => ∑ i, v (Z i) + ∑ i, ∑ j ∈ Iio i, w (Z i, Z j) + c) ∧
    ∃ ξ, Sm ξ ∧ Anti ξ ∧ EX η (fun Z => ∑ i, v (Z i) + ∑ i, ∑ j ∈ Iio i, w (Z i, Z j) + c) ξ < 0 := by
  have b1 (i : Fin 40) : BddR fun Z : Fin 40 → X => v (Z i) := Bdd.comp hv (measurable_pi_apply i)
  have b2 (i j : Fin 40) : BddR fun Z : Fin 40 → X => w (Z i, Z j) := Bdd.comp hw (e := fun Z : Fin 40 → X => (Z i, Z j)) (by fun_prop)
  have bw := ((BddR.sumR (s := univ) fun i _ => b1 i).addR (.sumR (s := univ) fun i _ => .sumR (s := Iio i) fun j _ => b2 i j)).addR (.constR c)
  --> bw : BddR fun x => ∑ i, v (x i) + ∑ i, ∑ i_1 < i, w (x i, x i_1) + c
  have l0 : Lev Ψ 40 := fun m h => (hΨ m).2 (by omega)
  have l1 (p) : Lev (O.car.a p Ψ) 39 := l0.remove (O.tame p).cj
  have q {ι : Type} {m} {Φ : ι → Vec X} (l : ∀ i, Lev (Φ i) m) (s M) : HasI m ! (fun Y => QF s M fun i => (Φ i).part m Y) (QF s M Φ) :=
    .sum _ fun i => .sum _ fun j => ((l i).inner (Φ j)).mul _
  have ex {f : ℕ → X → ℂ} {M : ℕ → ℕ → ℝ} (t : ∀ p, Tame (f p)) (h : ∀ p q, ip (f p) (fun x => (1 : ℝ) * f q x) = M p q) : ∃ F : (Fin 40 → X) → ℂ, Tame F ∧
      (∀ x Y, F (Fin.cons x Y) = comb (range n) (fun p => (O.car.a p Ψ).part 39 Y) f x) ∧ nsq F = 39 ! * QF (range n) M fun p => O.car.a p Ψ := by
    have tF := Tame.sum (s := range n) fun p _ => (t p).tensor ((O.car.a p Ψ).tame 39)
    --> tF : Tame fun x => ∑ i ∈ range n, tensor (f i) (((O.car.a i) Ψ).part 39) x
    have e (x Y) : ∑ p ∈ range n, tensor (f p) ((O.car.a p Ψ).part 39) (Fin.cons x Y) = comb (range n) (fun p => (O.car.a p Ψ).part 39 Y) f x := by simp [comb, tensor, mul_comm]
    refine ⟨_, tF, e, ?_⟩
    --> ⊢ (nsq fun x => ∑ i ∈ range n, tensor (f i) (((O.car.a i) Ψ).part 39) x) = …
    rw [nsq, integral_cons tF.sqi, ← (q l1 _ _).2]; /-> ⊢ ∫ (z : Fin 39 → X) (y : X), ‖∑ i ∈ range n, tensor (f i) (((O.car.a i) Ψ).part 39) (Fin.cons y z)‖ ^ 2 = ∫ (x : Fin 39 → X), (fun Y => QF (range n) M fun i => ((O.car.a i) Ψ).part 39 Y) x -/ simp only [e, ← int_pot t (.constR 1) h, one_mul]
  obtain ⟨F, tF, eF, nF⟩ := ex tl hA; obtain ⟨G, tG, eG, nG⟩ := ex tz hB
  --> F : (Fin 40 → X) → ℂ;  tF : Tame F
  --> eF : ∀ (x : X) (Y : Fin 39 → X), F (Fin.cons x Y) = comb (range n) (fun p => ((O.car.a p) Ψ).part 39 Y) (fun p => lw (O.o p)) x
  --> nF : nsq F = ↑39! * QF (range n) A fun p => (O.car.a p) Ψ;  G : (Fin 40 → X) → ℂ;  tG : Tame G
  --> eG : ∀ (x : X) (Y : Fin 39 → X), G (Fin.cons x Y) = comb (range n) (fun p => ((O.car.a p) Ψ).part 39 Y) (fun p => dz (O.o p)) x
  --> nG : nsq G = ↑39! * QF (range n) B fun p => (O.car.a p) Ψ
  have e (Y) : sl (Ψ.part 40) Y = _ := funext fun x => O.expand hΨ x Y
  --> e : ∀ (Y : Fin 39 → X), sl (Ψ.part 40) Y = comb (range n) (fun p => ((O.car.a p) Ψ).part 39 Y) O.o
  refine ⟨bw, exists_cutoff bw (O.Sp_smooth (hΨ 40).1) (Ψ.tame 40) (Ψ.anti 40) tF tG (fun x Y => by rw [eF, e, (d_comb O.smooth _ _).1]) (fun x Y => by rw [eG, e, (d_comb O.smooth _ _).2]) ?_⟩
  --> ⊢ 40 * η * (1500 * nsq F + 25 / 128 * nsq G) + ∫ (Z : Fin 40 → X), (∑ i, v (Z i) + ∑ i, ∑ i_1 < i, w (Z i, Z i_1) + c) * ‖Ψ.part 40 Z‖ ^ 2 < 0
  have s1 := symm_sum ((Ψ.tame 40).vsq (b1 0))
  --> s1 : HasI 1 (fun Z => ∑ j, v ((Z ∘ ⇑(Equiv.swap 0 j)) 0) * ‖Ψ.part 40 (Z ∘ ⇑(Equiv.swap 0 j))‖ ^ 2) ((↑39 + 1) * ∫ (Y : Fin 39 → X) (x : X), v (Fin.cons x Y 0) * ‖Ψ.part 40 (Fin.cons x Y)‖ ^ 2)
  simp only [(Ψ.anti 40).norm, Function.comp_apply, Equiv.swap_apply_left, Fin.cons_zero, O.expand hΨ (m := 39), int_pot O.tame hv hV, (q l1 _ _).2] at s1
  --> s1 : HasI 1 (fun Z => ∑ x, v (Z x) * ‖Ψ.part 40 Z‖ ^ 2) ((↑39 + 1) * (↑39! * QF (range n) V fun i => (O.car.a i) Ψ))
  have s2 (i j : Fin 40) : HasI 1 (fun Z => if j < i then w (Z i, Z j) * ‖Ψ.part 40 Z‖ ^ 2 else 0)
      (if j < i then 38 ! * QF (range n ×ˢ range n) U (fun p => O.car.a p.2 (O.car.a p.1 Ψ)) else 0) := by
    split_ifs with ne; swap; /-> ne : ¬j < i  ⊢ HasI 1 (fun Z => 0) 0 -/ simp [HasI]
    --> ne : j < i  ⊢ HasI 1 (fun Z => w (Z i, Z j) * ‖Ψ.part 40 Z‖ ^ 2) (↑38! * …)
    obtain ⟨σ, rfl, rfl⟩ : ∃ σ : Equiv.Perm (Fin 40), σ 0 = i ∧ σ 1 = j := ⟨Equiv.swap 0 i * Equiv.swap 1 (Equiv.swap 0 i j), by
      --> ⊢ (Equiv.swap 0 i * Equiv.swap 1 ((Equiv.swap 0 i) j)) 0 = i ∧ (Equiv.swap 0 i * Equiv.swap 1 ((Equiv.swap 0 i) j)) 1 = j
      rw [Equiv.Perm.mul_apply, Equiv.swap_apply_of_ne_of_ne (x := 0) (by decide) (Ne.symm (by simpa [Equiv.swap_apply_eq_iff] using ne.ne))]; /-> ⊢ (Equiv.swap 0 i) 0 = i ∧ (Equiv.swap 0 i * Equiv.swap 1 ((Equiv.swap 0 i) j)) 1 = j -/ simp⟩
    --> ⊢ HasI 1 (fun Z => w (Z (σ 0), Z (σ 1)) * ‖Ψ.part 40 Z‖ ^ 2) …
    have I := (Ψ.tame 40).vsq (b2 0 1)
    --> I : Integrable (fun x => w (x 0, x 1) * ‖Ψ.part 40 x‖ ^ 2) volume
    have k := int_comp (preserving_perm σ) I
    --> k : ∫ (y : Fin 40 → X), w ((y ∘ ⇑σ) 0, (y ∘ ⇑σ) 1) * ‖Ψ.part 40 (y ∘ ⇑σ)‖ ^ 2 = ∫ (x : Fin 40 → X), w (x 0, x 1) * ‖Ψ.part 40 x‖ ^ 2
    simp only [(Ψ.anti 40).norm, Function.comp_apply] at k
    --> k : ∫ (y : Fin 40 → X), w (y (σ 0), y (σ 1)) * ‖Ψ.part 40 y‖ ^ 2 = …
    refine ⟨(Ψ.tame 40).vsq (b2 _ _), ?_⟩
    --> ⊢ ∫ (x : Fin 40 → X), … x = 1 * …
    rw [k, one_mul, integral_cons I, integral_cons (cons_int I).1, ← (q (Φ := fun p : ℕ × ℕ => O.car.a p.2 (O.car.a p.1 Ψ)) (fun p => (l1 p.1).remove (O.tame p.2).cj) _ _).2]
    --> ⊢ ∫ (z : Fin 38 → X) (y : X) (x : X), w (Fin.cons x (Fin.cons y z) 0, Fin.cons x (Fin.cons y z) 1) * ‖Ψ.part 40 (Fin.cons x (Fin.cons y z))‖ ^ 2 = ∫ (x : Fin 38 → X), (fun Y => QF (range n ×ˢ range n) U fun i => ((O.car.a i.2) ((O.car.a i.1) Ψ)).part 38 Y) x
    congr 1; ext Y
    --> Y : Fin 38 → X
    --> ⊢ ∫ (y : X) (x : X), w (Fin.cons x (Fin.cons y Y) 0, Fin.cons x (Fin.cons y Y) 1) * ‖Ψ.part 40 (Fin.cons x (Fin.cons y Y))‖ ^ 2 = … Y
    have t (p : ℕ × ℕ) : Tame (ten (O.o p.1) (O.o p.2)) := (O.tame _).prod (O.tame _)
    beta_reduce; rw [← int_pot t hw hU]; refine Eq.trans ?_ (integral_prod_symm _ ((tame_comb t).vsq hw)).symm
    --> ⊢ … = ∫ (y : X) (x : X), w (x, y) * ‖comb (range n ×ˢ range n) (fun i => …) (fun i => ten (O.o i.1) (O.o i.2)) (x, y)‖ ^ 2
    congr 1; ext y; congr 1; ext x; congr 3
    --> y x : X
    --> ⊢ Ψ.part 40 (Fin.cons x (Fin.cons y Y)) = comb (range n ×ˢ range n) (fun i => ((O.car.a i.2) ((O.car.a i.1) Ψ)).part 38 Y) (fun i => ten (O.o i.1) (O.o i.2)) (x, y)
    rw [O.expand hΨ, comb, comb, sum_product]; refine sum_congr rfl fun p hp => ?_
    --> p : ℕ;  hp : p ∈ range n
    --> ⊢ ((O.car.a p) Ψ).part 39 (Fin.cons y Y) * O.o p x = ∑ y_1 ∈ range n, ((O.car.a (p, y_1).2) ((O.car.a (p, y_1).1) Ψ)).part 38 Y * ten (O.o (p, y_1).1) (O.o (p, y_1).2) (x, y)
    rw [O.expand (O.L_a p (mem_range.1 hp) _ _ hΨ), comb, sum_mul]; /-> ⊢ ∑ i ∈ range n, ((O.car.a i) ((O.car.a p) Ψ)).part 38 Y * O.o i y * O.o p x = … -/ exact sum_congr rfl fun _ _ => by simp only [ten]; /-> x✝ : x✝¹ ∈ range n  ⊢ ((O.car.a x✝¹) ((O.car.a p) Ψ)).part 38 Y * O.o x✝¹ y * O.o p x = ((O.car.a x✝¹) ((O.car.a p) Ψ)).part 38 Y * (O.o p x * O.o x✝¹ y) -/ ring
  have s2 := HasI.sum univ fun i => .sum univ (s2 i)
  --> s2 : HasI 1 (fun x => ∑ i, ∑ i_1, if i_1 < i then w (x i, x i_1) * ‖Ψ.part 40 x‖ ^ 2 else 0) (∑ i, ∑ i_1, if i_1 < i then … else 0)
  have N : ∑ i : Fin 40, ((i : ℕ) : ℝ) = 780 := by norm_cast
  simp only [← sum_filter, filter_gt_eq_Iio, sum_const, Fin.card_Iio, nsmul_eq_mul, ← sum_mul, N] at s1 s2
  --> s1 : HasI 1 (fun Z => (∑ i, v (Z i)) * ‖Ψ.part 40 Z‖ ^ 2) …
  --> s2 : HasI 1 (fun x => (∑ i, ∑ i_1 < i, w (x i, x i_1)) * ‖Ψ.part 40 x‖ ^ 2) (780 * (↑38! * …))
  have s3 := (l0.inner Ψ).2
  --> s3 : ∫ (x : Fin 40 → X), (fun z => ⟪Ψ.part 40 z, Ψ.part 40 z⟫) x = ↑40! * ⟪Ψ, Ψ⟫
  simp only [real_inner_self_eq_norm_sq (Ψ.part _ _)] at s3
  --> s3 : ∫ (x : Fin 40 → X), ‖Ψ.part 40 x‖ ^ 2 = ↑40! * ⟪Ψ, Ψ⟫
  simp only [add_mul _ _ (‖_‖ ^ 2)]; rw [((s1.add s2).add ((hasI (Ψ.tame 40).sqi).mul c)).2, nF, nG, s3]
  --> ⊢ 40 * η * (1500 * (↑39! * QF (range n) A fun p => (O.car.a p) Ψ) + 25 / 128 * (↑39! * QF (range n) B fun p => (O.car.a p) Ψ)) + 1 * ((↑39 + 1) * (↑39! * QF (range n) V fun i => (O.car.a i) Ψ) + 780 * (↑38! * QF (range n ×ˢ range n) U fun p => (O.car.a p.2) ((O.car.a p.1) Ψ)) + c * (↑40! * ⟪Ψ, Ψ⟫)) < 0
  simp only [QF_add, QF_mul] at H; simp only [Nat.factorial]; push_cast; linarith
end NS
end
end

-- Module U2
def U2.Facts : Prop :=
  (((Numerics.«meshU» (0 : ℕ)) = (0 : ℝ)) ∧ (((Numerics.«meshU» ((Numerics.«usz» (4 : ℕ)) + (1 : ℕ))) = (0 : ℝ)) ∧ (((0 : ℝ) < Numerics.«yU») ∧ ((∀ «i» : ℕ, «i» < ((Numerics.«usz» (4 : ℕ)) + (1 : ℕ)) → ((-(Numerics.«upar» (4 : ℕ))) ≤ ((Numerics.«PUN» (Numerics.«meshU» «i») … (the rest restates the numerics in Lean)
section
set_option maxHeartbeats 200000
noncomputable section
namespace NS
open Finset ComplexConjugate Real Numerics
open scoped RealInnerProductSpace

def gau (a x θ : ℝ) : ℝ := rexp (-a * (θ - x) ^ 2)
theorem tame_gau {a} (ha : 0 < a) (x) : Tame fun θ => gau a x θ :=
  ⟨BddR.of (by unfold gau; fun_prop) 1 fun _ => by simp [gau]; positivity, ((integrable_exp_neg_mul_sq ha).comp_sub_right x).ofReal⟩
theorem int_gau (a x) : ∫ θ, gau a x θ = √(π / a) := (integral_sub_right_eq_self (fun θ => rexp (-a * θ ^ 2)) x).trans (integral_gaussian a)
theorem int_gau2 {a b} (ha : 0 < a) (hb : 0 < b) (x y) : ∫ θ, gau a x θ * gau b y θ = giN a b (x - y) := by
  rw [giN, ← int_gau _ ((a * x + b * y) / (a + b)), ← integral_mul_const]; congr 1; ext θ; simp only [gau, ← exp_add]; congr 1; field_simp; /-> θ : ℝ  ⊢ (-(a * (θ - x) ^ 2) + -(b * (θ - y) ^ 2)) * (a + b) = -(θ * (a + b) - (a * x + b * y)) ^ 2 + -(a * b * (x - y) ^ 2) -/ ring
theorem alU_pos : 0 < alU := exp_pos _
theorem al2_pos : 0 < 2 * alU := mul_pos two_pos alU_pos
theorem tauU_pos (t) : 0 < tauU t := exp_pos _
def gz (i : ℕ) (θ : ℝ) : ℂ := gau alU (xU (2 * i)) θ
def gz' (i : ℕ) (θ : ℝ) : ℂ := (-2 * alU * (θ - xU (2 * i)) * gau alU (xU (2 * i)) θ : ℝ)
theorem gz_mul (i j θ) : gau alU (xU (2 * i)) θ * gau alU (xU (2 * j)) θ = ovU i j * gau (2 * alU) (xU (i + j)) θ := by
  simp only [gau, ovU, xU, ← exp_add]; push_cast; /-> ⊢ rexp (-alU * (θ - (upar 2 + 2 * ↑i * hU)) ^ 2 + -alU * (θ - (upar 2 + 2 * ↑j * hU)) ^ 2) = rexp (-(alU / 2) * (upar 2 + 2 * ↑i * hU - (upar 2 + 2 * ↑j * hU)) ^ 2 + -(2 * alU) * (θ - (upar 2 + (↑i + ↑j) * hU)) ^ 2) -/ ring_nf
theorem tame_xgau {a} (ha : 0 < a) (x) (k : ℕ) : Tame fun θ => ((θ - x) ^ k * gau a x θ : ℝ) := by
  refine (((bdd_mg (a := k) (b := 0) (half_pos ha)).comp (e := fun θ : ℝ => ((θ - x : ℝ) : ℂ)) (by fun_prop)).mul_tame (tame_gau (half_pos ha) x)).congr fun θ => ?_
  --> θ : ℝ  ⊢ ↑((θ - x) ^ k * gau a x θ) = mg k 0 (a / 2) ↑(θ - x) * ↑(gau (a / 2) x θ)
  simp only [mg, gau, Complex.norm_real, norm_eq_abs, sq_abs, pow_zero, mul_one, mul_assoc, ← Complex.ofReal_pow, ← Complex.ofReal_mul, ← exp_add]; /-> ⊢ ↑((θ - x) ^ k * rexp (-a * (θ - x) ^ 2)) = ↑((θ - x) ^ k * rexp (-(a / 2) * (θ - x) ^ 2 + -(a / 2) * (θ - x) ^ 2)) -/ ring_nf
theorem tame_gz (i) : Tame (gz i) := tame_gau alU_pos _
theorem tame_gz' (i) : Tame (gz' i) := ((tame_xgau alU_pos (xU (2 * i)) 1).const_mul (-2 * alU)).congr fun _ => by simp [gz']; /-> ⊢ 2 * ↑alU * (↑x✝ - ↑(xU (2 * i))) * ↑(gau alU (xU (2 * i)) x✝) = 2 * ↑alU * ((↑x✝ - ↑(xU (2 * i))) * ↑(gau alU (xU (2 * i)) x✝)) -/ ring
theorem ip_real (f g : ℝ → ℝ) : ip (fun θ => (f θ : ℂ)) (fun θ => g θ) = (∫ θ, f θ * g θ : ℝ) := by simp [ip, ← integral_complex_ofReal]
theorem ip_gz (i j) : ip (gz i) (gz j) = S1U i j := by unfold gz; /-> ⊢ (ip (fun θ => ↑(gau alU (xU (2 * i)) θ)) fun θ => ↑(gau alU (xU (2 * j)) θ)) = ↑(S1U i j) -/ simp only [ip_real, gz_mul, integral_const_mul, int_gau, S1U]
theorem ip_gz' (i j) : ip (gz' i) (gz' j) = (alU * (1 - alU * (xU (2 * i) - xU (2 * j)) ^ 2) * S1U i j : ℝ) := by
  unfold gz'; rw [ip_real]; congr 1
  --> ⊢ ∫ (θ : ℝ), -2 * alU * (θ - xU (2 * i)) * gau alU (xU (2 * i)) θ * (-2 * alU * (θ - xU (2 * j)) * gau alU (xU (2 * j)) θ) = … * S1U i j
  have I (k : ℕ) : Integrable fun θ => (θ - xU (i + j)) ^ k * gau (2 * alU) (xU (i + j)) θ := (tame_xgau al2_pos _ k).2.re
  have J := (I 0).sub' ((I 2).const_mul (4 * alU))
  --> J : Integrable (fun a => (a - xU (i + j)) ^ 0 * gau (2 * alU) (xU (i + j)) a - 4 * alU * ((a - xU (i + j)) ^ 2 * gau (2 * alU) (xU (i + j)) a)) volume
  have z := integral_eq_zero_of_hasDerivAt_of_integrable (fun θ => by
    --> θ : ℝ
    --> ⊢ HasDerivAt (fun θ => (θ - xU (i + j)) ^ 1 * gau (2 * alU) (xU (i + j)) θ) ((θ - xU (i + j)) ^ 0 * gau (2 * alU) (xU (i + j)) θ - 4 * alU * ((θ - xU (i + j)) ^ 2 * gau (2 * alU) (xU (i + j)) θ)) θ
    have := (hasDerivAt_id' θ).sub_const (xU (i + j))
    --> this : HasDerivAt (fun x => x - xU (i + j)) 1 θ
    exact ((this.fun_pow 1).mul ((this.fun_pow 2).const_mul (-(2 * alU))).exp).congr_deriv (by simp [gau]; ring)) J (I 1)
  --> z : ∫ (x : ℝ), (x - xU (i + j)) ^ 0 * gau (2 * alU) (xU (i + j)) x - 4 * alU * ((x - xU (i + j)) ^ 2 * gau (2 * alU) (xU (i + j)) x) = 0
  refine Eq.trans ?_ ((((hasI (I 0)).mul (alU * (1 - alU * (xU (2 * i) - xU (2 * j)) ^ 2) * ovU i j)).sub ((hasI J).mul (alU * ovU i j))).2.trans ?_)
  --> ⊢ … = ∫ (x : ℝ), (fun x => … * ovU i j * ((x - xU (i + j)) ^ 0 * gau (2 * alU) (xU (i + j)) x) - alU * ovU i j * ((x - xU (i + j)) ^ 0 * gau (2 * alU) (xU (i + j)) x - 4 * alU * ((x - xU (i + j)) ^ 2 * gau (2 * alU) (xU (i + j)) x))) x
  · congr 1; ext θ; rw [mul_mul_mul_comm, gz_mul]; beta_reduce; generalize gau (2 * alU) (xU (i + j)) θ = g; simp only [xU]; push_cast; /-> θ g : ℝ  ⊢ -2 * alU * (θ - (upar 2 + 2 * ↑i * hU)) * (-2 * alU * (θ - (upar 2 + 2 * ↑j * hU))) * (ovU i j * g) = alU * (1 - alU * (upar 2 + 2 * ↑i * hU - (upar 2 + 2 * ↑j * hU)) ^ 2) * ovU i j * ((θ - (upar 2 + (↑i + ↑j) * hU)) ^ 0 * g) - alU * ovU i j * ((θ - (upar 2 + (↑i + ↑j) * hU)) ^ 0 * g - 4 * alU * ((θ - (upar 2 + (↑i + ↑j) * hU)) ^ 2 * g)) -/ ring
  --> ⊢ 1 * ((… * ovU i j * ∫ (x : ℝ), (x - xU (i + j)) ^ 0 * gau (2 * alU) (xU (i + j)) x) - alU * ovU i j * ∫ (x : ℝ), (x - xU (i + j)) ^ 0 * gau (2 * alU) (xU (i + j)) x - 4 * alU * ((x - xU (i + j)) ^ 2 * gau (2 * alU) (xU (i + j)) x)) = alU * (1 - alU * (xU (2 * i) - xU (2 * j)) ^ 2) * S1U i j
  · rw [z]; simp only [pow_zero, one_mul, int_gau, S1U]; /-> ⊢ … * √(π / (2 * alU)) - alU * ovU i j * 0 = … * (ovU i j * √(π / (2 * alU))) -/ ring
def Wm (m x : ℕ) : ℕ × ℕ := (x / ng, x / ng + m)
def bs (m x : ℕ) : X → ℂ := ten (W (Wm m x)) (gz (x % ng))
theorem tame_bs (m x) : Tame (bs m x) := (tame_W _).prod (tame_gz _)
theorem smooth_bs (m x) : ContDiff ℝ (⊤ : ℕ∞) (bs m x) := by
  have a : ContDiff ℝ (⊤ : ℕ∞) fun r : ℝ => (r : ℂ) := Complex.ofRealCLM.contDiff
  have w (i) : ContDiff ℝ (⊤ : ℕ∞) (W i) := by
    unfold W; rw [wl_eq]; exact contDiff_const.mul (.sum fun j _ => contDiff_const.mul (((contDiff_id.pow _).mul (Complex.conjCLE.contDiff.pow _)).mul
      (a.comp (contDiff_const.mul (contDiff_norm_sq ℝ)).exp)))
  exact ((w _).comp contDiff_fst).mul (a.comp (f := fun y : X => gau alU _ y.2) (by unfold gau; /-> ⊢ ContDiff ℝ ↑⊤ fun y => rexp (-alU * (y.2 - xU (2 * (x % ng))) ^ 2) -/ fun_prop))
theorem d_bs (m x) : lw (bs m x) = ten (fun z => (√(x / ng : ℕ) : ℝ) * W (x / ng - 1, x / ng + m) z) (gz (x % ng)) ∧ dz (bs m x) = ten (W (Wm m x)) (gz' (x % ng)) := by
  have d (y v) := line_deriv ((smooth_bs m x).differentiable (by simp) y) v
  --> d : ∀ (y v : X), HasDerivAt (fun t => bs m x (y + t • v)) ((fderiv ℝ (bs m x) y) v) 0
  constructor <;> ext y
  --> y : X  ⊢ lw (bs m x) y = ten (fun z => ↑√↑(x / ng) * W (x / ng - 1, x / ng + m) z) (gz (x % ng)) y
  · have e (v : ℂ) := (d y (v, 0)).unique ((((lad_W (Wm m x)).d y.1 v).mul_const (gz (x % ng) y.2)).congr_of_eventuallyEq (.of_forall fun t => by simp [bs, ten]))
    --> e : ∀ (v : ℂ), (fderiv ℝ (bs m x) y) (v, 0) = ((fun z => (starRingEnd ℂ) z / 2 * W (Wm m x) z - ↑√(↑(Wm m x).1 + 1) * W ((Wm m x).1 + 1, (Wm m x).2) z) y.1 * v + (fun z => ↑√↑(Wm m x).1 * W ((Wm m x).1 - 1, (Wm m x).2) z - z / 2 * W (Wm m x) z) y.1 * (starRingEnd ℂ) v) * gz (x % ng) y.2
    rw [lw, e, e]; simp only [bs, ten, Wm, map_one, Complex.conj_I]; ring_nf; rw [Complex.I_sq]; ring
  --> y : X  ⊢ dz (bs m x) y = ten (W (Wm m x)) (gz' (x % ng)) y
  · refine (d y (0, 1)).unique (((((((hasDerivAt_id' (0 : ℝ)).const_add y.2).sub_const (xU (2 * (x % ng)))).fun_pow 2).const_mul (-alU)).exp.ofReal_comp.const_mul
      (W (Wm m x) y.1)).congr_deriv (by simp [ten, gz', gau]; left; ring) |>.congr_of_eventuallyEq (.of_forall fun t => by simp [bs, ten, gz, gau]))
def lin (f : ℕ → ℕ → X → ℂ) (p : ℕ) : X → ℂ := comb (range (nlD (flD p) * ng)) (fun x => UN (flD p) (ixD p) x) (f (flD p))
def mat (H : ℕ → ℕ → ℕ → ℝ) (p q : ℕ) : ℝ := if flD p = flD q then
  ∑ x ∈ range (nlD (flD p) * ng), UN (flD p) (ixD p) x * ∑ y ∈ range (nlD (flD p) * ng), H (flD p) x y * UN (flD p) (ixD q) y else 0
theorem ip_lin {f : ℕ → ℕ → X → ℂ} (t : ∀ m x, Tame (f m x)) {v : X → ℝ} (hv : BddR v) (H : ℕ → ℕ → ℕ → ℝ)
    (h : ∀ m n x y, ip (f m x) (fun z => v z * f n y z) = if m = n then (H m x y : ℂ) else 0) (p q) : ip (lin f p) (fun z => v z * lin f q z) = mat H p q := by
  rw [lin, lin, comb_ip (Bdd.mul_tame hv (tame_comb (t _))) (t _)]; simp only [ip_mul_comb (t _ _) hv (t _), h, mat, Complex.conj_ofReal]
  --> ⊢ (∑ x ∈ range (nlD (flD p) * ng), ↑(UN (flD p) (ixD p) x) * ∑ x_1 ∈ range (nlD (flD q) * ng), ↑(UN (flD q) (ixD q) x_1) * if flD p = flD q then ↑(H (flD p) x x_1) else 0) = ↑(if flD p = flD q then ∑ x ∈ range (nlD (flD p) * ng), UN (flD p) (ixD p) x * ∑ y ∈ range (nlD (flD p) * ng), H (flD p) x y * UN (flD p) (ixD q) y else 0)
  split_ifs with e; swap; /-> e : ¬flD p = flD q  ⊢ ∑ x ∈ range (nlD (flD p) * ng), ↑(UN (flD p) (ixD p) x) * ∑ x ∈ range (nlD (flD q) * ng), ↑(UN (flD q) (ixD q) x) * 0 = ↑0 -/ simp
  --> e : flD p = flD q
  --> ⊢ ∑ x ∈ range (nlD (flD p) * ng), ↑(UN (flD p) (ixD p) x) * ∑ x_1 ∈ range (nlD (flD q) * ng), ↑(UN (flD q) (ixD q) x_1) * ↑(H (flD p) x x_1) = ↑(∑ x ∈ range (nlD (flD p) * ng), …)
  rw [← e]; push_cast; /-> ⊢ ∑ x ∈ range (nlD (flD p) * ng), ↑(UN (flD p) (ixD p) x) * ∑ x_1 ∈ range (nlD (flD p) * ng), ↑(UN (flD p) (ixD q) x_1) * ↑(H (flD p) x x_1) = ∑ x ∈ range (nlD (flD p) * ng), ↑(UN (flD p) (ixD p) x) * ∑ x_1 ∈ range (nlD (flD p) * ng), ↑(H (flD p) x x_1) * ↑(UN (flD p) (ixD q) x_1) -/ simp only [mul_comm (H _ _ _ : ℂ)]
theorem ip_Wm (m n x y) : ip (W (Wm m x)) (W (Wm n y)) = if m = n then if x / ng = y / ng then 1 else 0 else 0 := by
  rw [ip_W, ← ite_and]; /-> ⊢ (if Wm m x = Wm n y then 1 else 0) = if m = n ∧ x / ng = y / ng then 1 else 0 -/ exact if_congr (by simp only [Wm, Prod.ext_iff]; omega) rfl rfl
def OO (h : U2.Facts) : Orbs no where
  o := lin bs
  tame p := tame_comb (tame_bs _)
  smooth p := by unfold lin comb; /-> ⊢ ContDiff ℝ ↑⊤ fun x => ∑ i ∈ range (nlD (flD p) * ng), (fun x => ↑(UN (flD p) (ixD p) x)) i * bs (flD p) i x -/ exact .sum fun x _ => contDiff_const.mul (smooth_bs _ x)
  orth p hp q hq := by
    --> ⊢ ip (lin bs p) (lin bs q) = if p = q then 1 else 0
    obtain ⟨-, ⟨-, a, b⟩, -⟩ := h
    --> a : ∀ p < no, flD p < nf ∧ ixD p < cntD (flD p) ∧ orbD (flD p) (ixD p) = p
    --> b : ∀ m < nf, ∀ k < cntD m, orbD m k < no ∧ flD (orbD m k) = m ∧ ixD (orbD m k) = k ∧ 0 < WU m k k
    have := ip_lin tame_bs (.constR 1) (fun _ => SU) (fun m n x y => by
      --> m n x y : ℕ  ⊢ (ip (bs m x) fun z => ↑1 * bs n y z) = if m = n then ↑(SU x y) else 0
      simp only [Complex.ofReal_one, one_mul, bs, ip_ten, ip_Wm, ip_gz, SU]; split_ifs <;> simp) p q
    --> this : (ip (lin bs p) fun z => ↑1 * lin bs q z) = ↑(mat (fun x => SU) p q)
    simp only [Complex.ofReal_one, one_mul] at this; rw [this, mat]
    --> this : (ip (lin bs p) fun z => lin bs q z) = ↑(mat (fun x => SU) p q)
    --> ⊢ ↑(if flD p = flD q then ∑ x ∈ range (nlD (flD p) * ng), UN (flD p) (ixD p) x * ∑ y ∈ range (nlD (flD p) * ng), SU x y * UN (flD p) (ixD q) y else 0) = if p = q then 1 else 0
    obtain ⟨p1, p2, p3⟩ := a p (mem_range.1 hp); obtain ⟨q1, q2, q3⟩ := a q (mem_range.1 hq)
    --> p1 : flD p < nf;  p2 : ixD p < cntD (flD p);  p3 : orbD (flD p) (ixD p) = p;  q1 : flD q < nf
    --> q2 : ixD q < cntD (flD q);  q3 : orbD (flD q) (ixD q) = q
    by_cases e : flD p = flD q; swap; rw [if_neg e, if_neg (by grind)]; /-> e : ¬flD p = flD q  ⊢ ↑0 = 0 -/ rfl
    --> e : flD p = flD q
    rw [if_pos e, QM.Slater.gramSchmidt (S := SU) (C := UD (flD p)) (W := fun i j => WU (flD p) j i) (U := UN (flD p)) (n := cntD (flD p))
      (fun x _ y _ => if_congr eq_comm (by simp only [S1U, ovU]; ring_nf) rfl) (fun i _ j _ => by rw [WU]; rfl) (fun i x => by rw [UN]) (fun i hi => (b _ p1 i hi).2.2.2) ⟨_, p2⟩ ⟨ixD q, e ▸ q2⟩]
    --> ⊢ ↑(if ⟨ixD p, p2⟩ = ⟨ixD q, ⋯⟩ then 1 else 0) = if p = q then 1 else 0
    rw [if_congr (Q := p = q) (by simp only [Fin.mk.injEq]; clear * - p3 q3 e; grind) rfl rfl]; /-> ⊢ ↑(if p = q then 1 else 0) = if p = q then 1 else 0 -/ split_ifs <;> rfl
def vU (x : X) : ℝ := ∑ a ∈ range 10, ∑ t ∈ range nuu, -4 * aLD t * rexp (-tauU t * ‖toS x - Rn a‖ ^ 2)
theorem vU_eq (x) : vU x = -4 * ∑ a ∈ range 10, gsum nuu aLD tauU ‖toS x - Rn a‖ := by simp only [vU, gsum, mul_sum, mul_assoc]
theorem bdd_vU : BddR vU := by rw [funext vU_eq]; /-> ⊢ BddR fun x => -4 * ∑ a ∈ range 10, gsum nuu aLD tauU ‖toS x - Rn a‖ -/ exact .mulR (.constR _) (.sumR fun _ _ => bdd_gsum tauU_pos (by fun_prop))
theorem sU_pos (t) : 0 < tauU t / 750 := div_pos (tauU_pos t) (by norm_num)
theorem bU_pos (t) : 0 < 64 / 25 * tauU t := mul_pos (by norm_num) (tauU_pos t)
theorem ip_vU (m n x y) : ip (bs m x) (fun z => vU z * bs n y z) = if m = n then (HBU 2 m x y : ℂ) else 0 := by
  let f (a t : ℕ) (z : X) : ℂ := (-4 * aLD t : ℝ) * ten (fun z => mg 0 0 (tauU t / 750) z * W (Wm n y) z) (fun θ => gau (64 / 25 * tauU t) (zzN a) θ * gz (y % ng) θ) z
  have b (a t) : Bdd (f a t) := ((((bdd_mg (sU_pos t)).mul_tame (tame_W _)).prod ((tame_gau (bU_pos t) _).mul (tame_gz _).1)).const_mul _).1
  have e (z) : vU z * bs n y z = ∑ a ∈ range 10, ∑ t ∈ range nuu, f a t z := by
    simp only [vU, Rn, exp_toS, Complex.ofReal_sum, sum_mul]
    --> ⊢ ∑ x ∈ range 10, ∑ i ∈ range nuu, ↑(-4 * aLD i * (gk (tauU i / 750) z.1 0 * rexp (-(64 / 25 * tauU i) * (z.2 - zn x) ^ 2))) * bs n y z = …
    exact sum_congr rfl fun a _ => sum_congr rfl fun t _ => by simp only [f, ten, bs, mg, gk, gau, sub_zero, Complex.ofReal_mul, zn, zzN]; ring
  have k (a t) : ip (bs m x) (f a t) = (ovU (x % ng) (y % ng) * (-4 * aLD t * (t1 (Wm m x) (Wm n y) 0 0 (tauU t / 750) * giN (2 * alU) (64 / 25 * tauU t) (xU (x % ng + y % ng) - zzN a))) : ℝ) := by
    simp only [f]; rw [ip_mul, bs, ip_ten, ip_W_mg (sU_pos t)]; unfold gz; simp only [← Complex.ofReal_mul, ip_real, mul_comm (gau (64 / 25 * _) _ _), ← mul_assoc (gau _ _ _), gz_mul]
    --> ⊢ ↑(-4 * aLD t * (… * ∫ (θ : ℝ), ovU (x % ng) (y % ng) * gau (2 * alU) (xU (x % ng + y % ng)) θ * gau (64 / 25 * tauU t) (zzN a) θ)) = ↑(ovU (x % ng) (y % ng) * (-4 * aLD t * (t1 (Wm m x) (Wm n y) 0 0 (tauU t / 750) * …)))
    simp only [mul_assoc (ovU _ _), integral_const_mul, int_gau2 al2_pos (bU_pos t)]; congr 1; /-> ⊢ -4 * aLD t * (… * (ovU (x % ng) (y % ng) * …)) = ovU (x % ng) (y % ng) * (-4 * aLD t * (t1 (Wm m x) (Wm n y) 0 0 (tauU t / 750) * giN (2 * alU) (64 / 25 * tauU t) (xU (x % ng + y % ng) - zzN a))) -/ ring
  simp only [e]; rw [ip_sum' (tame_bs m x) fun a _ => .sum fun t _ => b a t]; simp only [ip_sum' (tame_bs m x) fun t _ => b _ t, k, ← Complex.ofReal_sum, ← mul_sum]
  --> ⊢ ↑(ovU (x % ng) (y % ng) * ∑ i ∈ range 10, ∑ i_1 ∈ range nuu, -4 * aLD i_1 * (t1 (Wm m x) (Wm n y) 0 0 (tauU i_1 / 750) * giN (2 * alU) (64 / 25 * tauU i_1) (xU (x % ng + y % ng) - zzN i))) = if m = n then ↑(HBU 2 m x y) else 0
  split_ifs with h; subst h; /-> e : ∀ (z : X), ↑(vU z) * bs m y z = ∑ a ∈ range 10, ∑ t ∈ range nuu, f a t z;  k : ∀ (a t : ℕ), ip (bs m x) (f a t) = ↑(ovU (x % ng) (y % ng) * (-4 * aLD t * (t1 (Wm m x) (Wm m y) 0 0 (tauU t / 750) * …)))  ⊢ ↑(ovU (x % ng) (y % ng) * ∑ i ∈ range 10, ∑ i_1 ∈ range nuu, -4 * aLD i_1 * (t1 (Wm m x) (Wm m y) 0 0 (tauU i_1 / 750) * …)) = ↑(HBU 2 m x y) -/ rfl
  --> h : ¬m = n
  --> ⊢ ↑(ovU (x % ng) (y % ng) * ∑ i ∈ range 10, ∑ i_1 ∈ range nuu, -4 * aLD i_1 * (t1 (Wm m x) (Wm n y) 0 0 (tauU i_1 / 750) * giN (2 * alU) (64 / 25 * tauU i_1) (xU (x % ng + y % ng) - zzN i))) = 0
  simp [fun s => t1_zero (i := Wm m x) (j := Wm n y) (a := 0) (b := 0) (s := s) (by simp only [Wm]; /-> s : ℝ  ⊢ 0 + (x / ng + m) + y / ng ≠ 0 + x / ng + (y / ng + n) -/ omega)]

def wU (x : X × X) : ℝ := gsum nuu aUD tauU ‖toS x.1 - toS x.2‖
theorem bdd_wU : BddR wU := bdd_gsum tauU_pos (by fun_prop)
def ds (m n : ℕ) (i : ℕ × ℕ × ℕ) : X → ℂ := ten (fun z => conj (W (i.1, i.1 + m) z) * W (i.2.1, i.2.1 + n) z) fun θ => gau (2 * alU) (xU i.2.2) θ
theorem tame_ds (m n i) : Tame (ds m n i) := ((tame_W _).cj.mul (tame_W _).1).prod (tame_gau al2_pos _)
theorem dens_eq (p r z) : conj (lin bs p z) * lin bs r z = comb (range (nlD (flD p)) ×ˢ range (nlD (flD r)) ×ˢ range nx)
    (fun i => DU (flD p) (flD r) (ixD p) (ixD r) i.1 i.2.1 i.2.2) (ds (flD p) (flD r)) z := by
  have e (p) : lin bs p z = ∑ l ∈ range (nlD (flD p)), ∑ i ∈ range ng, UN (flD p) (ixD p) (l * ng + i) * (W (l, l + flD p) z.1 * gz i z.2) := by
    rw [← sum_flat]; simp only [Nat.div_add_mod']; /-> ⊢ lin bs p z = ∑ x ∈ range (nlD (flD p) * ng), ↑(UN (flD p) (ixD p) x) * (W (x / ng, x / ng + flD p) z.1 * gz (x % ng) z.2) -/ rfl
  rw [e, e, map_sum, sum_mul_sum]; simp only [comb, sum_product]; refine sum_congr rfl fun l _ => sum_congr rfl fun k _ => ?_
  --> l : ℕ;  x✝¹ : l ∈ range (nlD (flD p));  k : ℕ;  x✝ : k ∈ range (nlD (flD r))
  --> ⊢ (starRingEnd ℂ) (∑ i ∈ range ng, ↑(UN (flD p) (ixD p) (l * ng + i)) * (W (l, l + flD p) z.1 * gz i z.2)) * ∑ i ∈ range ng, ↑(UN (flD r) (ixD r) (k * ng + i)) * (W (k, k + flD r) z.1 * gz i z.2) = ∑ x ∈ range nx, ↑(DU (flD p) (flD r) (ixD p) (ixD r) l k x) * ds (flD p) (flD r) (l, k, x) z
  rw [map_sum, sum_mul_sum]; simp only [DU, Complex.ofReal_sum, sum_mul]; rw [sum_comm (s := range nx)]; refine sum_congr rfl fun i hi => ?_
  --> i : ℕ;  hi : i ∈ range ng
  --> ⊢ ∑ j ∈ range ng, (starRingEnd ℂ) (↑(UN (flD p) (ixD p) (l * ng + i)) * (W (l, l + flD p) z.1 * gz i z.2)) * (↑(UN (flD r) (ixD r) (k * ng + j)) * (W (k, k + flD r) z.1 * gz j z.2)) = ∑ x ∈ range nx, ↑(if i ≤ x ∧ x - i < ng then UN (flD p) (ixD p) (l * ng + i) * UN (flD r) (ixD r) (k * ng + (x - i)) * ovU i (x - i) else 0) * ds (flD p) (flD r) (l, k, x) z
  refine sum_of_injOn (i + ·) (fun _ _ _ _ => by simp) (fun j hj => by simp [nx] at hi hj ⊢; omega) (fun x _ hx => ?_) fun j hj => ?_
  --> x : ℕ;  x✝ : x ∈ range nx;  hx : x ∉ (fun x => i + x) '' ↑(range ng)
  --> ⊢ ↑(if i ≤ x ∧ x - i < ng then UN (flD p) (ixD p) (l * ng + i) * UN (flD r) (ixD r) (k * ng + (x - i)) * ovU i (x - i) else 0) * ds (flD p) (flD r) (l, k, x) z = 0
  · rw [if_neg fun c => hx ⟨x - i, by simpa using c.2, by dsimp; omega⟩]; /-> ⊢ ↑0 * ds (flD p) (flD r) (l, k, x) z = 0 -/ simp
  --> j : ℕ;  hj : j ∈ range ng
  --> ⊢ … = ↑(if i ≤ i + j ∧ i + j - i < ng then UN (flD p) (ixD p) (l * ng + i) * UN (flD r) (ixD r) (k * ng + (i + j - i)) * ovU i (i + j - i) else 0) * ds (flD p) (flD r) (l, k, i + j) z
  · have := congrArg Complex.ofReal (gz_mul i j z.2)
    --> this : ↑(gau alU (xU (2 * i)) z.2 * gau alU (xU (2 * j)) z.2) = ↑(ovU i j * gau (2 * alU) (xU (i + j)) z.2)
    simp only [Nat.add_sub_cancel_left, Nat.le_add_right, mem_range.1 hj, and_self, if_true, ds, ten, gz, map_mul, Complex.conj_ofReal, Complex.ofReal_mul] at this ⊢
    --> this : ↑(gau alU (xU (2 * i)) z.2) * ↑(gau alU (xU (2 * j)) z.2) = ↑(ovU i j) * ↑(gau (2 * alU) (xU (i + j)) z.2)
    --> ⊢ ↑(UN (flD p) (ixD p) (l * ng + i)) * ((starRingEnd ℂ) (W (l, l + flD p) z.1) * ↑(gau alU (xU (2 * i)) z.2)) * (↑(UN (flD r) (ixD r) (k * ng + j)) * (W (k, k + flD r) z.1 * ↑(gau alU (xU (2 * j)) z.2))) = ↑(UN (flD p) (ixD p) (l * ng + i)) * ↑(UN (flD r) (ixD r) (k * ng + j)) * ↑(ovU i j) * ((starRingEnd ℂ) (W (l, l + flD p) z.1) * W (k, k + flD r) z.1 * ↑(gau (2 * alU) (xU (i + j)) z.2))
    linear_combination UN (flD p) (ixD p) (l * ng + i) * UN (flD r) (ixD r) (k * ng + j) * conj (W (l, l + flD p) z.1) * W (k, k + flD r) z.1 * this
theorem int_ds (a b c d) (i j) : ∫ x : X × X, ds a c i x.1 * ds b d j x.2 * wU x =
    (∑ t ∈ range nuu, aUD t * t2N i.1 (i.1 + a) i.2.1 (i.2.1 + c) j.1 (j.1 + b) j.2.1 (j.2.1 + d) (tauU t / 750) * ZU t (adN i.2.2 j.2.2) : ℝ) := by
  have I (t) := (((tame_ds a c i).prod (tame_ds b d j)).mul (BddR.mulR (.constR (aUD t)) (.of (v := fun x : X × X => rexp (-tauU t * ‖toS x.1 - toS x.2‖ ^ 2)) (by fun_prop) 1
    fun x => by have := tauU_pos t; simp; positivity))).2
  --> I : ∀ (t : ℕ), Integrable (fun x => ds a c i x.1 * ds b d j x.2 * ↑((fun x => aUD t * rexp (-tauU t * ‖toS x.1 - toS x.2‖ ^ 2)) x)) volume
  simp only [wU, gsum, Complex.ofReal_sum, mul_sum]; rw [integral_finsetSum _ fun t _ => I t]; refine sum_congr rfl fun t _ => ?_
  --> t : ℕ;  x✝ : t ∈ range nuu
  --> ⊢ ∫ (a_1 : X × X), ds a c i a_1.1 * ds b d j a_1.2 * ↑((fun x => aUD t * rexp (-tauU t * ‖toS x.1 - toS x.2‖ ^ 2)) a_1) = ↑(… * ZU t (adN i.2.2 j.2.2))
  refine (integral_prod _ (I t)).trans ?_
  --> ⊢ ∫ (x : X) (y : X), ds a c i (x, y).1 * ds b d j (x, y).2 * ↑(… (x, y)) = …
  have P (f : ℂ → ℂ) (g : ℝ → ℝ) : (∫ z, f z) * (∫ θ, g θ : ℝ) = ∫ x : X, f x.1 * g x.2 := by rw [← integral_complex_ofReal]; /-> ⊢ (∫ (z : ℂ), f z) * ∫ (x : ℝ), ↑(g x) = ∫ (x : X), f x.1 * ↑(g x.2) -/ exact (integral_prod_mul _ _).symm
  have e (x : X) : ∫ y : X, ds a c i x * ds b d j y * (aUD t * rexp (-tauU t * ‖toS x - toS y‖ ^ 2) : ℝ) = ds a c i x * aUD t *
      (ip (W (j.1, j.1 + b)) (fun w => gk (tauU t / 750) x.1 w * W (j.2.1, j.2.1 + d) w) * giN (2 * alU) (64 / 25 * tauU t) (xU j.2.2 - x.2)) := by
    rw [← int_gau2 al2_pos (bU_pos t), ip, P, ← integral_const_mul]; congr 1; ext y
    --> y : X
    --> ⊢ … = ds a c i x * ↑(aUD t) * ((starRingEnd ℂ) (W (j.1, j.1 + b) y.1) * (↑(gk (tauU t / 750) x.1 y.1) * W (j.2.1, j.2.1 + d) y.1) * ↑(gau (2 * alU) (xU j.2.2) y.2 * gau (64 / 25 * tauU t) x.2 y.2))
    simp only [exp_toS, ds, ten, Complex.ofReal_mul, gau, sub_sq_comm y.2 x.2]; ring
  have s : ((adN i.2.2 j.2.2 : ℝ) * hU) ^ 2 = (xU i.2.2 - xU j.2.2) ^ 2 := by
    rcases le_total i.2.2 j.2.2 with l | l <;> simp [adN, xU, l] <;> ring
  simp only [e]; rw [ZU, giN, s, ← giN, ← int_gau2 al2_pos (by have := al2_pos; have := bU_pos t; positivity), t2_num]
  simp only [Complex.ofReal_mul]; rw [mul_mul_mul_comm, ← int_t2 (sU_pos t), ip, P, ← integral_const_mul]; congr 1; ext x
  --> x : X  ⊢ (long)
  simp only [ds, ten, giN, Complex.ofReal_mul, gau, sub_sq_comm (xU _) x.2]; ring
def eri (a b c d p q r s : ℕ) : ℝ := ∑ i ∈ range (nlD a) ×ˢ range (nlD c) ×ˢ range nx, DU a c p r i.1 i.2.1 i.2.2 *
  ∑ j ∈ range (nlD b) ×ˢ range (nlD d) ×ˢ range nx, DU b d q s j.1 j.2.1 j.2.2 *
    ∑ t ∈ range nuu, aUD t * t2N i.1 (i.1 + a) i.2.1 (i.2.1 + c) j.1 (j.1 + b) j.2.1 (j.2.1 + d) (tauU t / 750) * ZU t (adN i.2.2 j.2.2)
theorem sum_prod3 (a b c : Finset ℕ) (f : ℕ × ℕ × ℕ → ℝ) : ∑ i ∈ a ×ˢ b ×ˢ c, f i = ∑ x ∈ a, ∑ y ∈ b, ∑ z ∈ c, f (x, y, z) := by simp only [sum_product]
theorem eri_eq2 (a b c d p q r s) : eri a b c d p q r s = ∑ l ∈ range (nlD a), ∑ k ∈ range (nlD c), ∑ x ∈ range nx, DU a c p r l k x *
    ∑ u ∈ range (nlD b), ∑ v ∈ range (nlD d), ∑ y ∈ range nx, DU b d q s u v y *
    ∑ t ∈ range nuu, aUD t * t2N l (l + a) k (k + c) u (u + b) v (v + d) (tauU t / 750) * ZU t (adN x y) := by
  unfold eri; /-> ⊢ ∑ i ∈ range (nlD a) ×ˢ range (nlD c) ×ˢ range nx, DU a c p r i.1 i.2.1 i.2.2 * ∑ j ∈ range (nlD b) ×ˢ range (nlD d) ×ˢ range nx, DU b d q s j.1 j.2.1 j.2.2 * ∑ t ∈ range nuu, aUD t * t2N i.1 (i.1 + a) i.2.1 (i.2.1 + c) j.1 (j.1 + b) j.2.1 (j.2.1 + d) (tauU t / 750) * ZU t (adN i.2.2 j.2.2) = … -/ simp only [sum_prod3]
theorem eri_eq (p q : ℕ × ℕ) : ip (ten (lin bs p.1) (lin bs p.2)) (fun x => wU x * ten (lin bs q.1) (lin bs q.2) x) =
    eri (flD p.1) (flD p.2) (flD q.1) (flD q.2) (ixD p.1) (ixD p.2) (ixD q.1) (ixD q.2) := by
  have I (a b c d i j) := (((tame_ds a c i).prod (tame_ds b d j)).mul bdd_wU).2
  --> I : ∀ (a b c d : ℕ) (i j : ℕ × ℕ × ℕ), Integrable (fun x => ds a c i x.1 * ds b d j x.2 * ↑(wU x)) volume
  simp only [eri, Complex.ofReal_sum (_ ×ˢ _), Complex.ofReal_mul (DU _ _ _ _ _ _ _), ← int_ds, ← integral_const_mul]
  --> ⊢ … = ∑ x ∈ range (nlD (flD p.1)) ×ˢ range (nlD (flD q.1)) ×ˢ range nx, ↑(DU (flD p.1) (flD q.1) (ixD p.1) (ixD q.1) x.1 x.2.1 x.2.2) * ∑ x_1 ∈ range (nlD (flD p.2)) ×ˢ range (nlD (flD q.2)) ×ˢ range nx, ∫ (a : X × X), ↑(DU (flD p.2) (flD q.2) (ixD p.2) (ixD q.2) x_1.1 x_1.2.1 x_1.2.2) * (ds (flD p.1) (flD q.1) x a.1 * ds (flD p.2) (flD q.2) x_1 a.2 * ↑(wU a))
  simp only [← integral_finsetSum _ fun j _ => (I _ _ _ _ _ j).const_mul _, ← integral_const_mul]
  --> ⊢ … = ∑ x ∈ …, ∫ (a : X × X), … * ∑ i ∈ …, ↑(DU (flD p.2) (flD q.2) (ixD p.2) (ixD q.2) i.1 i.2.1 i.2.2) * (ds (flD p.1) (flD q.1) x a.1 * ds (flD p.2) (flD q.2) i a.2 * ↑(wU a))
  rw [← integral_finsetSum _ fun i _ => (integrable_finsetSum _ fun j _ => (I _ _ _ _ i j).const_mul _).const_mul _, ip]; congr 1; ext x
  --> x : X × X
  --> ⊢ (starRingEnd ℂ) (ten (lin bs p.1) (lin bs p.2) x) * (↑(wU x) * ten (lin bs q.1) (lin bs q.2) x) = ∑ i ∈ …, ↑(DU (flD p.1) (flD q.1) (ixD p.1) (ixD q.1) i.1 i.2.1 i.2.2) * ∑ i_1 ∈ …, ↑(DU (flD p.2) (flD q.2) (ixD p.2) (ixD q.2) i_1.1 i_1.2.1 i_1.2.2) * (ds (flD p.1) (flD q.1) i x.1 * ds (flD p.2) (flD q.2) i_1 x.2 * ↑(wU x))
  trans conj (lin bs p.1 x.1) * lin bs q.1 x.1 * (conj (lin bs p.2 x.2) * lin bs q.2 x.2) * wU x
  --> ⊢ … = (starRingEnd ℂ) (lin bs p.1 x.1) * lin bs q.1 x.1 * ((starRingEnd ℂ) (lin bs p.2 x.2) * lin bs q.2 x.2) * ↑(wU x)
  · simp only [ten, map_mul]; /-> ⊢ (starRingEnd ℂ) (lin bs p.1 x.1) * (starRingEnd ℂ) (lin bs p.2 x.2) * (↑(wU x) * (lin bs q.1 x.1 * lin bs q.2 x.2)) = … -/ ring
  --> ⊢ (starRingEnd ℂ) (lin bs p.1 x.1) * lin bs q.1 x.1 * ((starRingEnd ℂ) (lin bs p.2 x.2) * lin bs q.2 x.2) * ↑(wU x) = …
  rw [dens_eq, dens_eq, comb, comb, sum_mul_sum]; simp only [sum_mul, mul_sum]; exact sum_congr rfl fun _ _ => sum_congr rfl fun _ _ => by ring

theorem ph_ne {p q} : phU p q ≠ 0 ↔ min p q < 40 ∧ 40 ≤ max p q ∧ flD p = flD q := by unfold phU; /-> ⊢ (if … then 1 else 0) ≠ 0 ↔ min p q < 40 ∧ 40 ≤ max p q ∧ flD p = flD q -/ split_ifs with h <;> simp only [h] <;> simp
theorem BU_comm (p q r s) : BU p q r s = BU r s p q := by simp only [BU, or_comm, max_comm, min_comm, mul_comm]
theorem BU_anti (p q r s) : BU p q r s = -BU q p r s := by
  have e : phU q p = phU p q ∧ idU q p = idU p q := by simp [phU, idU, max_comm q, min_comm q, eq_comm]
  simp only [BU, e]; split_ifs with h; /-> h : phU p q = 0 ∨ phU r s = 0  ⊢ 0 = -0 -/ simp
  --> h : ¬(phU p q = 0 ∨ phU r s = 0)
  --> ⊢ sgU p * sgU r * MD (max (idU p q) (idU r s)) (min (idU p q) (idU r s)) = -(sgU q * sgU r * MD (max (idU p q) (idU r s)) (min (idU p q) (idU r s)))
  have := ph_ne.1 (not_or.1 h).1
  --> this : min p q < 40 ∧ 40 ≤ max p q ∧ flD p = flD q
  rw [show sgU q = -sgU p by unfold sgU; split_ifs <;> first | omega | simp]; /-> ⊢ … = -(-sgU p * sgU r * …) -/ ring
theorem BU_anti' (p q r s) : BU p q r s = -BU p q s r := by rw [BU_comm, BU_anti, BU_comm]
theorem TU_anti (p q r s) : TU p q r s = -TU q p r s ∧ TU p q r s = -TU p r q s ∧ TU p q r s = -TU p q s r := by
  unfold TU; /-> ⊢ BU p q r s - BU p r q s + BU p s q r = -(BU q p r s - BU q r p s + BU q s p r) ∧ BU p q r s - BU p r q s + BU p s q r = -(BU p r q s - BU p q r s + BU p s r q) ∧ BU p q r s - BU p r q s + BU p s q r = -(BU p q s r - BU p s q r + BU p r q s) -/ refine ⟨?_, ?_, ?_⟩ <;> linarith [BU_anti p q r s, BU_comm p r q s, BU_comm p s q r, BU_anti' p s q r, BU_anti' p q r s]
def chF (F : ℕ → ℤ) (p : ℕ) : ℤ := if p < 40 then -F (flD p) else F (flD p)
theorem TU_ne (F) {p q r s} (h : TU p q r s ≠ 0) : chF F p + chF F q + chF F r + chF F s = 0 := by
  have a (p q) (h : phU p q ≠ 0) : chF F p + chF F q = 0 := by obtain ⟨a, b, c⟩ := ph_ne.1 h; simp only [chF, c]; /-> a : min p q < 40;  b : 40 ≤ max p q;  c : flD p = flD q  ⊢ ((if p < 40 then -F (flD q) else F (flD q)) + if q < 40 then -F (flD q) else F (flD q)) = 0 -/ omega
  have b (p q r s) (h : chF F p + chF F q + chF F r + chF F s ≠ 0) : BU p q r s = 0 := if_pos (by have := a p q; have := a r s; /-> h✝ : TU p✝ q✝ r✝ s✝ ≠ 0;  h : chF F p + chF F q + chF F r + chF F s ≠ 0;  this✝ : phU p q ≠ 0 → chF F p + chF F q = 0;  this : phU r s ≠ 0 → chF F r + chF F s = 0  ⊢ phU p q = 0 ∨ phU r s = 0 -/ omega)
  contrapose! h; /-> h : chF F p + chF F q + chF F r + chF F s ≠ 0  ⊢ TU p q r s = 0 -/ rw [TU, b, b, b] <;> first | omega | simp
theorem sum_orb (h : U2.Facts) (f : ℕ → ℕ → ℕ → ℝ) : ∑ p ∈ range no, f (flD p) (ixD p) p = ∑ m ∈ range nf, ∑ k ∈ range (cntD m), f m k (orbD m k) := by
  obtain ⟨-, ⟨-, a, b⟩, -⟩ := h
  --> a : ∀ p < no, flD p < nf ∧ ixD p < cntD (flD p) ∧ orbD (flD p) (ixD p) = p
  --> b : ∀ m < nf, ∀ k < cntD m, orbD m k < no ∧ flD (orbD m k) = m ∧ ixD (orbD m k) = k ∧ 0 < WU m k k
  rw [sum_sigma']; /-> ⊢ ∑ p ∈ range no, f (flD p) (ixD p) p = ∑ x ∈ (range nf).sigma fun m => range (cntD m), f x.fst x.snd (orbD x.fst x.snd) -/ refine sum_nbij' (fun p => ⟨flD p, ixD p⟩) (fun x => orbD x.1 x.2) ?_ ?_ ?_ ?_ ?_ <;> simp +contextual [a, b]
theorem g2_eq (h : U2.Facts) (p) (hp : p < no) (q) (hq : q < no) (r s) : g2U p q r s = (∑ x ∈ range no, ∑ y ∈ range no, TU p q x y * TU r s x y) / 2 := by
  have k {p} (hp : p < no) (f : ℕ → ℝ) (z : ∀ x, phU p x = 0 → f x = 0) : ∑ x ∈ range no, f x = ∑ k ∈ range (cntD (flD p)), if phU p (orbD (flD p) k) = 0 then 0 else f (orbD (flD p) k) := by
    rw [sum_orb h fun _ _ => f, sum_eq_single_of_mem _ (mem_range.2 (h.2.1.2.1 p hp).1) fun m hm ne => sum_eq_zero fun k hk => z _ (if_neg (by
      --> m : ℕ;  hm : m ∈ range nf;  ne : m ≠ flD p;  k : ℕ;  hk : k ∈ range (cntD m)
      --> ⊢ ¬(min p (orbD m k) < 40 ∧ 40 ≤ max p (orbD m k) ∧ flD p = flD (orbD m k))
      rw [(h.2.1.2.2 m (mem_range.1 hm) k (mem_range.1 hk)).2.1]; /-> ⊢ ¬(min p (orbD m k) < 40 ∧ 40 ≤ max p (orbD m k) ∧ flD p = m) -/ omega))]
    --> ⊢ ∑ x ∈ range (cntD (flD p)), f (orbD (flD p) x) = …
    exact sum_congr rfl fun k _ => by split_ifs with c; /-> k : ℕ;  x✝ : k ∈ range (cntD (flD p));  c : phU p (orbD (flD p) k) = 0  ⊢ f (orbD (flD p) k) = 0 -/ exacts [z _ c, rfl]
  have e : ∑ x ∈ range no, ∑ y ∈ range no, BU p y q x * TU r s x y = -∑ x ∈ range no, ∑ y ∈ range no, BU p x q y * TU r s x y := by
    rw [sum_comm]; simp only [← sum_neg_distrib]; /-> ⊢ ∑ y ∈ range no, ∑ x ∈ range no, BU p y q x * TU r s x y = ∑ x ∈ range no, ∑ x_1 ∈ range no, -(BU p x q x_1 * TU r s x x_1) -/ exact sum_congr rfl fun x _ => sum_congr rfl fun y _ => by rw [(TU_anti r s y x).2.2]; /-> x : ℕ;  x✝¹ : x ∈ range no;  y : ℕ;  x✝ : y ∈ range no  ⊢ BU p x q y * -TU r s x y = -(BU p x q y * TU r s x y) -/ ring
  have l {a b c d : ℝ} (h : c = a) (k : d = b) : a / 2 - b = (c - d + -d) / 2 := by linarith
  simp only [TU.eq_1 p q, add_mul, sub_mul, sum_add_distrib, sum_sub_distrib, e]; refine l ?_ ?_
  --> ⊢ ∑ x ∈ range no, ∑ x_1 ∈ range no, BU p q x x_1 * TU r s x x_1 = if phU p q = 0 then 0 else ∑ x ∈ range no, ∑ k ∈ range (cntD (flD x)), if phU x (orbD (flD x) k) = 0 then 0 else BU p q x (orbD (flD x) k) * TU r s x (orbD (flD x) k)
  · split_ifs with c; /-> c : phU p q = 0  ⊢ ∑ x ∈ range no, ∑ x_1 ∈ range no, BU p q x x_1 * TU r s x x_1 = 0 -/ simp [BU, c]
    --> c : ¬phU p q = 0
    --> ⊢ ∑ x ∈ range no, ∑ x_1 ∈ range no, BU p q x x_1 * TU r s x x_1 = ∑ x ∈ range no, ∑ k ∈ range (cntD (flD x)), if phU x (orbD (flD x) k) = 0 then 0 else BU p q x (orbD (flD x) k) * TU r s x (orbD (flD x) k)
    exact sum_congr rfl fun x hx => k (mem_range.1 hx) _ fun y z => by simp [BU, z]
  --> ⊢ ∑ x ∈ range no, ∑ x_1 ∈ range no, BU p x q x_1 * TU r s x x_1 = ∑ j ∈ range (cntD (flD p)), if phU p (orbD (flD p) j) = 0 then 0 else ∑ k ∈ range (cntD (flD q)), if phU q (orbD (flD q) k) = 0 then 0 else BU p (orbD (flD p) j) q (orbD (flD q) k) * TU r s (orbD (flD p) j) (orbD (flD q) k)
  · rw [k hp _ fun x z => by simp [BU, z]]; refine sum_congr rfl fun j _ => ?_; /-> j : ℕ;  x✝ : j ∈ range (cntD (flD p))  ⊢ (if phU p (orbD (flD p) j) = 0 then 0 else ∑ x ∈ range no, BU p (orbD (flD p) j) q x * TU r s (orbD (flD p) j) x) = … -/ rw [k hq _ fun x z => by simp [BU, z]]
theorem g2_ne (h : U2.Facts) (F) {p q r s} (hp : p < no) (hq : q < no) (n : chF F p + chF F q ≠ chF F r + chF F s) : g2U p q r s = 0 := by
  rw [g2_eq h p hp q hq, sum_eq_zero fun x _ => sum_eq_zero fun y _ => ?_, zero_div]
  --> x : ℕ;  x✝¹ : x ∈ range no;  y : ℕ;  x✝ : y ∈ range no  ⊢ TU p q x y * TU r s x y = 0
  by_contra c; have := TU_ne F (left_ne_zero_of_mul c); have := TU_ne F (right_ne_zero_of_mul c); /-> c : ¬TU p q x y * TU r s x y = 0;  this✝ : chF F p + chF F q + chF F x + chF F y = 0;  this : chF F r + chF F s + chF F x + chF F y = 0  ⊢ False -/ omega
theorem gam2_zero (h : U2.Facts) {p q r s} (hp : p < no) (hq : q < no) (hr : r < no) (hs : s < no) (n : ¬(flD p = flD r ∧ flD q = flD s ∨ flD p = flD s ∧ flD q = flD r)) : gam2U p q r s = 0 := by
  obtain ⟨F, hF⟩ : ∃ F : ℕ → ℤ, F (flD p) + F (flD q) ≠ F (flD r) + F (flD s) := by
    by_contra! c; have a := c fun m => m; have b := c fun m => if m = flD p then 1 else 0; /-> c : ∀ (F : ℕ → ℤ), F (flD p) + F (flD q) = F (flD r) + F (flD s);  a : ↑(flD p) + ↑(flD q) = ↑(flD r) + ↑(flD s);  b : ((if flD p = flD p then 1 else 0) + if flD q = flD p then 1 else 0) = (if flD r = flD p then 1 else 0) + if flD s = flD p then 1 else 0  ⊢ False -/ omega
  have a (p q r s) (h : ¬(flD p = flD q ∧ flD r = flD s)) : dlU p q * g1U r s = 0 ∧ dlU p q * dlU r s = 0 := by clear * - h; unfold dlU g1U; /-> ⊢ ((if p = q then 1 else 0) * if flD r = flD s then (∑ q ∈ range no, g2U r q s q) / 3 else 0) = 0 ∧ ((if p = q then 1 else 0) * if r = s then 1 else 0) = 0 -/ grind
  have t {p q r s} := not_imp_comm.1 (@TU_ne F p q r s)
  --> t : ∀ {p q r s : ℕ}, ¬chF F p + chF F q + chF F r + chF F s = 0 → TU p q r s = 0
  have x (i a' j b) (h1 : a' < no) (h2 : j < no) (h3 : ¬(flD i = flD j ∧ flD a' = flD b)) (h4 : chF F a' + chF F j ≠ chF F b + chF F i) : gamxU i a' j b = 0 := by
    rw [gamxU, (a _ _ _ _ h3).1, g2_ne h F h1 h2 h4, sub_zero]
  by_cases c1 : p < 40 <;> by_cases c2 : q < 40 <;> by_cases c3 : r < 40 <;> by_cases c4 : s < 40 <;>
    simp only [gam2U, c1, c2, c3, c4, if_true, if_false, and_self, and_true, and_false, or_self, or_true, or_false, neg_eq_zero]
  --> c1 : p < 40;  c2 : q < 40;  c3 : r < 40;  c4 : s < 40
  --> ⊢ (dlU p r * dlU q s - dlU p s * dlU q r) * NU - dlU p r * g1U s q - dlU q s * g1U r p + dlU p s * g1U r q + dlU q r * g1U s p + g2U r s p q = 0
  · rw [(a _ _ _ _ _).2, (a _ _ _ _ _).2, (a _ _ _ _ _).1, (a _ _ _ _ _).1, (a _ _ _ _ _).1, (a _ _ _ _ _).1, g2_ne h F hr hs]; /-> ⊢ (0 - 0) * NU - 0 - 0 + 0 + 0 + 0 = 0 -/ simp
    --> ⊢ chF F r + chF F s ≠ chF F p + chF F q
    simp only [chF, c1, c2, c3, c4, if_true]; /-> ⊢ -F (flD r) + -F (flD s) ≠ -F (flD p) + -F (flD q) -/ all_goals omega
  --> c1 : p < 40;  c2 : q < 40;  c3 : ¬r < 40;  c4 : ¬s < 40  ⊢ TU r s q p = 0
  all_goals (first | with_reducible apply t | with_reducible apply x | with_reducible apply g2_ne h F) <;> (try simp only [chF, c1, c2, c3, c4, if_true, if_false]) <;> omega

theorem gam2_num (p q r s) : gam2 NU g1U g2U TU p q r s = gam2U p q r s := by simp only [gam2, gam2U, gamx, gamxU, dl, dlU]
theorem gam1_num (p q) : gam1 NU g1U p q = gam1U p q := by simp only [gam1, gam1U, dl, dlU]
theorem HOU_eq (w p q) : HOU w p q = mat (HBU w) p q := by simp only [HOU, mat]
theorem ip_lw (m n x y) : ip (lw (bs m x)) (fun z => (1 : ℝ) * lw (bs n y) z) = if m = n then (HBU 0 m x y : ℂ) else 0 := by
  simp only [Complex.ofReal_one, one_mul, (d_bs _ _).1, ip_ten, mul_ip, ip_mul, ip_W, ip_gz, HBU, if_true, SU, Prod.ext_iff, Complex.conj_ofReal]
  --> ⊢ ↑√↑(y / ng) * (↑√↑(x / ng) * if x / ng - 1 = y / ng - 1 ∧ x / ng + m = y / ng + n then 1 else 0) * ↑(S1U (x % ng) (y % ng)) = if m = n then ↑(↑(x / ng) * if x / ng = y / ng then S1U (x % ng) (y % ng) else 0) else 0
  generalize x / ng = i; generalize y / ng = j
  --> i j : ℕ
  --> ⊢ ↑√↑j * (↑√↑i * if i - 1 = j - 1 ∧ i + m = j + n then 1 else 0) * ↑(S1U (x % ng) (y % ng)) = if m = n then ↑(↑i * if i = j then S1U (x % ng) (y % ng) else 0) else 0
  by_cases e : i = j
  --> e : i = j
  · subst e; by_cases k : m = n <;> simp [k, ← Complex.ofReal_mul]; /-> k : m = n  ⊢ ↑i * ↑(S1U (x % ng) (y % ng)) = ↑(↑i * S1U (x % ng) (y % ng)) -/ simp
  --> e : ¬i = j
  · rcases i with _ | i <;> rcases j with _ | j <;> simp at e ⊢ <;> simp [e]
theorem ip_dz (m n x y) : ip (dz (bs m x)) (fun z => (1 : ℝ) * dz (bs n y) z) = if m = n then (HBU 1 m x y : ℂ) else 0 := by
  simp only [Complex.ofReal_one, one_mul, (d_bs _ _).2, ip_ten, ip_Wm, ip_gz', HBU, if_true, one_ne_zero, if_false, SU]; /-> ⊢ (if m = n then if x / ng = y / ng then 1 else 0 else 0) * ↑(alU * (1 - alU * (xU (2 * (x % ng)) - xU (2 * (y % ng))) ^ 2) * S1U (x % ng) (y % ng)) = if m = n then ↑(alU * (1 - alU * (xU (2 * (x % ng)) - xU (2 * (y % ng))) ^ 2) * if x / ng = y / ng then S1U (x % ng) (y % ng) else 0) else 0 -/ split_ifs <;> simp
theorem two_eq (h : U2.Facts) {Ψ} (G2 : ∀ p < no, ∀ q < no, ∀ r < no, ∀ s < no, ⟪(OO h).car.a q ((OO h).car.a p Ψ), (OO h).car.a s ((OO h).car.a r Ψ)⟫ = gam2 NU g1U g2U TU p q r s) :
    QF (range no ×ˢ range no) (fun p q : ℕ × ℕ => eri (flD p.1) (flD p.2) (flD q.1) (flD q.2) (ixD p.1) (ixD p.2) (ixD q.1) (ixD q.2)) (fun p => (OO h).car.a p.2 ((OO h).car.a p.1 Ψ)) =
    ∑ a ∈ range nf, ∑ b ∈ range nf, ∑ c ∈ range nf, ∑ d ∈ range nf, EQT a b c d := by
  have ob := h.2.1.2.2
  --> ob : ∀ m < nf, ∀ k < cntD m, orbD m k < no ∧ flD (orbD m k) = m ∧ ixD (orbD m k) = k ∧ 0 < WU m k k
  trans ∑ a ∈ range nf, ∑ p ∈ range (cntD a), ∑ b ∈ range nf, ∑ q ∈ range (cntD b), ∑ c ∈ range nf, ∑ r ∈ range (cntD c), ∑ d ∈ range nf, ∑ s ∈ range (cntD d),
    eri a b c d p q r s * gam2U (orbD a p) (orbD b q) (orbD c r) (orbD d s)
  --> ⊢ … = ∑ a ∈ range nf, ∑ p ∈ range (cntD a), ∑ b ∈ range nf, ∑ q ∈ range (cntD b), ∑ c ∈ range nf, ∑ r ∈ range (cntD c), ∑ d ∈ range nf, ∑ s ∈ range (cntD d), eri a b c d p q r s * gam2U (orbD a p) (orbD b q) (orbD c r) (orbD d s)
  · have k (f : ℕ → ℝ) (g : ℕ → ℕ → ℝ) (e : ∀ p < no, orbD (flD p) (ixD p) = p → f p = g (flD p) (ixD p)) : ∑ p ∈ range no, f p = ∑ m ∈ range nf, ∑ k ∈ range (cntD m), g m k :=
      (sum_congr rfl fun p hp => e p (mem_range.1 hp) (h.2.1.2.1 p (mem_range.1 hp)).2.2).trans (sum_orb h fun m k _ => g m k)
    simp only [QF, sum_product]
    --> ⊢ ∑ x ∈ range no, ∑ x_1 ∈ range no, ∑ x_2 ∈ range no, ∑ x_3 ∈ range no, eri (flD x) (flD x_1) (flD x_2) (flD x_3) (ixD x) (ixD x_1) (ixD x_2) (ixD x_3) * ⟪((OO h).car.a x_1) (((OO h).car.a x) Ψ), ((OO h).car.a x_3) (((OO h).car.a x_2) Ψ)⟫ = …
    refine k _ _ fun p hp a => k _ _ fun q hq b => k _ _ fun r hr c => k _ _ fun s hs d => ?_
    --> p : ℕ;  hp : p < no;  a : orbD (flD p) (ixD p) = p;  q : ℕ;  hq : q < no
    --> b : orbD (flD q) (ixD q) = q;  r : ℕ;  hr : r < no;  c : orbD (flD r) (ixD r) = r;  s : ℕ
    --> hs : s < no;  d : orbD (flD s) (ixD s) = s
    --> ⊢ eri (flD p) (flD q) (flD r) (flD s) (ixD p) (ixD q) (ixD r) (ixD s) * ⟪((OO h).car.a q) (((OO h).car.a p) Ψ), ((OO h).car.a s) (((OO h).car.a r) Ψ)⟫ = eri (flD p) (flD q) (flD r) (flD s) (ixD p) (ixD q) (ixD r) (ixD s) * gam2U (orbD (flD p) (ixD p)) (orbD (flD q) (ixD q)) (orbD (flD r) (ixD r)) (orbD (flD s) (ixD s))
    rw [a, b, c, d, G2 p hp q hq r hr s hs, gam2_num]
  --> ⊢ ∑ a ∈ range nf, ∑ p ∈ range (cntD a), ∑ b ∈ range nf, ∑ q ∈ range (cntD b), ∑ c ∈ range nf, ∑ r ∈ range (cntD c), ∑ d ∈ range nf, ∑ s ∈ range (cntD d), eri a b c d p q r s * gam2U (orbD a p) (orbD b q) (orbD c r) (orbD d s) = …
  simp only [sum_comm (s := range (cntD _)) (t := range nf)]
  --> ⊢ ∑ x ∈ range nf, ∑ x_1 ∈ range nf, ∑ x_2 ∈ range nf, ∑ y ∈ range nf, ∑ x_3 ∈ range (cntD x), ∑ x_4 ∈ range (cntD x_1), ∑ x_5 ∈ range (cntD x_2), ∑ s ∈ range (cntD y), eri x x_1 x_2 y x_3 x_4 x_5 s * gam2U (orbD x x_3) (orbD x_1 x_4) (orbD x_2 x_5) (orbD y s) = …
  refine sum_congr rfl fun a ha => sum_congr rfl fun b hb => sum_congr rfl fun c hc => sum_congr rfl fun d hd => ?_
  --> a : ℕ;  ha : a ∈ range nf;  b : ℕ;  hb : b ∈ range nf;  c : ℕ;  hc : c ∈ range nf;  d : ℕ
  --> hd : d ∈ range nf
  --> ⊢ ∑ x ∈ range (cntD a), ∑ x_1 ∈ range (cntD b), ∑ x_2 ∈ range (cntD c), ∑ s ∈ range (cntD d), eri a b c d x x_1 x_2 s * gam2U (orbD a x) (orbD b x_1) (orbD c x_2) (orbD d s) = EQT a b c d
  unfold EQT; split_ifs with n
  --> n : a = c ∧ b = d ∨ a = d ∧ b = c  ⊢ … = EQU a b c d
  · exact sum_congr rfl fun p _ => sum_congr rfl fun q _ => sum_congr rfl fun r _ => sum_congr rfl fun s _ => congrArg (· * _) (eri_eq2 a b c d p q r s)
  --> n : ¬(a = c ∧ b = d ∨ a = d ∧ b = c)
  --> ⊢ ∑ x ∈ range (cntD a), ∑ x_1 ∈ range (cntD b), ∑ x_2 ∈ range (cntD c), ∑ s ∈ range (cntD d), eri a b c d x x_1 x_2 s * gam2U (orbD a x) (orbD b x_1) (orbD c x_2) (orbD d s) = 0
  refine sum_eq_zero fun p hp => sum_eq_zero fun q hq => sum_eq_zero fun r hr => sum_eq_zero fun s hs => mul_eq_zero_of_right _ ?_
  --> p : ℕ;  hp : p ∈ range (cntD a);  q : ℕ;  hq : q ∈ range (cntD b);  r : ℕ;  hr : r ∈ range (cntD c)
  --> s : ℕ;  hs : s ∈ range (cntD d)  ⊢ gam2U (orbD a p) (orbD b q) (orbD c r) (orbD d s) = 0
  have o {a p} (ha : a ∈ range nf) (hp : p ∈ range (cntD a)) := ob a (mem_range.1 ha) p (mem_range.1 hp)
  --> o : ∀ {a p : ℕ}, a ∈ range nf → p ∈ range (cntD a) → orbD a p < no ∧ flD (orbD a p) = a ∧ ixD (orbD a p) = p ∧ 0 < WU a p p
  exact gam2_zero h (o ha hp).1 (o hb hq).1 (o hc hr).1 (o hd hs).1 (by rwa [(o ha hp).2.1, (o hb hq).2.1, (o hc hr).2.1, (o hd hs).2.1])
theorem eri_swap (p q r s : ℕ) : eri (flD p) (flD q) (flD r) (flD s) (ixD p) (ixD q) (ixD r) (ixD s) = eri (flD q) (flD p) (flD s) (flD r) (ixD q) (ixD p) (ixD s) (ixD r) := by
  refine Complex.ofReal_injective ((eri_eq (p, q) (r, s)).symm.trans (Eq.trans ?_ (eri_eq (q, p) (s, r))))
  --> ⊢ (ip (ten (lin bs (p, q).1) (lin bs (p, q).2)) fun x => ↑(wU x) * ten (lin bs (r, s).1) (lin bs (r, s).2) x) = ip (ten (lin bs (q, p).1) (lin bs (q, p).2)) fun x => ↑(wU x) * ten (lin bs (s, r).1) (lin bs (s, r).2) x
  unfold ip; refine (integral_prod_swap (μ := volume) (ν := volume) _).symm.trans (integral_congr_ae (.of_forall fun x => ?_))
  --> x : X × X
  --> ⊢ (fun z => (starRingEnd ℂ) (ten (lin bs (p, q).1) (lin bs (p, q).2) z.swap) * (fun x => …) z.swap) x = (fun x => (starRingEnd ℂ) (ten (lin bs (q, p).1) (lin bs (q, p).2) x) * (fun x => …) x) x
  simp only [ten, wU, Prod.fst_swap, Prod.snd_swap]; /-> ⊢ (starRingEnd ℂ) (lin bs p x.2 * lin bs q x.1) * (↑(gsum nuu aUD tauU ‖toS x.2 - toS x.1‖) * (lin bs r x.2 * lin bs s x.1)) = (starRingEnd ℂ) (lin bs q x.1 * lin bs p x.2) * (↑(gsum nuu aUD tauU ‖toS x.1 - toS x.2‖) * (lin bs s x.1 * lin bs r x.2)) -/ rw [norm_sub_rev, mul_comm (lin bs p x.2), mul_comm (lin bs r x.2)]
theorem EQU_eq (a b c d) : EQU a b c d = ∑ p ∈ range (cntD a), ∑ q ∈ range (cntD b), ∑ r ∈ range (cntD c), ∑ s ∈ range (cntD d),
    eri a b c d p q r s * gam2U (orbD a p) (orbD b q) (orbD c r) (orbD d s) := by
  symm; /-> ⊢ … = EQU a b c d -/ exact sum_congr rfl fun p _ => sum_congr rfl fun q _ => sum_congr rfl fun r _ => sum_congr rfl fun s _ => congrArg (· * _) (eri_eq2 a b c d p q r s)
theorem sum_half (s : Finset ℕ) (f : ℕ → ℕ → ℝ) (e : ∀ a ∈ s, ∀ b ∈ s, f a b = f b a) :
    ∑ a ∈ s, ∑ b ∈ s, f a b = ∑ a ∈ s, ∑ b ∈ s, if b < a then 2 * f a b else if a = b then f a b else 0 := by
  have k (g : ℕ → ℕ → ℝ) : ∑ a ∈ s, ∑ b ∈ s, g a b = (∑ a ∈ s, ∑ b ∈ s, (g a b + g b a)) / 2 := by
    simp only [sum_add_distrib]; rw [sum_comm (f := fun a b => g b a)]; /-> ⊢ ∑ a ∈ s, ∑ b ∈ s, g a b = (∑ a ∈ s, ∑ b ∈ s, g a b + ∑ y ∈ s, ∑ x ∈ s, g y x) / 2 -/ ring
  rw [k f, k fun a b => if b < a then 2 * f a b else if a = b then f a b else 0]; congr 1
  --> ⊢ ∑ a ∈ s, ∑ b ∈ s, (f a b + f b a) = ∑ a ∈ s, ∑ b ∈ s, ((if b < a then 2 * f a b else if a = b then f a b else 0) + if a < b then 2 * f b a else if b = a then f b a else 0)
  refine sum_congr rfl fun a ha => sum_congr rfl fun b hb => ?_
  --> a : ℕ;  ha : a ∈ s;  b : ℕ;  hb : b ∈ s  ⊢ f a b + f b a = … + …
  have := e a ha b hb; /-> this : f a b = f b a -/ split_ifs <;> first | linarith | omega
theorem two_sym (h : U2.Facts) {Ψ} (G2 : ∀ p < no, ∀ q < no, ∀ r < no, ∀ s < no, ⟪(OO h).car.a q ((OO h).car.a p Ψ), (OO h).car.a s ((OO h).car.a r Ψ)⟫ = gam2 NU g1U g2U TU p q r s) :
    ∑ a ∈ range nf, ∑ b ∈ range nf, ∑ c ∈ range nf, ∑ d ∈ range nf, EQT a b c d = ∑ a ∈ range nf, ∑ b ∈ range nf, ∑ c ∈ range nf, ∑ d ∈ range nf, EQS a b c d := by
  have o {a p} (ha : a ∈ range nf) (hp : p ∈ range (cntD a)) := h.2.1.2.2 a (mem_range.1 ha) p (mem_range.1 hp)
  --> o : ∀ {a p : ℕ}, a ∈ range nf → p ∈ range (cntD a) → orbD a p < no ∧ flD (orbD a p) = a ∧ ixD (orbD a p) = p ∧ 0 < WU a p p
  have g {p q r s} (hp : p < no) (hq : q < no) (hr : r < no) (hs : s < no) : gam2U p q r s = gam2U q p s r := by
    rw [← gam2_num, ← gam2_num, ← G2 p hp q hq r hr s hs, ← G2 q hq p hp s hs r hr, (OO h).car.aa hq hp, (OO h).car.aa hs hr, inner_neg_neg]
  refine (sum_half _ _ fun a ha b hb => ?_).trans (sum_congr rfl fun a _ => sum_congr rfl fun b _ => ?_)
  --> a : ℕ;  ha : a ∈ range nf;  b : ℕ;  hb : b ∈ range nf
  --> ⊢ ∑ c ∈ range nf, ∑ d ∈ range nf, EQT a b c d = ∑ c ∈ range nf, ∑ d ∈ range nf, EQT b a c d
  · refine sum_comm.trans (sum_congr rfl fun d hd => sum_congr rfl fun c hc => ?_)
    --> d : ℕ;  hd : d ∈ range nf;  c : ℕ;  hc : c ∈ range nf  ⊢ EQT a b c d = EQT b a d c
    unfold EQT; refine if_congr (by omega) ?_ rfl
    --> ⊢ EQU a b c d = EQU b a d c
    rw [EQU_eq, EQU_eq]
    --> ⊢ ∑ p ∈ range (cntD a), ∑ q ∈ range (cntD b), ∑ r ∈ range (cntD c), ∑ s ∈ range (cntD d), eri a b c d p q r s * gam2U (orbD a p) (orbD b q) (orbD c r) (orbD d s) = ∑ p ∈ range (cntD b), ∑ q ∈ range (cntD a), ∑ r ∈ range (cntD d), ∑ s ∈ range (cntD c), eri b a d c p q r s * gam2U (orbD b p) (orbD a q) (orbD d r) (orbD c s)
    refine sum_comm.trans (sum_congr rfl fun q hq => sum_congr rfl fun p hp => sum_comm.trans (sum_congr rfl fun s hs => sum_congr rfl fun r hr => ?_))
    --> q : ℕ;  hq : q ∈ range (cntD b);  p : ℕ;  hp : p ∈ range (cntD a);  s : ℕ;  hs : s ∈ range (cntD d)
    --> r : ℕ;  hr : r ∈ range (cntD c)
    --> ⊢ … = eri b a d c q p s r * gam2U (orbD b q) (orbD a p) (orbD d s) (orbD c r)
    have e := eri_swap (orbD a p) (orbD b q) (orbD c r) (orbD d s)
    --> e : eri (flD (orbD a p)) (flD (orbD b q)) (flD (orbD c r)) (flD (orbD d s)) (ixD (orbD a p)) (ixD (orbD b q)) (ixD (orbD c r)) (ixD (orbD d s)) = eri (flD (orbD b q)) (flD (orbD a p)) (flD (orbD d s)) (flD (orbD c r)) (ixD (orbD b q)) (ixD (orbD a p)) (ixD (orbD d s)) (ixD (orbD c r))
    rw [(o ha hp).2.1, (o hb hq).2.1, (o hc hr).2.1, (o hd hs).2.1, (o ha hp).2.2.1, (o hb hq).2.2.1, (o hc hr).2.2.1, (o hd hs).2.2.1] at e
    --> e : eri a b c d p q r s = eri b a d c q p s r
    rw [e, g (o ha hp).1 (o hb hq).1 (o hc hr).1 (o hd hs).1]
  --> a : ℕ;  x✝¹ : a ∈ range nf;  b : ℕ;  x✝ : b ∈ range nf
  --> ⊢ (if b < a then 2 * … else if a = b then ∑ c ∈ range nf, ∑ d ∈ range nf, EQT a b c d else 0) = …
  · unfold EQS; /-> ⊢ … = ∑ c ∈ range nf, ∑ d ∈ range nf, if b < a then 2 * EQT a b c d else if a = b then EQT a b c d else 0 -/ split_ifs <;> simp only [mul_sum, sum_const_zero]
theorem state_ok (h : U2.Facts) : ∃ Ψ ∈ (OO h).L 40, ⟪Ψ, Ψ⟫ = NU ∧ (∀ p < no, ∀ q < no, ⟪(OO h).car.a p Ψ, (OO h).car.a q Ψ⟫ = gam1 NU g1U p q) ∧
    ∀ p < no, ∀ q < no, ∀ r < no, ∀ s < no, ⟪(OO h).car.a q ((OO h).car.a p Ψ), (OO h).car.a s ((OO h).car.a r Ψ)⟫ = gam2 NU g1U g2U TU p q r s := by
  obtain ⟨Ω, l0, v0, v1⟩ := (OO h).vac
  --> Ω : Vec X;  l0 : Ω ∈ (OO h).L 0;  v0 : ∀ (p : ℕ), ((OO h).car.a p) Ω = 0;  v1 : ⟪Ω, Ω⟫ = 1
  exact (OO h).car.cid h.2.1.1 v0 v1 (OO h).L l0 (OO h).L_c (OO h).L_a (T := TU) (N := NU) (g1 := g1U) (fun p q r s => (TU_anti p q r s).1) (fun p q r s => (TU_anti p q r s).2.1)
    (fun p q r s => (TU_anti p q r s).2.2) (fun p _ q _ r _ s _ => not_imp_comm.1 (TU_ne fun _ => 1)) (g2_eq h) (fun p hp r => by
      --> p : ℕ;  hp : p < no;  r : ℕ  ⊢ g1U p r = (∑ q ∈ range no, g2U p q r q) / 3
      unfold g1U; split_ifs with c; /-> c : flD p = flD r  ⊢ (∑ q ∈ range no, g2U p q r q) / 3 = (∑ q ∈ range no, g2U p q r q) / 3 -/ rfl
      --> c : ¬flD p = flD r  ⊢ 0 = (∑ q ∈ range no, g2U p q r q) / 3
      rw [sum_eq_zero fun q hq => g2_ne h (fun m => if m = flD r then 1 else 0) hp (mem_range.1 hq) (by simp only [chF, c, if_true, if_false]; omega), zero_div]) (by rw [NU])
def cU (E : ℝ) : ℝ := 486100 / 441 + 780 * upar 4 + 1600 * upar 5 + 9360000 * yU - E
theorem trial_ok (h : U2.Facts) {E : ℝ} (hE : upperN < E) : BddR (fun Z : Fin 40 → X => ∑ i, vU (Z i) + ∑ i, ∑ j ∈ Iio i, wU (Z i, Z j) + cU E) ∧
    ∃ ξ, Sm ξ ∧ Anti ξ ∧ EX etaU (fun Z => ∑ i, vU (Z i) + ∑ i, ∑ j ∈ Iio i, wU (Z i, Z j) + cU E) ξ < 0 := by
  obtain ⟨Ψ, hΨ, G0, G1, G2⟩ := state_ok h
  --> Ψ : Vec X;  hΨ : Ψ ∈ (OO h).L 40;  G0 : ⟪Ψ, Ψ⟫ = NU
  --> G1 : ∀ p < no, ∀ q < no, ⟪((OO h).car.a p) Ψ, ((OO h).car.a q) Ψ⟫ = gam1 NU g1U p q
  --> G2 : ∀ p < no, ∀ q < no, ∀ r < no, ∀ s < no, ⟪((OO h).car.a q) (((OO h).car.a p) Ψ), ((OO h).car.a s) (((OO h).car.a r) Ψ)⟫ = gam2 NU g1U g2U TU p q r s
  have N0 := h.2.2.1.1
  --> N0 : 0 < NU
  have eo : (OO h).o = lin bs := rfl
  have dl (p) : lw ((OO h).o p) = lin (fun m x => lw (bs m x)) p := by rw [eo, lin, lin]; /-> ⊢ lw (comb (range (nlD (flD p) * ng)) (fun x => ↑(UN (flD p) (ixD p) x)) (bs (flD p))) = comb (range (nlD (flD p) * ng)) (fun x => ↑(UN (flD p) (ixD p) x)) fun x => lw (bs (flD p) x) -/ exact (d_comb (smooth_bs _) _ _).1
  have dd (p) : dz ((OO h).o p) = lin (fun m x => dz (bs m x)) p := by rw [eo, lin, lin]; /-> ⊢ dz (comb (range (nlD (flD p) * ng)) (fun x => ↑(UN (flD p) (ixD p) x)) (bs (flD p))) = comb (range (nlD (flD p) * ng)) (fun x => ↑(UN (flD p) (ixD p) x)) fun x => dz (bs (flD p) x) -/ exact (d_comb (smooth_bs _) _ _).2
  have tl (m x) : Tame (lw (bs m x)) := by rw [(d_bs m x).1]; /-> ⊢ Tame (ten (fun z => ↑√↑(x / ng) * W (x / ng - 1, x / ng + m) z) (gz (x % ng))) -/ exact ((tame_W _).const_mul _).prod (tame_gz _)
  have tz (m x) : Tame (dz (bs m x)) := by rw [(d_bs m x).2]; /-> ⊢ Tame (ten (W (Wm m x)) (gz' (x % ng))) -/ exact (tame_W _).prod (tame_gz' _)
  exact up_energy (OO h) hΨ bdd_vU bdd_wU (fun p => by rw [dl, lin]; exact tame_comb (tl _)) (fun p => by rw [dd, lin]; exact tame_comb (tz _)) (A := HOU 0) (B := HOU 1) (V := HOU 2)
    (η := etaU) (c := cU E) (U := fun p q => eri (flD p.1) (flD p.2) (flD q.1) (flD q.2) (ixD p.1) (ixD p.2) (ixD q.1) (ixD q.2))
    (fun p q => by rw [dl, dl, HOU_eq]; exact ip_lin tl (.constR 1) _ ip_lw p q) (fun p q => by rw [dd, dd, HOU_eq]; /-> p q : ℕ  ⊢ (ip (lin (fun m x => dz (bs m x)) p) fun x => ↑1 * lin (fun m x => dz (bs m x)) q x) = ↑(mat (HBU 1) p q) -/ exact ip_lin tz (.constR 1) _ ip_dz p q)
    (fun p q => by rw [eo, HOU_eq]; exact ip_lin tame_bs bdd_vU (HBU 2) ip_vU p q) (fun p q => by rw [eo, eri_eq]) (by
      --> ⊢ (QF (range no) (fun p q => etaU * (1500 * HOU 0 p q + 25 / 128 * HOU 1 p q) + HOU 2 p q) fun p => ((OO h).car.a p) Ψ) + (QF (range no ×ˢ range no) (fun p q => eri (flD p.1) (flD p.2) (flD q.1) (flD q.2) (ixD p.1) (ixD p.2) (ixD q.1) (ixD q.2)) fun p => ((OO h).car.a p.2) (((OO h).car.a p.1) Ψ)) / 2 + cU E * ⟪Ψ, Ψ⟫ < 0
      rw [two_eq h G2, two_sym h G2, G0, QF, sum_congr rfl fun p hp => sum_congr rfl fun q hq => by rw [G1 p (mem_range.1 hp) q (mem_range.1 hq), gam1_num], ← ETU]
      --> ⊢ ETU + cU E * NU < 0
      rw [upperN] at hE; rw [cU]; /-> hE : ETU / NU + 486100 / 441 + 780 * upar 4 + 1600 * upar 5 + 9360000 * yU < E  ⊢ ETU + (486100 / 441 + 780 * upar 4 + 1600 * upar 5 + 9360000 * yU - E) * NU < 0 -/ linear_combination NU * hE - div_mul_cancel₀ ETU N0.ne')
theorem upper_ok (h : U2.Facts) {E : ℝ} (hE : upperN < E) : ∃ e ∈ ES, e < E + 30000 := by
  obtain ⟨bw, ξ, s, a, lt⟩ := trial_ok h hE
  --> bw : BddR fun Z => ∑ i, vU (Z i) + ∑ i, ∑ j < i, wU (Z i, Z j) + cU E;  ξ : (Fin 40 → X) → ℂ
  --> s : Sm ξ;  a : Anti ξ
  --> lt : EX etaU (fun Z => ∑ i, vU (Z i) + ∑ i, ∑ j < i, wU (Z i, Z j) + cU E) ξ < 0
  obtain ⟨m0, m1, y0, cu, cl⟩ := h.1
  --> m0 : meshU 0 = 0;  m1 : meshU (usz 4 + 1) = 0;  y0 : 0 < yU
  --> cu : ∀ i < usz 4 + 1, -upar 4 ≤ PUN (meshU i) (meshU (i + 1)) 0 + ∑ k ∈ range 8, min 0 (PUN (meshU i) (meshU (i + 1)) (k + 1))
  --> cl : ∀ i < usz 4 + 1, -upar 5 ≤ PLN (meshU i) (meshU (i + 1)) 0 + ∑ k ∈ range 8, min 0 (PLN (meshU i) (meshU (i + 1)) (k + 1))
  rw [etaU] at lt
  --> lt : EX (1 + 312 * yU) (fun Z => ∑ i, vU (Z i) + ∑ i, ∑ j < i, wU (Z i, Z j) + cU E) ξ < 0
  refine (master_upper (E := E - 9360000 * yU) bw y0.le ?_ s a lt).imp fun e he => ⟨he.1, he.2.trans_eq (by ring)⟩
  --> ⊢ ∀ᵐ (x : Fin 40 → Space), (molecule 40 0 nuclei).potential x - (E - 9360000 * yU) ≤ ∑ i, vU (toN.symm x i) + ∑ i, ∑ j < i, wU (toN.symm x i, toN.symm x j) + cU E + yU * ∑ i, ∑ j, 1 / ‖x i - x ((Equiv.swap 0 i) j.succ)‖ ^ 2
  have A {r : ℝ} (hr : 0 < r) : 1 / r ≤ gsum nuu aUD tauU r + yU * (1 / r ^ 2) + upar 4 := by
    have := ((QM.minorant_poles yU (-1) (.inl y0)).add (.sum fun t (_ : t < nuu) => QM.minorant_gaussian (aUD t) (tauU_pos t).le)).le (g := meshU) cu (Nat.succ_pos _) m0.ge hr (by linarith) (.inl m1)
    --> this : -upar 4 ≤ yU / r ^ 2 + -1 / r + ∑ j ∈ range nuu, aUD j * rexp (-tauU j * r ^ 2)
    unfold gsum; /-> ⊢ 1 / r ≤ ∑ t ∈ range nuu, aUD t * rexp (-tauU t * r ^ 2) + yU * (1 / r ^ 2) + upar 4 -/ linear_combination this
  have B {r : ℝ} (hr : 0 < r) : gsum nuu aLD tauU r ≤ 1 / r + upar 5 := by
    have := ((QM.minorant_poles 0 1 (by simp)).add (.sum fun t (_ : t < nuu) => QM.minorant_gaussian (-aLD t) (tauU_pos t).le)).le (g := meshU) cl (Nat.succ_pos _) m0.ge hr (by linarith) (.inl m1)
    --> this : -upar 5 ≤ 0 / r ^ 2 + 1 / r + ∑ j ∈ range nuu, -aLD j * rexp (-tauU j * r ^ 2)
    simp only [neg_mul (aLD _), sum_neg_distrib, zero_div] at this; unfold gsum; /-> this : -upar 5 ≤ 0 + 1 / r + -∑ x ∈ range nuu, aLD x * rexp (-tauU x * r ^ 2)  ⊢ ∑ t ∈ range nuu, aLD t * rexp (-tauU t * r ^ 2) ≤ 1 / r + upar 5 -/ linarith
  filter_upwards [ae_apart] with x hx
  --> x : Fin 40 → Space
  --> hx : (∀ (i j : Fin 40), i ≠ j → 0 < ‖x i - x j‖) ∧ ∀ (i : Fin 40) (a : ℕ), 0 < ‖x i - Rn a‖
  have a := sum_le_sum fun i (_ : i ∈ univ) => sum_le_sum fun j (hj : j ∈ Iio i) => A (hx.1 i j (mem_Iio.1 hj).ne')
  --> a : ∑ i, ∑ i_1 < i, 1 / ‖x i - x i_1‖ ≤ ∑ i, ∑ i_1 < i, (gsum nuu aUD tauU ‖x i - x i_1‖ + yU * (1 / ‖x i - x i_1‖ ^ 2) + upar 4)
  have b := sum_le_sum fun i (_ : i ∈ univ) => sum_le_sum fun j (_ : j ∈ range 10) => B (hx.2 i j)
  --> b : ∑ i, ∑ i_1 ∈ range 10, gsum nuu aLD tauU ‖x i - Rn i_1‖ ≤ ∑ i, ∑ i_1 ∈ range 10, (1 / ‖x i - Rn i_1‖ + upar 5)
  have c : ∑ i, ∑ j ∈ Iio i, 1 / ‖x i - x j‖ ^ 2 ≤ ∑ i, ∑ j : Fin 39, 1 / ‖x i - x (Equiv.swap 0 i j.succ)‖ ^ 2 := sum_le_sum fun i _ =>
    (sum_le_univ_sum_of_nonneg fun _ => by positivity).trans (by rw [← Equiv.sum_comp (Equiv.swap 0 i), Fin.sum_univ_succ]; /-> i : Fin 40;  x✝ : i ∈ univ  ⊢ 1 / ‖x i - x ((Equiv.swap 0 i) 0)‖ ^ 2 + ∑ i_1, 1 / ‖x i - x ((Equiv.swap 0 i) i_1.succ)‖ ^ 2 ≤ … -/ simp)
  have n : ∑ i : Fin 40, ∑ j ∈ Iio i, upar 4 = 780 * upar 4 := by simp only [sum_const, Fin.card_Iio, nsmul_eq_mul, ← sum_mul]; congr 1; norm_cast
  have t (i) : toS (toN.symm x i) = x i := toS.apply_symm_apply _
  simp only [sum_add_distrib, n, ← mul_sum] at a
  --> a : ∑ i, ∑ i_1 < i, 1 / ‖x i - x i_1‖ ≤ ∑ x_1, ∑ x_2 < x_1, gsum nuu aUD tauU ‖x x_1 - x x_2‖ + yU * ∑ i, ∑ i_1 < i, 1 / ‖x i - x i_1‖ ^ 2 + 780 * upar 4
  simp only [pot_eq, cU, wU, vU_eq, t, sum_add_distrib, ← mul_sum, sum_const, card_univ, Fintype.card_fin, card_range, nsmul_eq_mul, Nat.cast_ofNat] at b ⊢
  --> b : … ≤ ∑ x_1, ∑ x_2 ∈ range 10, 1 / ‖x x_1 - Rn x_2‖ + 10 * (40 * upar 5)
  --> ⊢ ∑ i, ∑ j < i, 1 / ‖x i - x j‖ - 4 * ∑ i, ∑ a ∈ range 10, 1 / ‖x i - Rn a‖ + 486100 / 441 - (E - 9360000 * yU) ≤ -4 * ∑ i, ∑ x_1 ∈ range 10, gsum nuu aLD tauU ‖x i - Rn x_1‖ + ∑ x_1, ∑ j < x_1, gsum nuu aUD tauU ‖x x_1 - x j‖ + (486100 / 441 + 780 * upar 4 + 1600 * upar 5 + 9360000 * yU - E) + …
  linear_combination a + 4 * b + yU * c
end NS
end
end

-- Module Main
def Main.Facts : Prop :=
  (((-(1267.896347 : ℝ)) ≤ (Numerics.«lowerN»)) ∧ ((Numerics.«upperN») < (-(1178.675537 : ℝ)))) ∧
  True
theorem Facts.L1 (h : _root_.Facts) : L1.Facts := …  -- left out, as it's much like another proof
theorem Facts.L2 (h : _root_.Facts) : L2.Facts := …  -- left out, as it's much like another proof
theorem Facts.L3 (h : _root_.Facts) : L3.Facts := …  -- left out, as it's much like another proof
theorem Facts.U2 (h : _root_.Facts) : U2.Facts := …  -- left out, as it's much like another proof
theorem Facts.Main (h : _root_.Facts) : Main.Facts :=
  ⟨h.2.2.2.2.2.2.2.2.2.2.2.2.2.2.2.2.2.2.2.2.2.2.2.1, trivial⟩
section
theorem NS.finish {a b : ℝ} (l : ∀ e ∈ NS.ES, a + 30000 ≤ e) (u : ∃ e ∈ NS.ES, e < b + 30000) : Claim a ∧ ¬Claim b := by
  obtain ⟨e, he, lt⟩ := u
  --> e : ℝ;  he : e ∈ ES;  lt : e < b + 30000
  unfold Claim; rw [NS.quantity_eq]
  --> ⊢ a ≤ sInf ES - 30000 ∧ ¬b ≤ sInf ES - 30000
  exact ⟨by linarith [le_csInf ⟨e, he⟩ l], by linarith [csInf_le ⟨_, l⟩ he]⟩

theorem main : Facts → Claim (-1267.896347) ∧ ¬Claim (-1178.675537) := fun h =>
  NS.finish (fun e he => by linarith [NS.lower_ok h.L1 h.L2 h.L3 e he, h.Main.1.1]) (NS.upper_ok h.U2 h.Main.1.2)
end
```
